# Entropy of dominating sets of the cubic lattice: bounds proved in Lean

## Problem

Let N(L) be the number of subsets S of an L by L by L cube of the cubic lattice such that each site of the cube is in S or has a nearest neighbour in S. The number is the entropy per site: the limit of log N(L) / L³, with the natural logarithm.

## Result

The exact value is between 0.68666194281887043820051 and 0.68666194281887529838856. The gap is 7.1e-15 of its size. This result is probabilistic: some of the numerical facts use random numbers, and the proof shows that the chance of a false bound passing is at most 10⁻⁹.

## The claim in Lean 4

```lean
import Mathlib

namespace Problem

noncomputable section

abbrev Site := Fin 3 → ℤ

def cube (L : ℕ) : Finset Site := Fintype.piFinset fun _ => Finset.Ico (0 : ℤ) L

def Dominates (S : Finset Site) (x : Site) : Prop :=
  x ∈ S ∨ ∃ i : Fin 3, x + Pi.single i 1 ∈ S ∨ x - Pi.single i 1 ∈ S

def count (L : ℕ) : ℕ := Nat.card {S : Finset Site // S ⊆ cube L ∧ ∀ x ∈ cube L, Dominates S x}

end

end Problem

noncomputable def value : ℝ :=
  Filter.limsup (fun L : ℕ => Real.log (Problem.count L) / (L : ℝ) ^ 3) Filter.atTop

def Lower (b : ℝ) : Prop := b ≤ value

def Upper (b : ℝ) : Prop := value ≤ b
```

## Numerical facts for the lower bound

The proof assumes some finite numerical facts, as the proposition `Facts`, with their definitions in the namespace `Numerics`. They were checked in ball arithmetic by a generated program, which isn't shown.

Some assertions are random. `Passes d` says that those hold for a draw `d` of independent uniform numbers, whose law is `Chance.law`. Of them, `Facts` says only that they hold with probability above 10⁻⁹.

## Proof for the lower bound

Comments that start with `-->` or `/->` are Lean's own output: what is new in the first goal and its hypotheses before the next tactic, apart from very long entries. In them, … is a subterm that hasn't changed since that goal or hypothesis was last shown.

```lean
-- Left out here: 14 repetitive declarations (T_F, T_H, T_get, …, T_vac).
section
noncomputable section
namespace DS
open Finset
variable {ι κ α β : Type} [Fintype ι] [Fintype κ] [Fintype α] [Fintype β]

def n2 (x : ι → ℝ) : ℝ := ∑ i, x i ^ 2
def nr (x : ι → ℝ) : ℝ := √(n2 x)
def frob (M : ι → κ → ℝ) : ℝ := ∑ i, n2 (M i)
def bil (M : ι → κ → ℝ) (f : ι → ℝ) (g : κ → ℝ) : ℝ := ∑ i, ∑ j, f i * M i j * g j
def qf (M : ι → ι → ℝ) (z : ι → ℝ) : ℝ := bil M z z
def mv (M : ι → κ → ℝ) (g : κ → ℝ) : ι → ℝ := fun i => ∑ j, M i j * g j
def OpB (M : ι → κ → ℝ) (b : ℝ) : Prop := 0 ≤ b ∧ ∀ f g, bil M f g ≤ b * (nr f * nr g)
def Sym (M : ι → ι → ℝ) : Prop := ∀ a b, M a b = M b a
def Sgn (j : ι → ℝ) : Prop := ∀ i, j i ^ 2 = 1

lemma n2_nn (x : ι → ℝ) : 0 ≤ n2 x := by unfold n2; positivity
lemma nr_nn (x : ι → ℝ) : 0 ≤ nr x := Real.sqrt_nonneg _
lemma frob_nn (M : ι → κ → ℝ) : 0 ≤ frob M := sum_nonneg fun _ _ => n2_nn _
lemma nr_sq (x : ι → ℝ) : nr x ^ 2 = n2 x := Real.sq_sqrt (n2_nn x)
macro "pos" : tactic => `(tactic| first | positivity | (simp only [nr, n2, frob]; positivity))
/-- Go under sums and products. -/
syntax "under" (ppSpace colGt term:max)* : tactic
macro_rules
  | `(tactic| under) => `(tactic| skip)
  | `(tactic| under $x $xs*) => `(tactic| ((first
      | with_reducible_and_instances refine Finset.sum_congr rfl fun $x _ => ?_
      | with_reducible_and_instances refine Finset.sum_le_sum fun $x _ => ?_
      | with_reducible_and_instances refine Finset.prod_congr rfl fun $x _ => ?_
      | refine Finset.sum_congr rfl fun $x _ => ?_
      | refine Finset.sum_le_sum fun $x _ => ?_); under $xs*))
/-- Move the outermost sum of the left side as far in as possible. -/
syntax "sink" : conv
macro_rules | `(conv| sink) => `(conv| (rewrite [Finset.sum_comm]; first | (enter [2, _]; sink) | skip))
/-- Prove equality of two nested sums that differ by the order of summation. -/
syntax "permsum" : tactic
macro "permsum1" : tactic => `(tactic| ((with_reducible_and_instances refine Finset.sum_congr rfl fun _ _ => ?_); permsum))
macro "rotsum" : tactic => `(tactic| conv_lhs => sink)
macro_rules | `(tactic| permsum) => `(tactic| first
  | done | ring1 | permsum1 | (rotsum; first | done | permsum1 | (rotsum; first | done | permsum1 | (rotsum; first
  | done | permsum1 | (rotsum; first | done | permsum1 | (rotsum; first | done | permsum1))))))
macro "sums" "[" ts:Lean.Parser.Tactic.simpLemma,* "]" : tactic =>
  `(tactic| (simp only [Fintype.sum_prod_type, Finset.mul_sum, Finset.sum_mul, $ts,*] <;> permsum))

lemma frob_eq (M : ι → κ → ℝ) : frob M = n2 fun p : ι × κ => M p.1 p.2 := by sums [frob, n2]
lemma frob_tr (M : ι → κ → ℝ) : frob (fun j i => M i j) = frob M := by sums [frob, n2]
lemma cs2 (x y : ι → ℝ) : (∑ i, x i * y i) ^ 2 ≤ n2 x * n2 y := sum_mul_sq_le_sq_mul_sq _ _ _
lemma csa (x y : ι → ℝ) : |∑ i, x i * y i| ≤ nr x * nr y := by
  rw [nr, nr, ← Real.sqrt_mul (n2_nn x)]; /-> ⊢ |∑ i, x i * y i| ≤ √(n2 x * n2 y) -/ exact Real.abs_le_sqrt (cs2 x y)
lemma cs (x y : ι → ℝ) : ∑ i, x i * y i ≤ nr x * nr y := (le_abs_self _).trans (csa x y)
lemma nr_le {x : ι → ℝ} {b : ℝ} (hb : 0 ≤ b) (h : n2 x ≤ b ^ 2) : nr x ≤ b := Real.sqrt_le_iff.2 ⟨hb, h⟩
lemma n2_le {x : ι → ℝ} {b : ℝ} (h : nr x ≤ b) : n2 x ≤ b ^ 2 := (Real.sqrt_le_iff.1 h).2
lemma n2_lin (x y : ι → ℝ) (c : ℝ) :
    n2 (fun i => x i + c * y i) = n2 x + 2 * c * ∑ i, x i * y i + c ^ 2 * n2 y := by
  sums [n2, ← sum_add_distrib]
lemma n2_smul (c : ℝ) (x : ι → ℝ) : n2 (fun i => c * x i) = c ^ 2 * n2 x := by sums [n2]
lemma nr_smul (c : ℝ) (x : ι → ℝ) : nr (fun i => c * x i) = |c| * nr x := by
  rw [nr, n2_smul, Real.sqrt_mul (sq_nonneg _), Real.sqrt_sq_eq_abs, nr]
lemma nr_add {z : ι → ℝ} (x y : ι → ℝ) (h : ∀ i, z i = x i + y i) : nr z ≤ nr x + nr y := by
  apply nr_le (by pos)
  --> ⊢ n2 z ≤ (nr x + nr y) ^ 2
  have := n2_lin x y 1
  --> this : (n2 fun i => x i + 1 * y i) = n2 x + 2 * 1 * ∑ i, x i * y i + 1 ^ 2 * n2 y
  simp only [one_mul, ← h] at this
  --> this : (n2 fun i => z i) = n2 x + 2 * 1 * ∑ i, x i * y i + 1 ^ 2 * n2 y
  nlinarith [cs x y, nr_sq x, nr_sq y]
lemma nr_lin {z : ι → ℝ} (x y : ι → ℝ) (c : ℝ) (h : ∀ i, z i = x i + c * y i) : nr z ≤ nr x + |c| * nr y :=
  nr_smul c y ▸ nr_add _ _ h
lemma nr_mono {x y : ι → ℝ} (h : ∀ i, x i ^ 2 ≤ y i ^ 2) : nr x ≤ nr y :=
  Real.sqrt_le_sqrt (sum_le_sum fun i _ => h i)
lemma sq_le_n2 (x : ι → ℝ) (i : ι) : x i ^ 2 ≤ n2 x :=
  single_le_sum (f := fun i => x i ^ 2) (fun _ _ => sq_nonneg _) (mem_univ i)
lemma abs_le_nr (x : ι → ℝ) (i : ι) : |x i| ≤ nr x := Real.abs_le_sqrt (sq_le_n2 x i)
lemma n2_mv (M : ι → κ → ℝ) (g : κ → ℝ) : n2 (mv M g) ≤ frob M * n2 g := by
  rw [frob, sum_mul]; under i; /-> i : ι;  x✝ : i ∈ univ  ⊢ mv M g i ^ 2 ≤ n2 (M i) * n2 g -/ exact cs2 _ _
lemma nr_mv {M : ι → κ → ℝ} {f : ℝ} (h : frob M ≤ f) (g : κ → ℝ) : nr (mv M g) ≤ √f * nr g := by
  rw [nr, nr, ← Real.sqrt_mul' _ (n2_nn g)]
  --> ⊢ √(n2 (mv M g)) ≤ √(f * n2 g)
  exact Real.sqrt_le_sqrt ((n2_mv M g).trans (mul_le_mul_of_nonneg_right h (n2_nn g)))
lemma bil_mv (M : ι → κ → ℝ) (f g) : bil M f g = ∑ i, f i * mv M g i := by sums [bil, mv]
lemma mv_lin (M : ι → κ → ℝ) (x y : κ → ℝ) (c : ℝ) (i : ι) :
    mv M (fun k => x k + c * y k) i = mv M x i + c * mv M y i := by sums [mv, ← sum_add_distrib]
lemma Sym.bil {M : ι → ι → ℝ} (h : Sym M) (f g) : bil M f g = bil M g f := by
  unfold DS.bil; rw [sum_comm]; under a b; rw [h]; /-> a : ι;  x✝¹ : a ∈ univ;  b : ι;  x✝ : b ∈ univ  ⊢ f b * M a b * g a = g a * M a b * f b -/ ring
lemma Sgn.n2 {j : ι → ℝ} (h : Sgn j) (x : ι → ℝ) : n2 (fun i => j i * x i) = n2 x := by
  simp [DS.n2, mul_pow, h _]
lemma Sgn.nr {j : ι → ℝ} (h : Sgn j) (x : ι → ℝ) : nr (fun i => j i * x i) = nr x := congrArg Real.sqrt (h.n2 x)
lemma Sgn.abs {j : ι → ℝ} (h : Sgn j) (i : ι) : |j i| = 1 := by rw [← Real.sqrt_sq_eq_abs, h, Real.sqrt_one]
lemma OpB.mono {M : ι → κ → ℝ} {b c : ℝ} (h : OpB M b) (hc : b ≤ c) : OpB M c :=
  ⟨h.1.trans hc, fun f g => (h.2 f g).trans (mul_le_mul_of_nonneg_right hc (by pos))⟩
lemma opB_frob {M : ι → κ → ℝ} {b : ℝ} (h : frob M ≤ b) : OpB M √b := by
  refine ⟨by pos, fun f g => ?_⟩
  --> f : ι → ℝ;  g : κ → ℝ  ⊢ bil M f g ≤ √b * (nr f * nr g)
  rw [bil_mv]; /-> ⊢ ∑ i, f i * mv M g i ≤ √b * (nr f * nr g) -/ nlinarith [cs f (mv M g), nr_mv h g, nr_nn f]
lemma OpB.mv {M : ι → κ → ℝ} {b : ℝ} (h : OpB M b) (g) : nr (mv M g) ≤ b * nr g := by
  have h1 := h.2 (DS.mv M g) g
  --> h1 : bil M (DS.mv M g) g ≤ b * (nr (DS.mv M g) * nr g)
  simp only [bil_mv, ← sq] at h1
  --> h1 : ∑ x, DS.mv M g x ^ 2 ≤ b * (nr (DS.mv M g) * nr g)
  rw [← n2, ← nr_sq] at h1
  --> h1 : nr (DS.mv M g) ^ 2 ≤ b * (nr (DS.mv M g) * nr g)
  by_contra! h2
  --> h2 : b * nr g < nr (DS.mv M g)  ⊢ False
  nlinarith [mul_nonneg h.1 (nr_nn g)]
lemma OpB.add {M N P : ι → κ → ℝ} {b c : ℝ} (h : OpB M b) (h' : OpB N c) (e : ∀ i j, P i j = M i j + N i j) :
    OpB P (b + c) := by
  refine ⟨add_nonneg h.1 h'.1, fun f g => ?_⟩
  --> f : ι → ℝ;  g : κ → ℝ  ⊢ bil P f g ≤ (b + c) * (nr f * nr g)
  have : bil P f g = bil M f g + bil N f g := by sums [bil, e, ← sum_add_distrib]
  linarith [h.2 f g, h'.2 f g]
lemma opB_sym {M : ι → ι → ℝ} (hM : Sym M) {b : ℝ} (hb : 0 ≤ b) (h : ∀ z, |qf M z| ≤ b * n2 z) : OpB M b := by
  refine ⟨hb, fun f g => le_of_sq_le_sq ?_ (by pos)⟩
  --> f g : ι → ℝ  ⊢ bil M f g ^ 2 ≤ (b * (nr f * nr g)) ^ 2
  have e (c : ℝ) : qf M (fun i => f i + c * g i) = qf M f + c * bil M f g + c * bil M g f + c ^ 2 * qf M g := by
    sums [qf, bil, ← sum_add_distrib]
  have := discrim_le_zero (a := b * n2 g) (b := 2 * bil M f g) (c := b * n2 f) fun c => by
    --> c : ℝ  ⊢ 0 ≤ b * n2 g * (c * c) + 2 * bil M f g * c + b * n2 f
    have h1 := (abs_le.1 (h fun i => f i + c * g i)).1
    --> h1 : -(b * n2 fun i => f i + c * g i) ≤ qf M fun i => f i + c * g i
    have h2 := (abs_le.1 (h fun i => f i + -c * g i)).2
    --> h2 : (qf M fun i => f i + -c * g i) ≤ b * n2 fun i => f i + -c * g i
    rw [e, n2_lin, hM.bil g] at h1 h2
    --> h1 : -(b * (n2 f + 2 * c * ∑ i, f i * g i + c ^ 2 * n2 g)) ≤ qf M f + c * bil M f g + c * bil M f g + c ^ 2 * qf M g
    --> h2 : qf M f + -c * bil M f g + -c * bil M f g + (-c) ^ 2 * qf M g ≤ b * (n2 f + 2 * -c * ∑ i, f i * g i + (-c) ^ 2 * n2 g)
    linarith
  --> this : discrim (b * n2 g) (2 * bil M f g) (b * n2 f) ≤ 0
  simp only [mul_pow, nr_sq, discrim] at *
  --> this : 2 ^ 2 * bil M f g ^ 2 - 4 * (b * n2 g) * (b * n2 f) ≤ 0
  --> ⊢ bil M f g ^ 2 ≤ b ^ 2 * (n2 f * n2 g)
  linarith
lemma nr_nr (f : ι × κ → ℝ) : nr (fun i => nr fun k => f (i, k)) = nr f := by
  rw [nr, n2]; simp only [nr_sq]; rw [← frob, frob_eq]; /-> ⊢ √(n2 fun p => f (p.1, p.2)) = nr f -/ rfl
/-- The tensor product bound, with weights on the second factor. -/
lemma OpB.tens {M : ι → κ → ℝ} {b : ℝ} (h : OpB M b) {N : α → β → ℝ} {c : ℝ} (hc : 0 ≤ c) (v : α → ℝ) (w : β → ℝ)
    (h' : ∀ f g, bil N f g ≤ c * (nr (fun a => v a * f a) * nr fun a => w a * g a)) (f : ι × α → ℝ) (g : κ × β → ℝ) :
    bil (fun x y => M x.1 y.1 * N x.2 y.2) f g ≤ b * c * (nr (fun x => v x.2 * f x) * nr fun x => w x.2 * g x) := by
  let G : ι × β → ℝ := fun x => DS.mv M (fun k => g (k, x.2)) x.1
  have e : bil (fun x y => M x.1 y.1 * N x.2 y.2) f g = ∑ i, bil N (fun a => f (i, a)) fun a => G (i, a) := by
    sums [bil, G, DS.mv]
  have hb := h.1
  --> hb : 0 ≤ b
  have hG : nr (fun x => w x.2 * G x) ≤ b * nr fun x => w x.2 * g x := by
    apply nr_le (by pos)
    --> ⊢ (n2 fun x => w x.2 * G x) ≤ (b * nr fun x => w x.2 * g x) ^ 2
    rw [mul_pow, nr_sq, n2, n2, Fintype.sum_prod_type_right, Fintype.sum_prod_type_right, mul_sum]
    --> ⊢ ∑ y, ∑ x, (w (x, y).2 * G (x, y)) ^ 2 ≤ ∑ i, b ^ 2 * ∑ x, (w (x, i).2 * g (x, i)) ^ 2
    under a
    --> a : β;  x✝ : a ∈ univ  ⊢ ∑ x, (w (x, a).2 * G (x, a)) ^ 2 ≤ b ^ 2 * ∑ x, (w (x, a).2 * g (x, a)) ^ 2
    have := n2_le (h.mv fun k => w a * g (k, a))
    --> this : n2 (DS.mv M fun k => w a * g (k, a)) ≤ (b * nr fun k => w a * g (k, a)) ^ 2
    rw [mul_pow, nr_sq] at this
    --> this : n2 (DS.mv M fun k => w a * g (k, a)) ≤ b ^ 2 * n2 fun k => w a * g (k, a)
    refine le_of_eq_of_le ?_ this
    --> ⊢ ∑ x, (w (x, a).2 * G (x, a)) ^ 2 = n2 (DS.mv M fun k => w a * g (k, a))
    unfold n2; under i; congr 1; simp only [G, DS.mv, mul_sum]; under k; /-> i : ι;  x✝¹ : i ∈ univ;  k : κ;  x✝ : k ∈ univ  ⊢ w a * (M i k * g (k, a)) = M i k * (w a * g (k, a)) -/ ring1
  rw [e]
  --> ⊢ (∑ i, bil N (fun a => f (i, a)) fun a => G (i, a)) ≤ …
  refine (sum_le_sum fun i _ => h' _ _).trans ?_
  --> ⊢ ∑ i, c * ((nr fun a => v a * f (i, a)) * nr fun a => w a * G (i, a)) ≤ …
  rw [← mul_sum]
  --> ⊢ (c * ∑ i, (nr fun a => v a * f (i, a)) * nr fun a => w a * G (i, a)) ≤ …
  grw [cs, nr_nr fun x => v x.2 * f x, nr_nr fun x => w x.2 * G x, hG]
  --> ⊢ c * ((nr fun x => v x.2 * f x) * (b * nr fun x => w x.2 * g x)) ≤ …
  · linarith
  --> ⊢ 0 ≤ nr fun x => v x.2 * f x
  · pos
lemma OpB.prod {M : ι → κ → ℝ} {b : ℝ} (h : OpB M b) {N : α → β → ℝ} {c : ℝ} (h' : OpB N c) :
    OpB (fun (x : ι × α) (y : κ × β) => M x.1 y.1 * N x.2 y.2) (b * c) :=
  ⟨mul_nonneg h.1 h'.1, by simpa using h.tens h'.1 (N := N) (fun _ => 1) (fun _ => 1) (by simpa using h'.2)⟩

variable [DecidableEq ι] [DecidableEq κ]
/-- The sector of an index: 0 for the vacuum `o`, 1 otherwise. -/
def sc (o i : ι) : Fin 2 := if i = o then 0 else 1
def mk (o : ι) (p : Fin 2) (i : ι) : ℝ := if sc o i = p then 1 else 0
def blk (o : ι) (p q : Fin 2) (M : ι → ι → ℝ) : ι → ι → ℝ := fun a b => mk o p a * mk o q b * M a b
def qq (o : ι) (x : ι → ℝ) : ι → ℝ := fun i => mk o 1 i * x i
lemma mk0 (o i : ι) : mk o 0 i = if i = o then 1 else 0 := by simp [mk, sc]
lemma mk1 (o i : ι) : mk o 1 i = if i = o then 0 else 1 := by simp [mk, sc]
lemma mk_sq (o : ι) (p i) : mk o p i ^ 2 = mk o p i := by simp [mk]
lemma mk_nn (o : ι) (p i) : 0 ≤ mk o p i := by unfold mk; /-> ⊢ 0 ≤ if sc o i = p then 1 else 0 -/ positivity
lemma sum_mk (o i : ι) : ∑ p, mk o p i = 1 := by simp [mk]
lemma sum_split (o : ι) (x : ι → ℝ) : ∑ i, x i = x o + ∑ i, mk o 1 i * x i := by
  have : x o = ∑ i, mk o 0 i * x i := by simp [mk0]
  rw [this, ← sum_add_distrib]; under i; simp only [mk0, mk1]; /-> i : ι;  x✝ : i ∈ univ  ⊢ x i = (if i = o then 1 else 0) * x i + (if i = o then 0 else 1) * x i -/ split_ifs <;> simp
lemma n2_split (o : ι) (x : ι → ℝ) : n2 x = x o ^ 2 + n2 (qq o x) := by
  simp only [n2, qq, mul_pow, mk_sq]; /-> ⊢ ∑ i, x i ^ 2 = x o ^ 2 + ∑ i, mk o 1 i * x i ^ 2 -/ exact sum_split o _
lemma nr_qq (o : ι) (x : ι → ℝ) : nr (qq o x) ≤ nr x :=
  Real.sqrt_le_sqrt (by rw [n2_split o x]; /-> ⊢ n2 (qq o x) ≤ x o ^ 2 + n2 (qq o x) -/ linarith [sq_nonneg (x o)])
lemma bil_blk (o : ι) (p q M f g) : bil (blk o p q M) f g = bil M (fun a => mk o p a * f a) fun a => mk o q a * g a := by
  sums [bil, blk]
lemma Sym.blk {M : ι → ι → ℝ} (h : Sym M) (o p) : Sym (blk o p p M) := fun a b => by
  --> ⊢ DS.blk o p p M a b = DS.blk o p p M b a
  unfold DS.blk; rw [h]; /-> ⊢ mk o p a * mk o p b * M b a = mk o p b * mk o p a * M b a -/ ring
end DS

end
end

section -- D.Peel

/-! A tactic that turns the `let`s in the last argument of the goal into variables with equations. -/
namespace DS
open Lean Meta Elab Tactic

partial def peelGo (wrap : Expr → Expr) (b pf : Expr) : MetaM (Expr × Expr) := do
  let step (n : Name) (ty v b' : Expr) : MetaM (Expr × Expr) := do
    if v.hasLooseBVars then return (wrap b, pf)
    let x := mkFVar (← mkFreshFVarId)
    let keep := n.toString.toList.head? != some 'u'
    let (T, p) ← peelGo wrap (b'.instantiate1 x) (if keep then mkApp2 pf x (mkApp2 (mkConst ``Eq.refl [1]) ty x) else mkApp pf x)
    let T := if keep then mkForall (n.appendAfter "_q") .default (mkApp3 (mkConst ``Eq [1]) ty x v) T else T
    return (mkForall n .default ty (T.abstract #[x]), .letE n ty v (p.abstract #[x]) false)
  match b.consumeMData with
  | .letE n ty v b' _ | .app (.lam n ty b' _) v => step n ty v b'
  | _ => return (wrap b, pf)

elab "peel" : tactic => liftMetaTactic fun g => do
  let .app M e := (← instantiateMVars (← g.getType)).consumeMData | throwError "peel"
  let id ← mkFreshMVarId
  let hole := .mvar id
  let (T, p) ← match e.headBeta with
    | .lam n ty b bi => peelGo (fun b => M.app (.lam n ty b bi)) b hole
    | e => peelGo M.app e hole
  discard <| mkFreshExprMVarWithId id T .syntheticOpaque
  g.assign (mkApp2 (mkConst ``_root_.id [0]) (M.app e) p)
  let m ← mkFreshExprSyntheticOpaqueMVar T
  id.assign (mkApp2 (mkConst ``_root_.id [0]) T m) -- without `id` the values would be substituted back
  return [(← m.mvarId!.introNP T.getNumHeadForalls).2]

def Sat (P : ℝ → Prop) (v : ℝ) : Prop := v < 1000 → P v
lemma Sat.eq {P v w} (h : v = w) (k : Sat P w) : Sat P v := h ▸ k
lemma Sat.ite {P v} {c : Prop} {_ : Decidable c} (h : c → P v) : Sat P (if c then v else 1000) := by
  split_ifs with k; /-> k : c  ⊢ Sat P v -/ exacts [fun _ => h k, fun h => (lt_irrefl _ h).elim]
def Yes (P : Prop) (v : ℕ) : Prop := v = 1 → P
lemma Yes.use {P v} (h : v = 1) (k : Yes P v) : P := k h
lemma yes {c : Prop} {_ : Decidable c} (h : (if c then 1 else 0) = 1) : c := by simpa using h
end DS

end

section -- D.Fix


/-! Fixed-point arithmetic with error bounds. -/
noncomputable section
namespace DS
open Finset Numerics
set_option maxHeartbeats 400000

def Rp (v x e : ℝ) : Prop := |v - x| ≤ e
def Ap (X : ℕ) (x e : ℝ) : Prop := (0 < X ∧ X < 2 ^ 62) ∧ Rp (dec X) x e
def Aw (X : ℕ) (x e : ℝ) : Prop := 0 < X ∧ X < 2 ^ 62 → Rp (dec X) x e
variable {X Y m : ℕ} {v w x y e e' c l l' : ℝ}
lemma ulp_eq : ULP = 1 / 2 ^ 60 := by norm_num [ULP]
lemma dec_eq (X) : dec X = X / 2 ^ 60 - 2 := by rw [dec, ULP]; split_ifs with h; norm_num [h]; /-> h : ¬X = 2305843009213693952  ⊢ (↑X - 2305843009213693952) * (1 / 1152921504606846976) = ↑X / 2 ^ 60 - 2 -/ ring
lemma dec_Z : dec 2305843009213693952 = 0 := by simp [dec]
lemma dec_range : 0 < X ∧ X < 2 ^ 62 ↔ |dec X| < 2 := by
  rw [abs_lt, dec_eq]; rify; /-> ⊢ 0 < ↑X ∧ ↑X < 2 ^ 62 ↔ -2 < ↑X / 2 ^ 60 - 2 ∧ ↑X / 2 ^ 60 - 2 < 2 -/ constructor <;> rintro ⟨_, _⟩ <;> constructor <;> linarith
lemma sgn_sq (s) : sgn s ^ 2 = 1 := by simp [sgn]
lemma Rp.le (h : Rp v x e) : |v - x| ≤ e := h
lemma Rp.two (h : Rp v x e) : -e ≤ v - x ∧ v - x ≤ e := abs_le.1 h
lemma Rp.nn (h : Rp v x e) : 0 ≤ e := (abs_nonneg _).trans h
macro "between" "[" ts:term,* "]" : tactic => `(tactic| (refine abs_le.2 ⟨?_, ?_⟩ <;> linarith [$ts,*]))
lemma Rp.refl (v) : Rp v v 0 := by simp [Rp]
lemma Rp.mono (h : Rp v x e) (k : e ≤ e') : Rp v x e' := h.le.trans k
lemma Rp.eq (a : v = w) (b : e = e') (h : Rp w x e') : Rp v x e := a ▸ b ▸ h
lemma Rp.to (h : Rp v x e) (a : x = y) : Rp v y e := a ▸ h
lemma Rp.add (h : Rp v x e) (k : Rp w y e') : Rp (v + w) (x + y) (e + e') := by between [h.two, k.two]
lemma Rp.sub (h : Rp v x e) (k : Rp w y e') : Rp (v - w) (x - y) (e + e') := by between [h.two, k.two]
lemma Rp.comp (h : Rp w x e) (k : Rp v w e') : Rp v x (e + e') := by between [h.two, k.two]
lemma Rp.smul (h : Rp v x e) : Rp (c * v) (c * x) (|c| * e) := by grw [Rp, ← mul_sub, abs_mul, h.le]
lemma Rp.mul (h : Rp v x e) (k : Rp w y e') : Rp (v * w) (x * y) (|v| * e' + |w| * e + e * e') := by
  have := h.nn
  --> this : 0 ≤ e
  grw [Rp, show v * w - x * y = v * (w - y) + w * (v - x) - (v - x) * (w - y) by ring, abs_sub, abs_add_le, abs_mul, abs_mul, abs_mul, h.le, k.le]
lemma Rp.sums {ι : Type} {s : Finset ι} {v x e : ι → ℝ} (h : ∀ i, Rp (v i) (x i) (e i)) : Rp (∑ i ∈ s, v i) (∑ i ∈ s, x i) (∑ i ∈ s, e i) := by
  grw [Rp, ← sum_sub_distrib, abs_sum_le_sum_abs]; under i; /-> i : ι;  x✝ : i ∈ s  ⊢ |v i - x i| ≤ e i -/ exact h i
lemma Rp.sum {v : ℕ → ℝ} {x : Fin m → ℝ} (h : ∀ i : Fin m, Rp (v i) (x i) e) : Rp (∑ i ∈ range m, v i) (∑ i, x i) (m * e) := by
  simpa [sum_range] using Rp.sums (s := univ) h
lemma Rp.sq (h : Rp v x e) : x ^ 2 ≤ (|v| + e) ^ 2 := sq_le_sq' (by linarith [h.two, neg_abs_le v]) (by linarith [h.two, le_abs_self v])
lemma Rp.hint (h : Rp v x e) : Aw (cvok v X) x (e + ULP * 0.51) := by
  unfold cvok; split_ifs with k; /-> k : |dec X - v| ≤ ULP * 0.51  ⊢ Aw X x (e + ULP * 0.51) -/ exacts [fun _ => h.comp k, by simp [Aw]]
lemma Rp.conv (h : Rp v x e) : Aw (cv v) x (e + ULP * 0.51) := h.hint
lemma Rp.exact (h : Rp v x 0) : v = x := by linarith [h.two]
lemma Rp.xmul (h : Rp v x 0) (k : Rp w y e) : Rp (v * w) (x * y) (|v| * e) := h.exact ▸ k.smul
lemma Rp.mul0 (h : Rp v x 0) (k : Rp w y 0) : Rp (v * w) (x * y) 0 := by simpa using h.xmul k
lemma Rp.sum0 {v : ℕ → ℝ} {x : Fin m → ℝ} (h : ∀ i : Fin m, Rp (v i) (x i) 0) : Rp (∑ i ∈ range m, v i) (∑ i, x i) 0 := by simpa using Rp.sum h
lemma Rp.sum' {v e : ℕ → ℝ} {x : Fin m → ℝ} (h : ∀ i : Fin m, Rp (v i) (x i) (e i)) : Rp (∑ i ∈ range m, v i) (∑ i, x i) (∑ i ∈ range m, e i) := by
  simpa only [sum_range] using Rp.sums h
lemma Ap.rp (h : Ap X x e) : Rp (dec X) x e := h.2
lemma Ap.weak (h : Ap X x e) : Aw X x e := fun _ => h.2
lemma Ap.eq (a : X = Y) (b : e = e') (h : Ap Y x e') : Ap X x e := a ▸ b ▸ h
lemma Ap.src (X) : Ap (raw X) (dec (raw X)) 0 := ⟨by unfold raw; omega, .refl _⟩
lemma Ap.exact (h : Ap X x 0) : dec X = x := by linarith [h.2.two]
lemma Aw.eq (k : raw X = X) (a : X = Y) (b : e = e') (h : Aw Y x e') : Ap X x e := by
  subst a b; have := (Ap.src X).1; rw [k] at this; /-> h : Aw X x e;  this : 0 < X ∧ X < 2 ^ 62 -/ exact ⟨this, h this⟩
lemma Ap.rand (d k i z c) : Ap (gin d k i z c) (dec (gin d k i z c)) 0 := .src _
lemma Ap.sum {v : ℕ → ℕ} {x : Fin m → ℝ} (h : ∀ i : Fin m, Ap (v i) (x i) e) : Rp (nsum (∑ i ∈ range m, (v i : ℝ)) m) (∑ i, x i) (m * e) :=
  .eq (by simp [nsum, ulp_eq, dec_eq, ← sum_div]; rfl) rfl (.sum (v := (dec <| v ·)) (h · |>.2))
def em (c : ℕ) : ℝ := if c % 2 = 0 then 1 else 0
lemma Ap.ev (h : Ap X x e) : Ap (if m % 2 = 0 then X else 2305843009213693952) (em m * x) e := by
  unfold em; split_ifs; simpa; /-> h✝ : ¬m % 2 = 0  ⊢ Ap 2305843009213693952 (0 * x) e -/ simpa [Ap, Rp, dec_Z] using h.2.nn
lemma Ap.sign {s} (h : Ap X x e) : Ap (sg s X) (sgn s * x) e := by
  unfold sg sgn; split_ifs; /-> h✝ : s = 0  ⊢ Ap X (1 * x) e -/ simpa
  --> h✝ : ¬s = 0  ⊢ Ap (4611686018427387904 - X) (-1 * x) e
  have := h.1
  --> this : 0 < X ∧ X < 2 ^ 62
  generalize e : 4611686018427387904 - X = Y
  --> h : Ap X x e✝;  Y : ℕ;  e : 4611686018427387904 - X = Y  ⊢ Ap Y (-1 * x) e✝
  have k : X + Y = 2 ^ 62 := by omega
  refine ⟨by omega, ?_⟩; rify at k; /-> k : ↑X + ↑Y = 2 ^ 62  ⊢ Rp (dec Y) (-1 * x) e✝ -/ between [h.2.two, dec_eq X, dec_eq Y]
def Dp (X : ℕ) (x e : ℝ) : Prop := 0 ≤ e ∧ |x| ≤ X * ULP + e
lemma Dp.eq (a : X = Y) (b : e = e') (h : Dp Y x e') : Dp X x e := a ▸ b ▸ h
lemma Ap.dist (h : Ap X x e) (k : Ap Y y e') : Dp (dif X Y) (x - y) (e + e') := by
  have : X ≤ Y + dif X Y ∧ Y ≤ X + dif X Y := by unfold dif; /-> ⊢ X ≤ Y + (max X Y - min X Y) ∧ Y ≤ X + (max X Y - min X Y) -/ omega
  rify at this; rw [Dp, ulp_eq]; /-> this : ↑X ≤ ↑Y + ↑(dif X Y) ∧ ↑Y ≤ ↑X + ↑(dif X Y)  ⊢ 0 ≤ e + e' ∧ |x - y| ≤ ↑(dif X Y) * (1 / 2 ^ 60) + (e + e') -/ exact ⟨(h.2.add k.2).nn, by between [h.2.two, k.2.two, dec_eq X, dec_eq Y]⟩
lemma Dp.mask {k z} (h : Dp X x e) : Dp (msk k z m * X) (msk k z m * x) e := by unfold msk; split_ifs; simpa; /-> h✝ : ¬(z < fK k 0 ∨ m = tgt k z)  ⊢ Dp (0 * X) (↑0 * x) e -/ simp [Dp, h.1]
lemma sqs_spec {P : ℕ → ℕ → ℕ} {x : Fin X → Fin Y → ℝ} (h : ∀ (a : Fin X) (b : Fin Y), Dp (P a b) (x a b) e) (k : v = T_sqs P X Y e) : frob x ≤ v := by
  simp only [k, T_sqs, sum_range]; under a
  --> a : Fin X;  x✝ : a ∈ univ
  --> ⊢ n2 (x a) ≤ (∑ i, ↑(P ↑a ↑i) ^ 2) * ULP ^ 2 + ↑(∑ i, P ↑a ↑i) * (2 * ULP * e) + ↑Y * e ^ 2
  refine (sum_le_sum fun b _ => (abs_le.1 (h a b).2).elim sq_le_sq').trans ?_
  --> ⊢ ∑ i, (↑(P ↑a ↑i) * ULP + e) ^ 2 ≤ …
  simp [add_sq, mul_pow, sum_add_distrib, ← sum_mul, ← mul_sum]; /-> ⊢ 2 * ((∑ i, ↑(P ↑a ↑i)) * ULP) * e ≤ (∑ x, ↑(P ↑a ↑x)) * (2 * ULP * e) -/ linarith
lemma dec_move {Z : ℕ} (h : Z = X + (Y - 2305843009213693952) * m - (2305843009213693952 - Y) * m) (h0 : 0 < Z) : dec Z = dec X + m * dec Y := by
  have b : Y - 2305843009213693952 + 2 ^ 61 = Y + (2305843009213693952 - Y) := by omega
  generalize Y - _ = p, _ - Y = q at *
  --> p q : ℕ;  h : Z = X + p * m - q * m;  b : p + 2 ^ 61 = Y + q
  have a : Z + q * m = X + p * m := by omega
  rify at a b; simp only [dec_eq]; /-> a : ↑Z + ↑q * ↑m = ↑X + ↑p * ↑m;  b : ↑p + 2 ^ 61 = ↑Y + ↑q  ⊢ ↑Z / 2 ^ 60 - 2 = ↑X / 2 ^ 60 - 2 + ↑m * (↑Y / 2 ^ 60 - 2) -/ linear_combination (a + m * b) / 2 ^ 60
lemma Ap.add (h : Ap X x e) (k : Ap Y y e') : Aw (plus X Y) (x + y) (e + e') := fun p => by
  --> ⊢ Rp (dec (plus X Y)) (x + y) (e + e')
  have : plus X Y + 2 ^ 61 = X + Y := by unfold plus at *; /-> p : 0 < X + Y - 2305843009213693952 ∧ X + Y - 2305843009213693952 < 2 ^ 62  ⊢ X + Y - 2305843009213693952 + 2 ^ 61 = X + Y -/ omega
  rify at this; /-> this : ↑(plus X Y) + 2 ^ 61 = ↑X + ↑Y -/ between [h.2.two, k.2.two, dec_eq X, dec_eq Y, dec_eq (plus X Y)]
lemma Ap.upw (h : Ap X x e) (k : m = c) : Aw (up X m) (c * x) (c * e) := fun p => by
  --> ⊢ Rp (dec (up X m)) (c * x) (c * e)
  rw [dec_move (up.eq_1 ..) p.1, dec_Z]; /-> ⊢ Rp (0 + ↑m * dec X) (c * x) (c * e) -/ simpa [← k] using h.2.smul (c := m)
lemma Ap.mean (h : Ap X x e) (k : Ap Y y e') : Ap (avg X Y) ((x + y) / 2) (e / 2 + e' / 2 + ULP) := by
  have a : X + Y ≤ 2 * avg X Y + 1 ∧ 2 * avg X Y ≤ X + Y := by unfold avg; /-> ⊢ X + Y ≤ 2 * ((X + Y) / 2) + 1 ∧ 2 * ((X + Y) / 2) ≤ X + Y -/ omega
  refine ⟨by have := h.1; have := k.1; omega, ?_⟩
  --> ⊢ Rp (dec (avg X Y)) ((x + y) / 2) (e / 2 + e' / 2 + ULP)
  rify at a; /-> a : ↑X + ↑Y ≤ 2 * ↑(avg X Y) + 1 ∧ 2 * ↑(avg X Y) ≤ ↑X + ↑Y -/ between [h.2.two, k.2.two, dec_eq X, dec_eq Y, dec_eq (avg X Y), ulp_eq]

lemma div_near (a b : ℕ) (h : 0 < b := by norm_num) : (a / b : ℕ) * b ≤ (a : ℝ) ∧ (a : ℝ) < (a / b : ℕ) * b + b := by
  exact_mod_cast And.intro (Nat.div_mul_le_self a b) (Nat.lt_div_mul_add (a := a) h)
lemma Ap.div (h : Ap X x e) (k : m = c) [NeZero m] : Ap (down X m) (x / c) (e / c + ULP) := by
  have m0 := NeZero.pos m
  --> m0 : 0 < m
  have a : down X m + 2305843009213693952 / m = X / m + 2 ^ 61 ∧ 0 < down X m ∧ down X m < 2 ^ 62 := by
    have := h.1; unfold down; obtain rfl | l : m = 1 ∨ 2 ≤ m := by omega
    --> this : 0 < X ∧ X < 2 ^ 62
    --> ⊢ X / 1 + (2305843009213693952 - 2305843009213693952 / 1) + 2305843009213693952 / 1 = X / 1 + 2 ^ 61 ∧ 0 < X / 1 + (2305843009213693952 - 2305843009213693952 / 1) ∧ X / 1 + (2305843009213693952 - 2305843009213693952 / 1) < 2 ^ 62
    · omega
    --> this : 0 < X ∧ X < 2 ^ 62
    --> ⊢ X / m + (2305843009213693952 - 2305843009213693952 / m) + 2305843009213693952 / m = X / m + 2 ^ 61 ∧ 0 < X / m + (2305843009213693952 - 2305843009213693952 / m) ∧ X / m + (2305843009213693952 - 2305843009213693952 / m) < 2 ^ 62
    have l a := Nat.div_le_div_left (a := a) l two_pos; have := l X; have := l 2305843009213693952
    --> l : ∀ (a : ℕ), a / m ≤ a / 2;  this✝ : X / m ≤ X / 2
    --> this : 2305843009213693952 / m ≤ 2305843009213693952 / 2
    generalize X / m = p, _ / m = q at *; /-> p q : ℕ;  this✝ : p ≤ X / 2;  this : q ≤ 2305843009213693952 / 2  ⊢ p + (2305843009213693952 - q) + q = p + 2 ^ 61 ∧ 0 < p + (2305843009213693952 - q) ∧ p + (2305843009213693952 - q) < 2 ^ 62 -/ omega
  have b (a : ℕ) : (a / m : ℕ) ≤ (a / m : ℝ) ∧ (a / m : ℝ) ≤ (a / m : ℕ) + 1 := by constructor <;> field_simp <;> linarith only [div_near a m m0]
  refine ⟨a.2, ?_⟩; replace a := congrArg (Nat.cast (R := ℝ)) a.1; push_cast at a; subst k
  --> a : ↑(down X m) + ↑(2305843009213693952 / m) = ↑(X / m) + 2305843009213693952
  --> ⊢ Rp (dec (down X m)) (x / ↑m) (e / ↑m + ULP)
  have := (h.2.smul (c := (m : ℝ)⁻¹)).two; rw [abs_inv, Nat.abs_cast, dec_eq] at this
  --> this : -((↑m)⁻¹ * e) ≤ (↑m)⁻¹ * (↑X / 2 ^ 60 - 2) - (↑m)⁻¹ * x ∧ (↑m)⁻¹ * (↑X / 2 ^ 60 - 2) - (↑m)⁻¹ * x ≤ (↑m)⁻¹ * e
  have c := And.intro (b X) (b 2305843009213693952); push_cast [div_eq_mul_inv _ (m : ℝ)] at c ⊢; /-> c : (↑(X / m) ≤ ↑X * (↑m)⁻¹ ∧ ↑X * (↑m)⁻¹ ≤ ↑(X / m) + 1) ∧ ↑(2305843009213693952 / m) ≤ 2305843009213693952 * (↑m)⁻¹ ∧ 2305843009213693952 * (↑m)⁻¹ ≤ ↑(2305843009213693952 / m) + 1  ⊢ Rp (dec (down X m)) (x * (↑m)⁻¹) (e * (↑m)⁻¹ + ULP) -/ between [ulp_eq, dec_eq (down X m)]
lemma limb (X m : ℕ) : ∃ a b, X / m = a ∧ X % m = b ∧ X = m * a + b := ⟨_, _, rfl, rfl, (Nat.div_add_mod ..).symm⟩
lemma Ap.mul (h : Ap X x e) (k : Ap Y y e') : Ap (emul X Y) (x * y / 4) (e / 2 + e' / 2 + e * e' + ULP) := by
  have a : emul X Y = X * Y / 4611686018427387904 + 3458764513820540928 - (X + Y) / 2 := by
    obtain ⟨a, b, e1, e2, e3⟩ := limb X 2147483648; obtain ⟨c, d, e4, e5, e6⟩ := limb Y 2147483648
    --> a b : ℕ;  e1 : X / 2147483648 = a;  e2 : X % 2147483648 = b;  e3 : X = 2147483648 * a + b;  c d : ℕ
    --> e4 : Y / 2147483648 = c;  e5 : Y % 2147483648 = d;  e6 : Y = 2147483648 * c + d
    rw [emul, e1, e2, e4, e5, show X * Y = a * c * 2 ^ 62 + (a * d + b * c) * 2 ^ 31 + b * d by rw [e3, e6]; ring]; clear * -; /-> ⊢ a * c + (a * d + b * c + b * d / 2147483648) / 2147483648 + 3458764513820540928 - (X + Y) / 2 = (a * c * 2 ^ 62 + (a * d + b * c) * 2 ^ 31 + b * d) / 4611686018427387904 + 3458764513820540928 - (X + Y) / 2 -/ omega
  have b := And.intro (div_near (X * Y) 4611686018427387904) (div_near (X + Y) 2)
  --> b : (↑(X * Y / 4611686018427387904) * ↑4611686018427387904 ≤ ↑(X * Y) ∧ ↑(X * Y) < ↑(X * Y / 4611686018427387904) * ↑4611686018427387904 + ↑4611686018427387904) ∧ ↑((X + Y) / 2) * ↑2 ≤ ↑(X + Y) ∧ ↑(X + Y) < ↑((X + Y) / 2) * ↑2 + ↑2
  have h1 := (dec_range.1 h.1).le; have h2 := (dec_range.1 k.1).le; have := h.2.nn; have := k.2.nn
  --> h1 : |dec X| ≤ 2;  h2 : |dec Y| ≤ 2;  this✝ : 0 ≤ e;  this : 0 ≤ e'
  have d := ((h.2.mul k.2).mono (e' := 2 * e' + 2 * e + e * e') (by gcongr)).two
  --> d : -(2 * e' + 2 * e + e * e') ≤ dec X * dec Y - x * y ∧ dec X * dec Y - x * y ≤ 2 * e' + 2 * e + e * e'
  have c := abs_le.1 (show |dec X * dec Y| ≤ 2 * 2 by rw [abs_mul]; /-> ⊢ |dec X| * |dec Y| ≤ 2 * 2 -/ gcongr)
  --> c : -(2 * 2) ≤ dec X * dec Y ∧ dec X * dec Y ≤ 2 * 2
  push_cast [dec_eq] at b c d
  --> b : (↑(X * Y / 4611686018427387904) * 4611686018427387904 ≤ ↑X * ↑Y ∧ ↑X * ↑Y < ↑(X * Y / 4611686018427387904) * 4611686018427387904 + 4611686018427387904) ∧ ↑((X + Y) / 2) * 2 ≤ ↑X + ↑Y ∧ ↑X + ↑Y < ↑((X + Y) / 2) * 2 + 2
  --> c : -(2 * 2) ≤ (↑X / 2 ^ 60 - 2) * (↑Y / 2 ^ 60 - 2) ∧ (↑X / 2 ^ 60 - 2) * (↑Y / 2 ^ 60 - 2) ≤ 2 * 2
  --> d : -(2 * e' + 2 * e + e * e') ≤ (↑X / 2 ^ 60 - 2) * (↑Y / 2 ^ 60 - 2) - x * y ∧ (↑X / 2 ^ 60 - 2) * (↑Y / 2 ^ 60 - 2) - x * y ≤ 2 * e' + 2 * e + e * e'
  rw [Ap, dec_range, abs_lt, dec_eq, a, Nat.cast_sub (Nat.cast_le (α := ℝ) |>.1 (by push_cast; linarith))]; push_cast
  --> ⊢ (-2 < (↑(X * Y / 4611686018427387904) + 3458764513820540928 - ↑((X + Y) / 2)) / 2 ^ 60 - 2 ∧ (↑(X * Y / 4611686018427387904) + 3458764513820540928 - ↑((X + Y) / 2)) / 2 ^ 60 - 2 < 2) ∧ Rp ((↑(X * Y / 4611686018427387904) + 3458764513820540928 - ↑((X + Y) / 2)) / 2 ^ 60 - 2) (x * y / 4) (e / 2 + e' / 2 + e * e' + ULP)
  exact ⟨by constructor <;> linarith, by between [ulp_eq, mul_nonneg h.2.nn k.2.nn]⟩

structure Row (P : ℕ → ℕ) (D : ℕ) (x : Fin m → ℝ) (e l : ℝ) : Prop where
  len : dhi D * 12 ≤ m + 11 ∧ 0 < m ∧ m ≤ 2000
  l0 : l < 1000
  zero : ∀ j, m ≤ j → dec (T_get P D j) = 0
  norm : ∀ s : Finset ℕ, ∑ j ∈ s, |dec (T_get P D j)| ≤ l ∧ ∑ j ∈ s, dec (T_get P D j) ^ 2 ≤ 1.95
  ap : ∀ j : Fin m, Aw (T_get P D j) (x j) e
variable {P Q : ℕ → ℕ} {D E : ℕ} {x y : Fin m → ℝ} {G : ℕ → ℕ → ℕ}
lemma Row.range (h : Row P D x e l) (j) : 0 < T_get P D j ∧ T_get P D j < 2 ^ 62 :=
  dec_range.2 (abs_lt_of_sq_lt_sq (by have := (h.norm {j}).2; rw [sum_singleton] at this; linarith) (by norm_num))
lemma Row.get (hG : G = T_get P) (h : Row P D x e l) (j : Fin m) : Ap (G D j) (x j) e := hG ▸ ⟨h.range j, h.ap j (h.range j)⟩
lemma Row.self (h : Row P D x e l) : Row P D (fun j : Fin m => dec (T_get P D j)) 0 l := ⟨h.len, h.l0, h.zero, h.norm, fun _ _ => .refl _⟩

lemma nrow_spec {u : ℕ → ℕ} {s : Finset ℕ} (hs : #s ≤ 4096) (h : ∑ j ∈ s, nterm (u j) < 4496393867966703206) :
    ∑ j ∈ s, |dec (u j)| ≤ ((∑ j ∈ s, nterm (u j)) % 536870912 : ℕ) / 65536 ∧ ∑ j ∈ s, |dec (u j)| ^ 2 ≤ 1.95 := by
  have this X : ∃ d : ℕ, nterm X = d ^ 2 * 536870912 + d ∧ |dec X| ≤ d / 65536 := by
    unfold nterm; generalize e : dif X _ / _ + 1 = d
    --> d : ℕ;  e : dif X 2305843009213693952 / 17592186044416 + 1 = d
    --> ⊢ ∃ d_1, d * (d * 536870912 + 1) = d_1 ^ 2 * 536870912 + d_1 ∧ |dec X| ≤ ↑d_1 / 65536
    have : X ≤ 2 ^ 61 + d * 2 ^ 44 ∧ 2 ^ 61 ≤ X + d * 2 ^ 44 := by unfold dif at e; /-> e : (max X 2305843009213693952 - min X 2305843009213693952) / 17592186044416 + 1 = d -/ omega
    rify at this; /-> this : ↑X ≤ 2 ^ 61 + ↑d * 2 ^ 44 ∧ 2 ^ 61 ≤ ↑X + ↑d * 2 ^ 44 -/ exact ⟨d, by ring, by between [dec_eq X]⟩
  choose d e hd using this
  --> d : ℕ → ℕ;  e : ∀ (X : ℕ), nterm X = d X ^ 2 * 536870912 + d X
  --> hd : ∀ (X : ℕ), |dec X| ≤ ↑(d X) / 65536
  simp only [e, sum_add_distrib, ← sum_mul] at h ⊢
  --> h : (∑ i ∈ s, d (u i) ^ 2) * 536870912 + ∑ x ∈ s, d (u x) < 4496393867966703206
  --> ⊢ ∑ j ∈ s, |dec (u j)| ≤ ↑(((∑ i ∈ s, d (u i) ^ 2) * 536870912 + ∑ x ∈ s, d (u x)) % 536870912) / 65536 ∧ ∑ j ∈ s, |dec (u j)| ^ 2 ≤ 1.95
  have a : ∑ j ∈ s, d (u j) ^ 2 ≤ 8375186227 := by omega
  have b : ∑ j ∈ s, d (u j) < 536870912 := lt_of_pow_lt_pow_left₀ 2 (by simp) (by grw [sq_sum_le_card_mul_sum_sq, a, hs]; /-> ⊢ ↑4096 * 8375186227 < 536870912 ^ 2 -/ norm_num)
  rw [Nat.mul_add_mod_of_lt b]; rify at a; push_cast
  --> a : ∑ x ∈ s, ↑(d (u x)) ^ 2 ≤ 8375186227
  --> ⊢ ∑ j ∈ s, |dec (u j)| ≤ (∑ x ∈ s, ↑(d (u x))) / 65536 ∧ ∑ j ∈ s, |dec (u j)| ^ 2 ≤ 1.95
  constructor
  --> ⊢ ∑ j ∈ s, |dec (u j)| ≤ (∑ x ∈ s, ↑(d (u x))) / 65536
  · rw [sum_div]; under j; /-> j : ℕ;  x✝ : j ∈ s  ⊢ |dec (u j)| ≤ ↑(d (u j)) / 65536 -/ apply hd
  --> ⊢ ∑ j ∈ s, |dec (u j)| ^ 2 ≤ 1.95
  · grw [sum_le_sum fun j _ => pow_le_pow_left₀ (abs_nonneg _) (hd (u j)) 2]; simp only [div_pow, ← sum_div]; /-> ⊢ (∑ i ∈ s, ↑(d (u i)) ^ 2) / 65536 ^ 2 ≤ 1.95 -/ linarith

theorem Row.intro {S I B R1 R2} {S' : ℕ → ℕ → ℕ → ℕ} {x : Fin R1 → Fin R2 → Fin m → ℝ} (hP : P = T_pack S B m)
    (hl : l = T_norm S P I B R1 R2 m) (l0 : l < 1000) (hS : S = S') (he : e = e')
    (h : ∀ (a : Fin R1) (b : Fin R2) (j : Fin m), Aw (S' a b j) (x a b j) e') (a : Fin R1) (b : Fin R2) : Row P (lay I a b) (x a b) e l := by
  subst hS he
  --> h : ∀ (a : Fin R1) (b : Fin R2) (j : Fin m), Aw (S ↑a ↑b ↑j) (x a b j) e
  have k {c : Prop} {_ : Decidable c} {f : ℕ → ℕ} (h : l = pnorm (if c then 1 else 0) (∑ a ∈ .range (R1 * R2), nrow (f a))) t (ht : t < R1 * R2) :
      c ∧ f t < 4496393867966703206 ∧ (f t % 536870912 : ℕ) / 65536 ≤ l := by
    clear hl
    have hc : c := by_contra fun k => l0.ne (by simpa [pnorm, k] using h)
    have p S : 0 ≤ nrow S := by unfold nrow; /-> ⊢ 0 ≤ (if S < 4496393867966703206 then ↑(S % 536870912) / 65536 else 1000) ^ 256 -/ pos
    have q := single_le_sum (fun b _ => p (f b)) (mem_range.2 ht)
    --> q : nrow (f t) ≤ ∑ x ∈ Finset.range (R1 * R2), nrow (f x)
    have u : 0 < ULP := by simp [ULP]
    rw [pnorm, if_pos (if_pos hc)] at h
    --> h : l = Real.exp (Real.log (∑ a ∈ Finset.range (R1 * R2), nrow (f a) + ULP) / 256)
    have : nrow (f t) ≤ l ^ 256 := by
      rw [h, ← Real.exp_nat_mul]; push_cast; /-> ⊢ nrow (f t) ≤ Real.exp (256 * (Real.log (∑ a ∈ Finset.range (R1 * R2), nrow (f a) + ULP) / 256)) -/ rw [mul_div_cancel₀ _ (by simp), Real.exp_log] <;> linarith [p (f t)]
    replace := le_of_pow_le_pow_left₀ (by simp) (by rw [h]; pos) this
    --> this : (if f t < 4496393867966703206 then ↑(f t % 536870912) / 65536 else 1000) ≤ l
    split_ifs at this with k; /-> k : f t < 4496393867966703206;  this : ↑(f t % 536870912) / 65536 ≤ l -/ exacts [⟨hc, k, this⟩, (l0.not_ge this).elim]
  obtain ⟨⟨m0, m1, m2⟩, h1, h2⟩ := k hl (b + R2 * a) (finProdFinEquiv (a, b)).2
  --> m0 : 0 < m;  m1 : m ≤ 2000;  m2 : R2 ≤ 4000
  simp only [Nat.add_mul_div_left _ _ b.pos, Nat.add_mul_mod_self_left, Nat.mod_eq_of_lt b.2, Nat.div_eq_of_lt b.2, zero_add] at h1 h2
  --> h1 : (if dhi (lay I ↑a ↑b) * 12 ≤ m + 11 then ∑ x ∈ Finset.range (m + 11), if dlo (lay I ↑a ↑b) * 12 ≤ x ∧ x < dhi (lay I ↑a ↑b) * 12 then nslot (P (dbs (lay I ↑a ↑b) * 12 + (x - dlo (lay I ↑a ↑b) * 12))) B (lay I ↑a ↑b) (↑a) (↑b) x else if m ≤ x ∨ S (↑a) (↑b) x = 2305843009213693952 then 536870913 else 4611686018427387904 else 4611686018427387904) < 4496393867966703206
  --> h2 : ↑((if dhi (lay I ↑a ↑b) * 12 ≤ m + 11 then ∑ x ∈ Finset.range (m + 11), if dlo (lay I ↑a ↑b) * 12 ≤ x ∧ x < dhi (lay I ↑a ↑b) * 12 then nslot (P (dbs (lay I ↑a ↑b) * 12 + (x - dlo (lay I ↑a ↑b) * 12))) B (lay I ↑a ↑b) (↑a) (↑b) x else if m ≤ x ∨ S (↑a) (↑b) x = 2305843009213693952 then 536870913 else 4611686018427387904 else 4611686018427387904) % 536870912) / 65536 ≤ l
  clear k hl; generalize lay I a b = D at *
  --> D : ℕ
  --> h1 : (if dhi D * 12 ≤ m + 11 then ∑ x ∈ Finset.range (m + 11), if dlo D * 12 ≤ x ∧ x < dhi D * 12 then nslot (P (dbs D * 12 + (x - dlo D * 12))) B D (↑a) (↑b) x else … else 4611686018427387904) < 4496393867966703206
  --> h2 : ↑((if dhi D * 12 ≤ m + 11 then ∑ x ∈ Finset.range (m + 11), if dlo D * 12 ≤ x ∧ x < dhi D * 12 then nslot (P (dbs D * 12 + (x - dlo D * 12))) B D (↑a) (↑b) x else … else 4611686018427387904) % 536870912) / 65536 ≤ l
  --> ⊢ Row P D (x a b) e l
  have h3 : dhi D * 12 ≤ m + 11 := by_contra fun k => by simp [k] at h1
  rw [if_pos h3] at h1 h2
  --> h1 : (∑ x ∈ Finset.range (m + 11), …) < 4496393867966703206
  --> h2 : ↑((∑ x ∈ Finset.range (m + 11), …) % 536870912) / 65536 ≤ l
  have h4 j hj := (single_le_sum (a := j) (fun _ _ => Nat.zero_le _) hj).trans_lt h1
  --> h4 : ∀ j ∈ Finset.range (m + 11), (if dlo D * 12 ≤ j ∧ j < dhi D * 12 then nslot (P (dbs D * 12 + (j - dlo D * 12))) B D (↑a) (↑b) j else if m ≤ j ∨ S (↑a) (↑b) j = 2305843009213693952 then 536870913 else 4611686018427387904) < 4496393867966703206
  unfold nslot at h1 h2 h4
  --> h1 : (∑ x ∈ Finset.range (m + 11), if dlo D * 12 ≤ x ∧ x < dhi D * 12 then if lat B (dbs D * 12 + (x - dlo D * 12)) = (↑a * 4096 + ↑b) * 2048 + x then nterm (P (dbs D * 12 + (x - dlo D * 12))) else 4611686018427387904 else …) < 4496393867966703206
  --> h2 : ↑((∑ x ∈ Finset.range (m + 11), if dlo D * 12 ≤ x ∧ x < dhi D * 12 then if lat B (dbs D * 12 + (x - dlo D * 12)) = (↑a * 4096 + ↑b) * 2048 + x then nterm (P (dbs D * 12 + (x - dlo D * 12))) else 4611686018427387904 else …) % 536870912) / 65536 ≤ l
  --> h4 : ∀ j ∈ Finset.range (m + 11), (if dlo D * 12 ≤ j ∧ j < dhi D * 12 then if lat B (dbs D * 12 + (j - dlo D * 12)) = (↑a * 4096 + ↑b) * 2048 + j then nterm (P (dbs D * 12 + (j - dlo D * 12))) else 4611686018427387904 else …) < 4496393867966703206
  rw [sum_congr rfl (g := (nterm <| T_get P D ·)) fun j hj => by
    have := h4 j hj; clear * - this; unfold T_get; split_ifs at this ⊢ <;> first | omega | decide] at h1 h2
  --> h1 : ∑ x ∈ Finset.range (m + 11), nterm (T_get P D x) < 4496393867966703206
  --> h2 : ↑((∑ x ∈ Finset.range (m + 11), nterm (T_get P D x)) % 536870912) / 65536 ≤ l
  have h5 j : T_get P D j = if j < m then S a b j else 2305843009213693952 := by
    specialize h4 j; clear h1 h2; rw [mem_range] at h4; rw [T_get]; split_ifs at h4 with a1 a2
    --> a1 : dlo D * 12 ≤ j ∧ j < dhi D * 12
    --> a2 : lat B (dbs D * 12 + (j - dlo D * 12)) = (↑a * 4096 + ↑b) * 2048 + j
    --> h4 : j < m + 11 → nterm (P (dbs D * 12 + (j - dlo D * 12))) < 4496393867966703206
    --> ⊢ (if dlo D * 12 ≤ j ∧ j < dhi D * 12 then P (dbs D * 12 + (j - dlo D * 12)) else 2305843009213693952) = …
    · simp only [if_pos a1, hP, T_pack, a2]; generalize e : _ + j = c
      --> h : ∀ (a : Fin R1) (b : Fin R2) (j : Fin m), Aw (S ↑a ↑b ↑j) (x a b j) e✝;  c : ℕ
      --> e : (↑a * 4096 + ↑b) * 2048 + j = c
      --> ⊢ (if c % 2048 < m then S (c / 8388608) (c / 2048 % 4096) (c % 2048) else 2305843009213693952) = …
      simp only [show c / 8388608 = a ∧ c / 2048 % 4096 = b ∧ c % 2048 = j by omega]
    --> a1 : dlo D * 12 ≤ j ∧ j < dhi D * 12
    --> a2 : ¬lat B (dbs D * 12 + (j - dlo D * 12)) = (↑a * 4096 + ↑b) * 2048 + j
    --> h4 : j < m + 11 → 4611686018427387904 < 4496393867966703206
    --> ⊢ (if dlo D * 12 ≤ j ∧ j < dhi D * 12 then P (dbs D * 12 + (j - dlo D * 12)) else 2305843009213693952) = …
    all_goals split_ifs <;> omega
  have h6 j (hj : m ≤ j) : dec (T_get P D j) = 0 := by rw [h5, if_neg (by omega), dec_Z]
  refine ⟨⟨h3, m0, m1⟩, l0, h6, fun s => ?_, fun j => by rw [h5, if_pos j.2]; /-> j : Fin m  ⊢ Aw (S ↑a ↑b ↑j) (x a b j) e -/ apply h⟩
  --> s : Finset ℕ  ⊢ ∑ j ∈ s, |dec (T_get P D j)| ≤ l ∧ ∑ j ∈ s, dec (T_get P D j) ^ 2 ≤ 1.95
  have k n : ∑ j ∈ s, |dec (T_get P D j)| ^ (n + 1) ≤ ∑ j ∈ .range (m + 11), |dec (T_get P D j)| ^ (n + 1) := by
    refine sum_le_hasSum _ (fun _ _ => by pos) (hasSum_sum_of_ne_finset_zero (L := .unconditional _) fun j hj => ?_)
    --> j : ℕ;  hj : j ∉ Finset.range (m + 11)  ⊢ |dec (T_get P D j)| ^ (n + 1) = 0
    simp at hj; /-> hj : m + 11 ≤ j -/ simp [h6 j (by omega)]
  obtain ⟨a1, a2⟩ := nrow_spec (by simp; omega) h1
  --> a1 : ∑ j ∈ Finset.range (m + 11), |dec (T_get P D j)| ≤ ↑((∑ j ∈ Finset.range (m + 11), nterm (T_get P D j)) % 536870912) / 65536
  --> a2 : ∑ j ∈ Finset.range (m + 11), |dec (T_get P D j)| ^ 2 ≤ 1.95
  exact ⟨le_trans (by simpa using k 0) (a1.trans h2), le_trans (by simpa using k 1) a2⟩

lemma Row.dot (h : Row P D x e l) (h' : Row Q E y e' l') {ε : ℝ} {a M : ℕ} (ha : max (dlo D) (dlo E) = a) (hM : min (dhi D) (dhi E) - a = M)
    (hε : ε ≤ 0.01) (H : ∀ u v : ℕ → ℕ, (∀ j, P ((dbs D + (a - dlo D)) * 12 + j) = u j) → (∀ j, Q ((dbs E + (a - dlo E)) * 12 + j) = v j) → M * 12 ≤ m + 11 →
      |∑ j ∈ .range (M * 12), dec (u j) * dec (v j)| ≤ 1.95 → Rp (dec X) (∑ j ∈ .range (M * 12), dec (u j) * dec (v j)) ε) :
    Ap X (∑ j, x j * y j) (l * e' + l' * e + m * (e * e') + ε) := by
  have := h.len
  --> this : dhi D * 12 ≤ m + 11 ∧ 0 < m ∧ m ≤ 2000
  have w : ∑ j ∈ .range (M * 12), dec (P ((dbs D + (a - dlo D)) * 12 + j)) * dec (Q ((dbs E + (a - dlo E)) * 12 + j)) =
      ∑ j ∈ Ico (a * 12) (a * 12 + M * 12), dec (T_get P D j) * dec (T_get Q E j) := by
    rw [sum_Ico_eq_sum_range, Nat.add_sub_cancel_left]; refine sum_congr rfl fun j hj => ?_
    --> j : ℕ;  hj : j ∈ Finset.range (M * 12)
    --> ⊢ … = dec (T_get P D (a * 12 + j)) * dec (T_get Q E (a * 12 + j))
    rw [mem_range] at hj; rw [T_get, T_get, if_pos (by omega), if_pos (by omega)]
    --> hj : j < M * 12
    --> ⊢ … = dec (P (dbs D * 12 + (a * 12 + j - dlo D * 12))) * dec (Q (dbs E * 12 + (a * 12 + j - dlo E * 12)))
    exact congrArg₂ (fun a b => dec (P a) * dec (Q b)) (by omega) (by omega)
  have b s : |∑ j ∈ s, dec (T_get P D j) * dec (T_get Q E j)| ≤ 1.95 :=
    abs_le_of_sq_le_sq (by grw [sum_mul_sq_le_sq_mul_sq, (h.norm s).2, (h'.norm s).2, sq]) (by norm_num)
  specialize H _ _ (fun _ => rfl) (fun _ => rfl) (by omega)
  --> H : |∑ j ∈ Finset.range (M * 12), dec (P ((dbs D + (a - dlo D)) * 12 + j)) * dec (Q ((dbs E + (a - dlo E)) * 12 + j))| ≤ 1.95 → Rp (dec X) (∑ j ∈ Finset.range (M * 12), dec (P ((dbs D + (a - dlo D)) * 12 + j)) * dec (Q ((dbs E + (a - dlo E)) * 12 + j))) ε
  rw [w] at H; specialize H (b _)
  --> H : Rp (dec X) (∑ j ∈ Ico (a * 12) (a * 12 + M * 12), dec (T_get P D j) * dec (T_get Q E j)) ε
  rw [← tsum_eq_sum (L := .unconditional _) fun j hj => ?_, tsum_eq_sum (s := .range m) fun j hj => by simp [h.zero j (by simpa using hj)]] at H
  --> H : Rp (dec X) (∑ b ∈ Finset.range m, dec (T_get P D b) * dec (T_get Q E b)) ε
  · refine ⟨dec_range.2 (lt_of_le_of_lt (b := 1.99) (by between [H.two, abs_le.1 (b (.range m))]) (by norm_num)), .comp ?_ H⟩
    --> ⊢ Rp (∑ b ∈ Finset.range m, dec (T_get P D b) * dec (T_get Q E b)) (∑ j, x j * y j) (l * e' + l' * e + ↑m * (e * e'))
    rw [sum_range]; apply (Rp.sums fun j => (h.get rfl j).2.mul (h'.get rfl j).2).mono
    --> ⊢ ∑ i, (|dec (T_get P D ↑i)| * e' + |dec (T_get Q E ↑i)| * e + e * e') ≤ l * e' + l' * e + ↑m * (e * e')
    have a := (h.norm (.range m)).1; have b := (h'.norm (.range m)).1
    --> ha : max (dlo D) (dlo E) = a✝;  hM : min (dhi D) (dhi E) - a✝ = M
    --> w : ∑ j ∈ Finset.range (M * 12), dec (P ((dbs D + (a✝ - dlo D)) * 12 + j)) * dec (Q ((dbs E + (a✝ - dlo E)) * 12 + j)) = ∑ j ∈ Ico (a✝ * 12) (a✝ * 12 + M * 12), …
    --> a : ∑ j ∈ Finset.range m, |dec (T_get P D j)| ≤ l;  b : ∑ j ∈ Finset.range m, |dec (T_get Q E j)| ≤ l'
    have := (h.get rfl ⟨0, by omega⟩).2.nn; have := (h'.get rfl ⟨0, by omega⟩).2.nn
    --> this✝ : 0 ≤ e;  this : 0 ≤ e'
    rw [sum_range] at a b; rw [sum_add_distrib, sum_add_distrib, ← sum_mul, ← sum_mul]; gcongr; /-> a : ∑ i, |dec (T_get P D ↑i)| ≤ l;  b : ∑ i, |dec (T_get Q E ↑i)| ≤ l'  ⊢ ∑ x, e * e' ≤ ↑m * (e * e') -/ simp
  --> j : ℕ;  hj : j ∉ Ico (a * 12) (a * 12 + M * 12)  ⊢ dec (T_get P D j) * dec (T_get Q E j) = 0
  · rw [mem_Ico] at hj; unfold T_get; /-> hj : ¬(a * 12 ≤ j ∧ j < a * 12 + M * 12)  ⊢ dec (if dlo D * 12 ≤ j ∧ j < dhi D * 12 then P (dbs D * 12 + (j - dlo D * 12)) else 2305843009213693952) * dec (if dlo E * 12 ≤ j ∧ j < dhi E * 12 then Q (dbs E * 12 + (j - dlo E * 12)) else 2305843009213693952) = 0 -/ split_ifs <;> first | omega | simp [dec_Z]

lemma eights (f : ℕ → ℝ) (m) : ∑ j ∈ range (m * 12), f j = ∑ j ∈ range m, ∑ i ∈ range 12, f (j * 12 + i) := by
  induction m with
  --> ⊢ ∑ j ∈ range (0 * 12), f j = ∑ j ∈ range 0, ∑ i ∈ range 12, f (j * 12 + i)
  | zero => rfl
  --> ih : ∑ j ∈ range (m * 12), f j = ∑ j ∈ range m, ∑ i ∈ range 12, f (j * 12 + i)
  --> ⊢ ∑ j ∈ range ((m + 1) * 12), f j = ∑ j ∈ range (m + 1), ∑ i ∈ range 12, f (j * 12 + i)
  | succ m ih => rw [Nat.succ_mul, sum_range_add, ih, sum_range_succ _ m]
def win (u v : ℕ → ℕ) := wino (u 0) (v 0) (u 1) (v 1) (u 2) (v 2) (u 3) (v 3) (u 4) (v 4) (u 5) (v 5) (u 6) (v 6) (u 7) (v 7) (u 8) (v 8) (u 9) (v 9) (u 10) (v 10) (u 11) (v 11)
lemma win_spec (u v) : ∃ c : ℕ, Rp (win u v + 1 / 2 + c * 2 ^ 62) (∑ i ∈ range 6, (u (2 * i) + v (2 * i + 1) : ℕ) * (u (2 * i + 1) + v (2 * i) : ℕ) / 2 ^ 60) 0.501 := by
  have this (X Y : ℕ) : ∃ h c, X / 4294967296 * (Y / 4294967296) = h ∧ (X % 4294967296 * (Y % 4294967296) / 4294967296 + X % 4294967296 * (Y / 4294967296) +
      X / 4294967296 * (Y % 4294967296)) / 16 = c ∧ (h * 2 ^ 64 + c * 2 ^ 36 : ℝ) ≤ X * Y ∧ (X * Y : ℝ) ≤ h * 2 ^ 64 + (c + 1) * 2 ^ 36 := by
    obtain ⟨a, b, e1, e2, e3⟩ := limb X 4294967296; obtain ⟨c, d, e4, e5, e6⟩ := limb Y 4294967296
    --> a b : ℕ;  e1 : X / 4294967296 = a;  e2 : X % 4294967296 = b;  e3 : X = 4294967296 * a + b;  c d : ℕ
    --> e4 : Y / 4294967296 = c;  e5 : Y % 4294967296 = d;  e6 : Y = 4294967296 * c + d
    refine ⟨_, _, rfl, rfl, ?_⟩; norm_cast
    --> ⊢ X / 4294967296 * (Y / 4294967296) * 2 ^ 64 + … * 2 ^ 36 ≤ X * Y ∧ X * Y ≤ X / 4294967296 * (Y / 4294967296) * 2 ^ 64 + ((X % 4294967296 * (Y % 4294967296) / 4294967296 + X % 4294967296 * (Y / 4294967296) + X / 4294967296 * (Y % 4294967296)) / 16 + 1) * 2 ^ 36
    rw [e1, e2, e4, e5, show X * Y = a * c * 2 ^ 64 + (a * d + b * c) * 2 ^ 32 + b * d by rw [e3, e6]; ring]; clear * -; /-> ⊢ a * c * 2 ^ 64 + (b * d / 4294967296 + b * c + a * d) / 16 * 2 ^ 36 ≤ a * c * 2 ^ 64 + (a * d + b * c) * 2 ^ 32 + b * d ∧ a * c * 2 ^ 64 + (a * d + b * c) * 2 ^ 32 + b * d ≤ a * c * 2 ^ 64 + ((b * d / 4294967296 + b * c + a * d) / 16 + 1) * 2 ^ 36 -/ omega
  choose h c e1 e2 k using this
  --> h c : ℕ → ℕ → ℕ;  e1 : ∀ (X Y : ℕ), X / 4294967296 * (Y / 4294967296) = h X Y
  --> e2 : ∀ (X Y : ℕ), (X % 4294967296 * (Y % 4294967296) / 4294967296 + X % 4294967296 * (Y / 4294967296) + X / 4294967296 * (Y % 4294967296)) / 16 = c X Y
  --> k : ∀ (X Y : ℕ), ↑(h X Y) * 2 ^ 64 + ↑(c X Y) * 2 ^ 36 ≤ ↑X * ↑Y ∧ ↑X * ↑Y ≤ ↑(h X Y) * 2 ^ 64 + (↑(c X Y) + 1) * 2 ^ 36
  simp only [win, wino, e1, e2, sum_range_succ, sum_range_zero, Nat.reduceMul, Nat.reduceAdd]
  generalize a : _ + h _ _ = H, b : _ + c _ _ = C
  --> H C : ℕ
  --> a : h (u 10 + v 11) (u 11 + v 10) + h (u 8 + v 9) (u 9 + v 8) + h (u 6 + v 7) (u 7 + v 6) + h (u 4 + v 5) (u 5 + v 4) + h (u 2 + v 3) (u 3 + v 2) + h (u 0 + v 1) (u 1 + v 0) = H
  --> b : c (u 10 + v 11) (u 11 + v 10) + c (u 8 + v 9) (u 9 + v 8) + c (u 6 + v 7) (u 7 + v 6) + c (u 4 + v 5) (u 5 + v 4) + c (u 2 + v 3) (u 3 + v 2) + c (u 0 + v 1) (u 1 + v 0) = C
  --> ⊢ ∃ c, Rp (↑(H % 288230376151711744 * 16 + C / 16777216) + 1 / 2 + ↑c * 2 ^ 62) (0 + ↑(u 0 + v 1) * ↑(u 1 + v 0) / 2 ^ 60 + ↑(u 2 + v 3) * ↑(u 3 + v 2) / 2 ^ 60 + ↑(u 4 + v 5) * ↑(u 5 + v 4) / 2 ^ 60 + ↑(u 6 + v 7) * ↑(u 7 + v 6) / 2 ^ 60 + ↑(u 8 + v 9) * ↑(u 9 + v 8) / 2 ^ 60 + ↑(u 10 + v 11) * ↑(u 11 + v 10) / 2 ^ 60) 0.501
  obtain ⟨p, q, -, e, d⟩ := limb H 288230376151711744
  --> p q : ℕ;  e : H % 288230376151711744 = q;  d : H = 288230376151711744 * p + q
  have := div_near C 16777216; have k i j := k (u i + v j) (u j + v i)
  --> this : ↑(C / 16777216) * ↑16777216 ≤ ↑C ∧ ↑C < ↑(C / 16777216) * ↑16777216 + ↑16777216
  --> k : ∀ (i j : ℕ), ↑(h (u i + v j) (u j + v i)) * 2 ^ 64 + ↑(c (u i + v j) (u j + v i)) * 2 ^ 36 ≤ ↑(u i + v j) * ↑(u j + v i) ∧ ↑(u i + v j) * ↑(u j + v i) ≤ ↑(h (u i + v j) (u j + v i)) * 2 ^ 64 + (↑(c (u i + v j) (u j + v i)) + 1) * 2 ^ 36
  rify at a b d; push_cast [e] at k this ⊢; exact ⟨p, by between [k 0 1, k 2 3, k 4 5, k 6 7, k 8 9, k 10 11]⟩
def wax (c : ℕ) (u : ℕ → ℕ) := (c + 4611686018427387904 - win u (fun _ => 2305843009213693952) % 4611686018427387904) % 4611686018427387904
def block (a b : ℕ) (u v : ℕ → ℕ) := (win u v + wax a u + wax b v) % 4611686018427387904
lemma block_spec (a b u v) : ∃ c : ℤ, Rp (block a b u v + c * 2 ^ 62 - (a + b + 1 / 2)) ((∑ i ∈ range 12, dec (u i) * dec (v i)) * 2 ^ 60) 1.503 := by
  choose c h using win_spec
  --> c : (ℕ → ℕ) → (ℕ → ℕ) → ℕ
  --> h : ∀ (u v : ℕ → ℕ), Rp (↑(win u v) + 1 / 2 + ↑(c u v) * 2 ^ 62) (∑ i ∈ range 6, ↑(u (2 * i) + v (2 * i + 1)) * ↑(u (2 * i + 1) + v (2 * i)) / 2 ^ 60) 0.501
  replace h := And.intro (h u v).two (And.intro (h u fun _ => 2305843009213693952).two (h v fun _ => 2305843009213693952).two)
  generalize c u v = p, c u (fun _ => 2305843009213693952) = q, c v _ = r at h
  --> p q r : ℕ
  obtain ⟨d, e⟩ : (2 ^ 62 : ℤ) ∣ block a b u v + win u (fun _ => 2305843009213693952) + win v (fun _ => 2305843009213693952) - win u v - a - b := by
    clear h; unfold block wax; /-> ⊢ 2 ^ 62 ∣ ↑((win u v + (a + 4611686018427387904 - … % 4611686018427387904) % 4611686018427387904 + (b + 4611686018427387904 - … % 4611686018427387904) % 4611686018427387904) % 4611686018427387904) + ↑(win u fun x => 2305843009213693952) + ↑(win v fun x => 2305843009213693952) - ↑(win u v) - ↑a - ↑b -/ omega
  --> d : ℤ
  --> e : ↑(block a b u v) + ↑(win u fun x => 2305843009213693952) + ↑(win v fun x => 2305843009213693952) - ↑(win u v) - ↑a - ↑b = 2 ^ 62 * d
  rify at e; use p - q - r - d + 24; push_cast [sum_range_succ, sum_range_zero, dec_eq, Nat.reduceMul, Nat.reduceAdd] at h ⊢; /-> e : … = 2 ^ 62 * ↑d  ⊢ (long) -/ between []

variable {Px Qx : ℕ → ℕ} {p q : ℕ}
theorem dotF (hG : G = T_F P Q Px Qx p q X) (hP : Px = T_aux P p) (hQ : Qx = T_aux Q q) (h : Row P D x e l) (h' : Row Q E y e' l') :
    Ap (G D E) (∑ j, x j * y j) (errF m e l e' l') := by
  obtain ⟨a, M, ha, hM, k⟩ : ∃ a M, max (dlo D) (dlo E) = a ∧ min (dhi D) (dhi E) - a = M ∧ M < 9000 := ⟨_, _, rfl, rfl, by unfold dhi; /-> ⊢ min (D % 4096) (E % 4096) - max (dlo D) (dlo E) < 9000 -/ omega⟩
  have m1 : (m : ℝ) ≤ 2000 := mod_cast h.len.2.2
  refine h.dot h' ha hM (by linarith) fun u v hu hv m2 h2 => ?_
  --> u v : ℕ → ℕ;  hu : ∀ (j : ℕ), P ((dbs D + (a - dlo D)) * 12 + j) = u j
  --> hv : ∀ (j : ℕ), Q ((dbs E + (a - dlo E)) * 12 + j) = v j;  m2 : M * 12 ≤ m + 11
  --> h2 : |∑ j ∈ range (M * 12), dec (u j) * dec (v j)| ≤ 1.95
  --> ⊢ Rp (dec (G D E)) (∑ j ∈ range (M * 12), dec (u j) * dec (v j)) ((↑m * 0.126 + 2) / 1152921504606846976)
  have e : G D E = dfin (∑ j ∈ range M, block p q (u <| j * 12 + ·) (v <| j * 12 + ·)) M (p + q) := by
    simp only [hG, T_F, ha, hM, ← hu, ← hv]; refine congrArg (dfin · _ _) (sum_congr rfl fun j hj => ?_)
    --> j : ℕ;  hj : j ∈ range M  ⊢ (long)
    rw [mem_range] at hj; generalize dbs D + _ = s, dbs E + _ = t
    --> hj : j < M;  s t : ℕ  ⊢ (long)
    have e1 s : s * 12 + 11 + j % 65536 * 12 = (s + j) * 12 + 11 ∧ (s * 12 + 11) / 8 * 2 / 3 = s ∧ (s * 12 + 11) / 8 % 3 ≠ 0 := by omega
    have e2 s i (h : i ≤ 11) : (s + j) * 12 + 11 - i = s * 12 + (j * 12 + (11 - i)) := by omega
    simp only [e1, hP, hQ, T_aux, ↓e2, Nat.reduceLeDiff, le_rfl, Nat.reduceSub, block, wax, waux, win, if_false]
  choose c e2 using fun j => block_spec p q (u <| j * 12 + ·) (v <| j * 12 + ·)
  --> c : ℕ → ℤ
  --> e2 : ∀ (j : ℕ), Rp (↑(block p q (fun x => u (j * 12 + x)) fun x => v (j * 12 + x)) + ↑(c j) * 2 ^ 62 - (↑p + ↑q + 1 / 2)) ((∑ i ∈ range 12, dec (u (j * 12 + i)) * dec (v (j * 12 + i))) * 2 ^ 60) 1.503
  have b := (Rp.sums (s := range M) e2).two
  rw [← sum_mul, ← eights fun j => dec (u j) * dec (v j), sum_sub_distrib, sum_add_distrib, ← sum_mul, ← Nat.cast_sum, ← Int.cast_sum] at b
  simp only [sum_const, card_range, nsmul_eq_mul, abs_le] at b h2
  --> h2 : -1.95 ≤ ∑ j ∈ range (M * 12), dec (u j) * dec (v j) ∧ ∑ j ∈ range (M * 12), dec (u j) * dec (v j) ≤ 1.95
  generalize ∑ j ∈ _, block .. = S, ∑ j ∈ _, c j = C at *
  --> S : ℕ;  C : ℤ;  e : G D E = dfin S M (p + q)
  --> b : -(↑M * 1.503) ≤ ↑S + ↑C * 2 ^ 62 - ↑M * (↑p + ↑q + 1 / 2) - (∑ j ∈ range (M * 12), dec (u j) * dec (v j)) * 2 ^ 60 ∧ ↑S + ↑C * 2 ^ 62 - ↑M * (↑p + ↑q + 1 / 2) - (∑ j ∈ range (M * 12), dec (u j) * dec (v j)) * 2 ^ 60 ≤ ↑M * 1.503
  obtain ⟨T, hT⟩ : ∃ T, T = S + C * 2 ^ 62 + 2 ^ 61 - (M * (p + q) + M / 2 : ℕ) := ⟨_, rfl⟩
  have d : M / 2 * 2 ≤ M ∧ M ≤ M / 2 * 2 + 1 := (by omega); rw [dfin] at e; generalize M / 2 = N at *
  --> N : ℕ
  --> e : G D E = (S % 4611686018427387904 + 6917529027641081856 - (M * (p + q) + N) % 4611686018427387904) % 4611686018427387904
  --> hT : T = ↑S + C * 2 ^ 62 + 2 ^ 61 - ↑(M * (p + q) + N);  d : N * 2 ≤ M ∧ M ≤ N * 2 + 1
  have t := hT; rify at m2 t d
  --> m2 : ↑M * 12 ≤ ↑m + 11;  t : ↑T = ↑S + ↑C * 2 ^ 62 + 2 ^ 61 - (↑M * (↑p + ↑q) + ↑N)
  --> d : ↑N * 2 ≤ ↑M ∧ ↑M ≤ ↑N * 2 + 1
  have r : 0 ≤ T ∧ T < 2 ^ 62 := by rify; /-> ⊢ 0 ≤ ↑T ∧ ↑T < 2 ^ 62 -/ constructor <;> linarith only [b, h2, m1, m2, t, d]
  replace e : G D E = T := by clear * - e hT r; generalize M * _ + N = R at *; /-> R : ℕ;  e : G D E = (S % 4611686018427387904 + 6917529027641081856 - R % 4611686018427387904) % 4611686018427387904;  hT : T = ↑S + C * 2 ^ 62 + 2 ^ 61 - ↑R -/ omega
  rify at e; /-> e : ↑(G D E) = ↑T -/ refine abs_le.2 ⟨?_, ?_⟩ <;> linarith only [b, m2, t, d, e, dec_eq (G D E)]
theorem dotH (hG : G = T_H P Q Px Qx p q X) (hP : Px = T_aux P p) (hQ : Qx = T_aux Q q) (h : Row P D x e l) (h' : Row Q E y e' l') :
    Ap (G D E) (∑ j, x j * y j) (errF m e l e' l') := by
  refine .eq ?_ rfl (dotF (X := X) rfl hP hQ h h')
  --> ⊢ G D E = T_F P Q Px Qx p q X D E
  rw [hG]; refine congrArg (dfin · _ _) (sum_congr rfl fun j _ => ?_)
  --> j : ℕ;  x✝ : j ∈ range (min (dhi D) (dhi E) - max (dlo D) (dlo E))  ⊢ (long)
  have this F : (fun x => 10 < x ∧ x < 2147483648 ∧ ¬2199023255552 < x ∧ min x 1099511627776 = x)
    ((dbs F + (max (dlo D) (dlo E) - dlo F)) * 12 + 11 + j % 65536 * 12) := by unfold dbs dlo; /-> ⊢ … ((F / 16777216 % 134217728 + (max (D / 4096 % 4096) (E / 4096 % 4096) - F / 4096 % 4096)) * 12 + 11 + j % 65536 * 12) -/ omega
  simp only [this, wino, Nat.reduceEqDiff, ↓reduceIte, show 21845 / max 65535 1 = 0 from rfl, Nat.zero_div, Nat.div_one, Nat.reduceDiv, Nat.reduceMod, min_self, and_self, Nat.sub_zero, Nat.add_comm (Q _) (P _), Nat.add_assoc _ (Px _)]
end DS

end
end

section -- D.Temple

/-! The trace of a power of a matrix, from an approximate leading eigenvector: the error is second order. -/
noncomputable section
namespace DS
open Finset Matrix
variable {ι : Type} [Fintype ι] [DecidableEq ι]

def Net1 (l M δ : ℝ) (n : ℕ) (g : ℕ → ℝ) (σ : ℝ) : Prop :=
  δ * M ^ n ≤ σ ∨ |∑ i ∈ range (n - 1), g i| + 3 * (n * (|l - 1| + δ) * M ^ n) * δ ≤ σ
lemma renewal {σ} (a g : ℕ → ℝ) (h c : ℕ → ℕ → ℝ) (l M δ : ℝ) (n : ℕ) (a0 : a 0 = 1) (h0 : ∀ m, h m 0 = 0)
    (aS : ∀ k, a (k + 1) = l * a k + h 0 k) (hS : ∀ m k, h m (k + 1) = h (m + 1) k + a k * g m)
    (cS : ∀ m k, c m (k + 1) = c (m + 1) k + h m k) (hδ : ∑ i ∈ range n, |g i| ≤ δ) (M1 : 1 ≤ M)
    (hM : |l| + δ ≤ M) (hσ : Net1 l M δ n g σ) : |a n + c 0 n - l ^ n| ≤ n * σ + |c n 0| := by
  let G m := ∑ i ∈ range m, |g i|
  have G0 m : 0 ≤ G m := by positivity
  have Gm : Monotone G := fun a b h => sum_le_sum_of_subset_of_nonneg (range_mono h) (by simp)
  have GS m : G (m + 1) = G m + |g m| := sum_range_succ _ _
  have up {x y : ℝ} {k : ℕ} (h : |x| ≤ M ^ k * y) : |x| ≤ M ^ (k + 1) * y := by
    rw [pow_succ]; /-> ⊢ |x| ≤ M ^ k * M * y -/ nlinarith [abs_nonneg x]
  have key : ∀ k ≤ n, |a k| ≤ M ^ k ∧ |a k - l ^ k| ≤ M ^ k * ∑ i ∈ range k, G i ∧
      (∀ m, |h m k| ≤ M ^ k * (G (m + k) - G m)) ∧
      ∀ m, |c m k - c (m + k) 0| ≤ M ^ k * ∑ i ∈ range k, (G (m + k) - G (m + i)) := by
    intro k hk
    --> k : ℕ;  hk : k ≤ n
    induction k with
    --> hk : 0 ≤ n
    --> ⊢ |a 0| ≤ M ^ 0 ∧ |a 0 - l ^ 0| ≤ M ^ 0 * ∑ i ∈ range 0, G i ∧ (∀ (m : ℕ), |h m 0| ≤ M ^ 0 * (G (m + 0) - G m)) ∧ ∀ (m : ℕ), |c m 0 - c (m + 0) 0| ≤ M ^ 0 * ∑ i ∈ range 0, (G (m + 0) - G (m + i))
    | zero => simp [a0, h0]
    | succ k ih =>
      --> ih : k ≤ n → |a k| ≤ M ^ k ∧ |a k - l ^ k| ≤ M ^ k * ∑ i ∈ range k, G i ∧ (∀ (m : ℕ), |h m k| ≤ M ^ k * (G (m + k) - G m)) ∧ ∀ (m : ℕ), |c m k - c (m + k) 0| ≤ M ^ k * ∑ i ∈ range k, (G (m + k) - G (m + i))
      --> hk : k + 1 ≤ n
      --> ⊢ |a (k + 1)| ≤ M ^ (k + 1) ∧ |a (k + 1) - l ^ (k + 1)| ≤ M ^ (k + 1) * ∑ i ∈ range (k + 1), G i ∧ (∀ (m : ℕ), |h m (k + 1)| ≤ M ^ (k + 1) * (G (m + (k + 1)) - G m)) ∧ ∀ (m : ℕ), |c m (k + 1) - c (m + (k + 1)) 0| ≤ M ^ (k + 1) * ∑ i ∈ range (k + 1), (G (m + (k + 1)) - G (m + i))
      obtain ⟨i1, i2, i3, i4⟩ := ih (by omega)
      --> i1 : |a k| ≤ M ^ k;  i2 : |a k - l ^ k| ≤ M ^ k * ∑ i ∈ range k, G i
      --> i3 : ∀ (m : ℕ), |h m k| ≤ M ^ k * (G (m + k) - G m)
      --> i4 : ∀ (m : ℕ), |c m k - c (m + k) 0| ≤ M ^ k * ∑ i ∈ range k, (G (m + k) - G (m + i))
      have i5 : |h 0 k| ≤ M ^ k * G k := by simpa [G] using i3 0
      have i6 : G k ≤ δ := (Gm (by omega)).trans hδ
      have Mk : 0 < M ^ k := by positivity
      have e (m i : ℕ) : m + (i + 1) = m + 1 + i := by omega
      refine ⟨?_, ?_, fun m => up ?_, fun m => up ?_⟩
      --> ⊢ |a (k + 1)| ≤ M ^ (k + 1)
      · grw [aS, abs_add_le, abs_mul, i1, i5, pow_succ]; /-> ⊢ |l| * M ^ k + M ^ k * G k ≤ M ^ k * M -/ nlinarith
      --> ⊢ |a (k + 1) - l ^ (k + 1)| ≤ M ^ (k + 1) * ∑ i ∈ range (k + 1), G i
      · have : |l| ≤ M := by linarith [G0 k]
        grw [show a (k + 1) - l ^ (k + 1) = l * (a k - l ^ k) + h 0 k by rw [aS]; /-> ⊢ l * a k + h 0 k - l ^ (k + 1) = l * (a k - l ^ k) + h 0 k -/ ring,
          abs_add_le, abs_mul, this, i2, up i5, sum_range_succ, pow_succ]
        --> ⊢ M * (M ^ k * ∑ i ∈ range k, G i) + M ^ k * M * G k ≤ M ^ k * M * (∑ x ∈ range k, G x + G k)
        linarith
      --> m : ℕ  ⊢ |h m (k + 1)| ≤ M ^ k * (G (m + (k + 1)) - G m)
      · grw [hS, abs_add_le, abs_mul, i1, i3, e m k, GS m]; /-> ⊢ M ^ k * (G (m + 1 + k) - (G m + |g m|)) + M ^ k * |g m| ≤ M ^ k * (G (m + 1 + k) - G m) -/ linarith
      --> m : ℕ
      --> ⊢ |c m (k + 1) - c (m + (k + 1)) 0| ≤ M ^ k * ∑ i ∈ range (k + 1), (G (m + (k + 1)) - G (m + i))
      · rw [cS, add_sub_right_comm, sum_range_succ', add_zero, e m k]
        --> ⊢ |c (m + 1) k - c (m + 1 + k) 0 + h m k| ≤ M ^ k * (∑ k_1 ∈ range k, (G (m + 1 + k) - G (m + (k_1 + 1))) + (G (m + 1 + k) - G m))
        conv => enter [2, 2, 1, 2, i]; rw [e m i]
        --> ⊢ … ≤ M ^ k * (∑ i ∈ range k, (G (m + 1 + k) - G (m + 1 + i)) + (G (m + 1 + k) - G m))
        grw [abs_add_le, i4, i3]
        --> ⊢ M ^ k * … + M ^ k * (G (m + k) - G m) ≤ M ^ k * (∑ i ∈ range k, (G (m + 1 + k) - G (m + 1 + i)) + (G (m + 1 + k) - G m))
        nlinarith [Gm (show m + k ≤ m + 1 + k by omega)]
  obtain hσ | hσ := hσ.symm <;> grw [← hσ]
  --> hσ : |∑ i ∈ range (n - 1), g i| + 3 * (↑n * (|l - 1| + δ) * M ^ n) * δ ≤ σ
  --> ⊢ |a n + c 0 n - l ^ n| ≤ ↑n * (|∑ i ∈ range (n - 1), g i| + 3 * (↑n * (|l - 1| + δ) * M ^ n) * δ) + |c n 0|
  · have G1 k (hk : k ≤ n := by omega) : G k ≤ δ := (Gm hk).trans hδ
    have δ0 := (G0 _).trans (G1 n)
    --> δ0 : 0 ≤ δ
    have k1 k (hk : k ≤ n) : |a k - l ^ k| ≤ M ^ n * (n * δ) := by
      grw [(key k hk).2.1, sum_le_card_nsmul _ _ δ fun i hi => G1 i (by grind), card_range, nsmul_eq_mul]; /-> ⊢ M ^ k * (↑k * δ) ≤ M ^ n * (↑n * δ) -/ gcongr
    generalize e : n * (|l - 1| + δ) * M ^ n = ε
    --> ε : ℝ;  e : ↑n * (|l - 1| + δ) * M ^ n = ε
    --> ⊢ |a n + c 0 n - l ^ n| ≤ ↑n * (|∑ i ∈ range (n - 1), g i| + 3 * ε * δ) + |c n 0|
    have ε0 : 0 ≤ ε := by subst e; /-> ⊢ 0 ≤ ↑n * (|l - 1| + δ) * M ^ n -/ pos
    have k2 k (hk : k ≤ n) : |a k - 1| ≤ ε := by
      grw [abs_sub_le _ (l ^ k), k1 k hk, ← one_pow k, abs_pow_sub_pow_le, show max |l| |1| ≤ M from max_le (by linarith) (by simpa),
        pow_le_pow_right₀ M1 (show k - 1 ≤ n by omega), hk, ← e]; /-> ⊢ M ^ n * (↑n * δ) + |l - 1| * ↑n * M ^ n ≤ ↑n * (|l - 1| + δ) * M ^ n -/ linarith
    let S m := ∑ i ∈ range m, g i
    have k3 k (hk : k ≤ n) m : |h m k - (S (m + k) - S m)| ≤ ε * (G (m + k) - G m) := by
      induction k generalizing m with
      --> hk : 0 ≤ n  ⊢ |h m 0 - (S (m + 0) - S m)| ≤ ε * (G (m + 0) - G m)
      | zero => simp [h0]
      | succ k ih =>
        --> ih : k ≤ n → ∀ (m : ℕ), |h m k - (S (m + k) - S m)| ≤ ε * (G (m + k) - G m);  hk : k + 1 ≤ n
        --> ⊢ |h m (k + 1) - (S (m + (k + 1)) - S m)| ≤ ε * (G (m + (k + 1)) - G m)
        grw [show m + (k + 1) = m + 1 + k by omega, show h m (k + 1) - (S (m + 1 + k) - S m) = h (m + 1) k - (S (m + 1 + k) - S (m + 1)) + (a k - 1) * g m by
          simp only [hS, S, sum_range_succ _ m]; ring, abs_add_le, abs_mul, ih (by omega), k2 k (by omega), GS m]; /-> ⊢ ε * (G (m + 1 + k) - (G m + |g m|)) + ε * |g m| ≤ ε * (G (m + 1 + k) - G m) -/ linarith
    have k4 k m (hk : m + k = n) : |a k - l ^ k + c m k - c n 0 - (∑ i ∈ range k, S i + k * S (n - 1) - ∑ i ∈ range n, S i + ∑ i ∈ range m, S i)| ≤ k * (3 * ε * δ) := by
      induction k generalizing m with
      --> hk : m + 0 = n
      --> ⊢ |a 0 - l ^ 0 + c m 0 - c n 0 - (∑ i ∈ range 0, S i + ↑0 * S (n - 1) - ∑ i ∈ range n, S i + ∑ i ∈ range m, S i)| ≤ ↑0 * (3 * ε * δ)
      | zero => simp [a0, ← hk]
      | succ k ih =>
        --> ih : ∀ (m : ℕ), m + k = n → |a k - l ^ k + c m k - c n 0 - (∑ i ∈ range k, S i + ↑k * S (n - 1) - ∑ i ∈ range n, S i + ∑ i ∈ range m, S i)| ≤ ↑k * (3 * ε * δ)
        --> hk : m + (k + 1) = n
        --> ⊢ |a (k + 1) - l ^ (k + 1) + c m (k + 1) - c n 0 - (∑ i ∈ range (k + 1), S i + ↑(k + 1) * S (n - 1) - ∑ i ∈ range n, S i + ∑ i ∈ range m, S i)| ≤ ↑(k + 1) * (3 * ε * δ)
        have k5 m (hm : m + k ≤ n) := abs_le.1 ((k3 k (by omega) m).trans (mul_le_mul_of_nonneg_left ((sub_le_self _ (G0 m)).trans (G1 _ hm)) ε0))
        --> k5 : ∀ (m : ℕ), m + k ≤ n → -(ε * δ) ≤ h m k - (S (m + k) - S m) ∧ h m k - (S (m + k) - S m) ≤ ε * δ
        have : |(l - 1) * (a k - l ^ k)| ≤ ε * δ := by
          grw [abs_mul, k1 k (by omega), ← e]; /-> ⊢ |l - 1| * (M ^ n * (↑n * δ)) ≤ ↑n * (|l - 1| + δ) * M ^ n * δ -/ linarith [show 0 ≤ n * δ * M ^ n * δ by pos]
        replace ih := abs_le.1 (ih (m + 1) (by omega))
        --> ih : -(↑k * (3 * ε * δ)) ≤ a k - l ^ k + c (m + 1) k - c n 0 - (… + ∑ i ∈ range (m + 1), S i) ∧ a k - l ^ k + c (m + 1) k - c n 0 - (∑ i ∈ range k, S i + ↑k * S (n - 1) - ∑ i ∈ range n, S i + ∑ i ∈ range (m + 1), S i) ≤ ↑k * (3 * ε * δ)
        rw [show n - 1 = m + k by omega] at ih ⊢; rw [aS, cS, sum_range_succ, abs_le, pow_succ]; push_cast
        --> ih : -(↑k * (3 * ε * δ)) ≤ a k - l ^ k + c (m + 1) k - c n 0 - (∑ i ∈ range k, S i + ↑k * S (m + k) - ∑ i ∈ range n, S i + ∑ i ∈ range (m + 1), S i) ∧ a k - l ^ k + c (m + 1) k - c n 0 - (∑ i ∈ range k, S i + ↑k * S (m + k) - ∑ i ∈ range n, S i + ∑ i ∈ range (m + 1), S i) ≤ ↑k * (3 * ε * δ)
        --> ⊢ -((↑k + 1) * (3 * ε * δ)) ≤ l * a k + h 0 k - l ^ k * l + (c (m + 1) k + h m k) - c n 0 - (∑ x ∈ range k, S x + S k + (↑k + 1) * S (m + k) - ∑ x ∈ range n, S x + ∑ x ∈ range m, S x) ∧ l * a k + h 0 k - l ^ k * l + (c (m + 1) k + h m k) - c n 0 - (∑ x ∈ range k, S x + S k + (↑k + 1) * S (m + k) - ∑ x ∈ range n, S x + ∑ x ∈ range m, S x) ≤ (↑k + 1) * (3 * ε * δ)
        constructor <;> linarith only [ih, sum_range_succ S m, abs_le.1 this, k5 m (by omega), zero_add k ▸ k5 0 (by omega), show S 0 = 0 from rfl]
    have := abs_le.1 (k4 n 0 (zero_add n)); have b := abs_le.1 (abs_mul (n : ℝ) (S (n - 1))).le
    --> this : -(↑n * (3 * ε * δ)) ≤ a n - l ^ n + c 0 n - c n 0 - (∑ i ∈ range n, S i + ↑n * S (n - 1) - ∑ i ∈ range n, S i + ∑ i ∈ range 0, S i) ∧ a n - l ^ n + c 0 n - c n 0 - (∑ i ∈ range n, S i + ↑n * S (n - 1) - ∑ i ∈ range n, S i + ∑ i ∈ range 0, S i) ≤ ↑n * (3 * ε * δ)
    --> b : -(|↑n| * |S (n - 1)|) ≤ ↑n * S (n - 1) ∧ ↑n * S (n - 1) ≤ |↑n| * |S (n - 1)|
    rw [Nat.abs_cast] at b; rw [abs_le]; /-> b : -(↑n * |S (n - 1)|) ≤ ↑n * S (n - 1) ∧ ↑n * S (n - 1) ≤ ↑n * |S (n - 1)|  ⊢ -(… + |c n 0|) ≤ a n + c 0 n - l ^ n ∧ a n + c 0 n - l ^ n ≤ ↑n * (|∑ i ∈ range (n - 1), g i| + 3 * ε * δ) + |c n 0| -/ constructor <;> linarith only [this, b, abs_le.1 (le_refl |c n 0|), sum_range_zero S]
  --> hσ : δ * M ^ n ≤ σ  ⊢ |a n + c 0 n - l ^ n| ≤ ↑n * (δ * M ^ n) + |c n 0|
  obtain ⟨-, i2, -, i4⟩ := key n le_rfl
  --> i2 : |a n - l ^ n| ≤ M ^ n * ∑ i ∈ range n, G i
  --> i4 : ∀ (m : ℕ), |c m n - c (m + n) 0| ≤ M ^ n * ∑ i ∈ range n, (G (m + n) - G (m + i))
  have i5 := i4 0
  --> i5 : |c 0 n - c (0 + n) 0| ≤ M ^ n * ∑ i ∈ range n, (G (0 + n) - G (0 + i))
  simp only [zero_add, sum_sub_distrib, sum_const, card_range, nsmul_eq_mul] at i5
  --> i5 : |c 0 n - c n 0| ≤ M ^ n * (↑n * G n - ∑ x ∈ range n, G x)
  have : n * G n * M ^ n ≤ n * δ * M ^ n := by gcongr
  grw [show a n + c 0 n - l ^ n = a n - l ^ n + (c 0 n - c n 0) + c n 0 by ring, abs_add_three]
  --> ⊢ |a n - l ^ n| + |c 0 n - c n 0| + |c n 0| ≤ ↑n * (δ * M ^ n) + |c n 0|
  linarith

lemma temple_core {σ} (T : Matrix ι ι ℝ) (ψ φ r b : ι → ℝ) (l M δ : ℝ) (n : ℕ) (h1 : φ ⬝ᵥ ψ = 1)
    (hr : T *ᵥ ψ = l • ψ + r) (hb : φ ᵥ* T = l • φ + b) (h2 : φ ⬝ᵥ r = 0) (Q) (hQ : Q = 1 - vecMulVec ψ φ)
    (hδ : ∑ i ∈ range n, |b ⬝ᵥ (Q * T) ^ i *ᵥ r| ≤ δ) (M1 : 1 ≤ M) (hM : |l| + δ ≤ M) (hσ : Net1 l M δ n (fun i => b ⬝ᵥ (Q * T) ^ i *ᵥ r) σ) :
    |trace (T ^ n) - l ^ n| ≤ n * σ + |trace ((Q * T) ^ n * Q)| := by
  have Qv x : Q *ᵥ x = x - (φ ⬝ᵥ x) • ψ := by simp [hQ, sub_mulVec, vecMulVec_mulVec]
  have bv x : φ ⬝ᵥ T *ᵥ x = l * φ ⬝ᵥ x + b ⬝ᵥ x := by simp [dotProduct_mulVec, hb]
  have h3 : b ⬝ᵥ ψ = 0 := by simpa [hr, h2] using bv ψ
  have φQ : φ ᵥ* Q = 0 := by simp [hQ, vecMul_sub, vecMul_vecMulVec, h1]
  have φW m : φ ᵥ* ((Q * T) ^ m * Q) = 0 := by cases m <;> simp [pow_succ', ← vecMul_vecMul, φQ]
  have tr X : trace X = φ ⬝ᵥ X *ᵥ ψ + trace (Q * X) := by
    simp [hQ, sub_mul, vecMulVec_mul, dotProduct_mulVec, dotProduct_comm ψ]
  have := renewal (fun k => φ ⬝ᵥ T ^ k *ᵥ ψ) _ (fun m k => b ⬝ᵥ ((Q * T) ^ m * Q * T ^ k) *ᵥ ψ)
    (fun m k => trace ((Q * T) ^ m * Q * T ^ k)) l M δ n (by simpa) ?_ ?_ ?_ ?_ hδ M1 hM hσ
  --> this : |φ ⬝ᵥ T ^ n *ᵥ ψ + ((Q * T) ^ 0 * Q * T ^ n).trace - l ^ n| ≤ ↑n * σ + |((Q * T) ^ n * Q * T ^ 0).trace|
  · simpa [← tr] using this
  --> ⊢ ∀ (m : ℕ), b ⬝ᵥ ((Q * T) ^ m * Q * T ^ 0) *ᵥ ψ = 0
  · simp [← mulVec_mulVec, Qv, h1]
  --> ⊢ ∀ (k : ℕ), φ ⬝ᵥ T ^ (k + 1) *ᵥ ψ = l * φ ⬝ᵥ T ^ k *ᵥ ψ + b ⬝ᵥ ((Q * T) ^ 0 * Q * T ^ k) *ᵥ ψ
  · simp [pow_succ', ← mulVec_mulVec, bv, Qv, h3]
  --> ⊢ ∀ (m k : ℕ), b ⬝ᵥ ((Q * T) ^ m * Q * T ^ (k + 1)) *ᵥ ψ = b ⬝ᵥ ((Q * T) ^ (m + 1) * Q * T ^ k) *ᵥ ψ + φ ⬝ᵥ T ^ k *ᵥ ψ * b ⬝ᵥ (Q * T) ^ m *ᵥ r
  · intro m k
    --> m k : ℕ
    rw [pow_succ', pow_succ]
    --> ⊢ b ⬝ᵥ ((Q * T) ^ m * Q * (T * T ^ k)) *ᵥ ψ = b ⬝ᵥ ((Q * T) ^ m * (Q * T) * Q * T ^ k) *ᵥ ψ + …
    simp only [← mulVec_mulVec]
    --> ⊢ b ⬝ᵥ (Q * T) ^ m *ᵥ Q *ᵥ T *ᵥ T ^ k *ᵥ ψ = b ⬝ᵥ (Q * T) ^ m *ᵥ Q *ᵥ T *ᵥ Q *ᵥ T ^ k *ᵥ ψ + …
    generalize T ^ k *ᵥ ψ = x
    --> x : ι → ℝ
    --> ⊢ b ⬝ᵥ (Q * T) ^ m *ᵥ Q *ᵥ T *ᵥ x = b ⬝ᵥ (Q * T) ^ m *ᵥ Q *ᵥ T *ᵥ Q *ᵥ x + φ ⬝ᵥ x * b ⬝ᵥ (Q * T) ^ m *ᵥ r
    have : Q *ᵥ T *ᵥ ψ = r := by rw [hr, Qv]; /-> ⊢ l • ψ + r - (φ ⬝ᵥ (l • ψ + r)) • ψ = r -/ simp [h1, h2]
    simp only [Qv x, mulVec_sub, mulVec_smul, this]
    --> ⊢ b ⬝ᵥ (Q * T) ^ m *ᵥ Q *ᵥ T *ᵥ x = b ⬝ᵥ ((Q * T) ^ m *ᵥ Q *ᵥ T *ᵥ x - (φ ⬝ᵥ x) • (Q * T) ^ m *ᵥ r) + φ ⬝ᵥ x * b ⬝ᵥ (Q * T) ^ m *ᵥ r
    simp
  --> ⊢ ∀ (m k : ℕ), ((Q * T) ^ m * Q * T ^ (k + 1)).trace = ((Q * T) ^ (m + 1) * Q * T ^ k).trace + b ⬝ᵥ ((Q * T) ^ m * Q * T ^ k) *ᵥ ψ
  · intro m k
    --> m k : ℕ
    rw [pow_succ, ← mul_assoc, trace_mul_comm, tr, ← mulVec_mulVec, bv, dotProduct_mulVec φ, ← vecMul_vecMul, φW,
      pow_succ', add_comm]
    --> ⊢ (Q * (T * ((Q * T) ^ m * Q * T ^ k))).trace + (l * 0 ᵥ* T ^ k ⬝ᵥ ψ + b ⬝ᵥ ((Q * T) ^ m * Q * T ^ k) *ᵥ ψ) = (Q * T * (Q * T) ^ m * Q * T ^ k).trace + b ⬝ᵥ ((Q * T) ^ m * Q * T ^ k) *ᵥ ψ
    simp [mul_assoc]

def Tm (S : ι → ι → ℝ) (j : ι → ℝ) : Matrix ι ι ℝ := of fun a b => S a b * j b
def trp (S : ι → ι → ℝ) (j : ι → ℝ) (n : ℕ) : ℝ := trace (Tm S j ^ n)
def tv (S : ι → ι → ℝ) (j y : ι → ℝ) : ι → ℝ := mv S fun b => j b * y b
def jd (j x y : ι → ℝ) : ℝ := ∑ i, j i * x i * y i
def pr (j ψ y : ι → ℝ) : ι → ℝ := fun i => y i + -(jd j ψ y / jd j ψ ψ) * ψ i
def rq (S : ι → ι → ℝ) (j ψ : ι → ℝ) : ℝ := jd j ψ (tv S j ψ) / jd j ψ ψ
def Ev (S : ι → ι → ℝ) (j ψ y : ι → ℝ) : ι → ℝ := pr j ψ (tv S j y)
def res (S : ι → ι → ℝ) (j ψ : ι → ℝ) (μ : ℝ) : ι → ℝ := fun i => tv S j ψ i + -μ * ψ i

variable {S : ι → ι → ℝ} {j ψ : ι → ℝ} {κ : ℝ}
lemma jd_comm (j x y : ι → ℝ) : jd j x y = jd j y x := by sums [jd]
lemma jd_lin (j x y z : ι → ℝ) (c) : jd j x (fun i => y i + c * z i) = jd j x y + c * jd j x z := by
  sums [jd, ← sum_add_distrib]
lemma tv_lin (S) (j y z : ι → ℝ) (c i) : tv S j (fun i => y i + c * z i) i = tv S j y i + c * tv S j z i := by
  sums [tv, mv, ← sum_add_distrib]
lemma jd_tv (hS : Sym S) (x y) : jd j x (tv S j y) = jd j y (tv S j x) := by
  simpa only [bil_mv, jd, tv] using hS.bil (fun i => j i * x i) fun i => j i * y i
lemma jd_le (hj : Sgn j) (x y) : |jd j x y| ≤ nr x * nr y := hj.nr x ▸ csa _ _

structure Trial (S : ι → ι → ℝ) (j ψ : ι → ℝ) (κ : ℝ) : Prop where
  hS : Sym S
  hj : Sgn j
  p0 : 0 < jd j ψ ψ
  hκ : n2 ψ ≤ κ * jd j ψ ψ

lemma Trial.pN (H : Trial S j ψ κ) : jd j ψ ψ ≤ n2 ψ := by linarith [(abs_le.1 (jd_le H.hj ψ ψ)).2, nr_sq ψ]
lemma Trial.κ1 (H : Trial S j ψ κ) : 1 ≤ κ := by nlinarith [H.p0, H.pN, H.hκ]
lemma Trial.perp (H : Trial S j ψ κ) (y) : jd j ψ (pr j ψ y) = 0 := by
  unfold pr; rw [jd_lin]; /-> ⊢ jd j ψ y + -(jd j ψ y / jd j ψ ψ) * jd j ψ ψ = 0 -/ simp [H.p0.ne']
lemma Trial.n2_pr (H : Trial S j ψ κ) (y) : n2 (pr j ψ y) ≤ κ ^ 2 * n2 y := by
  have h0 := H.perp y
  --> h0 : jd j ψ (pr j ψ y) = 0
  have e : y = fun i => pr j ψ y i + jd j ψ y / jd j ψ ψ * ψ i := by simp [pr]
  generalize pr j ψ y = z, jd j ψ y / jd j ψ ψ = x at *
  --> z : ι → ℝ;  x : ℝ;  h0 : jd j ψ z = 0;  e : y = fun i => z i + x * ψ i  ⊢ n2 z ≤ κ ^ 2 * n2 y
  have p0 := H.p0
  --> p0 : 0 < jd j ψ ψ
  have N0 := p0.trans_le H.pN
  --> N0 : 0 < n2 ψ
  have h1 := cs2 z fun i => n2 ψ * ψ i + -jd j ψ ψ * (j i * ψ i)
  --> h1 : (∑ i, z i * (n2 ψ * ψ i + -jd j ψ ψ * (j i * ψ i))) ^ 2 ≤ n2 z * n2 fun i => n2 ψ * ψ i + -jd j ψ ψ * (j i * ψ i)
  have e1 (a b : ℝ) : ∑ i, z i * (a * ψ i + b * (j i * ψ i)) = a * ∑ i, z i * ψ i + b * jd j ψ z := by
    sums [jd, ← sum_add_distrib]
  have e2 (a : ℝ) : ∑ i, a * ψ i * (j i * ψ i) = a * jd j ψ ψ := by sums [jd]
  rw [e1, n2_lin, e2, H.hj.n2, n2_smul, h0] at h1
  --> h1 : (n2 ψ * ∑ i, z i * ψ i + -jd j ψ ψ * 0) ^ 2 ≤ n2 z * (n2 ψ ^ 2 * n2 ψ + 2 * -jd j ψ ψ * (n2 ψ * jd j ψ ψ) + (-jd j ψ ψ) ^ 2 * n2 ψ)
  have h2 : jd j ψ ψ ^ 2 * n2 z ≤ n2 ψ ^ 2 * n2 y := by
    rw [e, n2_lin]
    --> ⊢ jd j ψ ψ ^ 2 * n2 z ≤ n2 ψ ^ 2 * (n2 z + 2 * x * ∑ i, z i * ψ i + x ^ 2 * n2 ψ)
    apply le_of_mul_le_mul_left _ N0
    --> ⊢ n2 ψ * (jd j ψ ψ ^ 2 * n2 z) ≤ n2 ψ * (n2 ψ ^ 2 * (n2 z + 2 * x * ∑ i, z i * ψ i + x ^ 2 * n2 ψ))
    linarith [sq_nonneg (n2 ψ * (∑ i, z i * ψ i + x * n2 ψ))]
  have := n2_nn y
  --> this : 0 ≤ n2 y
  grw [H.hκ] at h2
  --> h2 : jd j ψ ψ ^ 2 * n2 z ≤ (κ * jd j ψ ψ) ^ 2 * n2 y
  exact le_of_mul_le_mul_left (by linarith) (pow_pos p0 2)
lemma Trial.Ev_eq (H : Trial S j ψ κ) (μ) : Ev S j ψ ψ = pr j ψ (res S j ψ μ) := by
  have := H.p0
  --> this : 0 < jd j ψ ψ
  ext i; unfold Ev pr res; rw [jd_lin]; field_simp; /-> i : ι  ⊢ tv S j ψ i * jd j ψ ψ + -(jd j ψ (tv S j ψ) * ψ i) = jd j ψ ψ * (tv S j ψ i + -(ψ i * μ)) + -(ψ i * (jd j ψ (tv S j ψ) + -(jd j ψ ψ * μ))) -/ ring
lemma Trial.coef (H : Trial S j ψ κ) {r : ι → ℝ} {ε : ℝ} (e0 : 0 ≤ ε) (h : nr r ≤ ε * nr ψ) (y) :
    |jd j y r / jd j ψ ψ| * nr ψ ≤ κ * ε * nr y := by
  have p0 := H.p0
  --> p0 : 0 < jd j ψ ψ
  have y0 := nr_nn y
  --> y0 : 0 ≤ nr y
  have := nr_nn ψ
  --> this : 0 ≤ nr ψ
  grw [abs_div, abs_of_pos p0, div_mul_eq_mul_div, div_le_iff₀ p0, jd_le H.hj, h]
  --> ⊢ nr y * (ε * nr ψ) * nr ψ ≤ κ * ε * nr y * jd j ψ ψ
  linarith [mul_le_mul_of_nonneg_left ((nr_sq ψ).trans_le H.hκ) (mul_nonneg e0 y0)]
lemma Trial.leak (H : Trial S j ψ κ) {ε μ : ℝ} (e0 : 0 ≤ ε) (h : nr (res S j ψ μ) ≤ ε * nr ψ) {y}
    (hy : jd j ψ y = 0) : ∃ w, nr w ≤ κ * ε * nr y ∧ Ev S j ψ y = fun i => tv S j y i + w i := by
  refine ⟨_, ?_, rfl⟩
  --> ⊢ (nr fun i => -(jd j ψ (tv S j y) / jd j ψ ψ) * ψ i) ≤ κ * ε * nr y
  have := H.coef e0 h y
  --> this : |jd j y (res S j ψ μ) / jd j ψ ψ| * nr ψ ≤ κ * ε * nr y
  unfold res at this
  --> this : |(jd j y fun i => tv S j ψ i + -μ * ψ i) / jd j ψ ψ| * nr ψ ≤ κ * ε * nr y
  rw [jd_lin, jd_tv H.hS, jd_comm j y, hy] at this
  --> this : |(jd j ψ (tv S j y) + -μ * 0) / jd j ψ ψ| * nr ψ ≤ κ * ε * nr y
  rw [nr_smul]; /-> ⊢ |(-(jd j ψ (tv S j y) / jd j ψ ψ))| * nr ψ ≤ κ * ε * nr y -/ simpa using this
lemma Trial.rq_near (H : Trial S j ψ κ) {ε μ : ℝ} (e0 : 0 ≤ ε) (h : nr (res S j ψ μ) ≤ ε * nr ψ) :
    |rq S j ψ - μ| ≤ κ * ε := by
  have := le_of_mul_le_mul_right (H.coef e0 h ψ) (Real.sqrt_pos.2 (H.p0.trans_le H.pN))
  --> this : |jd j ψ (res S j ψ μ) / jd j ψ ψ| ≤ κ * ε
  unfold res at this
  --> this : |(jd j ψ fun i => tv S j ψ i + -μ * ψ i) / jd j ψ ψ| ≤ κ * ε
  rwa [jd_lin, add_div, mul_div_cancel_right₀ _ H.p0.ne'] at this
lemma Trial.iter (H : Trial S j ψ κ) {y} (hy : jd j ψ y = 0) (k) : jd j ψ ((Ev S j ψ)^[k] y) = 0 := by
  cases k
  --> ⊢ jd j ψ ((Ev S j ψ)^[0] y) = 0
  · exact hy
  --> ⊢ jd j ψ ((Ev S j ψ)^[n✝ + 1] y) = 0
  · rw [Function.iterate_succ_apply']; /-> ⊢ jd j ψ (Ev S j ψ ((Ev S j ψ)^[n✝] y)) = 0 -/ exact H.perp _

theorem Trial.temple (H : Trial S j ψ κ) {e Φ δ M σ : ℝ} (ρ : ℕ → ℝ) {n : ℕ} (hn : 2 ≤ n)
    (he : n2 (Ev S j ψ ψ) ≤ e * n2 ψ) (ρ0 : ∀ k, 0 ≤ ρ k)
    (hρ : ∀ k y, jd j ψ y = 0 → nr ((Ev S j ψ)^[k] y) ≤ ρ k * nr y) (hΦ : frob S ≤ Φ) (e0 : 0 ≤ e)
    (hδ : κ * e * ∑ k ∈ range n, ρ k ≤ δ) (M1 : 1 ≤ M) (hM : |rq S j ψ| + δ ≤ M)
    (hσ : Net1 (rq S j ψ) M δ n (fun k => jd j (Ev S j ψ ψ) ((Ev S j ψ)^[k] (Ev S j ψ ψ)) / jd j ψ ψ) σ) :
    |trp S j n - rq S j ψ ^ n| ≤ n * σ + κ ^ 2 * Φ * ρ (n - 2) := by
  have p0 := H.p0
  --> p0 : 0 < jd j ψ ψ
  let f (x : ι → ℝ) : ι → ℝ := fun i => j i * x i / jd j ψ ψ
  have fd x y : f x ⬝ᵥ y = jd j x y / jd j ψ ψ := by rw [jd]; /-> ⊢ f x ⬝ᵥ y = (∑ i, j i * x i * y i) / jd j ψ ψ -/ sums [f, dotProduct, sum_div]
  have Tv y : Tm S j *ᵥ y = tv S j y := by ext i; /-> i : ι  ⊢ (Tm S j *ᵥ y) i = tv S j y i -/ sums [Tm, mulVec, dotProduct, tv, mv, of_apply]
  obtain ⟨Q, hQ⟩ : ∃ Q, Q = 1 - vecMulVec ψ (f ψ) := ⟨_, rfl⟩
  have Qv y : Q *ᵥ y = pr j ψ y := by
    ext i; rw [hQ, sub_mulVec, vecMulVec_mulVec, fd]; simp [pr]; /-> i : ι  ⊢ y i - ψ i * (jd j ψ y * (jd j ψ ψ)⁻¹) = y i + -(jd j ψ y / jd j ψ ψ * ψ i) -/ ring
  have Ek k y : (Q * Tm S j) ^ k *ᵥ y = (Ev S j ψ)^[k] y := by
    induction k generalizing y with
    --> ⊢ (Q * Tm S j) ^ 0 *ᵥ y = (Ev S j ψ)^[0] y
    | zero => simp
    --> ih : ∀ (y : ι → ℝ), (Q * Tm S j) ^ k *ᵥ y = (Ev S j ψ)^[k] y
    --> ⊢ (Q * Tm S j) ^ (k + 1) *ᵥ y = (Ev S j ψ)^[k + 1] y
    | succ k ih => simp only [pow_succ, ← mulVec_mulVec, ih, Tv, Qv]; /-> ⊢ (Ev S j ψ)^[k] (pr j ψ (tv S j y)) = (Ev S j ψ)^[k + 1] y -/ rfl
  refine (temple_core (Tm S j) ψ (f ψ) (Ev S j ψ ψ) (f (Ev S j ψ ψ)) _ M δ n (by rw [fd, div_self p0.ne'])
    ?_ ?_ (by rw [fd, Ev, H.perp, zero_div]) Q hQ (le_trans ?_ hδ) M1 hM (by simpa only [fd, Ek])).trans ?_
  --> ⊢ Tm S j *ᵥ ψ = rq S j ψ • ψ + Ev S j ψ ψ
  · ext i; /-> i : ι  ⊢ (Tm S j *ᵥ ψ) i = (rq S j ψ • ψ + Ev S j ψ ψ) i -/ simp [Tv, Ev, pr, rq]
  --> ⊢ f ψ ᵥ* Tm S j = rq S j ψ • f ψ + f (Ev S j ψ ψ)
  · refine dotProduct_eq _ _ fun y => ?_
    --> y : ι → ℝ  ⊢ f ψ ᵥ* Tm S j ⬝ᵥ y = (rq S j ψ • f ψ + f (Ev S j ψ ψ)) ⬝ᵥ y
    rw [← dotProduct_mulVec, add_dotProduct, smul_dotProduct, fd, fd, fd, Tv, jd_tv H.hS, jd_comm j _ y, jd_comm j _ y]
    --> ⊢ jd j y (tv S j ψ) / jd j ψ ψ = rq S j ψ • (jd j y ψ / jd j ψ ψ) + jd j y (Ev S j ψ ψ) / jd j ψ ψ
    unfold Ev pr rq; rw [jd_lin, smul_eq_mul]; /-> ⊢ jd j y (tv S j ψ) / jd j ψ ψ = jd j ψ (tv S j ψ) / jd j ψ ψ * (jd j y ψ / jd j ψ ψ) + (jd j y (tv S j ψ) + -(jd j ψ (tv S j ψ) / jd j ψ ψ) * jd j y ψ) / jd j ψ ψ -/ ring
  --> ⊢ ∑ i ∈ range n, |f (Ev S j ψ ψ) ⬝ᵥ (Q * Tm S j) ^ i *ᵥ Ev S j ψ ψ| ≤ κ * e * ∑ k ∈ range n, ρ k
  · rw [mul_sum]; under k
    --> k : ℕ;  x✝ : k ∈ range n  ⊢ |f (Ev S j ψ ψ) ⬝ᵥ (Q * Tm S j) ^ k *ᵥ Ev S j ψ ψ| ≤ κ * e * ρ k
    have := ρ0 k
    --> this : 0 ≤ ρ k
    have := nr_nn (Ev S j ψ ψ)
    --> this : 0 ≤ nr (Ev S j ψ ψ)
    grw [fd, Ek, abs_div, abs_of_pos p0, div_le_iff₀ p0, jd_le H.hj, hρ k (Ev S j ψ ψ) (H.perp _), mul_left_comm, ← sq, nr_sq,
      he, H.hκ]
    --> ⊢ ρ k * (e * (κ * jd j ψ ψ)) ≤ κ * e * ρ k * jd j ψ ψ
    linarith
  --> ⊢ ↑n * σ + |((Q * Tm S j) ^ n * Q).trace| ≤ ↑n * σ + κ ^ 2 * Φ * ρ (n - 2)
  · gcongr
    --> ⊢ |((Q * Tm S j) ^ n * Q).trace| ≤ κ ^ 2 * Φ * ρ (n - 2)
    obtain ⟨n, rfl⟩ := Nat.exists_eq_add_of_le' hn
    --> hn : 2 ≤ n + 2;  hδ : κ * e * ∑ k ∈ range (n + 2), ρ k ≤ δ
    --> hσ : Net1 (rq S j ψ) M δ (n + 2) (fun k => jd j (Ev S j ψ ψ) ((Ev S j ψ)^[k] (Ev S j ψ ψ)) / jd j ψ ψ) σ
    --> ⊢ |((Q * Tm S j) ^ (n + 2) * Q).trace| ≤ κ ^ 2 * Φ * ρ (n + 2 - 2)
    have QQ : Q * Q = Q := ext_iff_mulVec.2 fun y => by
      --> y : ι → ℝ  ⊢ (Q * Q) *ᵥ y = Q *ᵥ y
      simp only [← mulVec_mulVec, Qv]; ext i; rw [pr, H.perp]; /-> i : ι  ⊢ pr j ψ y i + -(0 / jd j ψ ψ) * ψ i = pr j ψ y i -/ simp
    rw [trace_mul_comm, pow_succ', ← mul_assoc, ← mul_assoc, QQ, pow_succ, Nat.add_sub_cancel]
    --> ⊢ |(Q * Tm S j * ((Q * Tm S j) ^ n * (Q * Tm S j))).trace| ≤ κ ^ 2 * Φ * ρ n
    have hF : frob (fun a b => (Q * Tm S j) b a) ≤ κ ^ 2 * Φ := by
      grw [← hΦ, frob, frob, mul_sum]; under a
      --> a : ι;  x✝ : a ∈ univ  ⊢ (n2 fun b => (Q * Tm S j) b a) ≤ κ ^ 2 * n2 (S a)
      have := H.n2_pr fun b => Tm S j b a
      --> this : n2 (pr j ψ fun b => Tm S j b a) ≤ κ ^ 2 * n2 fun b => Tm S j b a
      rw [← Qv] at this
      --> this : n2 (Q *ᵥ fun b => Tm S j b a) ≤ κ ^ 2 * n2 fun b => Tm S j b a
      refine this.trans_eq ?_
      --> ⊢ (κ ^ 2 * n2 fun b => Tm S j b a) = κ ^ 2 * n2 (S a)
      simp [n2, Tm, mul_pow, H.hj a, H.hS a]
    generalize Q * Tm S j = E at *
    --> E : Matrix ι ι ℝ;  Ek : ∀ (k : ℕ) (y : ι → ℝ), E ^ k *ᵥ y = (Ev S j ψ)^[k] y
    --> hF : (frob fun a b => E b a) ≤ κ ^ 2 * Φ  ⊢ |(E * (E ^ n * E)).trace| ≤ κ ^ 2 * Φ * ρ n
    have hF' := (frob_tr fun a b => E a b) ▸ hF
    --> hF' : (frob fun a b => E a b) ≤ κ ^ 2 * Φ
    refine le_trans (b := (frob (fun a b => E a b) + frob fun a b => E b a) * (ρ n / 2)) ?_ (by nlinarith [ρ0 n])
    --> ⊢ |(E * (E ^ n * E)).trace| ≤ ((frob fun a b => E a b) + frob fun a b => E b a) * (ρ n / 2)
    grw [trace, abs_sum_le_sum_abs, frob, frob, ← sum_add_distrib, sum_mul]; under a
    --> a : ι;  x✝ : a ∈ univ
    --> ⊢ |(E * (E ^ n * E)).diag a| ≤ ((n2 fun b => E a b) + n2 fun b => E b a) * (ρ n / 2)
    have h1 : (fun b => E b a) = Ev S j ψ (Pi.single a 1) := by
      refine .trans ?_ (Ek 1 _); ext; /-> ⊢ E x✝ a = (E ^ 1 *ᵥ Pi.single a 1) x✝ -/ simp
    have h2 := hρ n (fun b => E b a) (h1 ▸ H.perp _)
    --> h2 : nr ((Ev S j ψ)^[n] fun b => E b a) ≤ ρ n * nr fun b => E b a
    rw [← Ek] at h2
    --> h2 : nr (E ^ n *ᵥ fun b => E b a) ≤ ρ n * nr fun b => E b a
    refine (csa (fun b => E a b) (E ^ n *ᵥ fun b => E b a)).trans ?_
    --> ⊢ (nr fun b => E a b) * nr (E ^ n *ᵥ fun b => E b a) ≤ ((n2 fun b => E a b) + n2 fun b => E b a) * (ρ n / 2)
    have := nr_nn fun b => E a b
    --> this : 0 ≤ nr fun b => E a b
    grw [h2, ← nr_sq, ← nr_sq]
    --> ⊢ (nr fun b => E a b) * (ρ n * nr fun b => E b a) ≤ ((nr fun b => E a b) ^ 2 + (nr fun b => E b a) ^ 2) * (ρ n / 2)
    linarith [mul_nonneg (ρ0 n) (sq_nonneg (nr (fun b => E a b) - nr fun b => E b a))]

def Gap (S : ι → ι → ℝ) (o : ι) (ω Φ : ℝ) : Prop := Sym S ∧ OpB (blk o 1 1 S) ω ∧ frob S ≤ Φ

lemma jd_split {o : ι} (hj : Sgn j) (jo : j o = 1) (x y) : |jd j x y - x o * y o| ≤ nr (qq o x) * nr (qq o y) := by
  convert jd_le hj _ _ using 2
  --> ⊢ jd j x y - x o * y o = jd j (qq o x) (qq o y)
  rw [jd, sum_split o, jo, one_mul, add_sub_cancel_left, jd]; under i
  --> i : ι;  x✝ : i ∈ univ  ⊢ mk o 1 i * (j i * x i * y i) = j i * qq o x i * qq o y i
  simp only [qq, mk1]; /-> ⊢ (if i = o then 0 else 1) * (j i * x i * y i) = j i * ((if i = o then 0 else 1) * x i) * ((if i = o then 0 else 1) * y i) -/ split_ifs <;> simp

lemma Trial.vac_step (H : Trial S j ψ κ) {o : ι} {ω t ε μ : ℝ} (jo : j o = 1) (hω : OpB (blk o 1 1 S) ω)
    (t0 : 0 ≤ t) (t1 : t ≤ 0.2) (ht : n2 ψ ≤ (1 + t) * ψ o ^ 2) (e0 : 0 ≤ ε) (he : nr (res S j ψ μ) ≤ ε * nr ψ) {y}
    (hy : jd j ψ y = 0) : nr y ≤ (1 + t / 2) * nr (qq o y) ∧
      nr (qq o (Ev S j ψ y)) ≤ (ω * (1 + t) + |μ| * t + (1.1 * κ + 1) * ε) * nr (qq o y) := by
  have ψ0 : ψ o ≠ 0 := fun h => by rw [h] at ht; /-> ht : n2 ψ ≤ (1 + t) * 0 ^ 2;  h : ψ o = 0  ⊢ False -/ linarith [H.p0, H.pN]
  obtain ⟨c, hc⟩ : ∃ c, y o = c * ψ o := ⟨y o / ψ o, by field_simp⟩
  have h1 := jd_split H.hj jo ψ y
  --> h1 : |jd j ψ y - ψ o * y o| ≤ nr (qq o ψ) * nr (qq o y)
  rw [hy, hc, show 0 - ψ o * (c * ψ o) = -c * ψ o ^ 2 by ring, abs_mul, abs_neg, abs_sq] at h1
  --> h1 : |c| * ψ o ^ 2 ≤ nr (qq o ψ) * nr (qq o y)
  have h2 : nr (qq o ψ) ^ 2 ≤ t * ψ o ^ 2 := by linarith [n2_split o ψ, nr_sq (qq o ψ)]
  have Y0 := nr_nn (qq o y)
  --> Y0 : 0 ≤ nr (qq o y)
  have P0 := nr_nn (qq o ψ)
  --> P0 : 0 ≤ nr (qq o ψ)
  have h3 : |c| * nr (qq o ψ) ≤ t * nr (qq o y) := le_of_mul_le_mul_left (a := ψ o ^ 2) (by nlinarith) (by pos)
  have h4 : c ^ 2 * ψ o ^ 2 ≤ t * nr (qq o y) ^ 2 := by rw [← sq_abs]; /-> ⊢ |c| ^ 2 * ψ o ^ 2 ≤ t * nr (qq o y) ^ 2 -/ nlinarith [abs_nonneg c]
  have h5 : |c| * nr ψ ≤ nr (qq o y) := by
    apply le_of_sq_le_sq _ Y0
    --> ⊢ (|c| * nr ψ) ^ 2 ≤ nr (qq o y) ^ 2
    grw [mul_pow, nr_sq, sq_abs, ht, mul_left_comm, h4, t1]; /-> ⊢ (1 + 0.2) * (t * nr (qq o y) ^ 2) ≤ nr (qq o y) ^ 2 -/ nlinarith
  have h7 : nr y ≤ (1 + t / 2) * nr (qq o y) := by
    apply nr_le (by pos)
    --> ⊢ n2 y ≤ ((1 + t / 2) * nr (qq o y)) ^ 2
    rw [n2_split o, hc, ← nr_sq]; /-> ⊢ (c * ψ o) ^ 2 + nr (qq o y) ^ 2 ≤ ((1 + t / 2) * nr (qq o y)) ^ 2 -/ linarith [sq_nonneg (t * nr (qq o y))]
  refine ⟨h7, ?_⟩
  --> ⊢ nr (qq o (Ev S j ψ y)) ≤ (ω * (1 + t) + |μ| * t + (1.1 * κ + 1) * ε) * nr (qq o y)
  obtain ⟨w, hw, e⟩ := H.leak e0 he hy
  --> w : ι → ℝ;  hw : nr w ≤ κ * ε * nr y;  e : Ev S j ψ y = fun i => tv S j y i + w i
  have κ0 := zero_le_one.trans H.κ1
  --> κ0 : 0 ≤ κ
  grw [h7, t1] at hw
  --> hw : nr w ≤ κ * ε * ((1 + 0.2 / 2) * nr (qq o y))
  let z i := y i + -c * ψ i
  have hz : nr z ≤ (1 + t) * nr (qq o y) := by
    grw [nr_lin (z := z) (qq o y) (qq o ψ) (-c), abs_neg]; /-> ⊢ nr (qq o y) + |c| * nr (qq o ψ) ≤ (1 + t) * nr (qq o y) -/ linarith
    --> ⊢ ∀ (i : ι), z i = qq o y i + -c * qq o ψ i
    intro i; /-> i : ι -/ by_cases h : i = o <;> simp [z, qq, mk1, h, hc]
  have h6 : nr (qq o (tv S j z)) ≤ ω * nr z := by
    rw [← H.hj.nr z]; convert hω.mv _ using 2
    --> ⊢ qq o (tv S j z) = mv (blk o 1 1 S) fun i => j i * z i
    ext i; simp only [qq, tv, mv, blk, mul_sum]; under k
    --> i k : ι;  x✝ : k ∈ univ
    --> ⊢ DS.mk o 1 i * (S i k * (j k * z k)) = DS.mk o 1 i * DS.mk o 1 k * S i k * (j k * z k)
    rw [mk1 o k]; split_ifs with h
    --> h : k = o  ⊢ DS.mk o 1 i * (S i k * (j k * z k)) = DS.mk o 1 i * 0 * S i k * (j k * z k)
    · simp [h, z, hc]
    --> h : ¬k = o  ⊢ DS.mk o 1 i * (S i k * (j k * z k)) = DS.mk o 1 i * 1 * S i k * (j k * z k)
    · ring
  have := hω.1
  --> this : 0 ≤ ω
  grw [nr_add (fun i => qq o (tv S j z) i + c * μ * qq o ψ i + c * qq o (res S j ψ μ) i) (qq o w) (z := qq o (Ev S j ψ y)),
    nr_lin _ _ c fun _ => rfl, nr_lin _ _ (c * μ) fun _ => rfl, nr_qq o w, nr_qq o (res S j ψ μ), he, hw, h6, hz, abs_mul]
  --> ⊢ ω * ((1 + t) * nr (qq o y)) + |c| * |μ| * nr (qq o ψ) + |c| * (ε * nr ψ) + κ * ε * ((1 + 0.2 / 2) * nr (qq o y)) ≤ …
  · nlinarith [abs_nonneg μ]
  --> ⊢ ∀ (i : ι), qq o (Ev S j ψ y) i = qq o (tv S j z) i + c * μ * qq o ψ i + c * qq o (res S j ψ μ) i + qq o w i
  · intro i; simp only [qq, e, z, tv_lin, res]; /-> i : ι  ⊢ DS.mk o 1 i * (tv S j y i + w i) = DS.mk o 1 i * (tv S j y i + -c * tv S j ψ i) + c * μ * (DS.mk o 1 i * ψ i) + c * (DS.mk o 1 i * (tv S j ψ i + -μ * ψ i)) + DS.mk o 1 i * w i -/ ring

def vrho (ω t η : ℝ) : ℝ := ω * (1 + t) + t + 3 * η
def vc1 (n : ℕ) (κ ω t η : ℝ) : ℝ := n * (κ ^ 3 * (1 + t / 2) / (1 - vrho ω t η)) * (1 + 3 * η) ^ n
def vc2 (n : ℕ) (Φ ω t η : ℝ) : ℝ := 2.5 * Φ * vrho ω t η ^ (n - 2)
def Vok (ω t η : ℝ) : Prop := 0 ≤ t ∧ t ≤ 0.2 ∧ 0 ≤ η ∧ η ≤ 0.01 ∧ vrho ω t η ≤ 0.9

theorem Trial.vac (H : Trial S j ψ κ) {o : ι} {ω Φ t η μ e : ℝ} (jo : j o = 1) (hG : Gap S o ω Φ) (ok : Vok ω t η)
    (κ2 : κ ≤ 1.5) (ht : n2 ψ ≤ (1 + t) * ψ o ^ 2) (he : n2 (res S j ψ μ) ≤ e * n2 ψ) (e1 : e ≤ η ^ 2)
    (hμ : |μ| ≤ 1 + η) {n : ℕ} (hn : 2 ≤ n) : |trp S j n - rq S j ψ ^ n| ≤ vc1 n κ ω t η * e + vc2 n Φ ω t η := by
  obtain ⟨t0, t1, η0, η1, ρ1⟩ := ok
  --> t0 : 0 ≤ t;  t1 : t ≤ 0.2;  η0 : 0 ≤ η;  η1 : η ≤ 1e-2;  ρ1 : vrho ω t η ≤ 0.9
  have e0 : 0 ≤ e := nonneg_of_mul_nonneg_left ((n2_nn _).trans he) (H.p0.trans_le H.pN)
  have hε : nr (res S j ψ μ) ≤ η * nr ψ := nr_le (by pos) (by rw [mul_pow, nr_sq]; /-> ⊢ n2 (res S j ψ μ) ≤ η ^ 2 * n2 ψ -/ nlinarith [n2_nn ψ])
  have st {y} := H.vac_step (y := y) jo hG.2.1 t0 t1 ht η0 hε
  --> st : ∀ {y : ι → ℝ}, jd j ψ y = 0 → nr y ≤ (1 + t / 2) * nr (qq o y) ∧ nr (qq o (Ev S j ψ y)) ≤ (ω * (1 + t) + |μ| * t + (1.1 * κ + 1) * η) * nr (qq o y)
  have κ0 := zero_le_one.trans H.κ1
  --> κ0 : 0 ≤ κ
  have ρ0 : 0 ≤ vrho ω t η := by have := hG.2.1.1; unfold vrho; /-> this : 0 ≤ ω  ⊢ 0 ≤ ω * (1 + t) + t + 3 * η -/ pos
  have ρ2 : ω * (1 + t) + |μ| * t + (1.1 * κ + 1) * η ≤ vrho ω t η := by unfold vrho; /-> ⊢ ω * (1 + t) + |μ| * t + (1.1 * κ + 1) * η ≤ ω * (1 + t) + t + 3 * η -/ nlinarith
  unfold vc1 vc2
  --> ⊢ |trp S j n - rq S j ψ ^ n| ≤ ↑n * (κ ^ 3 * (1 + t / 2) / (1 - vrho ω t η)) * (1 + 3 * η) ^ n * e + 2.5 * Φ * vrho ω t η ^ (n - 2)
  generalize vrho ω t η = ρ at *
  --> ρ : ℝ;  ρ1 : ρ ≤ 0.9;  ρ0 : 0 ≤ ρ;  ρ2 : ω * (1 + t) + |μ| * t + (1.1 * κ + 1) * η ≤ ρ
  --> ⊢ |trp S j n - rq S j ψ ^ n| ≤ ↑n * (κ ^ 3 * (1 + t / 2) / (1 - ρ)) * (1 + 3 * η) ^ n * e + 2.5 * Φ * ρ ^ (n - 2)
  have Φ0 := (frob_nn _).trans hG.2.2
  --> Φ0 : 0 ≤ Φ
  refine (H.temple (δ := κ ^ 3 * (1 + t / 2) / (1 - ρ) * e) (M := 1 + 3 * η) (fun k => (1 + t / 2) * ρ ^ k) hn
    (e := κ ^ 2 * e) (by grw [H.Ev_eq μ, H.n2_pr, he, mul_assoc]) (fun k => by pos) (fun k y hy => ?_) hG.2.2 (by pos) ?_ (by linarith) ?_ (.inl le_rfl)).trans (add_le_add (by linarith) ?_)
  --> k : ℕ;  y : ι → ℝ;  hy : jd j ψ y = 0  ⊢ nr ((Ev S j ψ)^[k] y) ≤ (1 + t / 2) * ρ ^ k * nr y
  · grw [(st (H.iter hy k)).1, mul_assoc]; gcongr
    --> ⊢ nr (qq o ((Ev S j ψ)^[k] y)) ≤ ρ ^ k * nr y
    induction k with
    --> ⊢ nr (qq o ((Ev S j ψ)^[0] y)) ≤ ρ ^ 0 * nr y
    | zero => simpa using nr_qq o y
    | succ k ih =>
      --> ih : nr (qq o ((Ev S j ψ)^[k] y)) ≤ ρ ^ k * nr y
      --> ⊢ nr (qq o ((Ev S j ψ)^[k + 1] y)) ≤ ρ ^ (k + 1) * nr y
      grw [Function.iterate_succ_apply', (st (H.iter hy k)).2, ρ2, ih, pow_succ]; linarith; /-> ⊢ 0 ≤ nr (qq o ((Ev S j ψ)^[k] y)) -/ pos
  --> ⊢ κ * (κ ^ 2 * e) * ∑ k ∈ range n, (1 + t / 2) * ρ ^ k ≤ κ ^ 3 * (1 + t / 2) / (1 - ρ) * e
  · grw [← mul_sum, range_eq_Ico, geom_sum_Ico_le_of_lt_one ρ0 (by linarith)]; apply le_of_eq; /-> ⊢ κ * (κ ^ 2 * e) * ((1 + t / 2) * (ρ ^ 0 / (1 - ρ))) = κ ^ 3 * (1 + t / 2) / (1 - ρ) * e -/ ring
  --> ⊢ |rq S j ψ| + κ ^ 3 * (1 + t / 2) / (1 - ρ) * e ≤ 1 + 3 * η
  · have h1 := (abs_sub_abs_le_abs_sub _ _).trans (H.rq_near η0 hε)
    --> h1 : |rq S j ψ| - |μ| ≤ κ * η
    have : κ ^ 3 * (1 + t / 2) / (1 - ρ) * e ≤ 1.5 ^ 3 * (1 + 0.2 / 2) / (1 - 0.9) * η ^ 2 := by gcongr <;> norm_num
    norm_num at this; /-> this : κ ^ 3 * (1 + t / 2) / (1 - ρ) * e ≤ 297 / 8 * η ^ 2 -/ nlinarith
  --> ⊢ κ ^ 2 * Φ * ((1 + t / 2) * ρ ^ (n - 2)) ≤ 2.5 * Φ * ρ ^ (n - 2)
  · grw [κ2, t1]; /-> ⊢ 1.5 ^ 2 * Φ * ((1 + 0.2 / 2) * ρ ^ (n - 2)) ≤ 2.5 * Φ * ρ ^ (n - 2) -/ linarith [show 0 ≤ Φ * ρ ^ (n - 2) by pos]

def Near (ψ : ι → ℝ) (o : ι) (t : ℝ) : Prop := |ψ o - 1| ≤ t / 3 ∧ n2 (qq o ψ) ≤ t * (1 - t)

lemma Near.facts {o : ι} {ω t η : ℝ} (h : Near ψ o t) (ok : Vok ω t η) (hj : Sgn j) (jo : j o = 1) :
    n2 ψ ≤ (1 + t) * ψ o ^ 2 ∧ (1 - t) * ψ o ^ 2 ≤ jd j ψ ψ ∧ 1 - t ≤ n2 ψ ∧ |jd j ψ ψ - 1| ≤ 2 * t := by
  obtain ⟨t0, t1, -⟩ := ok
  --> t0 : 0 ≤ t;  t1 : t ≤ 0.2
  have h1 := abs_le.1 h.1
  --> h1 : -(t / 3) ≤ ψ o - 1 ∧ ψ o - 1 ≤ t / 3
  have h2 := abs_le.1 (jd_split hj jo ψ ψ)
  --> h2 : -(nr (qq o ψ) * nr (qq o ψ)) ≤ jd j ψ ψ - ψ o * ψ o ∧ jd j ψ ψ - ψ o * ψ o ≤ nr (qq o ψ) * nr (qq o ψ)
  rw [← sq, nr_sq] at h2
  --> h2 : -n2 (qq o ψ) ≤ jd j ψ ψ - ψ o * ψ o ∧ jd j ψ ψ - ψ o * ψ o ≤ n2 (qq o ψ)
  have h3 : 1 - t ≤ ψ o ^ 2 ∧ ψ o ^ 2 ≤ 1 + t := by constructor <;> nlinarith
  rw [n2_split o, abs_le]
  --> ⊢ ψ o ^ 2 + n2 (qq o ψ) ≤ (1 + t) * ψ o ^ 2 ∧ (1 - t) * ψ o ^ 2 ≤ jd j ψ ψ ∧ 1 - t ≤ ψ o ^ 2 + n2 (qq o ψ) ∧ -(2 * t) ≤ jd j ψ ψ - 1 ∧ jd j ψ ψ - 1 ≤ 2 * t
  refine ⟨?_, ?_, ?_, ?_, ?_⟩ <;> nlinarith [h.2, n2_nn (qq o ψ)]

def nc1 (n : ℕ) (ω t η : ℝ) : ℝ := vc1 n ((1 + t) / (1 - t)) ω t η / (1 - t)
lemma Vok.nc1 {ω t η : ℝ} (ok : Vok ω t η) (n) : 0 ≤ nc1 n ω t η := by
  obtain ⟨t0, t1, η0, η1, ρ1⟩ := ok
  --> t0 : 0 ≤ t;  t1 : t ≤ 0.2;  η0 : 0 ≤ η;  η1 : η ≤ 1e-2;  ρ1 : vrho ω t η ≤ 0.9
  have : 0 < 1 - t := by linarith
  have : 0 < 1 - vrho ω t η := by linarith
  unfold DS.nc1 vc1; /-> ⊢ 0 ≤ ↑n * (((1 + t) / (1 - t)) ^ 3 * (1 + t / 2) / (1 - vrho ω t η)) * (1 + 3 * η) ^ n / (1 - t) -/ pos

theorem Near.temple {o : ι} {ω Φ t η μ e : ℝ} (h : Near ψ o t) (hj : Sgn j) (jo : j o = 1) (hG : Gap S o ω Φ)
    (ok : Vok ω t η) (he : n2 (res S j ψ μ) ≤ e) (e1 : 2 * e ≤ η ^ 2) (hμ : |μ| ≤ 1 + η) {n : ℕ} (hn : 2 ≤ n) :
    |trp S j n - rq S j ψ ^ n| ≤ nc1 n ω t η * e + vc2 n Φ ω t η := by
  obtain ⟨h1, h2, h3, h4⟩ := h.facts ok hj jo
  --> h1 : n2 ψ ≤ (1 + t) * ψ o ^ 2;  h2 : (1 - t) * ψ o ^ 2 ≤ jd j ψ ψ;  h3 : 1 - t ≤ n2 ψ
  --> h4 : |jd j ψ ψ - 1| ≤ 2 * t
  have ⟨t0, t1, _⟩ := ok
  --> t0 : 0 ≤ t;  t1 : t ≤ 0.2;  right✝ : 0 ≤ η ∧ η ≤ 1e-2 ∧ vrho ω t η ≤ 0.9
  have t2 : 0 < 1 - t := by linarith
  have e0 := (n2_nn _).trans he
  --> e0 : 0 ≤ e
  have H : Trial S j ψ ((1 + t) / (1 - t)) :=
    ⟨hG.1, hj, by linarith [abs_le.1 h4], by grw [← h2, h1]; field_simp; /-> ⊢ ψ o ^ 2 ≤ ψ o ^ 2 -/ rfl⟩
  refine (H.vac (e := e / (1 - t)) jo hG ok ?_ h1 ?_ ?_ hμ hn).trans_eq (by unfold nc1; /-> ⊢ vc1 n ((1 + t) / (1 - t)) ω t η * (e / (1 - t)) + vc2 n Φ ω t η = vc1 n ((1 + t) / (1 - t)) ω t η / (1 - t) * e + vc2 n Φ ω t η -/ ring)
  --> ⊢ (1 + t) / (1 - t) ≤ 1.5
  · rw [div_le_iff₀ t2]; /-> ⊢ 1 + t ≤ 1.5 * (1 - t) -/ linarith
  --> ⊢ n2 (res S j ψ μ) ≤ e / (1 - t) * n2 ψ
  · grw [← h3, he]; field_simp; /-> ⊢ e ≤ e -/ rfl
  --> ⊢ e / (1 - t) ≤ η ^ 2
  · rw [div_le_iff₀ t2]; /-> ⊢ e ≤ η ^ 2 * (1 - t) -/ nlinarith
end DS

end
end

section -- D.Ring

/-! Periodic matrix products, matrix product states and operators. -/
noncomputable section
namespace DS
open Finset Matrix
set_option maxHeartbeats 400000
variable {ι κ U V : Type} [Fintype ι] [Fintype κ] [Fintype U] [Fintype V] [DecidableEq V] {L : ℕ} [NeZero L]

lemma sum_cons {k : ℕ} (F : (Fin (k + 1) → ι) → ℝ) : ∑ x, F x = ∑ a, ∑ x, F (Fin.cons a x) := by
  rw [← (Fin.consEquiv _).sum_comp, Fintype.sum_prod_type]; rfl
lemma sum_pairs (F : (V → ι × κ) → ℝ) : ∑ x, F x = ∑ x : V → ι, ∑ y : V → κ, F fun i => (x i, y i) := by
  rw [← (Equiv.arrowProdEquivProdArrow _ _ _).symm.sum_comp, Fintype.sum_prod_type]; /-> ⊢ ∑ x, ∑ y, F ((Equiv.arrowProdEquivProdArrow V (fun i => ι) fun i => κ).symm (x, y)) = ∑ x, ∑ y, F fun i => (x i, y i) -/ rfl
lemma sum_perm (σ : V ≃ V) (F : (V → ι) → ℝ) : (∑ x : V → ι, F fun i => x (σ i)) = ∑ x, F x :=
  (Equiv.arrowCongr σ.symm (.refl _)).sum_comp F
lemma sum_rot (k : Fin L) (F : (Fin L → ι) → ℝ) : (∑ x : Fin L → ι, F fun i => x (i + k)) = ∑ x, F x :=
  sum_perm (Equiv.addRight k) F
lemma prod_rot (k : Fin L) (F : Fin L → ℝ) : ∏ i, F (i + k) = ∏ i, F i := Equiv.prod_comp (Equiv.addRight k) F

def ring (M : Fin L → ι → ι → ℝ) : ℝ := ∑ x : Fin L → ι, ∏ i, M i (x i) (x (i + 1))
def tp (V : Type) [Fintype V] (j : U → ℝ) (u : V → U) : ℝ := ∏ i, j (u i)
def kr (j : ι → ℝ) (k : κ → ℝ) (a : ι × κ) : ℝ := j a.1 * k a.2
lemma Sgn.tp {j : U → ℝ} (h : Sgn j) : Sgn (tp V j) := fun u => by simp [DS.tp, ← prod_pow, h _]
lemma Sgn.kr {j : ι → ℝ} {k : κ → ℝ} (h : Sgn j) (h' : Sgn k) : Sgn (kr j k) := fun u => by
  --> ⊢ DS.kr j k u ^ 2 = 1
  simp [DS.kr, mul_pow, h _, h' _]

lemma ring_mul (M : Fin L → ι → ι → ℝ) (N : Fin L → κ → κ → ℝ) :
    ring M * ring N = ring fun i (a b : ι × κ) => M i a.1 b.1 * N i a.2 b.2 := by
  sums [ring, sum_pairs, prod_mul_distrib]
lemma ring_sum (g : Fin L → U → ℝ) (M : Fin L → U → ι → ι → ℝ) :
    ring (fun i a b => ∑ u, g i u * M i u a b) = ∑ u : Fin L → U, (∏ i, g i (u i)) * ring fun i => M i (u i) := by
  sums [ring, Fintype.prod_sum, prod_mul_distrib]
lemma ring_swap (M : Fin L → ι → κ → ℝ) (N : κ → ι → ℝ) :
    ring (fun i a b => ∑ u, M i a u * N u b) = ring fun i u v => ∑ a, N u a * M i a v := by
  simp only [ring, Fintype.prod_sum, prod_mul_distrib]
  --> ⊢ ∑ x, ∑ x_1, (∏ x_2, M x_2 (x x_2) (x_1 x_2)) * ∏ x_2, N (x_1 x_2) (x (x_2 + 1)) = ∑ x, ∑ x_1, (∏ x_2, N (x x_2) (x_1 x_2)) * ∏ x_2, M x_2 (x_1 x_2) (x (x_2 + 1))
  conv_rhs => rw [sum_comm]
  --> ⊢ … = ∑ y, ∑ x, (∏ x_1, N (x x_1) (y x_1)) * ∏ x_1, M x_1 (y x_1) (x (x_1 + 1))
  under x; rw [← sum_rot 1]; under y
  --> x : Fin L → ι;  x✝¹ : x ∈ univ;  y : Fin L → κ;  x✝ : y ∈ univ
  --> ⊢ (∏ x_1, M x_1 (x x_1) ((fun i => y (i + 1)) x_1)) * ∏ x_1, N ((fun i => y (i + 1)) x_1) (x (x_1 + 1)) = (∏ x_1, N (y x_1) (x x_1)) * ∏ x_1, M x_1 (x x_1) (y (x_1 + 1))
  rw [prod_rot 1 fun i => N (y i) (x i), mul_comm]
/-- From spins on the sites to states on the bonds. -/
lemma ring_spin (f : Fin L → ι → ℝ) (H : ι → κ → ℝ) (j : κ → ℝ) :
    ring (fun i s t => f i s * jd j (H s) (H t)) = ring fun i l r => (∑ s, f i s * H s l * H s r) * j r := by
  convert ring_swap (fun i s r => f i s * H s r * j r) (fun l s => H s l) using 2 <;> ext <;> sums [jd]

def mps (L : ℕ) [NeZero L] (X : U → ι → ι → ℝ) (j : ι → ℝ) (u : Fin L → U) : ℝ :=
  ring fun i a b => X (u i) a b * j b
def mpo (L : ℕ) [NeZero L] (B : U → U → ι → ι → ℝ) (j : ι → ℝ) (u d : Fin L → U) : ℝ :=
  ring fun i a b => B (u i) (d i) a b * j b
def pair (g : U → ℝ) (X : U → ι → ι → ℝ) (Y : U → κ → κ → ℝ) (a b : ι × κ) : ℝ :=
  ∑ u, g u * (X u a.1 b.1 * Y u a.2 b.2)

lemma ring_pair (g : U → ℝ) (X : Fin L → U → ι → ι → ℝ) (Y : U → κ → κ → ℝ) (j : ι → ℝ) (k : κ → ℝ) :
    ∑ u, tp (Fin L) g u * (ring (fun i a b => X i (u i) a b * j b) * mps L Y k u) =
      ring fun i a b => pair g (X i) Y a b * kr j k b := by
  simp only [mps, ring_mul]
  --> ⊢ (∑ x, tp (Fin L) g x * ring fun i a b => X i (x i) a.1 b.1 * j b.1 * (Y (x i) a.2 b.2 * k b.2)) = …
  refine (ring_sum (fun _ => g) fun i u (a b : ι × κ) => X i u a.1 b.1 * j b.1 * (Y u a.2 b.2 * k b.2)).symm.trans ?_
  --> ⊢ (ring fun i a b => ∑ u, g u * (X i u a.1 b.1 * j b.1 * (Y u a.2 b.2 * k b.2))) = …
  congr; ext; /-> x✝² : Fin L;  x✝¹ x✝ : ι × κ  ⊢ ∑ u, g u * (X x✝² u x✝¹.1 x✝.1 * j x✝.1 * (Y u x✝¹.2 x✝.2 * k x✝.2)) = pair g (X x✝²) Y x✝¹ x✝ * kr j k x✝ -/ sums [pair, kr]
lemma tv_mps (B : U → U → U → U → ℝ) (j : U → ℝ) (A : U → κ → κ → ℝ) (k : κ → ℝ) :
    tv (mpo L B j) (tp (Fin L) j) (mps L A k) = mps L (fun u => pair j (B u) A) (kr j k) := by
  ext u; refine .trans ?_ (ring_pair ..); /-> u : Fin L → U  ⊢ tv (mpo L B j) (tp (Fin L) j) (mps L A k) u = ∑ u_1, tp (Fin L) j u_1 * ((ring fun i a b => B (u i) (u_1 i) a b * j b) * mps L A k u_1) -/ sums [tv, mv, mpo]

variable [DecidableEq ι] [DecidableEq κ]
def path {k : ℕ} (M : Fin k → ι → ι → ℝ) (c : (Fin k → ι) → ℝ) (l e : ι) : ℝ :=
  ∑ x : Fin k → ι, if (Fin.snoc x e : _ → ι) 0 = l then c x * ∏ i, M i (x i) ((Fin.snoc x e : _ → ι) i.succ) else 0
lemma path_zero (M : Fin 0 → ι → ι → ℝ) (c l e) : path M c l e = if e = l then c default else 0 := by
  rw [path, Fintype.sum_subsingleton _ default]; /-> ⊢ (if Fin.snoc default e 0 = l then c default * ∏ i, M i (default i) (Fin.snoc default e i.succ) else 0) = if e = l then c default else 0 -/ simp [Fin.snoc]
lemma path_succ {k : ℕ} (M : Fin (k + 1) → ι → ι → ℝ) (c l e) :
    path M c l e = ∑ r, M 0 l r * path (fun i => M i.succ) (fun x => c (Fin.cons l x)) r e := by
  simp only [path, sum_cons, ← Fin.cons_snoc_eq_snoc_cons, Fin.prod_univ_succ, Fin.cons_zero, Fin.cons_succ, mul_sum]
  --> ⊢ (∑ x, ∑ x_1, if x = l then c (Fin.cons x x_1) * (M 0 x (Fin.snoc x_1 e 0) * ∏ x, M x.succ (x_1 x) (Fin.snoc x_1 e x.succ)) else 0) = ∑ x, ∑ i, M 0 l x * if Fin.snoc i e 0 = x then c (Fin.cons l i) * ∏ x, M x.succ (i x) (Fin.snoc i e x.succ) else 0
  rw [sum_comm]; conv_rhs => rw [sum_comm]
  --> ⊢ (∑ y, ∑ x, if x = l then c (Fin.cons x y) * (M 0 x (Fin.snoc y e 0) * ∏ x, M x.succ (y x) (Fin.snoc y e x.succ)) else 0) = ∑ y, ∑ x, M 0 l x * if Fin.snoc y e 0 = x then c (Fin.cons l y) * ∏ x, M x.succ (y x) (Fin.snoc y e x.succ) else 0
  under x; simp; /-> x : Fin k → ι;  x✝ : x ∈ univ  ⊢ c (Fin.cons l x) * (M 0 l (Fin.snoc x e 0) * ∏ x_1, M x_1.succ (x x_1) (Fin.snoc x e x_1.succ)) = M 0 l (Fin.snoc x e 0) * (c (Fin.cons l x) * ∏ x_1, M x_1.succ (x x_1) (Fin.snoc x e x_1.succ)) -/ ring
lemma sum_path (M : Fin L → ι → ι → ℝ) (c l) :
    path M c l l = ∑ x : Fin L → ι, if x 0 = l then c x * ∏ i, M i (x i) (x (i + 1)) else 0 := by
  obtain ⟨k, rfl⟩ := Nat.exists_eq_succ_of_ne_zero (NeZero.ne L)
  --> k : ℕ;  M : Fin k.succ → ι → ι → ℝ;  c : (Fin k.succ → ι) → ℝ
  unfold path; under x
  --> x : Fin k.succ → ι;  x✝ : x ∈ univ
  --> ⊢ (if Fin.snoc x l 0 = l then c x * ∏ i, M i (x i) (Fin.snoc x l i.succ) else 0) = …
  rw [Fin.snoc_apply_zero]; split_ifs with h
  --> h : x 0 = l  ⊢ c x * ∏ i, M i (x i) (Fin.snoc x l i.succ) = c x * ∏ i, M i (x i) (x (i + 1))
  · congr! 3 with i
    --> i : Fin k.succ;  a✝ : i ∈ univ  ⊢ Fin.snoc x l i.succ = x (i + 1)
    induction i using Fin.lastCases
    --> a✝ : Fin.last k ∈ univ  ⊢ Fin.snoc x l (Fin.last k).succ = x (Fin.last k + 1)
    · simp [h]
    --> i✝ : Fin k;  a✝ : i✝.castSucc ∈ univ  ⊢ Fin.snoc x l i✝.castSucc.succ = x (i✝.castSucc + 1)
    · rw [Fin.succ_castSucc, Fin.snoc_castSucc, Fin.coeSucc_eq_succ]
  --> h : ¬x 0 = l  ⊢ 0 = 0
  · rfl
def mprod {k : ℕ} (M : Fin k → ι → ι → ℝ) : Matrix ι ι ℝ := (List.ofFn fun i => of (M i)).prod
lemma mprod_succ {k : ℕ} (M : Fin (k + 1) → ι → ι → ℝ) : mprod M = of (M 0) * mprod fun i => M i.succ := by
  simp [mprod]
lemma ring_trace (M : Fin L → ι → ι → ℝ) : ring M = trace (mprod M) := by
  have (k) (M : Fin k → ι → ι → ℝ) (l e) : mprod M l e = path M (fun _ => 1) l e := by
    induction k generalizing l with
    --> M : Fin 0 → ι → ι → ℝ
    | zero => simp [path_zero, mprod, one_apply, eq_comm]
    --> ih : ∀ (M : Fin k → ι → ι → ℝ) (l : ι), mprod M l e = path M (fun x => 1) l e
    --> M : Fin (k + 1) → ι → ι → ℝ
    | succ k ih => simp [path_succ, mprod_succ, mul_apply, ih]
  --> this : ∀ (k : ℕ) (M : Fin k → ι → ι → ℝ) (l e : ι), mprod M l e = path M (fun x => 1) l e
  simp only [trace, Matrix.diag, this, sum_path]
  --> ⊢ ring M = ∑ i, ∑ x, if x 0 = i then 1 * ∏ i, M i (x i) (x (i + 1)) else 0
  rw [sum_comm]; /-> ⊢ ring M = ∑ y, ∑ x, if y 0 = x then 1 * ∏ i, M i (y i) (y (i + 1)) else 0 -/ simp [ring]
lemma trp_ring (S : ι → ι → ℝ) (j : ι → ℝ) : trp S j L = ring fun (_ : Fin L) a b => S a b * j b := by
  simp [ring_trace, mprod, trp, Tm]
lemma jd_mps (g : U → ℝ) (X : U → ι → ι → ℝ) (Y : U → κ → κ → ℝ) (j : ι → ℝ) (k : κ → ℝ) :
    jd (tp (Fin L) g) (mps L X j) (mps L Y k) = trp (pair g X Y) (kr j k) L := by
  rw [trp_ring, ← ring_pair]; simp only [jd, mul_assoc]; /-> ⊢ ∑ x, tp (Fin L) g x * (mps L X j x * mps L Y k x) = ∑ u, tp (Fin L) g u * ((ring fun i a b => X (u i) a b * j b) * mps L Y k u) -/ rfl

/-- The Frobenius norm of a periodic product, from a sequence of dominating functionals. -/
lemma ring_frob (N : U → ι → ι → ℝ) (q : ℕ → (ι → ℝ) → ℝ) (h0 : ∀ z, n2 z ≤ q 0 z)
    (hS : ∀ k (z : ι → ℝ), ∑ u, q k (fun r => ∑ l, z l * N u l r) ≤ q (k + 1) z) (m m' : ℕ) (h : m + m' = L) :
    n2 (fun u : Fin L → U => ring fun i => N (u i)) ≤ (∑ i, q m (Pi.single i 1)) * ∑ i, q m' (Pi.single i 1) := by
  have h1 k z : ∑ u : Fin k → U, n2 (z ᵥ* mprod fun i => N (u i)) ≤ q k z := by
    induction k generalizing z with
    --> ⊢ ∑ u, n2 (z ᵥ* mprod fun i => N (u i)) ≤ q 0 z
    | zero => simpa [mprod] using h0 z
    | succ k ih =>
      --> ih : ∀ (z : ι → ℝ), ∑ u, n2 (z ᵥ* mprod fun i => N (u i)) ≤ q k z
      --> ⊢ ∑ u, n2 (z ᵥ* mprod fun i => N (u i)) ≤ q (k + 1) z
      grw [← hS, sum_cons]; under u
      --> u : U;  x✝ : u ∈ univ
      --> ⊢ ∑ x, n2 (z ᵥ* mprod fun i => N (Fin.cons u x i)) ≤ q k fun r => ∑ l, z l * N u l r
      simp only [mprod_succ, ← vecMul_vecMul, Fin.cons_zero, Fin.cons_succ]; /-> ⊢ ∑ x, n2 (z ᵥ* of (N u) ᵥ* mprod fun i => N (x i)) ≤ q k fun r => ∑ l, z l * N u l r -/ exact ih (z ᵥ* of (N u))
  have h2 k : ∑ u : Fin k → U, frob (fun a b => mprod (fun i => N (u i)) a b) ≤ ∑ i, q k (Pi.single i 1) := by
    unfold frob; rw [sum_comm]; under i
    --> i : ι;  x✝ : i ∈ univ  ⊢ ∑ x, n2 ((fun a b => mprod (fun i => N (x i)) a b) i) ≤ q k (Pi.single i 1)
    refine le_of_eq_of_le ?_ (h1 ..); simp; /-> ⊢ (∑ x, n2 fun b => mprod (fun i => N (x i)) i b) = ∑ x, n2 ((mprod fun i => N (x i)).row i) -/ rfl
  have h3 k := (sum_nonneg fun _ _ => frob_nn _).trans (h2 k)
  --> h3 : ∀ (k : ℕ), 0 ≤ ∑ i, q k (Pi.single i 1)
  refine le_trans ?_ (mul_le_mul (h2 _) (h2 _) (by pos) (h3 _))
  --> ⊢ (n2 fun u => ring fun i => N (u i)) ≤ (∑ u, frob fun a b => mprod (fun i => N (u i)) a b) * ∑ u, frob fun a b => mprod (fun i => N (u i)) a b
  simp only [ring_trace]
  --> ⊢ (n2 fun u => (mprod fun i => N (u i)).trace) ≤ …
  subst h
  rw [n2, ← (Fin.appendEquiv m m').sum_comp, Fintype.sum_prod_type, sum_mul_sum]; under u v
  --> u : Fin m → U;  x✝¹ : u ∈ univ;  v : Fin m' → U;  x✝ : v ∈ univ
  --> ⊢ (mprod fun i => N ((Fin.appendEquiv m m') (u, v) i)).trace ^ 2 ≤ (frob …) * frob fun a b => mprod (fun i => N (v i)) a b
  have : mprod (fun i => N (Fin.appendEquiv m m' (u, v) i)) = mprod (fun i => N (u i)) * mprod fun i => N (v i) := by
    simp [mprod, List.ofFn_add]
  rw [this, frob_eq, ← frob_tr, frob_eq]
  --> ⊢ ((mprod fun i => N (u i)) * mprod fun i => N (v i)).trace ^ 2 ≤ (n2 fun p => mprod (fun i => N (u i)) p.1 p.2) * n2 fun p => mprod (fun i => N (v i)) p.2 p.1
  refine le_of_eq_of_le ?_ (cs2 _ _)
  --> ⊢ … = (∑ i, mprod (fun i => N (u i)) i.1 i.2 * mprod (fun i => N (v i)) i.2 i.1) ^ 2
  simp [trace, mul_apply, Fintype.sum_prod_type]
end DS

end
end

section -- D.Pair

/-! The gap of a transfer matrix `∑ u, g u * X u ⊗ Y u`, from sector-resolved Gram matrices. -/
noncomputable section
namespace DS
open Finset
set_option maxHeartbeats 400000
variable {ι κ U : Type} [Fintype ι] [Fintype κ] [Fintype U] [DecidableEq ι] [DecidableEq κ] [DecidableEq U]

def gram (X : U → ι → ι → ℝ) (o : ι) (p q : Fin 2) (u v : U) : ℝ := ∑ a, ∑ b, mk o p a * mk o q b * (X u a b * X v a b)
def Kop (B : U → U → ι → ι → ℝ) (j : ι → ℝ) (o : U) (p q : Fin 2) (G : ι → ι → ℝ) (l l' : ι) : ℝ :=
  ∑ u, ∑ d, mk o p u * mk o q d * bil G (fun r => B u d l r * j r) fun r => B u d l' r * j r
def Fam (X : U → ι → ι → ℝ) (o : U) (e : ι) (b : Fin 2 → Fin 2 → ℝ) (f : ℝ) : Prop :=
  (∀ u, Sym (X u)) ∧ (∀ p q, OpB (blk e p q (X o)) (b p q)) ∧ ∑ u, frob (X u) ≤ f

lemma Sym.pair {X : U → ι → ι → ℝ} {Y : U → κ → κ → ℝ} (hX : ∀ u, Sym (X u)) (hY : ∀ u, Sym (Y u)) (g) :
    Sym (pair g X Y) := fun a b => by simp only [DS.pair, hX _ a.1, hY _ a.2]
lemma gram_symm {X : U → ι → ι → ℝ} (hX : ∀ u, Sym (X u)) (o p q) : gram X o p q = gram X o q p := by
  ext u v; unfold gram; rw [sum_comm]; under a b; rw [hX, hX v]; /-> u v : U;  a : ι;  x✝¹ : a ∈ univ;  b : ι;  x✝ : b ∈ univ  ⊢ mk o p b * mk o q a * (X u a b * X v a b) = mk o q a * mk o p b * (X u a b * X v a b) -/ ring
lemma frob_blk (X : U → ι → ι → ℝ) (e p q u) : frob (blk e p q (X u)) = gram X e p q u u := by
  sums [frob, n2, blk, gram, mul_pow, mk_sq]
lemma sum_gram (X : U → ι → ι → ℝ) (e u v) : ∑ p, ∑ q, gram X e p q u v = ∑ a, ∑ b, X u a b * X v a b := by
  trans ∑ a, ∑ b, (∑ p, mk e p a) * (∑ p, mk e p b) * (X u a b * X v a b)
  --> ⊢ ∑ p, ∑ q, gram X e p q u v = ∑ a, ∑ b, ((∑ p, mk e p a) * ∑ p, mk e p b) * (X u a b * X v a b)
  · sums [gram]
  --> ⊢ ∑ a, ∑ b, ((∑ p, mk e p a) * ∑ p, mk e p b) * (X u a b * X v a b) = ∑ a, ∑ b, X u a b * X v a b
  · simp only [sum_mk, one_mul]
lemma frob_pair (g : U → ℝ) (X : U → ι → ι → ℝ) (Y : U → κ → κ → ℝ) (hg : Sgn g) :
    frob (pair g X Y) ≤ (∑ u, frob (X u)) * ∑ u, frob (Y u) := by
  trans ∑ a : ι × κ, ∑ b : ι × κ, n2 (fun u => X u a.1 b.1) * n2 fun u => Y u a.2 b.2
  --> ⊢ frob (pair g X Y) ≤ ∑ a, ∑ b, (n2 fun u => X u a.1 b.1) * n2 fun u => Y u a.2 b.2
  · under a b; rw [← hg.n2]; simp only [pair, ← mul_assoc]; /-> a : ι × κ;  x✝¹ : a ∈ univ;  b : ι × κ;  x✝ : b ∈ univ  ⊢ (∑ x, g x * X x a.1 b.1 * Y x a.2 b.2) ^ 2 ≤ (n2 fun i => g i * X i a.1 b.1) * n2 fun u => Y u a.2 b.2 -/ exact cs2 _ _
  --> ⊢ (∑ a, ∑ b, (n2 fun u => X u a.1 b.1) * n2 fun u => Y u a.2 b.2) ≤ (∑ u, frob (X u)) * ∑ u, frob (Y u)
  · have e {ι : Type} [Fintype ι] (X : U → ι → ι → ℝ) : ∑ u, frob (X u) = ∑ a, ∑ b, n2 fun u => X u a b := by sums [frob, n2]
    apply le_of_eq; rw [e, e]; /-> ⊢ … = (∑ a, ∑ b, n2 fun u => X u a b) * ∑ a, ∑ b, n2 fun u => Y u a b -/ sums []

def cross (o : U) (g : U → ℝ) (G G' : U → U → ℝ) : ℝ := qf (fun u v => G u v * G' u v) (qq o g)

lemma pair_blk {X : U → ι → ι → ℝ} {Y : U → κ → κ → ℝ} {o e e' b b' f f'} (hX : Fam X o e b f) (hY : Fam Y o e' b' f')
    {g : U → ℝ} (go : g o = 1) (p q r s) : OpB (pair g (fun u => blk e p q (X u)) fun u => blk e' r s (Y u))
      (b p q * b' r s + √(cross o g (gram X e p q) (gram Y e' r s))) := by
  refine ((hX.2.1 p q).prod (hY.2.1 r s)).add
    (opB_frob (M := pair (qq o g) (fun u => blk e p q (X u)) fun u => blk e' r s (Y u)) (le_of_eq ?_)) fun a b => ?_
  --> ⊢ frob (pair (qq o g) (fun u => blk e p q (X u)) fun u => blk e' r s (Y u)) = cross o g (gram X e p q) (gram Y e' r s)
  · have h (g : U → ℝ) (X : U → ι → ι → ℝ) (Y : U → κ → κ → ℝ) : frob (pair g X Y) =
        qf (fun u v => (∑ a, ∑ b, X u a b * X v a b) * ∑ a, ∑ b, Y u a b * Y v a b) g := by
      symm; simp only [qf, bil, frob, n2, pair, sq, sum_mul_sum]
      --> ⊢ ∑ x, ∑ x_1, (g x * ∑ x_2, ∑ x_3, ∑ i, ∑ j, X x x_2 i * X x_1 x_2 i * (Y x x_3 j * Y x_1 x_3 j)) * g x_1 = ∑ i, ∑ i_1, ∑ i_2, ∑ j, g i_2 * (X i_2 i.1 i_1.1 * Y i_2 i.2 i_1.2) * (g j * (X j i.1 i_1.1 * Y j i.2 i_1.2))
      simp only [mul_sum, sum_mul, Fintype.sum_prod_type]; rotsum; rotsum; /-> ⊢ ∑ x, ∑ x_1, ∑ x_2, ∑ x_3, ∑ y, ∑ x_4, g y * (X y x x_2 * X x_4 x x_2 * (Y y x_1 x_3 * Y x_4 x_1 x_3)) * g x_4 = ∑ x, ∑ x_1, ∑ x_2, ∑ x_3, ∑ x_4, ∑ x_5, g x_4 * (X x_4 x x_2 * Y x_4 x_1 x_3) * (g x_5 * (X x_5 x x_2 * Y x_5 x_1 x_3)) -/ permsum
    rw [h, cross]; congr 1; ext u v
    --> u v : U
    --> ⊢ (∑ a, ∑ b, blk e p q (X u) a b * blk e p q (X v) a b) * ∑ a, ∑ b, blk e' r s (Y u) a b * blk e' r s (Y v) a b = gram X e p q u v * gram Y e' r s u v
    congr 1 <;> under a b <;> simp only [blk, mk] <;> split_ifs <;> simp
  --> hX : Fam X o e b✝ f;  a b : ι × κ
  --> ⊢ pair g (fun u => blk e p q (X u)) (fun u => blk e' r s (Y u)) a b = blk e p q (X o) a.1 b.1 * blk e' r s (Y o) a.2 b.2 + pair (qq o g) (fun u => blk e p q (X u)) (fun u => blk e' r s (Y u)) a b
  · rw [pair, sum_split o, go]; /-> ⊢ 1 * (blk e p q (X o) a.1 b.1 * blk e' r s (Y o) a.2 b.2) + ∑ i, mk o 1 i * (g i * (blk e p q (X i) a.1 b.1 * blk e' r s (Y i) a.2 b.2)) = … -/ simp [pair, qq, mul_assoc]

def Pok (m : Fin 2 → Fin 2 → Fin 2 → Fin 2 → ℝ) (ω : ℝ) : Prop :=
  ∃ x y, x = ω - m 1 1 0 0 - (m 1 0 0 1 + m 0 1 1 0) / 2 ∧ y = ω - m 0 0 1 1 - (m 1 0 0 1 + m 0 1 1 0) / 2 ∧
    0 < x ∧ 0 < y ∧ 0 ≤ ω ∧ (m 1 1 0 1 + m 1 1 1 0) ^ 2 / (4 * x) + (m 0 1 1 1 + m 1 0 1 1) ^ 2 / (4 * y) + m 1 1 1 1 ≤ ω

lemma mk_pair (e : ι) (e' : κ) (p a) : mk (e, e') p a = ∑ q, ∑ r, (if max q r = p then 1 else 0) * (mk e q a.1 * mk e' r a.2) := by
  obtain ⟨a, b⟩ := a
  --> a : ι;  b : κ
  --> ⊢ mk (e, e') p (a, b) = ∑ q, ∑ r, (if max q r = p then 1 else 0) * (mk e q (a, b).1 * mk e' r (a, b).2)
  by_cases h : a = e <;> by_cases h' : b = e' <;> fin_cases p <;> simp [mk0, mk1, h, h']

theorem pair_gap {X : U → ι → ι → ℝ} {Y : U → κ → κ → ℝ} {o e e' b b' f f' m ω} (hX : Fam X o e b f) (hY : Fam Y o e' b' f')
    {g : U → ℝ} (hg : Sgn g) (go : g o = 1)
    (hm : ∀ p q r s, b p q * b' r s + √(cross o g (gram X e p q) (gram Y e' r s)) ≤ m p q r s) (ok : Pok m ω) :
    Gap (pair g X Y) (e, e') ω (f * f') := by
  obtain ⟨x, y, hx, hy, x0, y0, ω0, h⟩ := ok
  --> x y : ℝ;  hx : x = ω - m 1 1 0 0 - (m 1 0 0 1 + m 0 1 1 0) / 2
  --> hy : y = ω - m 0 0 1 1 - (m 1 0 0 1 + m 0 1 1 0) / 2;  x0 : 0 < x;  y0 : 0 < y;  ω0 : 0 ≤ ω
  --> h : (m 1 1 0 1 + m 1 1 1 0) ^ 2 / (4 * x) + (m 0 1 1 1 + m 1 0 1 1) ^ 2 / (4 * y) + m 1 1 1 1 ≤ ω
  have hS := Sym.pair hX.1 hY.1 g
  --> hS : Sym (pair g X Y)
  refine ⟨hS, opB_sym (hS.blk _ _) ω0 fun z => ?_,
    (frob_pair _ _ _ hg).trans (mul_le_mul hX.2.2 hY.2.2 (by pos) (le_trans (by pos) hX.2.2))⟩
  --> z : ι × κ → ℝ  ⊢ |qf (blk (e, e') 1 1 (pair g X Y)) z| ≤ ω * n2 z
  let Z (p r : Fin 2) (a : ι × κ) := mk e p a.1 * mk e' r a.2 * z a
  let c (p r : Fin 2) : ℝ := if max p r = 1 then 1 else 0
  have h1 p q r s : |bil (pair g X Y) (Z p r) (Z q s)| ≤ m p q r s * (nr (Z p r) * nr (Z q s)) := by
    have hO := (pair_blk hX hY go p q r s).mono (hm ..)
    --> hO : OpB (pair g (fun u => blk e p q (X u)) fun u => blk e' r s (Y u)) (m p q r s)
    have : bil (pair g X Y) (Z p r) (Z q s) = bil (pair g (fun u => blk e p q (X u)) fun u => blk e' r s (Y u)) (Z p r) (Z q s) := by
      under a b
      --> hX : Fam X o e b✝ f
      --> hm : ∀ (p q r s : Fin 2), b✝ p q * b' r s + √(cross o g (gram X e p q) (gram Y e' r s)) ≤ m p q r s
      --> a : ι × κ;  x✝¹ : a ∈ univ;  b : ι × κ;  x✝ : b ∈ univ
      --> ⊢ Z p r a * pair g X Y a b * Z q s b = Z p r a * pair g (fun u => blk e p q (X u)) (fun u => blk e' r s (Y u)) a b * Z q s b
      conv_lhs => simp only [Z]; rw [← mk_sq e p, ← mk_sq e q, ← mk_sq e' r, ← mk_sq e' s]
      --> ⊢ mk e p a.1 ^ 2 * mk e' r a.2 ^ 2 * z a * pair g X Y a b * (mk e q b.1 ^ 2 * mk e' s b.2 ^ 2 * z b) = …
      sums [pair, blk, Z]
    have := nr_nn (Z p r)
    --> this : 0 ≤ nr (Z p r)
    grw [‹bil _ _ _ = _›, bil_mv, csa, hO.mv]; /-> ⊢ nr (Z p r) * (m p q r s * nr (Z q s)) ≤ m p q r s * (nr (Z p r) * nr (Z q s)) -/ linarith
  have h2 : qf (blk (e, e') 1 1 (pair g X Y)) z = ∑ p, ∑ r, ∑ q, ∑ s, c p r * c q s * bil (pair g X Y) (Z p r) (Z q s) := by
    have k1 (F : Fin 2 → ι × κ → ℝ) w : bil (pair g X Y) (fun a => ∑ p, F p a) w = ∑ p, bil (pair g X Y) (F p) w := by sums [bil]
    have k2 (F : Fin 2 → ι × κ → ℝ) w : bil (pair g X Y) w (fun a => ∑ p, F p a) = ∑ p, bil (pair g X Y) w (F p) := by sums [bil]
    simp only [qf, bil_blk, mk_pair, sum_mul, k1]; simp only [k2]; under p r q s; /-> p : Fin 2;  x✝³ : p ∈ univ;  r : Fin 2;  x✝² : r ∈ univ;  q : Fin 2;  x✝¹ : q ∈ univ;  s : Fin 2;  x✝ : s ∈ univ  ⊢ (bil (pair g X Y) (fun a => (if max p r = 1 then 1 else 0) * (mk e p a.1 * mk e' r a.2) * z a) fun a => (if max q s = 1 then 1 else 0) * (mk e q a.1 * mk e' s a.2) * z a) = … -/ sums [bil, c, Z]
  have h3 : ∑ p, ∑ r, nr (Z p r) ^ 2 = n2 z := by
    trans ∑ a, (∑ p, mk e p a.1) * (∑ p, mk e' p a.2) * z a ^ 2
    --> ⊢ ∑ p, ∑ r, nr (Z p r) ^ 2 = ∑ a, ((∑ p, mk e p a.1) * ∑ p, mk e' p a.2) * z a ^ 2
    · sums [nr_sq, n2, Z, mul_pow, mk_sq]
    --> ⊢ ∑ a, ((∑ p, mk e p a.1) * ∑ p, mk e' p a.2) * z a ^ 2 = n2 z
    · simp only [sum_mk, one_mul, n2]
  trans ∑ p, ∑ r, ∑ q, ∑ s, |c p r * c q s| * (m p q r s * (nr (Z p r) * nr (Z q s)))
  --> ⊢ … ≤ ∑ p, ∑ r, ∑ q, ∑ s, |c p r * c q s| * (m p q r s * (nr (Z p r) * nr (Z q s)))
  · rw [h2]; iterate 4 grw [abs_sum_le_sum_abs]; under _
    --> x✝⁷ : Fin 2;  x✝⁶ : x✝⁷ ∈ univ;  x✝⁵ : Fin 2;  x✝⁴ : x✝⁵ ∈ univ;  x✝³ : Fin 2;  x✝² : x✝³ ∈ univ
    --> x✝¹ : Fin 2;  x✝ : x✝¹ ∈ univ
    --> ⊢ |c x✝⁷ x✝⁵ * c x✝³ x✝¹ * bil (pair g X Y) (Z x✝⁷ x✝⁵) (Z x✝³ x✝¹)| ≤ |c x✝⁷ x✝⁵ * c x✝³ x✝¹| * (m x✝⁷ x✝³ x✝⁵ x✝¹ * (nr (Z x✝⁷ x✝⁵) * nr (Z x✝³ x✝¹)))
    grw [abs_mul, h1]
  --> ⊢ ∑ p, ∑ r, ∑ q, ∑ s, |c p r * c q s| * (m p q r s * (nr (Z p r) * nr (Z q s))) ≤ ω * n2 z
  have k (a u v : ℝ) {x : ℝ} (h : 0 < x) : a * (u * v) ≤ x * u ^ 2 + a ^ 2 / (4 * x) * v ^ 2 := by
    field_simp; /-> ⊢ a * u * v * x * 4 ≤ u ^ 2 * x ^ 2 * 4 + a ^ 2 * v ^ 2 -/ linarith [sq_nonneg (2 * x * u - a * v)]
  have k1 := k (m 1 1 0 1 + m 1 1 1 0) (nr (Z 1 0)) (nr (Z 1 1)) x0
  --> k1 : (m 1 1 0 1 + m 1 1 1 0) * (nr (Z 1 0) * nr (Z 1 1)) ≤ x * nr (Z 1 0) ^ 2 + (m 1 1 0 1 + m 1 1 1 0) ^ 2 / (4 * x) * nr (Z 1 1) ^ 2
  have k2 := k (m 0 1 1 1 + m 1 0 1 1) (nr (Z 0 1)) (nr (Z 1 1)) y0
  --> k2 : (m 0 1 1 1 + m 1 0 1 1) * (nr (Z 0 1) * nr (Z 1 1)) ≤ y * nr (Z 0 1) ^ 2 + (m 0 1 1 1 + m 1 0 1 1) ^ 2 / (4 * y) * nr (Z 1 1) ^ 2
  have m0 p q r s := (pair_blk hX hY go p q r s).1.trans (hm ..)
  --> m0 : ∀ (p q r s : Fin 2), 0 ≤ m p q r s
  simp [← h3, c]
  linear_combination k1 + k2 + nr (Z 1 1) ^ 2 * h + nr (Z 0 0) ^ 2 * ω0 + nr (Z 1 0) ^ 2 * hx + nr (Z 0 1) ^ 2 * hy +
    (nr (Z 0 1) - nr (Z 1 0)) ^ 2 / 2 * (m0 1 0 0 1 + m0 0 1 1 0)

structure D4 (B : U → U → U → U → ℝ) : Prop where
  lr : ∀ u d, Sym (B u d)
  xy : ∀ u d l r, B u d l r = B l r u d

lemma D4.ud {B : U → U → U → U → ℝ} (h : D4 B) (u d) : B u d = B d u := by ext l r; /-> l r : U  ⊢ B u d l r = B d u l r -/ rw [h.xy, h.lr, h.xy]
lemma gram_vac {B : U → U → U → U → ℝ} (h : D4 B) {j : U → ℝ} {o} (jo : j o = 1) (p q) :
    gram (B o) o p q = Kop B j o p q (blk o 0 0 fun _ _ => 1) := by
  ext u v; under l r; /-> u v l : U;  x✝¹ : l ∈ univ;  r : U;  x✝ : r ∈ univ  ⊢ mk o p l * mk o q r * (B o u l r * B o v l r) = mk o p l * mk o q r * bil (blk o 0 0 fun x x_1 => 1) (fun r_1 => B l r u r_1 * j r_1) fun r_1 => B l r v r_1 * j r_1 -/ simp [bil, blk, mk0, jo, h.xy l r, h.ud _ o]
lemma gram_fat {B : U → U → U → U → ℝ} (h : D4 B) (j : U → ℝ) (A : U → κ → κ → ℝ) (o e p q u v) :
    gram (fun u => pair j (B u) A) (o, e) p q u v = ∑ p1, ∑ p2, ∑ q1, ∑ q2,
      (if max p1 p2 = p then 1 else 0) * (if max q1 q2 = q then 1 else 0) * Kop B j o p1 q1 (gram A e p2 q2) u v := by
  have this p1 p2 q1 q2 : Kop B j o p1 q1 (gram A e p2 q2) u v = ∑ a, ∑ b, (mk o p1 a.1 * mk e p2 a.2) *
      (mk o q1 b.1 * mk e q2 b.2) * (pair j (B u) A a b * pair j (B v) A a b) := by
    simp only [Fintype.sum_prod_type, Kop]; under l
    --> l : U;  x✝ : l ∈ univ
    --> ⊢ (∑ d, mk o p1 l * mk o q1 d * bil (gram A e p2 q2) (fun r => B l d u r * j r) fun r => B l d v r * j r) = ∑ x, ∑ x_1, ∑ x_2, mk o p1 l * mk e p2 x * (mk o q1 x_1 * mk e q2 x_2) * (pair j (B u) A (l, x) (x_1, x_2) * pair j (B v) A (l, x) (x_1, x_2))
    conv_rhs => rw [sum_comm]
    --> ⊢ … = ∑ y, ∑ x, ∑ x_1, mk o p1 l * mk e p2 x * (mk o q1 y * mk e q2 x_1) * (pair j (B u) A (l, x) (y, x_1) * pair j (B v) A (l, x) (y, x_1))
    under r; simp only [pair, sum_mul_sum]; simp only [bil, gram, mul_sum, sum_mul, h.xy l r]
    --> r : U;  x✝ : r ∈ univ
    --> ⊢ ∑ x, ∑ x_1, ∑ x_2, ∑ i, mk o p1 l * mk o q1 r * (B u x l r * j x * (mk e p2 x_2 * mk e q2 i * (A x x_2 i * A x_1 x_2 i)) * (B v x_1 l r * j x_1)) = ∑ x, ∑ x_1, ∑ x_2, ∑ i, mk o p1 l * mk e p2 x * (mk o q1 r * mk e q2 x_1) * (j x_2 * (B u x_2 l r * A x_2 x x_1) * (j i * (B v i l r * A i x x_1)))
    rotsum; rotsum; /-> ⊢ ∑ x, ∑ x_1, ∑ y, ∑ x_2, mk o p1 l * mk o q1 r * (B u y l r * j y * (mk e p2 x * mk e q2 x_1 * (A y x x_1 * A x_2 x x_1)) * (B v x_2 l r * j x_2)) = … -/ permsum
  simp only [this]; simp only [gram, mk_pair, sum_mul]; simp only [mul_sum, sum_mul]
  rotsum; rotsum; permsum
end DS

end
end

section -- D.Chain

/-! The gap of a periodic matrix product operator: a Schur test along a weighted automaton. -/
noncomputable section
namespace DS
open Finset
set_option maxHeartbeats 400000
variable {α β U St : Type} [Fintype α] [Fintype β] [Fintype U] [Fintype St] [DecidableEq α] [DecidableEq U] [DecidableEq St]

def wn (w f : α → ℝ) : ℝ := √(∑ u, w u * f u ^ 2)
def Bd (X : α → α → U → ℝ) (G : U → U → ℝ) (w w' : α → ℝ) : Prop :=
  ∀ z f g, bil (fun u d => ∑ l, X u d l * z l) f g ≤ √(qf G z) * (wn w f * wn w' g)
def Psd (G : U → U → ℝ) : Prop := ∀ z, 0 ≤ qf G z
def vacP (o : U) : U → U → ℝ := blk o 0 0 fun _ _ => 1
lemma qf_vacP (o : U) (z) : qf (vacP o) z = z o ^ 2 := by simp [qf, bil, vacP, blk, mk0, sq]
lemma wn_nr {w : α → ℝ} (h : ∀ u, 0 ≤ w u) (f) : wn w f = nr fun u => √(w u) * f u := by
  simp [wn, nr, n2, mul_pow, h]
lemma wn_smul {a : ℝ} (h : 0 ≤ a) (w f : α → ℝ) : wn (fun u => a * w u) f = √a * wn w f := by
  simp only [wn, mul_assoc, ← mul_sum, Real.sqrt_mul h]
lemma wn_cs (s : Finset β) (w w' : β → α → ℝ) (h : ∀ e u, 0 ≤ w e u) (h' : ∀ e u, 0 ≤ w' e u) (f g) :
    ∑ e ∈ s, wn (w e) f * wn (w' e) g ≤ wn (fun u => ∑ e ∈ s, w e u) f * wn (fun u => ∑ e ∈ s, w' e u) g := by
  simp only [wn, sum_mul, sum_comm (t := s)]
  --> ⊢ ∑ e ∈ s, √(∑ u, w e u * f u ^ 2) * √(∑ u, w' e u * g u ^ 2) ≤ √(∑ y ∈ s, ∑ x, w y x * f x ^ 2) * √(∑ y ∈ s, ∑ x, w' y x * g x ^ 2)
  exact Real.sum_sqrt_mul_sqrt_le s (fun e => sum_nonneg fun u _ => mul_nonneg (h e u) (sq_nonneg _))
    fun e => sum_nonneg fun u _ => mul_nonneg (h' e u) (sq_nonneg _)
lemma Bd.sum (s : Finset β) {X : β → α → α → U → ℝ} {G} {w w' : β → α → ℝ} {v v'} (H : ∀ e ∈ s, Bd (X e) G (w e) (w' e))
    (hv : ∀ u, ∑ e ∈ s, w e u ≤ v u) (hv' : ∀ u, ∑ e ∈ s, w' e u ≤ v' u) (h : ∀ e u, 0 ≤ w e u) (h' : ∀ e u, 0 ≤ w' e u) :
    Bd (fun u d l => ∑ e ∈ s, X e u d l) G v v' := fun z f g => by
  --> ⊢ bil (fun u d => ∑ l, (fun u d l => ∑ e ∈ s, X e u d l) u d l * z l) f g ≤ √(qf G z) * (wn v f * wn v' g)
  refine le_of_eq_of_le (by sums [bil]) ((sum_le_sum fun e he => H e he z f g).trans ?_)
  --> ⊢ ∑ i ∈ s, √(qf G z) * (wn (w i) f * wn (w' i) g) ≤ √(qf G z) * (wn v f * wn v' g)
  grw [← mul_sum, wn_cs s w w' h h']; unfold wn; /-> ⊢ √(qf G z) * (√(∑ u, (fun u => ∑ e ∈ s, w e u) u * f u ^ 2) * √(∑ u, (fun u => ∑ e ∈ s, w' e u) u * g u ^ 2)) ≤ √(qf G z) * (√(∑ u, v u * f u ^ 2) * √(∑ u, v' u * g u ^ 2)) -/ gcongr <;> apply_assumption

variable (B : U → U → U → U → ℝ) (j : U → ℝ) (o : U)
def Loc (G G' : U → U → ℝ) (p q r : Fin 2) (γ b : ℝ) : Prop :=
  (∀ z, (γ ^ r.1) ^ 2 * qf (blk o r r (Kop B j o p q G)) z ≤ b * qf G' z) ∨
    G = vacP o ∧ G' = vacP o ∧ r = 0 ∧ OpB (blk o p q (B o o)) √b
def stepX {k : ℕ} (p q r : Fin 2) (γ : ℝ) (X : (Fin k → U) → (Fin k → U) → U → ℝ) (u d : Fin (k + 1) → U) (l : U) : ℝ :=
  mk o p (u 0) * mk o q (d 0) * mk o r l * γ ^ r.1 * ∑ r, B (u 0) (d 0) l r * j r * X (Fin.tail u) (Fin.tail d) r
def back (u d : U) (z : U → ℝ) (r : U) : ℝ := ∑ l, z l * (B u d l r * j r)
lemma qf_Kop (p q G z) : qf (Kop B j o p q G) z = ∑ u, ∑ d, mk o p u * mk o q d * qf G (back B j u d z) := by
  simp only [qf, bil, Kop, back, sum_mul, mul_sum]; rotsum; rotsum; /-> ⊢ ∑ x, ∑ x_1, ∑ x_2, ∑ x_3, ∑ y, ∑ x_4, z y * (mk o p x * mk o q x_1 * (B x x_1 y x_2 * j x_2 * G x_2 x_3 * (B x x_1 x_4 x_3 * j x_3))) * z x_4 = ∑ x, ∑ x_1, ∑ x_2, ∑ x_3, ∑ x_4, ∑ i, mk o p x * mk o q x_1 * (z i * (B x x_1 i x_2 * j x_2) * G x_2 x_3 * (z x_4 * (B x x_1 x_4 x_3 * j x_3))) -/ permsum

variable {B j o}
lemma Bd.step (hB : D4 B) (jo : j o = 1) {k : ℕ} {X : (Fin k → U) → (Fin k → U) → U → ℝ} {G G' w w' p q r γ a a'}
    (H : Bd X G w w') (hG : Psd G) (hl : Loc B j o G G' p q r γ (a * a')) (a0 : 0 ≤ a) (a1 : 0 ≤ a')
    (w0 : ∀ u, 0 ≤ w u) (w1 : ∀ u, 0 ≤ w' u) :
    Bd (stepX B j o p q r γ X) G' (fun u => a * (mk o p (u 0) * w (Fin.tail u))) fun u => a' * (mk o q (u 0) * w' (Fin.tail u)) := by
  intro z f g
  --> z : U → ℝ;  f g : (Fin (k + 1) → U) → ℝ
  --> ⊢ bil (fun u d => ∑ l, stepX B j o p q r γ X u d l * z l) f g ≤ √(qf G' z) * (wn … f * wn (fun u => …) g)
  have e (p) (w : (Fin k → U) → ℝ) (w0 : ∀ u, 0 ≤ w u) (f : (Fin (k + 1) → U) → ℝ) :
      wn (fun u => mk o p (u 0) * w (Fin.tail u)) f = nr fun x : U × _ => √(w x.2) * (mk o p x.1 * f (Fin.cons x.1 x.2)) := by
    refine congrArg Real.sqrt ?_
    --> ⊢ ∑ u, … u * f u ^ 2 = n2 …
    sums [n2, sum_cons, mul_pow, mk_sq, Real.sq_sqrt (w0 _), Fin.cons_zero, Fin.tail_cons]
  --> e : ∀ (p : Fin 2) (w : (Fin k → U) → ℝ), (∀ (u : Fin k → U), 0 ≤ w u) → ∀ (f : (Fin (k + 1) → U) → ℝ), wn (fun u => mk o p (u 0) * w (Fin.tail u)) f = nr fun x => √(w x.2) * (mk o p x.1 * f (Fin.cons x.1 x.2))
  rw [wn_smul a0, wn_smul a1, e p w w0, e q w' w1, mul_mul_mul_comm √a, ← mul_assoc, ← Real.sqrt_mul a0, mul_comm √_]
  --> ⊢ … ≤ √(a * a') * √(qf G' z) * ((nr fun x => √(w x.2) * (mk o p x.1 * f (Fin.cons x.1 x.2))) * nr fun x => √(w' x.2) * (mk o q x.1 * g (Fin.cons x.1 x.2)))
  obtain hl | ⟨rfl, rfl, rfl, hl⟩ := hl
  --> hl : ∀ (z : U → ℝ), (γ ^ ↑r) ^ 2 * qf (blk o r r (Kop B j o p q G)) z ≤ a * a' * qf G' z
  · let z' l := γ ^ r.1 * (mk o r l * z l)
    rw [← nr_nr, ← nr_nr, ← Real.sqrt_mul (by pos)]
    --> ⊢ … ≤ √(a * a' * qf G' z) * ((nr fun i => nr fun k_1 => √(w (i, k_1).2) * (mk o p (i, k_1).1 * f (Fin.cons (i, k_1).1 (i, k_1).2))) * nr fun i => nr fun k_1 => √(w' (i, k_1).2) * (mk o q (i, k_1).1 * g (Fin.cons (i, k_1).1 (i, k_1).2)))
    refine le_trans ?_ ((opB_frob (M := fun u d => mk o p u * mk o q d * √(qf G (back B j u d z'))) ?_).2 _ _)
    --> ⊢ … ≤ bil (fun u d => mk o p u * mk o q d * √(qf G (back B j u d z'))) (fun i => …) …
    · rw [bil, sum_cons]; under u
      --> u : U;  x✝ : u ∈ univ
      --> ⊢ ∑ x, ∑ j_1, (f (Fin.cons u x) * ∑ l, stepX B j o p q r γ X (Fin.cons u x) j_1 l * z l) * g j_1 ≤ ∑ j_1, … u * (fun u d => mk o p u * mk o q d * √(qf G (back B j u d z'))) u j_1 * (fun i => …) j_1
      simp only [sum_cons]; rw [sum_comm]; under d
      --> d : U;  x✝ : d ∈ univ
      --> ⊢ ∑ x, ∑ x_1, (f (Fin.cons u x) * ∑ l, stepX B j o p q r γ X (Fin.cons u x) (Fin.cons d x_1) l * z l) * g (Fin.cons d x_1) ≤ (nr fun k_1 => √(w k_1) * (mk o p u * f (Fin.cons u k_1))) * (mk o p u * mk o q d * √(qf G (back B j u d z'))) * nr fun k_1 => √(w' k_1) * (mk o q d * g (Fin.cons d k_1))
      have := mul_le_mul_of_nonneg_left (H (back B j u d z') (fun x => mk o p u * f (Fin.cons u x))
        fun x => mk o q d * g (Fin.cons d x)) (mul_nonneg (mk_nn o p u) (mk_nn o q d))
      --> this : (mk o p u * mk o q d * bil (fun u_1 d_1 => ∑ l, X u_1 d_1 l * back B j u d z' l) (fun x => mk o p u * f (Fin.cons u x)) fun x => mk o q d * g (Fin.cons d x)) ≤ mk o p u * mk o q d * (√(qf G (back B j u d z')) * ((wn w fun x => mk o p u * f (Fin.cons u x)) * wn w' fun x => mk o q d * g (Fin.cons d x)))
      rw [wn_nr w0, wn_nr w1] at this
      --> this : … ≤ mk o p u * mk o q d * (√(qf G (back B j u d z')) * ((nr fun u_1 => √(w u_1) * (mk o p u * f (Fin.cons u u_1))) * nr fun u => √(w' u) * (mk o q d * g (Fin.cons d u))))
      refine le_of_eq_of_le ?_ (this.trans_eq (by ring))
      --> ⊢ … = mk o p u * mk o q d * bil (fun u_1 d_1 => ∑ l, X u_1 d_1 l * back B j u d z' l) (fun x => mk o p u * f (Fin.cons u x)) fun x => mk o q d * g (Fin.cons d x)
      conv_lhs => simp only [stepX, Fin.cons_zero, Fin.tail_cons]; rw [← mk_sq o p, ← mk_sq o q d]
      --> ⊢ ∑ x, ∑ x_1, (f (Fin.cons u x) * ∑ x_2, (mk o p u ^ 2 * mk o q d ^ 2 * mk o r x_2 * γ ^ ↑r * ∑ x_3, B u d x_2 x_3 * j x_3 * X x x_1 x_3) * z x_2) * g (Fin.cons d x_1) = …
      sums [bil, back, z']
    --> ⊢ (frob fun u d => mk o p u * mk o q d * √(qf G (back B j u d z'))) ≤ a * a' * qf G' z
    · refine le_of_eq_of_le ?_ (hl z)
      --> ⊢ … = (γ ^ ↑r) ^ 2 * qf (blk o r r (Kop B j o p q G)) z
      simp only [frob, n2, mul_pow, mk_sq, Real.sq_sqrt (hG _), ← qf_Kop]
      --> ⊢ qf (Kop B j o p q G) z' = (γ ^ ↑r) ^ 2 * qf (blk o r r (Kop B j o p q G)) z
      sums [qf, bil, blk, z']
  --> H : Bd X (vacP o) w w';  hG : Psd (vacP o);  hl : OpB (blk o p q (B o o)) √(a * a')
  --> ⊢ bil (fun u d => ∑ l, stepX B j o p q 0 γ X u d l * z l) f g ≤ √(a * a') * √(qf (vacP o) z) * …
  · have h0 u d l (h : l ≠ o) : X u d l = 0 := by
      have := H (Pi.single l (X u d l)) (Pi.single u 1) (Pi.single d 1)
      --> this : bil (fun u_1 d_1 => ∑ l_1, X u_1 d_1 l_1 * Pi.single l (X u d l) l_1) (Pi.single u 1) (Pi.single d 1) ≤ √(qf (vacP o) (Pi.single l (X u d l))) * (wn w (Pi.single u 1) * wn w' (Pi.single d 1))
      simp [qf_vacP, bil, Pi.single_apply, h.symm] at this; /-> this : X u d l * X u d l ≤ 0 -/ nlinarith
    refine le_of_eq_of_le ?_ (hl.tens (N := fun u d => ∑ l, X u d l * z l) (Real.sqrt_nonneg _) (fun u => √(w u))
      (fun u => √(w' u)) (by simpa only [wn_nr w0, wn_nr w1] using H z) _ _)
    --> ⊢ … = bil (fun x y => blk o p q (B o o) x.1 y.1 * ∑ l, X x.2 y.2 l * z l) (fun x => mk o p x.1 * f (Fin.cons x.1 x.2)) fun x => mk o q x.1 * g (Fin.cons x.1 x.2)
    simp only [bil, sum_cons, Fintype.sum_prod_type]; under u x d y
    --> u : U;  x✝³ : u ∈ univ;  x : Fin k → U;  x✝² : x ∈ univ;  d : U;  x✝¹ : d ∈ univ;  y : Fin k → U
    --> x✝ : y ∈ univ
    --> ⊢ (f (Fin.cons u x) * ∑ l, stepX B j o p q 0 γ X (Fin.cons u x) (Fin.cons d y) l * z l) * g (Fin.cons d y) = mk o p u * f (Fin.cons u x) * (blk o p q (B o o) u d * ∑ x_1, X x y x_1 * z x_1) * (mk o q d * g (Fin.cons d y))
    have h1 : X x y = fun l => mk o 0 l * X x y o := by ext l; rw [mk0]; /-> l : U  ⊢ X x y l = (if l = o then 1 else 0) * X x y o -/ split_ifs with h <;> simp [h, h0]
    simp only [stepX, Fin.cons_zero, Fin.tail_cons]; rw [h1]
    --> ⊢ (f (Fin.cons u x) * ∑ x_1, (mk o p u * mk o q d * mk o 0 x_1 * γ ^ ↑0 * ∑ x_2, B u d x_1 x_2 * j x_2 * (fun l => mk o 0 l * X x y o) x_2) * z x_1) * g (Fin.cons d y) = mk o p u * f (Fin.cons u x) * (blk o p q (B o o) u d * ∑ x_1, (fun l => mk o 0 l * X x y o) x_1 * z x_1) * (mk o q d * g (Fin.cons d y))
    conv_lhs => rw [← mk_sq o p, ← mk_sq o q d]
    --> ⊢ (f (Fin.cons u x) * ∑ x_1, (mk o p u ^ 2 * mk o q d ^ 2 * mk o 0 x_1 * γ ^ ↑0 * …) * z x_1) * g (Fin.cons d y) = …
    simp [mk0, blk, jo, hB.xy u d]; /-> ⊢ f (Fin.cons u x) * (mk o p u ^ 2 * mk o q d ^ 2 * (B o o u d * X x y o) * z o) * g (Fin.cons d y) = mk o p u * f (Fin.cons u x) * (mk o p u * mk o q d * B o o u d * (X x y o * z o)) * (mk o q d * g (Fin.cons d y)) -/ ring

abbrev Edge (St : Type) := St × Fin 2 × Fin 2 × Fin 2
def DP (nx : Edge St → St) (side : Edge St → Fin 2) (w : Edge St → ℝ) (t : St → ℝ) (s0 : St) (L : ℕ) (ω : ℝ) : Prop :=
  (∀ e, 0 ≤ w e) ∧ (∀ s, 0 ≤ t s) ∧ ∃ W : (k : ℕ) → (Fin k → Fin 2) → St → ℝ, (∀ k p s, 0 ≤ W k p s) ∧ (∀ p, 1 ≤ W 0 p s0) ∧
    (∀ k < L, ∀ (p : Fin (k + 1) → Fin 2) s,
      ∑ e with nx e = s, w e * ((if p 0 = side e then 1 else 0) * W k (Fin.tail p) e.1) ≤ W (k + 1) p s) ∧
    ∀ p ≠ 0, ∑ s, t s * W L p s ≤ ω

variable (B j o) in
def Auto (γ : ℝ) (L : ℕ) (ω : ℝ) : Prop :=
  ∃ (m : ℕ) (nx : Edge (Fin m) → Fin m) (G : Fin m → U → U → ℝ) (w w' : Edge (Fin m) → ℝ) (t t' : Fin m → ℝ) (s0 : Fin m),
    DP nx (·.2.1) w t s0 L ω ∧ DP nx (·.2.2.1) w' t' s0 L ω ∧ G s0 = vacP o ∧ (∀ s, Psd (G s) ∧ G s o o ≤ t s * t' s) ∧
    ∀ e, Loc B j o (G e.1) (G (nx e)) e.2.1 e.2.2.1 e.2.2.2 γ (w e * w' e)
variable (B j o) in
def oc (c : ℕ → ℝ) (k : ℕ) (u d : Fin k → U) (l : U) : ℝ :=
  path (fun i a b => B (u i) (d i) a b * j b) (fun x => c (∑ i, (sc o (x i)).1)) l o

theorem Auto.open_chain (hB : D4 B) (jo : j o = 1) {γ ω : ℝ} {L} (H : Auto B j o γ L ω) (γ0 : 0 < γ) (ω0 : 0 ≤ ω) {c : ℕ → ℝ}
    (hc : ∀ m, |c m| ≤ γ ^ m) (f g : (Fin L → U) → ℝ) (f0 : f (fun _ => o) = 0) (g0 : g (fun _ => o) = 0) :
    bil (fun u d => oc B j o c L u d o) f g ≤ ω * (nr f * nr g) := by
  obtain ⟨m, nx, G, w, w', t, t', s0, ⟨w0, t0, W, W0, W1, WS, WL⟩, ⟨w0', t0', W', W0', W1', WS', WL'⟩, G0, hG, hl⟩ := H
  --> m : ℕ;  nx : Edge (Fin m) → Fin m;  G : Fin m → U → U → ℝ;  w w' : Edge (Fin m) → ℝ;  t t' : Fin m → ℝ
  --> s0 : Fin m;  w0 : ∀ (e : Edge (Fin m)), 0 ≤ w e;  t0 : ∀ (s : Fin m), 0 ≤ t s
  --> W : (k : ℕ) → (Fin k → Fin 2) → Fin m → ℝ
  --> W0 : ∀ (k : ℕ) (p : Fin k → Fin 2) (s : Fin m), 0 ≤ W k p s;  W1 : ∀ (p : Fin 0 → Fin 2), 1 ≤ W 0 p s0
  --> WS : ∀ k < L, ∀ (p : Fin (k + 1) → Fin 2) (s : Fin m), ∑ e with nx e = s, w e * ((if p 0 = (fun x => x.2.1) e then 1 else 0) * W k (Fin.tail p) e.1) ≤ W (k + 1) p s
  --> WL : ∀ (p : Fin L → Fin 2), p ≠ 0 → ∑ s, t s * W L p s ≤ ω;  w0' : ∀ (e : Edge (Fin m)), 0 ≤ w' e
  --> t0' : ∀ (s : Fin m), 0 ≤ t' s;  W' : (k : ℕ) → (Fin k → Fin 2) → Fin m → ℝ
  --> W0' : ∀ (k : ℕ) (p : Fin k → Fin 2) (s : Fin m), 0 ≤ W' k p s
  --> W1' : ∀ (p : Fin 0 → Fin 2), 1 ≤ W' 0 p s0
  --> WS' : ∀ k < L, ∀ (p : Fin (k + 1) → Fin 2) (s : Fin m), ∑ e with nx e = s, w' e * ((if p 0 = (fun x => x.2.2.1) e then 1 else 0) * W' k (Fin.tail p) e.1) ≤ W' (k + 1) p s
  --> WL' : ∀ (p : Fin L → Fin 2), p ≠ 0 → ∑ s, t' s * W' L p s ≤ ω;  G0 : G s0 = vacP o
  --> hG : ∀ (s : Fin m), Psd (G s) ∧ G s o o ≤ t s * t' s
  --> hl : ∀ (e : Edge (Fin m)), Loc B j o (G e.1) (G (nx e)) e.2.1 e.2.2.1 e.2.2.2 γ (w e * w' e)
  have key : ∀ k ≤ L, ∀ c : ℕ → ℝ, (∀ m, |c m| ≤ γ ^ m) → ∃ X : Fin m → (Fin k → U) → (Fin k → U) → U → ℝ,
      (∀ u d l, oc B j o c k u d l = ∑ s, X s u d l) ∧ ∀ s, Bd (X s) (G s) (fun u => W k (sc o ∘ u) s) fun u => W' k (sc o ∘ u) s := by
    intro k hk
    --> k : ℕ;  hk : k ≤ L
    induction k with
    | zero =>
      --> hk : 0 ≤ L
      --> ⊢ ∀ (c : ℕ → ℝ), (∀ (m : ℕ), |c m| ≤ γ ^ m) → ∃ X, (∀ (u d : Fin 0 → U) (l : U), oc B j o c 0 u d l = ∑ s, X s u d l) ∧ ∀ (s : Fin m), Bd (X s) (G s) (fun u => W 0 (sc o ∘ u) s) fun u => W' 0 (sc o ∘ u) s
      refine fun c hc => ⟨fun s _ _ l => if s = s0 then if o = l then c 0 else 0 else 0, by simp [oc, path_zero], fun s z f g => ?_⟩
      --> hc✝ : ∀ (m : ℕ), |c✝ m| ≤ γ ^ m;  f0 : (f✝ fun x => o) = 0;  g0 : (g✝ fun x => o) = 0;  s : Fin m
      --> z : U → ℝ;  f g : (Fin 0 → U) → ℝ
      --> ⊢ bil (fun u d => ∑ l, (fun s x x_1 l => if s = s0 then if o = l then c 0 else 0 else 0) s u d l * z l) f g ≤ √(qf (G s) z) * (wn (fun u => W 0 (sc o ∘ u) s) f * wn (fun u => W' 0 (sc o ∘ u) s) g)
      by_cases h : s = s0
      --> h : s = s0
      · subst h
        --> W1 : ∀ (p : Fin 0 → Fin 2), 1 ≤ W 0 p s;  W1' : ∀ (p : Fin 0 → Fin 2), 1 ≤ W' 0 p s
        --> G0 : G s = vacP o
        --> ⊢ bil (fun u d => ∑ l, (fun s_1 x x_1 l => if s_1 = s then if o = l then c 0 else 0 else 0) s u d l * z l) f g ≤ …
        have h1 {w f : (Fin 0 → U) → ℝ} (h : ∀ u, 1 ≤ w u) : nr f ≤ wn w f :=
          Real.sqrt_le_sqrt (sum_le_sum fun u _ => le_mul_of_one_le_left (sq_nonneg _) (h u))
        refine ((opB_frob (b := qf (G s) z) ?_).2 f g).trans (mul_le_mul_of_nonneg_left
          (mul_le_mul (h1 fun _ => W1 _) (h1 fun _ => W1' _) (nr_nn _) (Real.sqrt_nonneg _)) (by pos))
        --> ⊢ (frob fun u d => …) ≤ qf (G s) z
        simp [frob, n2, G0, qf_vacP, mul_pow]
        --> ⊢ c 0 ^ 2 * z o ^ 2 ≤ z o ^ 2
        exact mul_le_of_le_one_left (sq_nonneg _) (by simpa using hc 0)
      --> h : ¬s = s0
      · simp [h, bil, wn]; /-> ⊢ 0 ≤ √(qf (G s) z) * (√(W 0 (sc o ∘ default) s * f default ^ 2) * √(W' 0 (sc o ∘ default) s * g default ^ 2)) -/ pos
    | succ k ih =>
      --> ih : k ≤ L → ∀ (c : ℕ → ℝ), (∀ (m : ℕ), |c m| ≤ γ ^ m) → ∃ X, (∀ (u d : Fin k → U) (l : U), oc B j o c k u d l = ∑ s, X s u d l) ∧ ∀ (s : Fin m), Bd (X s) (G s) (fun u => W k (sc o ∘ u) s) fun u => W' k (sc o ∘ u) s
      --> hk : k + 1 ≤ L
      --> ⊢ ∀ (c : ℕ → ℝ), (∀ (m : ℕ), |c m| ≤ γ ^ m) → ∃ X, (∀ (u d : Fin (k + 1) → U) (l : U), oc B j o c (k + 1) u d l = ∑ s, X s u d l) ∧ ∀ (s : Fin m), Bd (X s) (G s) (fun u => W (k + 1) (sc o ∘ u) s) fun u => W' (k + 1) (sc o ∘ u) s
      intro c hc
      --> hc✝ : ∀ (m : ℕ), |c✝ m| ≤ γ ^ m
      choose X e hX using fun r : Fin 2 => ih (by omega) (fun m => c (r + m) / γ ^ r.1) fun m => by
        --> nx : Edge (Fin m✝) → Fin m✝;  G : Fin m✝ → U → U → ℝ;  w w' : Edge (Fin m✝) → ℝ;  t t' : Fin m✝ → ℝ
        --> s0 : Fin m✝;  w0 : ∀ (e : Edge (Fin m✝)), 0 ≤ w e;  t0 : ∀ (s : Fin m✝), 0 ≤ t s
        --> W : (k : ℕ) → (Fin k → Fin 2) → Fin m✝ → ℝ
        --> W0 : ∀ (k : ℕ) (p : Fin k → Fin 2) (s : Fin m✝), 0 ≤ W k p s
        --> WS : ∀ k < L, ∀ (p : Fin (k + 1) → Fin 2) (s : Fin m✝), …;  w0' : ∀ (e : Edge (Fin m✝)), 0 ≤ w' e
        --> t0' : ∀ (s : Fin m✝), 0 ≤ t' s;  W' : (k : ℕ) → (Fin k → Fin 2) → Fin m✝ → ℝ
        --> W0' : ∀ (k : ℕ) (p : Fin k → Fin 2) (s : Fin m✝), 0 ≤ W' k p s
        --> WS' : ∀ k < L, ∀ (p : Fin (k + 1) → Fin 2) (s : Fin m✝), …
        --> hG : ∀ (s : Fin m✝), Psd (G s) ∧ G s o o ≤ t s * t' s
        --> hl : ∀ (e : Edge (Fin m✝)), Loc B j o (G e.1) (G (nx e)) e.2.1 e.2.2.1 e.2.2.2 γ (w e * w' e)
        --> ih : k ≤ L → ∀ (c : ℕ → ℝ), (∀ (m : ℕ), |c m| ≤ γ ^ m) → ∃ X, … ∧ ∀ (s : Fin m✝), …;  r : Fin 2
        --> ⊢ |c (↑r + m) / γ ^ ↑r| ≤ γ ^ m
        grw [abs_div, abs_of_pos (pow_pos γ0 _), hc, pow_add, mul_div_cancel_left₀ _ (by pos)]
      --> X : Fin 2 → Fin m → (Fin k → U) → (Fin k → U) → U → ℝ
      --> e : ∀ (r : Fin 2) (u d : Fin k → U) (l : U), oc B j o (fun m => c (↑r + m) / γ ^ ↑r) k u d l = ∑ s, X r s u d l
      --> hX : ∀ (r : Fin 2) (s : Fin m), Bd (X r s) (G s) (fun u => W k (sc o ∘ u) s) fun u => W' k (sc o ∘ u) s
      refine ⟨fun s u d l => ∑ e with nx e = s, stepX B j o e.2.1 e.2.2.1 e.2.2.2 γ (X e.2.2.2 e.1) u d l, fun u d l => ?_, fun s => ?_⟩
      --> u d : Fin (k + 1) → U;  l : U
      --> ⊢ oc B j o c (k + 1) u d l = ∑ s, (fun s u d l => ∑ e with nx e = s, stepX B j o e.2.1 e.2.2.1 e.2.2.2 γ (X e.2.2.2 e.1) u d l) s u d l
      · rw [sum_fiberwise]
        --> ⊢ oc B j o c (k + 1) u d l = ∑ i, stepX B j o i.2.1 i.2.2.1 i.2.2.2 γ (X i.2.2.2 i.1) u d l
        trans ∑ s, γ ^ (sc o l).1 * ∑ r, B (u 0) (d 0) l r * j r * X (sc o l) s (Fin.tail u) (Fin.tail d) r
        --> ⊢ oc B j o c (k + 1) u d l = ∑ s, γ ^ ↑(sc o l) * ∑ r, B (u 0) (d 0) l r * j r * X (sc o l) s (Fin.tail u) (Fin.tail d) r
        · rw [← mul_sum, sum_comm, oc, path_succ, mul_sum]; under r
          --> r : U;  x✝ : r ∈ univ
          --> ⊢ B (u 0) (d 0) l r * j r * path (fun i a b => B (u i.succ) (d i.succ) a b * j b) (fun x => c (∑ i, ↑(sc o (Fin.cons l x i)))) r o = γ ^ ↑(sc o l) * ∑ x, B (u 0) (d 0) l r * j r * X (sc o l) x (Fin.tail u) (Fin.tail d) r
          rw [← mul_sum, ← e, mul_left_comm]; congr 1
          --> ⊢ … = γ ^ ↑(sc o l) * oc B j o (fun m => c (↑(sc o l) + m) / γ ^ ↑(sc o l)) k (Fin.tail u) (Fin.tail d) r
          simp only [oc, path, mul_sum]; under x
          --> x : Fin k → U;  x✝ : x ∈ univ
          --> ⊢ (if Fin.snoc x o 0 = r then c (∑ i, ↑(sc o (Fin.cons l x i))) * ∏ x_1, B (u x_1.succ) (d x_1.succ) (x x_1) (Fin.snoc x o x_1.succ) * j (Fin.snoc x o x_1.succ) else 0) = γ ^ ↑(sc o l) * if Fin.snoc x o 0 = r then c (↑(sc o l) + ∑ i, ↑(sc o (x i))) / γ ^ ↑(sc o l) * ∏ x_1, B (Fin.tail u x_1) (Fin.tail d x_1) (x x_1) (Fin.snoc x o x_1.succ) * j (Fin.snoc x o x_1.succ) else 0
          simp only [Fin.sum_univ_succ, Fin.cons_zero, Fin.cons_succ, Fin.tail]; split_ifs
          --> h✝ : Fin.snoc x o 0 = r
          --> ⊢ c (↑(sc o l) + ∑ x_1, ↑(sc o (x x_1))) * … = γ ^ ↑(sc o l) * (c (↑(sc o l) + ∑ x_1, ↑(sc o (x x_1))) / γ ^ ↑(sc o l) * ∏ x_1, B (u x_1.succ) (d x_1.succ) (x x_1) (Fin.snoc x o x_1.succ) * j (Fin.snoc x o x_1.succ))
          · field_simp
          --> h✝ : ¬Fin.snoc x o 0 = r  ⊢ 0 = γ ^ ↑(sc o l) * 0
          · simp
        --> ⊢ ∑ s, γ ^ ↑(sc o l) * ∑ r, B (u 0) (d 0) l r * j r * X (sc o l) s (Fin.tail u) (Fin.tail d) r = …
        · simp [stepX, mk, Fintype.sum_prod_type, -Fin.sum_univ_two]
      --> s : Fin m
      --> ⊢ Bd ((fun s u d l => ∑ e with nx e = s, stepX B j o e.2.1 e.2.2.1 e.2.2.2 γ (X e.2.2.2 e.1) u d l) s) (G s) (fun u => W (k + 1) (sc o ∘ u) s) fun u => W' (k + 1) (sc o ∘ u) s
      · exact Bd.sum _ (fun e he => (mem_filter.1 he).2 ▸
          (hX e.2.2.2 e.1).step hB jo (hG _).1 (hl e) (w0 e) (w0' e) (fun _ => W0 ..) fun _ => W0' ..)
          (fun u => WS k hk (sc o ∘ u) s) (fun u => WS' k hk (sc o ∘ u) s)
          (fun _ _ => mul_nonneg (w0 _) (mul_nonneg (mk_nn ..) (W0 ..))) fun _ _ => mul_nonneg (w0' _) (mul_nonneg (mk_nn ..) (W0' ..))
  obtain ⟨X, e, hX⟩ := key L le_rfl c hc
  --> X : Fin m → (Fin L → U) → (Fin L → U) → U → ℝ
  --> e : ∀ (u d : Fin L → U) (l : U), oc B j o c L u d l = ∑ s, X s u d l
  --> hX : ∀ (s : Fin m), Bd (X s) (G s) (fun u => W L (sc o ∘ u) s) fun u => W' L (sc o ∘ u) s
  have fin (v : (Fin L → Fin 2) → ℝ) (h : ∀ p ≠ 0, v p ≤ ω) (f : (Fin L → U) → ℝ) (f0 : f (fun _ => o) = 0) :
      wn (fun u => v (sc o ∘ u)) f ≤ √ω * nr f := by
    rw [nr, ← Real.sqrt_mul ω0, n2, mul_sum]; apply Real.sqrt_le_sqrt; under u
    --> u : Fin L → U;  x✝ : u ∈ univ  ⊢ (fun u => v (sc o ∘ u)) u * f u ^ 2 ≤ ω * f u ^ 2
    by_cases hu : u = fun _ => o
    --> hu : u = fun x => o
    · simp [hu, f0]
    --> hu : ¬u = fun x => o
    · gcongr; /-> ⊢ (fun u => v (sc o ∘ u)) u ≤ ω -/ exact h _ (by simpa [funext_iff, sc] using hu)
  refine le_trans ?_ ((wn_cs univ _ _ (fun s u => mul_nonneg (t0 s) (W0 L (sc o ∘ u) s))
    (fun s u => mul_nonneg (t0' s) (W0' L (sc o ∘ u) s)) f g).trans ((mul_le_mul (fin _ WL f f0) (fin _ WL' g g0)
      (Real.sqrt_nonneg _) (by pos)).trans_eq (by rw [mul_mul_mul_comm, Real.mul_self_sqrt ω0])))
  --> ⊢ … ≤ ∑ e, wn (fun u => t e * W L (sc o ∘ u) e) f * wn (fun u => t' e * W' L (sc o ∘ u) e) g
  refine le_of_eq_of_le ?_ ((sum_le_sum (s := univ) fun s _ => hX s (Pi.single o 1) f g).trans ?_)
  --> ⊢ bil (fun u d => oc B j o c L u d o) f g = ∑ i, bil (fun u d => ∑ l, X i u d l * Pi.single o 1 l) f g
  · simp [Pi.single_apply]; /-> ⊢ bil (fun u d => oc B j o c L u d o) f g = ∑ x, bil (fun u d => X x u d o) f g -/ sums [e, bil]
  --> ⊢ ∑ i, √(qf (G i) (Pi.single o 1)) * (wn (fun u => W L (sc o ∘ u) i) f * wn (fun u => W' L (sc o ∘ u) i) g) ≤ …
  · under s
    --> s : Fin m;  x✝ : s ∈ univ
    --> ⊢ √(qf (G s) (Pi.single o 1)) * (wn (fun u => W L (sc o ∘ u) s) f * wn (fun u => W' L (sc o ∘ u) s) g) ≤ wn (fun u => t s * W L (sc o ∘ u) s) f * wn (fun u => t' s * W' L (sc o ∘ u) s) g
    rw [wn_smul (t0 s), wn_smul (t0' s), mul_mul_mul_comm √(t s), ← Real.sqrt_mul (t0 s)]
    --> ⊢ … ≤ √(t s * t' s) * (wn (fun u => W L (sc o ∘ u) s) f * wn (fun u => W' L (sc o ∘ u) s) g)
    unfold wn; gcongr; /-> ⊢ qf (G s) (Pi.single o 1) ≤ t s * t' s -/ simpa [qf, bil, Pi.single_apply] using (hG s).2

variable (B j o) in
def FrobCert (L : ℕ) (ω Φ : ℝ) : Prop := ∃ (T F : U → U → ℝ) (a c θ x y : ℝ) (m m' : ℕ), m + m' = L ∧ (m ≠ 0 ∧ m' ≠ 0) ∧ 0 ≤ a ∧ a ≤ 1 ∧ 0 ≤ c ∧ 1 ≤ θ ∧
  x = ∑ i, T i i ∧ y = ∑ i, F i i ∧ (∀ z, qf T (qq o z) = qf T z ∧ n2 (qq o z) ≤ qf T z ∧ z o ^ 2 ≤ qf F z ∧
    ∑ p, ∑ q, qf (Kop B j o p q F) z ≤ θ * qf F z ∧ ∑ p, ∑ q, qf (Kop B j o p q T) z ≤ a * qf T z + (1 - a) * c * qf F z ∧
    ∑ p, ∑ q, qf (Kop B j o p q T) (qq o z) ≤ a * qf T z) ∧
  √(a ^ m * x * (a ^ m' * x)) ≤ ω ∧ (a ^ m * x + (1 + c) * θ ^ m * y) * (a ^ m' * x + (1 + c) * θ ^ m' * y) ≤ Φ

theorem FrobCert.out {L ω Φ} [NeZero L] (H : FrobCert B j o L ω Φ) :
    frob (mpo L B j) ≤ Φ ∧ OpB (mpo L (fun u d => blk o 1 1 (B u d)) j) ω := by
  obtain ⟨T, F, a, c, θ, x, y, m, m', hm, m0, a0, a1, c0, θ1, rfl, rfl, h, h1, h2⟩ := H
  --> T F : U → U → ℝ;  a c θ : ℝ;  m m' : ℕ;  hm : m + m' = L;  m0 : m ≠ 0 ∧ m' ≠ 0;  a0 : 0 ≤ a
  --> a1 : a ≤ 1;  c0 : 0 ≤ c;  θ1 : 1 ≤ θ
  --> h : ∀ (z : U → ℝ), qf T (qq o z) = qf T z ∧ n2 (qq o z) ≤ qf T z ∧ z o ^ 2 ≤ qf F z ∧ ∑ p, ∑ q, qf (Kop B j o p q F) z ≤ θ * qf F z ∧ ∑ p, ∑ q, qf (Kop B j o p q T) z ≤ a * qf T z + (1 - a) * c * qf F z ∧ ∑ p, ∑ q, qf (Kop B j o p q T) (qq o z) ≤ a * qf T z
  --> h1 : √((a ^ m * ∑ i, T i i) * (a ^ m' * ∑ i, T i i)) ≤ ω
  --> h2 : (a ^ m * ∑ i, T i i + (1 + c) * θ ^ m * ∑ i, F i i) * (a ^ m' * ∑ i, T i i + (1 + c) * θ ^ m' * ∑ i, F i i) ≤ Φ
  choose h3 h4 h5 h6 h7 h8 using h
  --> h3 : ∀ (z : U → ℝ), qf T (qq o z) = qf T z;  h4 : ∀ (z : U → ℝ), n2 (qq o z) ≤ qf T z
  --> h5 : ∀ (z : U → ℝ), z o ^ 2 ≤ qf F z
  --> h6 : ∀ (z : U → ℝ), ∑ p, ∑ q, qf (Kop B j o p q F) z ≤ θ * qf F z
  --> h7 : ∀ (z : U → ℝ), ∑ p, ∑ q, qf (Kop B j o p q T) z ≤ a * qf T z + (1 - a) * c * qf F z
  --> h8 : ∀ (z : U → ℝ), ∑ p, ∑ q, qf (Kop B j o p q T) (qq o z) ≤ a * qf T z
  have e G z : ∑ p, ∑ q, qf (Kop B j o p q G) z = ∑ u : U × U, qf G (back B j u.1 u.2 z) := by
    trans ∑ u : U × U, (∑ p, mk o p u.1) * (∑ p, mk o p u.2) * qf G (back B j u.1 u.2 z)
    --> ⊢ ∑ p, ∑ q, qf (Kop B j o p q G) z = ∑ u, ((∑ p, mk o p u.1) * ∑ p, mk o p u.2) * qf G (back B j u.1 u.2 z)
    · sums [qf_Kop]
    --> ⊢ ∑ u, ((∑ p, mk o p u.1) * ∑ p, mk o p u.2) * qf G (back B j u.1 u.2 z) = ∑ u, qf G (back B j u.1 u.2 z)
    · simp only [sum_mk, one_mul]
  simp only [e] at h6 h7 h8
  --> h6 : ∀ (z : U → ℝ), ∑ u, qf F (back B j u.1 u.2 z) ≤ θ * qf F z
  --> h7 : ∀ (z : U → ℝ), ∑ u, qf T (back B j u.1 u.2 z) ≤ a * qf T z + (1 - a) * c * qf F z
  --> h8 : ∀ (z : U → ℝ), ∑ u, qf T (back B j u.1 u.2 (qq o z)) ≤ a * qf T z
  have e2 (B : U → U → U → U → ℝ) : frob (mpo L B j) = n2 fun u : Fin L → U × U => ring fun i a b => B (u i).1 (u i).2 a b * j b := by
    rw [n2, sum_pairs]; /-> ⊢ frob (mpo L B j) = ∑ x, ∑ y, (ring fun i a b => B ((fun i => (x i, y i)) i).1 ((fun i => (x i, y i)) i).2 a b * j b) ^ 2 -/ rfl
  have e3 (G : U → U → ℝ) i : qf G (Pi.single i 1) = G i i := by simp [qf, bil, Pi.single_apply]
  have F0 z := (sq_nonneg _).trans (h5 z)
  --> F0 : ∀ (z : U → ℝ), 0 ≤ qf F z
  have T0 z := (n2_nn _).trans (h4 z)
  --> T0 : ∀ (z : U → ℝ), 0 ≤ qf T z
  constructor
  --> ⊢ frob (mpo L B j) ≤ Φ
  · grw [e2, ← h2, ring_frob (fun (u : U × U) a b => B u.1 u.2 a b * j b)
      (fun k z => a ^ k * qf T z + ((1 + c) * θ ^ k - c * a ^ k * θ ^ k) * qf F z) _ _ m m' hm]
    --> ⊢ (∑ i, (a ^ m * qf T (Pi.single i 1) + ((1 + c) * θ ^ m - c * a ^ m * θ ^ m) * qf F (Pi.single i 1))) * ∑ i, (a ^ m' * qf T (Pi.single i 1) + ((1 + c) * θ ^ m' - c * a ^ m' * θ ^ m') * qf F (Pi.single i 1)) ≤ (a ^ m * ∑ i, T i i + (1 + c) * θ ^ m * ∑ i, F i i) * (a ^ m' * ∑ i, T i i + (1 + c) * θ ^ m' * ∑ i, F i i)
    · have x0 := sum_nonneg (s := univ) fun i _ => T0 (Pi.single i 1)
      --> x0 : 0 ≤ ∑ i, qf T (Pi.single i 1)
      have y0 := sum_nonneg (s := univ) fun i _ => F0 (Pi.single i 1)
      --> y0 : 0 ≤ ∑ i, qf F (Pi.single i 1)
      simp only [e3, sum_add_distrib, ← mul_sum] at x0 y0 ⊢
      --> x0 : 0 ≤ ∑ x, T x x;  y0 : 0 ≤ ∑ x, F x x
      --> ⊢ (a ^ m * ∑ i, T i i + … * ∑ i, F i i) * (a ^ m' * ∑ i, T i i + … * ∑ i, F i i) ≤ …
      have : 0 ≤ (1 + c) * θ ^ m' - c * a ^ m' * θ ^ m' := by
        rw [sub_nonneg]; gcongr; /-> ⊢ c * a ^ m' ≤ 1 + c -/ nlinarith [pow_le_one₀ (n := m') a0 a1]
      gcongr <;> exact sub_le_self _ (by pos)
    --> ⊢ ∀ (z : U → ℝ), n2 z ≤ a ^ 0 * qf T z + ((1 + c) * θ ^ 0 - c * a ^ 0 * θ ^ 0) * qf F z
    · intro z; rw [n2_split o]; /-> z : U → ℝ  ⊢ z o ^ 2 + n2 (qq o z) ≤ a ^ 0 * qf T z + ((1 + c) * θ ^ 0 - c * a ^ 0 * θ ^ 0) * qf F z -/ linarith [h4 z, h5 z]
    --> ⊢ ∀ (k : ℕ) (z : U → ℝ), ∑ u, ((a ^ k * qf T fun r => ∑ l, z l * (B u.1 u.2 l r * j r)) + ((1 + c) * θ ^ k - c * a ^ k * θ ^ k) * qf F fun r => ∑ l, z l * (B u.1 u.2 l r * j r)) ≤ a ^ (k + 1) * qf T z + ((1 + c) * θ ^ (k + 1) - c * a ^ (k + 1) * θ ^ (k + 1)) * qf F z
    · intro k z
      --> k : ℕ;  z : U → ℝ
      have : 0 ≤ (1 + c) * θ ^ k - c * a ^ k * θ ^ k := by
        rw [sub_nonneg]; gcongr; /-> ⊢ c * a ^ k ≤ 1 + c -/ nlinarith [pow_le_one₀ (n := k) a0 a1]
      simp only [sum_add_distrib, ← mul_sum]
      --> ⊢ ((a ^ k * ∑ i, qf T fun r => ∑ l, z l * (B i.1 i.2 l r * j r)) + … * ∑ i, qf F fun r => ∑ l, z l * (B i.1 i.2 l r * j r)) ≤ …
      have h6 := h6 z; have h7 := h7 z; unfold back at h6 h7
      --> h6 : (∑ u, qf F fun r => ∑ l, z l * (B u.1 u.2 l r * j r)) ≤ θ * qf F z
      --> h7 : (∑ u, qf T fun r => ∑ l, z l * (B u.1 u.2 l r * j r)) ≤ a * qf T z + (1 - a) * c * qf F z
      have := F0 z
      --> this : 0 ≤ qf F z
      have := sub_nonneg.2 a1
      --> this : 0 ≤ 1 - a
      linear_combination a ^ k * h7 + ((1 + c) * θ ^ k - c * a ^ k * θ ^ k) * h6 + a ^ k * (1 - a) * c * qf F z * one_le_pow₀ (n := k + 1) θ1
  --> ⊢ OpB (mpo L (fun u d => blk o 1 1 (B u d)) j) ω
  · refine (opB_frob ?_).mono h1
    --> ⊢ frob (mpo L (fun u d => blk o 1 1 (B u d)) j) ≤ (a ^ m * ∑ i, T i i) * (a ^ m' * ∑ i, T i i)
    grw [e2, ring_frob (fun (u : U × U) a b => blk o 1 1 (B u.1 u.2) a b * j b)
      (fun k z => a ^ k * qf T z + if k = 0 then z o ^ 2 else 0) _ _ m m' hm]
    --> ⊢ (∑ i, (a ^ m * qf T (Pi.single i 1) + if m = 0 then Pi.single i 1 o ^ 2 else 0)) * ∑ i, (a ^ m' * qf T (Pi.single i 1) + if m' = 0 then Pi.single i 1 o ^ 2 else 0) ≤ …
    · simp [m0, e3, ← mul_sum]
    --> ⊢ ∀ (z : U → ℝ), n2 z ≤ a ^ 0 * qf T z + if 0 = 0 then z o ^ 2 else 0
    · intro z; rw [n2_split o, if_pos rfl]; /-> z : U → ℝ  ⊢ z o ^ 2 + n2 (qq o z) ≤ a ^ 0 * qf T z + z o ^ 2 -/ linarith [h4 z]
    --> ⊢ ∀ (k : ℕ) (z : U → ℝ), ∑ u, ((a ^ k * qf T fun r => ∑ l, z l * (blk o 1 1 (B u.1 u.2) l r * j r)) + if k = 0 then (fun r => ∑ l, z l * (blk o 1 1 (B u.1 u.2) l r * j r)) o ^ 2 else 0) ≤ a ^ (k + 1) * qf T z + if k + 1 = 0 then z o ^ 2 else 0
    · intro k z
      --> k : ℕ;  z : U → ℝ
      simp only [Nat.succ_ne_zero, if_false, add_zero]
      --> ⊢ ∑ x, ((a ^ k * qf T fun r => ∑ l, z l * (blk o 1 1 (B x.1 x.2) l r * j r)) + if k = 0 then (∑ l, z l * (blk o 1 1 (B x.1 x.2) l o * j o)) ^ 2 else 0) ≤ a ^ (k + 1) * qf T z
      grw [← h3 z, pow_succ, mul_assoc, h3, ← h8, mul_sum]; under u
      --> u : U × U;  x✝ : u ∈ univ
      --> ⊢ ((a ^ k * qf T fun r => ∑ l, z l * (blk o 1 1 (B u.1 u.2) l r * j r)) + if k = 0 then (∑ l, z l * (blk o 1 1 (B u.1 u.2) l o * j o)) ^ 2 else 0) ≤ a ^ k * qf T (back B j u.1 u.2 (qq o z))
      rw [← h3 (back _ _ _ _ _), show ∑ l, z l * (blk o 1 1 (B u.1 u.2) l o * j o) = 0 by simp [blk, mk1]]
      --> ⊢ (… + if k = 0 then 0 ^ 2 else 0) ≤ a ^ k * qf T (qq o (back B j u.1 u.2 (qq o z)))
      simp; apply le_of_eq; congr 2; ext r; /-> r : U  ⊢ ∑ l, z l * (blk o 1 1 (B u.1 u.2) l r * j r) = qq o (back B j u.1 u.2 (qq o z)) r -/ sums [qq, back, blk]

theorem mpo_gap (hB : D4 B) (jo : j o = 1) {γ ω ω' Φ : ℝ} {L} [NeZero L] (H : Auto B j o γ L ω) (H' : FrobCert B j o L ω' Φ)
    (γ0 : 0 < γ) (ω0 : 0 ≤ ω) (hγ : ∀ m < L, L ≤ γ ^ m * (L - m : ℕ)) : Gap (mpo L B j) (fun _ => o) (ω + ω') Φ := by
  obtain ⟨hΦ, hQ⟩ := H'.out
  --> hΦ : frob (mpo L B j) ≤ Φ;  hQ : OpB (mpo L (fun u d => blk o 1 1 (B u d)) j) ω'
  refine ⟨fun u d => by simp only [mpo, hB.ud (u _)], ⟨add_nonneg ω0 hQ.1, fun f g => ?_⟩, hΦ⟩
  --> f g : (Fin L → U) → ℝ  ⊢ bil (blk (fun x => o) 1 1 (mpo L B j)) f g ≤ (ω + ω') * (nr f * nr g)
  have := hQ.1
  --> this : 0 ≤ ω'
  refine le_trans ?_ (mul_le_mul_of_nonneg_left (mul_le_mul (nr_qq (fun _ => o) f) (nr_qq (fun _ => o) g) (by pos) (by pos)) (by pos))
  --> ⊢ bil (blk (fun x => o) 1 1 (mpo L B j)) f g ≤ (ω + ω') * (nr (qq (fun x => o) f) * nr (qq (fun x => o) g))
  rw [bil_blk]; change bil _ (qq _ f) (qq _ g) ≤ _
  --> ⊢ bil (mpo L B j) (qq (fun x => o) f) (qq (fun x => o) g) ≤ …
  have q0 (f : (Fin L → U) → ℝ) : qq (fun _ => o) f (fun _ => o) = 0 := by simp [qq, mk1]
  --> q0 : ∀ (f : (Fin L → U) → ℝ), (qq (fun x => o) f fun x => o) = 0
  have f0 := q0 f; have g0 := q0 g
  --> f0 : (qq (fun x => o) f fun x => o) = 0;  g0 : (qq (fun x => o) g fun x => o) = 0
  generalize qq _ f = f, qq _ g = g at f0 g0 ⊢
  --> f0 : (f fun x => o) = 0;  g0 : (g fun x => o) = 0  ⊢ bil (mpo L B j) f g ≤ (ω + ω') * (nr f * nr g)
  have L0 : (0 : ℝ) < L := by simpa using NeZero.pos L
  have h1 (k : Fin L) := H.open_chain hB jo γ0 ω0 (c := fun m => L / (L - m : ℕ)) (fun m => by
    --> k : Fin L;  m : ℕ  ⊢ |↑L / ↑(L - m)| ≤ γ ^ m
    rw [abs_of_nonneg (by pos)]
    --> ⊢ ↑L / ↑(L - m) ≤ γ ^ m
    by_cases h : m < L
    --> h : m < L
    · exact div_le_of_le_mul₀ (by pos) (by pos) (hγ m h)
    --> h : ¬m < L
    · rw [show L - m = 0 by omega]; simp; pos) (fun u => f fun i => u (i + -k)) (fun u => g fun i => u (i + -k)) f0 g0
  --> h1 : ∀ (k : Fin L), (bil (fun u d => oc B j o (fun m => ↑L / ↑(L - m)) L u d o) (fun u => f fun i => u (i + -k)) fun u => g fun i => u (i + -k)) ≤ ω * ((nr fun u => f fun i => u (i + -k)) * nr fun u => g fun i => u (i + -k))
  have e (k) (f : (Fin L → U) → ℝ) : nr (fun u : Fin L → U => f fun i => u (i + k)) = nr f := congrArg Real.sqrt (sum_rot k (f · ^ 2))
  let P (u d x : Fin L → U) := ∏ i, B (u i) (d i) (x i) (x (i + 1)) * j (x (i + 1))
  have h2 (k : Fin L) : bil (fun u d => ∑ x, mk o 0 (x k) * (L / (L - ∑ i, (sc o (x i)).1 : ℕ) * P u d x)) f g ≤ ω * (nr f * nr g) := by
    refine le_of_eq_of_le (Eq.symm ?_) ((h1 k).trans_eq (by rw [e, e]))
    --> ⊢ (bil (fun u d => oc B j o (fun m => ↑L / ↑(L - m)) L u d o) (fun u => f fun i => u (i + -k)) fun u => g fun i => u (i + -k)) = …
    rw [bil, ← sum_rot k]; under u; rw [← sum_rot k]; under d
    --> u : Fin L → U;  x✝¹ : u ∈ univ;  d : Fin L → U;  x✝ : d ∈ univ
    --> ⊢ ((f fun i => (fun i => u (i + k)) (i + -k)) * oc B j o (fun m => ↑L / ↑(L - m)) L (fun i => u (i + k)) (fun i => d (i + k)) o * g fun i => (fun i => d (i + k)) (i + -k)) = f u * … u d * g d
    simp only [neg_add_cancel_right, oc, sum_path]; congr 2
    --> ⊢ (∑ x, if x 0 = o then ↑L / ↑(L - ∑ i, ↑(sc o (x i))) * ∏ i, B (u (i + k)) (d (i + k)) (x i) (x (i + 1)) * j (x (i + 1)) else 0) = …
    rw [← sum_rot k]; under x
    --> x : Fin L → U;  x✝ : x ∈ univ
    --> ⊢ (if (fun i => x (i + k)) 0 = o then ↑L / ↑(L - ∑ i, ↑(sc o ((fun i => x (i + k)) i))) * ∏ i, B (u (i + k)) (d (i + k)) ((fun i => x (i + k)) i) ((fun i => x (i + k)) (i + 1)) * j ((fun i => x (i + k)) (i + 1)) else 0) = …
    simp only [zero_add, mk0, ite_mul, one_mul, zero_mul, P]
    --> ⊢ (if x k = o then ↑L / ↑(L - ∑ x_1, ↑(sc o (x (x_1 + k)))) * ∏ x_1, B (u (x_1 + k)) (d (x_1 + k)) (x (x_1 + k)) (x (x_1 + 1 + k)) * j (x (x_1 + 1 + k)) else 0) = if x k = o then ↑L / ↑(L - ∑ i, ↑(sc o (x i))) * ∏ i, B (u i) (d i) (x i) (x (i + 1)) * j (x (i + 1)) else 0
    rw [← Equiv.sum_comp (Equiv.addRight k) fun i => (sc o (x i)).1]
    --> ⊢ … = if x k = o then ↑L / ↑(L - ∑ i, ↑(sc o (x ((Equiv.addRight k) i)))) * … else 0
    conv_rhs => rw [← prod_rot k]
    --> ⊢ … = if x k = o then … * ∏ i, B (u (i + k)) (d (i + k)) (x (i + k)) (x (i + k + 1)) * j (x (i + k + 1)) else 0
    simp only [add_right_comm _ k 1]; /-> ⊢ … = if x k = o then … * ∏ x_1, B (u (x_1 + k)) (d (x_1 + k)) (x (x_1 + k)) (x (x_1 + 1 + k)) * j (x (x_1 + 1 + k)) else 0 -/ rfl
  have h3 := sum_le_sum (s := univ) fun k _ => h2 k
  --> h3 : ∑ i, bil (fun u d => ∑ x, mk o 0 (x i) * (↑L / ↑(L - ∑ i, ↑(sc o (x i))) * P u d x)) f g ≤ ∑ i, ω * (nr f * nr g)
  have h4 u d : L * mpo L B j u d = (∑ x, (∑ k, mk o 0 (x k)) * (L / (L - ∑ i, (sc o (x i)).1 : ℕ) * P u d x)) +
      L * mpo L (fun u d => blk o 1 1 (B u d)) j u d := by
    simp only [mpo, ring, mul_sum, ← sum_add_distrib]; under x
    --> x : Fin L → U;  x✝ : x ∈ univ
    --> ⊢ ↑L * ∏ x_1, B (u x_1) (d x_1) (x x_1) (x (x_1 + 1)) * j (x (x_1 + 1)) = … + ↑L * ∏ x_1, blk o 1 1 (B (u x_1) (d x_1)) (x x_1) (x (x_1 + 1)) * j (x (x_1 + 1))
    have : L = #{k | x k = o} + ∑ i, (sc o (x i)).1 := by
      rw [card_filter, ← sum_add_distrib]; trans ∑ i : Fin L, 1; simp; under i; unfold sc; /-> i : Fin L;  x✝ : i ∈ univ  ⊢ 1 = (if x i = o then 1 else 0) + ↑(if x i = o then 0 else 1) -/ split_ifs <;> rfl
    rw [Nat.sub_eq_of_eq_add this]; simp only [mk0, sum_boole]
    --> ⊢ … = ↑(#{x_1 | x x_1 = o}) * (↑L / ↑(#{x_1 | x x_1 = o}) * P u d x) + …
    by_cases! h : ∃ k, x k = o
    --> h : ∃ k, x k = o
    · obtain ⟨k, h⟩ := h
      --> k : Fin L;  h : x k = o
      have : 0 < #{k | x k = o} := card_pos.2 ⟨k, by simpa⟩
      conv_rhs => rw [prod_eq_zero (mem_univ k) (by simp [blk, mk1, h])]
      --> ⊢ … = … + ↑L * 0
      simp only [P]; field_simp; /-> ⊢ … = ∏ x_1, B (u x_1) (d x_1) (x x_1) (x (x_1 + 1)) * j (x (x_1 + 1)) + 0 -/ ring
    --> h : ∀ (k : Fin L), x k ≠ o
    · simp [h, blk, mk1]
  refine le_of_mul_le_mul_left (le_of_eq_of_le ?_ ((add_le_add h3 (mul_le_mul_of_nonneg_left (hQ.2 f g) L0.le)).trans_eq
    (by simp; ring))) L0
  --> ⊢ ↑L * bil (mpo L B j) f g = ∑ i, bil (fun u d => ∑ x, mk o 0 (x i) * (↑L / ↑(L - ∑ i, ↑(sc o (x i))) * P u d x)) f g + ↑L * bil (mpo L (fun u d => blk o 1 1 (B u d)) j) f g
  trans bil (fun u d => L * mpo L B j u d) f g
  --> ⊢ ↑L * bil (mpo L B j) f g = bil (fun u d => ↑L * mpo L B j u d) f g
  · sums [bil]
  --> ⊢ bil (fun u d => ↑L * mpo L B j u d) f g = …
  · simp only [h4, bil, mul_add, add_mul, sum_add_distrib]; /-> ⊢ ∑ x, ∑ x_1, (f x * ∑ x_2, (∑ k, mk o 0 (x_2 k)) * (↑L / ↑(L - ∑ i, ↑(sc o (x_2 i))) * P x x_1 x_2)) * g x_1 + ∑ x, ∑ x_1, f x * (↑L * mpo L (fun u d => blk o 1 1 (B u d)) j x x_1) * g x_1 = ∑ i, ∑ x, ∑ x_1, (f x * ∑ x_2, mk o 0 (x_2 i) * (↑L / ↑(L - ∑ i, ↑(sc o (x_2 i))) * P x x_1 x_2)) * g x_1 + ↑L * ∑ i, ∑ j_1, f i * mpo L (fun u d => blk o 1 1 (B u d)) j i j_1 * g j_1 -/ congr 1 <;> sums []
end DS

end
end

section -- D.Two

/-! The partition function of a two-dimensional network, from a matrix product state. -/
noncomputable section
namespace DS
open Finset
set_option maxHeartbeats 400000
variable {ι κ U I K : Type} [Fintype ι] [Fintype κ] [Fintype U] [Fintype I] [Fintype K] [DecidableEq ι] [DecidableEq κ] [DecidableEq I]

def gm (F : I → ι → ℝ) (C : I → κ → ℝ) (a : ι × κ) : ℝ := ∑ i, F i a.1 * C i a.2
def Yf (X : U → ι → ι → ℝ) (j : ι → ℝ) (F : I → ι → ℝ) (x : U × I) (b : ι) : ℝ := ∑ a, F x.2 a * j a * X x.1 a b
def cj (j : ι → ℝ) (G : K → ι → ℝ) (F : I → ι → ℝ) (x : K × I) : ℝ := jd j (G x.1) (F x.2)
def Rm (Y : K → ι → ℝ) (F : I → ι → ℝ) (Z : K → κ → ℝ) (C : I → κ → ℝ) (a : ι × κ) : ℝ := gm Y Z a - gm F C a
def one (U : Type) (_ : U) : ℝ := 1
lemma sgn_one : Sgn (one U) := fun _ => one_pow 2

lemma tv_gm {X : U → ι → ι → ℝ} {A : U → κ → κ → ℝ} (hX : ∀ u, Sym (X u)) (hA : ∀ u, Sym (A u)) (j k) (F : I → ι → ℝ) (C) :
    tv (pair (one U) X A) (kr j k) (gm F C) = gm (Yf X j F) (Yf A k C) := by
  ext a; /-> a : ι × κ  ⊢ tv (pair (one U) X A) (kr j k) (gm F C) a = gm (Yf X j F) (Yf A k C) a -/ sums [tv, mv, pair, one, kr, gm, Yf, hX _ a.1, hA _ a.2]
lemma jd_gm (j k) (F : I → ι → ℝ) (C : I → κ → ℝ) (Y : K → ι → ℝ) (Z) :
    jd (kr j k) (gm F C) (gm Y Z) = ∑ x, cj j Y F x * cj k Z C x := by sums [jd, kr, gm, cj]

def FN (F : I → ι → ℝ) (i : I) (o : ι) (r d : ℝ) : Prop :=
  |F i o - 1| ≤ r ∧ n2 (F · o) - 2 * F i o + 1 ≤ r ∧ n2 (F i) - F i o ^ 2 ≤ r ∧ frob F - F i o ^ 2 ≤ d
lemma FN.facts {F : I → ι → ℝ} {i o r d} (h : FN F i o r d) : ∃ x, n2 x ≤ r ∧ (∀ k, F k o = mk i 0 k + x k) ∧
    ∑ a, mk o 1 a * n2 (F · a) ≤ d ∧ ∀ y : I → ℝ, n2 y ≤ r → ∑ a, mk o 1 a * (∑ k, (mk i 0 k + y k) * F k a) ^ 2 ≤ 2 * r * (1 + d) := by
  obtain ⟨h1, h2, h3, h4⟩ := h
  --> h1 : |F i o - 1| ≤ r;  h2 : (n2 fun x => F x o) - 2 * F i o + 1 ≤ r;  h3 : n2 (F i) - F i o ^ 2 ≤ r
  --> h4 : frob F - F i o ^ 2 ≤ d
  have r0 := (abs_nonneg _).trans h1
  --> r0 : 0 ≤ r
  have h5 : ∑ a, mk o 1 a * n2 (F · a) ≤ d := by
    rw [← frob_tr, frob, sum_split o] at h4; /-> h4 : ((n2 fun i => F i o) + ∑ i, mk o 1 i * n2 fun i_1 => F i_1 i) - F i o ^ 2 ≤ d -/ linarith [sq_le_n2 (F · o) i]
  refine ⟨fun k => F k o + -1 * mk i 0 k, ?_, by simp, h5, fun y hy => ?_⟩
  --> ⊢ (n2 fun k => F k o + -1 * mk i 0 k) ≤ r
  · rw [n2_lin]; /-> ⊢ (n2 fun k => F k o) + 2 * -1 * ∑ i_1, F i_1 o * mk i 0 i_1 + (-1) ^ 2 * n2 (mk i 0) ≤ r -/ simpa [mk0, n2, sub_eq_add_neg] using h2
  --> y : I → ℝ;  hy : n2 y ≤ r
  · trans 2 * n2 (qq o (F i)) + 2 * r * ∑ a, mk o 1 a * n2 (F · a)
    --> ⊢ … ≤ 2 * n2 (qq o (F i)) + 2 * r * ∑ a, mk o 1 a * n2 fun x => F x a
    · rw [n2, mul_sum, mul_sum, ← sum_add_distrib]; under a
      --> a : ι;  x✝ : a ∈ univ
      --> ⊢ mk o 1 a * (∑ k, (mk i 0 k + y k) * F k a) ^ 2 ≤ 2 * qq o (F i) a ^ 2 + 2 * r * (mk o 1 a * n2 fun x => F x a)
      simp only [qq, mk1]; split_ifs <;> simp [add_mul, sum_add_distrib, mk0]
      --> h✝ : ¬a = o  ⊢ (F i a + ∑ x, y x * F x a) ^ 2 ≤ 2 * F i a ^ 2 + 2 * r * n2 fun x => F x a
      nlinarith [cs2 y (F · a), n2_nn (F · a), sq_nonneg (F i a - ∑ k, y k * F k a)]
    --> ⊢ (2 * n2 (qq o (F i)) + 2 * r * ∑ a, mk o 1 a * n2 fun x => F x a) ≤ 2 * r * (1 + d)
    · rw [n2_split o] at h3; /-> h3 : F i o ^ 2 + n2 (qq o (F i)) - F i o ^ 2 ≤ r -/ nlinarith
lemma FN.near {F : I → ι → ℝ} {C : I → κ → ℝ} {i o e r d t} (h : FN F i o r d) (h' : FN C i e r d)
    (ht : 9 * r ≤ t ∧ d ^ 2 + 4 * r * (1 + d) ≤ t * (1 - t)) : Near (gm F C) (o, e) t := by
  obtain ⟨x, x1, x2, x3, x4⟩ := h.facts
  --> x : I → ℝ;  x1 : n2 x ≤ r;  x2 : ∀ (k : I), F k o = mk i 0 k + x k
  --> x3 : (∑ a, mk o 1 a * n2 fun x => F x a) ≤ d
  --> x4 : ∀ (y : I → ℝ), n2 y ≤ r → ∑ a, mk o 1 a * (∑ k, (mk i 0 k + y k) * F k a) ^ 2 ≤ 2 * r * (1 + d)
  obtain ⟨y, y1, y2, y3, y4⟩ := h'.facts
  --> y : I → ℝ;  y1 : n2 y ≤ r;  y2 : ∀ (k : I), C k e = mk i 0 k + y k
  --> y3 : (∑ a, mk e 1 a * n2 fun x => C x a) ≤ d
  --> y4 : ∀ (y : I → ℝ), n2 y ≤ r → ∑ a, mk e 1 a * (∑ k, (mk i 0 k + y k) * C k a) ^ 2 ≤ 2 * r * (1 + d)
  constructor
  --> ⊢ |gm F C (o, e) - 1| ≤ t / 3
  · have : gm F C (o, e) - 1 = (F i o - 1) + (C i e - 1) + ∑ k, x k * y k := by
      simp [gm, x2, y2, mul_add, add_mul, sum_add_distrib, mk0]; /-> ⊢ 1 + x i + (y i + ∑ x_1, x x_1 * y x_1) - 1 = x i + y i + ∑ x_1, x x_1 * y x_1 -/ ring
    grw [this, abs_add_three, h.1, h'.1, csa]
    --> ⊢ r + r + nr x * nr y ≤ t / 3
    linarith [sq_nonneg (nr x - nr y), nr_sq x, nr_sq y]
  --> ⊢ n2 (qq (o, e) (gm F C)) ≤ t * (1 - t)
  · have h1 := n2_split (o, e) (gm F C)
    --> h1 : n2 (gm F C) = gm F C (o, e) ^ 2 + n2 (qq (o, e) (gm F C))
    rw [n2, Fintype.sum_prod_type, sum_split o] at h1
    --> h1 : ∑ y, gm F C (o, y) ^ 2 + ∑ i, mk o 1 i * ∑ y, gm F C (i, y) ^ 2 = gm F C (o, e) ^ 2 + n2 (qq (o, e) (gm F C))
    simp only [sum_split e fun b => gm F C (_, b) ^ 2, mul_add, sum_add_distrib] at h1
    --> h1 : gm F C (o, e) ^ 2 + ∑ i, mk e 1 i * gm F C (o, i) ^ 2 + (∑ x, mk o 1 x * gm F C (x, e) ^ 2 + ∑ x, mk o 1 x * ∑ i, mk e 1 i * gm F C (x, i) ^ 2) = …
    have h2 : ∑ b, mk e 1 b * gm F C (o, b) ^ 2 ≤ _ := le_of_eq_of_le (by simp only [gm, x2]) (y4 x x1)
    --> h2 : ∑ b, mk e 1 b * gm F C (o, b) ^ 2 ≤ 2 * r * (1 + d)
    have h3 : ∑ a, mk o 1 a * gm F C (a, e) ^ 2 ≤ _ := le_of_eq_of_le (by simp only [gm, y2, mul_comm (F _ _)]) (x4 y y1)
    --> h3 : ∑ a, mk o 1 a * gm F C (a, e) ^ 2 ≤ 2 * r * (1 + d)
    have h4 : ∑ a, mk o 1 a * ∑ b, mk e 1 b * gm F C (a, b) ^ 2 ≤ d * d := by
      refine le_trans ?_ (mul_le_mul x3 y3 (by unfold mk; pos) (le_trans (by unfold mk; pos) x3))
      --> ⊢ … ≤ (∑ a, mk o 1 a * n2 fun x => F x a) * ∑ a, mk e 1 a * n2 fun x => C x a
      rw [sum_mul_sum]; under a; rw [mul_sum]; under b
      --> a : ι;  x✝¹ : a ∈ univ;  b : κ;  x✝ : b ∈ univ
      --> ⊢ mk o 1 a * (mk e 1 b * gm F C (a, b) ^ 2) ≤ (mk o 1 a * n2 fun x => F x a) * (mk e 1 b * n2 fun x => C x b)
      linear_combination (mul_le_mul_of_nonneg_left (cs2 (F · a) (C · b)) (mul_nonneg (mk_nn o 1 a) (mk_nn e 1 b))).trans_eq'
        (show _ = mk o 1 a * mk e 1 b * gm F C (a, b) ^ 2 from rfl)
    linarith

lemma Near.rq {ψ j : ι → ℝ} {o : ι} {ω t η R : ℝ} (h : Near ψ o t) (ok : Vok ω t η) (hj : Sgn j) (jo : j o = 1) (S)
    (hR : |res S j ψ 1 o| ≤ R) : (rq S j ψ - 1) ^ 2 ≤ (13 * R ^ 2 + 1.1 * t * n2 (res S j ψ 1)) / (1 - 2 * t) ^ 2 := by
  have h1 := abs_le.1 (h.facts ok hj jo).2.2.2
  --> h1 : -(2 * t) ≤ jd j ψ ψ - 1 ∧ jd j ψ ψ - 1 ≤ 2 * t
  have ⟨t0, t1, _⟩ := ok
  --> t0 : 0 ≤ t;  t1 : t ≤ 0.2;  right✝ : 0 ≤ η ∧ η ≤ 1e-2 ∧ vrho ω t η ≤ 0.9
  have t2 : 0 < 1 - 2 * t := by linarith
  have p0 : 1 - 2 * t ≤ jd j ψ ψ := by linarith
  have e : (DS.rq S j ψ - 1) * jd j ψ ψ = jd j ψ (res S j ψ 1) := by
    have := t2.trans_le p0
    --> this : 0 < jd j ψ ψ
    unfold res DS.rq; rw [jd_lin]; field_simp; /-> ⊢ jd j ψ (tv S j ψ) - jd j ψ ψ = jd j ψ (tv S j ψ) + -jd j ψ ψ -/ ring
  grw [le_div_iff₀ (by pos), p0, ← mul_pow, e]
  --> ⊢ jd j ψ (res S j ψ 1) ^ 2 ≤ 13 * R ^ 2 + 1.1 * t * n2 (res S j ψ 1)
  generalize res S j ψ 1 = r at *
  --> r : ι → ℝ;  hR : |r o| ≤ R;  e : (DS.rq S j ψ - 1) * jd j ψ ψ = jd j ψ r
  --> ⊢ jd j ψ r ^ 2 ≤ 13 * R ^ 2 + 1.1 * t * n2 r
  have h2 := jd_split hj jo ψ r
  --> h2 : |jd j ψ r - ψ o * r o| ≤ nr (qq o ψ) * nr (qq o r)
  have := nr_nn (qq o ψ)
  --> this : 0 ≤ nr (qq o ψ)
  grw [nr_qq o r] at h2
  --> h2 : |jd j ψ r - ψ o * r o| ≤ nr (qq o ψ) * nr r
  have h3 := pow_le_pow_left₀ (abs_nonneg _) h2 2
  --> h3 : |jd j ψ r - ψ o * r o| ^ 2 ≤ (nr (qq o ψ) * nr r) ^ 2
  rw [sq_abs, mul_pow, nr_sq, nr_sq] at h3
  --> h3 : (jd j ψ r - ψ o * r o) ^ 2 ≤ n2 (qq o ψ) * n2 r
  have h4 : |ψ o| ^ 2 * |r o| ^ 2 ≤ 1.07 ^ 2 * R ^ 2 := by
    gcongr; have := abs_le.1 h.1; rw [abs_le]; /-> this : -(t / 3) ≤ ψ o - 1 ∧ ψ o - 1 ≤ t / 3  ⊢ -1.07 ≤ ψ o ∧ ψ o ≤ 1.07 -/ constructor <;> linarith
  simp only [sq_abs] at h4
  --> h4 : ψ o ^ 2 * r o ^ 2 ≤ 1.07 ^ 2 * R ^ 2
  have h5 : n2 (qq o ψ) * n2 r ≤ t * n2 r := mul_le_mul_of_nonneg_right (by nlinarith [h.2]) (n2_nn _)
  linarith [sq_nonneg (jd j ψ r - 11 * ψ o * r o), sq_nonneg R]

lemma pow_taylor {x η : ℝ} (h : |x - 1| ≤ η) (n : ℕ) : x ^ n ≤ 1 + n * (x - 1) + n ^ 2 / 2 * (1 + η) ^ n * (x - 1) ^ 2 := by
  have η0 := (abs_nonneg _).trans h
  --> η0 : 0 ≤ η
  have hx : |x| ≤ 1 + η := by have := abs_le.1 h; rw [abs_le]; /-> this : -η ≤ x - 1 ∧ x - 1 ≤ η  ⊢ -(1 + η) ≤ x ∧ x ≤ 1 + η -/ constructor <;> linarith
  suffices |x ^ n - 1 - n * (x - 1)| ≤ n ^ 2 / 2 * (1 + η) ^ n * (x - 1) ^ 2 by linarith [abs_le.1 this]
  induction n with
  --> ⊢ |x ^ 0 - 1 - ↑0 * (x - 1)| ≤ ↑0 ^ 2 / 2 * (1 + η) ^ 0 * (x - 1) ^ 2
  | zero => simp
  | succ n ih =>
    --> ih : |x ^ n - 1 - ↑n * (x - 1)| ≤ ↑n ^ 2 / 2 * (1 + η) ^ n * (x - 1) ^ 2
    --> ⊢ |x ^ (n + 1) - 1 - ↑(n + 1) * (x - 1)| ≤ ↑(n + 1) ^ 2 / 2 * (1 + η) ^ (n + 1) * (x - 1) ^ 2
    push_cast
    --> ⊢ |x ^ (n + 1) - 1 - (↑n + 1) * (x - 1)| ≤ (↑n + 1) ^ 2 / 2 * (1 + η) ^ (n + 1) * (x - 1) ^ 2
    grw [show x ^ (n + 1) - 1 - (n + 1) * (x - 1) = x * (x ^ n - 1 - n * (x - 1)) + n * (x - 1) ^ 2 by ring, abs_add_le,
      abs_mul, ih, hx, abs_of_nonneg (by pos)]
    --> ⊢ (1 + η) * (↑n ^ 2 / 2 * (1 + η) ^ n * (x - 1) ^ 2) + ↑n * (x - 1) ^ 2 ≤ …
    have : 1 ≤ (1 + η) ^ (n + 1) := one_le_pow₀ (by linarith)
    linear_combination (n + 1 / 2) * (x - 1) ^ 2 * this + sq_nonneg (x - 1) / 2

structure Side (X : U → ι → ι → ℝ) (j : ι → ℝ) (o : ι) (F : I → ι → ℝ) (i : I) (r d : ℝ) : Prop where
  hX : ∀ u, Sym (X u)
  hj : Sgn j
  jo : j o = 1
  hF : FN F i o r d

def xi2 (t R0 BR : ℝ) : ℝ := (26 * R0 ^ 2 + 1.1 * t * BR) / (1 - 2 * t) ^ 2
def varB (L : ℕ) (Φ ω t η R0 BR Ba : ℝ) : ℝ := L * ((Ba + xi2 t R0 BR * (1 + 2 * t) / 2) / (1 - 2 * t)) +
  L ^ 2 / 2 * (1 + η) ^ L * xi2 t R0 BR + nc1 L ω t η * BR + 4 * vc2 L Φ ω t η

lemma Side.two {X : U → ι → ι → ℝ} {A : U → κ → κ → ℝ} {F : I → ι → ℝ} {C j k o e i r d t ω Φ η L Y Z}
    (h : Side X j o F i r d) (h' : Side A k e C i r d) (hY : Yf X j F = Y) (hZ : Yf A k C = Z)
    (ht : 9 * r ≤ t ∧ d ^ 2 + 4 * r * (1 + d) ≤ t * (1 - t)) (ok : Vok ω t η) (hL : 2 ≤ L)
    (hG : Gap (pair (one U) X A) (o, e) ω Φ) (he : 2 * n2 (Rm Y F Z C) ≤ η ^ 2) : ∃ x p,
      |trp (pair (one U) X A) (kr j k) L - x ^ L| ≤ nc1 L ω t η * n2 (Rm Y F Z C) + vc2 L Φ ω t η ∧
      ∑ a, cj j F F a * cj k C C a = p ∧ ∑ a, cj j Y F a * cj k Z C a = x * p ∧ |p - 1| ≤ 2 * t ∧
      ∀ R, |Rm Y F Z C (o, e)| ≤ R → (x - 1) ^ 2 ≤ (13 * R ^ 2 + 1.1 * t * n2 (Rm Y F Z C)) / (1 - 2 * t) ^ 2 := by
  have hN := h.hF.near h'.hF ht
  --> hN : Near (gm F C) (o, e) t
  have hj := h.hj.kr h'.hj
  --> hj : Sgn (kr j k)
  have jo : kr j k (o, e) = 1 := by simp [kr, h.jo, h'.jo]
  have e1 := tv_gm h.hX h'.hX j k F C
  --> e1 : tv (pair (one U) X A) (kr j k) (gm F C) = gm (Yf X j F) (Yf A k C)
  rw [hY, hZ] at e1
  --> e1 : tv (pair (one U) X A) (kr j k) (gm F C) = gm Y Z
  have e2 : Rm Y F Z C = res (pair (one U) X A) (kr j k) (gm F C) 1 := by ext; rw [res, e1, Rm]; /-> x✝ : ι × κ  ⊢ gm Y Z x✝ - gm F C x✝ = gm Y Z x✝ + -1 * gm F C x✝ -/ ring
  have hp := (hN.facts ok hj jo).2.2.2
  --> hp : |jd (kr j k) (gm F C) (gm F C) - 1| ≤ 2 * t
  rw [e2] at he ⊢
  --> he : 2 * n2 (res (pair (one U) X A) (kr j k) (gm F C) 1) ≤ η ^ 2
  --> ⊢ ∃ x p, … ≤ nc1 L ω t η * n2 (res (pair (one U) X A) (kr j k) (gm F C) 1) + vc2 L Φ ω t η ∧ ∑ a, cj j F F a * cj k C C a = p ∧ … ∧ |p - 1| ≤ 2 * t ∧ ∀ (R : ℝ), |res (pair (one U) X A) (kr j k) (gm F C) 1 (o, e)| ≤ R → (x - 1) ^ 2 ≤ (13 * R ^ 2 + 1.1 * t * n2 (res (pair (one U) X A) (kr j k) (gm F C) 1)) / (1 - 2 * t) ^ 2
  refine ⟨_, _, hN.temple hj jo hG ok le_rfl he (by simpa using ok.2.2.1) hL, (jd_gm ..).symm, ?_, hp, fun R => hN.rq ok hj jo _⟩
  --> ⊢ ∑ a, cj j Y F a * cj k Z C a = rq (pair (one U) X A) (kr j k) (gm F C) * jd (kr j k) (gm F C) (gm F C)
  rw [rq, div_mul_cancel₀, e1, jd_gm]; /-> ⊢ jd (kr j k) (gm F C) (gm F C) ≠ 0 -/ linarith [abs_le.1 hp, ok.2.1]

theorem variance {X : U → ι → ι → ℝ} {A : U → κ → κ → ℝ} {F : I → ι → ℝ} {C j k o e i r d t ω Φ η L Y Z R0 BR Ba} [NeZero L]
    (h : Side X j o F i r d) (h' : Side A k e C i r d) (hY : Yf X j F = Y) (hZ : Yf A k C = Z)
    (ht : 9 * r ≤ t ∧ d ^ 2 + 4 * r * (1 + d) ≤ t * (1 - t)) (ok : Vok ω t η) (hL : 2 ≤ L)
    (G1 : Gap (pair (one U) X X) (o, o) ω Φ) (G2 : Gap (pair (one U) X A) (o, e) ω Φ) (G3 : Gap (pair (one U) A A) (e, e) ω Φ)
    (hR : n2 (Rm Y F Y F) + 2 * n2 (Rm Y F Z C) + n2 (Rm Z C Z C) ≤ BR) (R1 : |Rm Y F Y F (o, o)| ≤ R0) (R3 : |Rm Z C Z C (e, e)| ≤ R0)
    (ha : n2 (fun a => cj j Y F a + -1 * cj k Z C a) ≤ Ba) (η1 : 2 * BR ≤ η ^ 2) (η2 : xi2 t R0 BR ≤ η ^ 2) :
    n2 (fun u => mps L X j u + -1 * mps L A k u) ≤ varB L Φ ω t η R0 BR Ba ∧
      n2 (mps L A k) ≤ (1 + η) ^ L + nc1 L ω t η * BR + vc2 L Φ ω t η := by
  have r1 := n2_nn (Rm Y F Y F); have r2 := n2_nn (Rm Y F Z C); have r3 := n2_nn (Rm Z C Z C)
  --> r1 : 0 ≤ n2 (Rm Y F Y F);  r2 : 0 ≤ n2 (Rm Y F Z C);  r3 : 0 ≤ n2 (Rm Z C Z C)
  obtain ⟨x, p, a1, a2, a3, a4, a5⟩ := h.two h hY hY ht ok hL G1 (by linarith)
  --> x p : ℝ
  --> a1 : |trp (pair (one U) X X) (kr j j) L - x ^ L| ≤ nc1 L ω t η * n2 (Rm Y F Y F) + vc2 L Φ ω t η
  --> a2 : ∑ a, cj j F F a * cj j F F a = p;  a3 : ∑ a, cj j Y F a * cj j Y F a = x * p
  --> a4 : |p - 1| ≤ 2 * t
  --> a5 : ∀ (R : ℝ), |Rm Y F Y F (o, o)| ≤ R → (x - 1) ^ 2 ≤ (13 * R ^ 2 + 1.1 * t * n2 (Rm Y F Y F)) / (1 - 2 * t) ^ 2
  obtain ⟨y, q, b1, b2, b3, b4, b5⟩ := h.two h' hY hZ ht ok hL G2 (by linarith)
  --> y q : ℝ
  --> b1 : |trp (pair (one U) X A) (kr j k) L - y ^ L| ≤ nc1 L ω t η * n2 (Rm Y F Z C) + vc2 L Φ ω t η
  --> b2 : ∑ a, cj j F F a * cj k C C a = q;  b3 : ∑ a, cj j Y F a * cj k Z C a = y * q
  --> b4 : |q - 1| ≤ 2 * t
  --> b5 : ∀ (R : ℝ), |Rm Y F Z C (o, e)| ≤ R → (y - 1) ^ 2 ≤ (13 * R ^ 2 + 1.1 * t * n2 (Rm Y F Z C)) / (1 - 2 * t) ^ 2
  obtain ⟨z, s, c1, c2, c3, c4, c5⟩ := h'.two h' hZ hZ ht ok hL G3 (by linarith)
  --> z s : ℝ
  --> c1 : |trp (pair (one U) A A) (kr k k) L - z ^ L| ≤ nc1 L ω t η * n2 (Rm Z C Z C) + vc2 L Φ ω t η
  --> c2 : ∑ a, cj k C C a * cj k C C a = s;  c3 : ∑ a, cj k Z C a * cj k Z C a = z * s
  --> c4 : |s - 1| ≤ 2 * t
  --> c5 : ∀ (R : ℝ), |Rm Z C Z C (e, e)| ≤ R → (z - 1) ^ 2 ≤ (13 * R ^ 2 + 1.1 * t * n2 (Rm Z C Z C)) / (1 - 2 * t) ^ 2
  have ⟨t0, t1, η0, η3, _⟩ := ok
  --> t0 : 0 ≤ t;  t1 : t ≤ 0.2;  η0 : 0 ≤ η;  η3 : η ≤ 1e-2;  right✝ : vrho ω t η ≤ 0.9
  have t2 : 0 < 1 - 2 * t := by linarith
  have k1 : (x - 1) ^ 2 + (z - 1) ^ 2 ≤ xi2 t R0 BR := by
    grw [a5 _ R1, c5 _ R3, ← add_div, xi2]; gcongr ?_ / _; /-> ⊢ 13 * R0 ^ 2 + 1.1 * t * n2 (Rm Y F Y F) + (13 * R0 ^ 2 + 1.1 * t * n2 (Rm Z C Z C)) ≤ 26 * R0 ^ 2 + 1.1 * t * BR -/ linear_combination 1.1 * t * (hR + 2 * r2)
  have k2 : |x - 1| ≤ η := abs_le_of_sq_le_sq (by linarith only [k1, η2, sq_nonneg (z - 1)]) η0
  have k3 : |z - 1| ≤ η := abs_le_of_sq_le_sq (by linarith only [k1, η2, sq_nonneg (x - 1)]) η0
  have k4 : 1 + L * (y - 1) ≤ y ^ L := by
    apply one_add_mul_sub_le_pow
    --> ⊢ -1 ≤ y
    have : n2 (Rm Y F Z C) ≤ 0.01 := by nlinarith only [hR, η1, r1, r3, η0, η3]
    have : (y - 1) ^ 2 ≤ (13 * 0.01 + 1.1 * 0.2 * 0.01) / (1 - 2 * 0.2) ^ 2 := by
      grw [b5 _ (abs_le_nr ..), nr_sq]; /-> ⊢ (13 * n2 (Rm Y F Z C) + 1.1 * t * n2 (Rm Y F Z C)) / (1 - 2 * t) ^ 2 ≤ … -/ gcongr <;> norm_num
    norm_num at this; /-> this : (y - 1) ^ 2 ≤ 661 / 1800 -/ nlinarith only [this]
  simp only [← jd_mps, jd, tp, one, prod_const_one, one_mul, ← sq, abs_le] at a1 b1 c1 a2 a3 c2 c3 a4 b4 c4
  --> a1 : -(nc1 L ω t η * n2 (Rm Y F Y F) + vc2 L Φ ω t η) ≤ ∑ x, mps L X j x ^ 2 - x ^ L ∧ ∑ x, mps L X j x ^ 2 - x ^ L ≤ …
  --> b1 : -(nc1 L ω t η * n2 (Rm Y F Z C) + vc2 L Φ ω t η) ≤ ∑ x, mps L X j x * mps L A k x - y ^ L ∧ ∑ x, mps L X j x * mps L A k x - y ^ L ≤ …
  --> c1 : -(nc1 L ω t η * n2 (Rm Z C Z C) + vc2 L Φ ω t η) ≤ ∑ x, mps L A k x ^ 2 - z ^ L ∧ ∑ x, mps L A k x ^ 2 - z ^ L ≤ …
  --> a2 : ∑ x, cj j F F x ^ 2 = p;  a3 : ∑ x, cj j Y F x ^ 2 = x * p;  c2 : ∑ x, cj k C C x ^ 2 = s
  --> c3 : ∑ x, cj k Z C x ^ 2 = z * s;  a4 : -(2 * t) ≤ p - 1 ∧ p - 1 ≤ 2 * t
  --> b4 : -(2 * t) ≤ q - 1 ∧ q - 1 ≤ 2 * t;  c4 : -(2 * t) ≤ s - 1 ∧ s - 1 ≤ 2 * t
  have k5 : x - 2 * y + z ≤ (Ba + xi2 t R0 BR * (1 + 2 * t) / 2) / (1 - 2 * t) := by
    have := (n2_nn _).trans ha
    --> this : 0 ≤ Ba
    have : 0 ≤ xi2 t R0 BR := le_trans (by pos) k1
    have q1 : 1 - 2 * t ≤ q := by linarith only [b4]
    have e (u v : ℝ) : 0 ≤ u ^ 2 * p + 2 * u * v * q + v ^ 2 * s :=
      (n2_nn fun a => u * cj j F F a + v * cj k C C a).trans_eq (by sums [← a2, ← b2, ← c2, n2, ← sum_add_distrib])
    refine le_trans ?_ (div_le_div_of_nonneg_left (by pos) t2 q1)
    --> ⊢ x - 2 * y + z ≤ (Ba + xi2 t R0 BR * (1 + 2 * t) / 2) / q
    rw [n2_lin, n2, n2, a3, b3, c3] at ha
    --> ha : x * p + 2 * -1 * (y * q) + (-1) ^ 2 * (z * s) ≤ Ba
    rw [le_div_iff₀ (t2.trans_le q1)]
    --> ⊢ (x - 2 * y + z) * q ≤ Ba + xi2 t R0 BR * (1 + 2 * t) / 2
    linear_combination ha + e ((1 + x) / 2) (-(1 + z) / 2) + e ((x - 1) / 2) ((z - 1) / 2) +
      (x - 1) ^ 2 / 2 * a4.2 + (z - 1) ^ 2 / 2 * c4.2 + (1 + 2 * t) / 2 * k1
  have := ok.nc1 L
  --> this : 0 ≤ nc1 L ω t η
  constructor
  --> ⊢ (n2 fun u => mps L X j u + -1 * mps L A k u) ≤ varB L Φ ω t η R0 BR Ba
  · rw [n2_lin, n2, n2, varB]
    --> ⊢ ∑ i, mps L X j i ^ 2 + 2 * -1 * ∑ i, mps L X j i * mps L A k i + (-1) ^ 2 * ∑ i, mps L A k i ^ 2 ≤ ↑L * ((Ba + xi2 t R0 BR * (1 + 2 * t) / 2) / (1 - 2 * t)) + ↑L ^ 2 / 2 * (1 + η) ^ L * xi2 t R0 BR + nc1 L ω t η * BR + 4 * vc2 L Φ ω t η
    linear_combination a1.2 + 2 * b1.1 + c1.2 + pow_taylor k2 L + pow_taylor k3 L + 2 * k4 + (L : ℝ) * k5 +
      L ^ 2 / 2 * (1 + η) ^ L * k1 + nc1 L ω t η * hR
  --> ⊢ n2 (mps L A k) ≤ (1 + η) ^ L + nc1 L ω t η * BR + vc2 L Φ ω t η
  · have : z ^ L ≤ (1 + η) ^ L := by gcongr <;> linarith only [abs_le.1 k3, η3]
    rw [n2]; /-> ⊢ ∑ i, mps L A k i ^ 2 ≤ (1 + η) ^ L + nc1 L ω t η * BR + vc2 L Φ ω t η -/ linear_combination c1.2 + this + nc1 L ω t η * (hR + r1 + 2 * r2)

lemma pow_near {x y d M : ℝ} (h : |x - y| ≤ d) (hM : |y| + d ≤ M) (M1 : 1 ≤ M) (n : ℕ) : |x ^ n - y ^ n| ≤ n * d * M ^ n := by
  have d0 := (abs_nonneg _).trans h
  --> d0 : 0 ≤ d
  have : max |x| |y| ≤ M := max_le (by linarith [abs_sub_abs_le_abs_sub x y]) (by linarith)
  grw [abs_pow_sub_pow_le, h, this, pow_le_pow_right₀ M1 (Nat.sub_le n 1)]; /-> ⊢ d * ↑n * M ^ n ≤ ↑n * d * M ^ n -/ linarith

def Chan (S : ι → ι → ℝ) (j ψ : ι → ℝ) (o : ι) (t l d e : ℝ) : Prop :=
  Near ψ o t ∧ |jd j ψ (tv S j ψ) - l * jd j ψ ψ| ≤ d * (1 - 2 * t) ∧ n2 (res S j ψ l) ≤ e
def cerr (L : ℕ) (Φ ω t η d e : ℝ) : ℝ := nc1 L ω t η * e + vc2 L Φ ω t η + L * d * (1 + η) ^ L
theorem Chan.out {S} {j ψ : ι → ℝ} {o t l d e ω Φ η L} (h : Chan S j ψ o t l d e) (hj : Sgn j) (jo : j o = 1) (hG : Gap S o ω Φ)
    (ok : Vok ω t η) (hL : 2 ≤ L) (hη : 2 * e ≤ η ^ 2 ∧ |l| + d ≤ 1 + η) : |trp S j L - l ^ L| ≤ cerr L Φ ω t η d e := by
  obtain ⟨h1, h2, h3⟩ := h
  --> h1 : Near ψ o t;  h2 : |jd j ψ (tv S j ψ) - l * jd j ψ ψ| ≤ d * (1 - 2 * t)
  --> h3 : n2 (res S j ψ l) ≤ e
  have h4 := abs_le.1 (h1.facts ok hj jo).2.2.2
  --> h4 : -(2 * t) ≤ jd j ψ ψ - 1 ∧ jd j ψ ψ - 1 ≤ 2 * t
  have ⟨t0, t1, η0, _⟩ := ok
  --> t0 : 0 ≤ t;  t1 : t ≤ 0.2;  η0 : 0 ≤ η;  right✝ : η ≤ 1e-2 ∧ vrho ω t η ≤ 0.9
  have d0 : 0 ≤ d := nonneg_of_mul_nonneg_left ((abs_nonneg _).trans h2) (by linarith)
  refine (abs_sub_le ..).trans (add_le_add (h1.temple hj jo hG ok h3 hη.1 (by linarith) hL) (pow_near ?_ hη.2 (by linarith) L))
  --> ⊢ |rq S j ψ - l| ≤ d
  have p0 : 0 < jd j ψ ψ := by linarith
  rw [rq, div_sub' p0.ne', abs_div, abs_of_pos p0, div_le_iff₀ p0, mul_comm]; /-> ⊢ |jd j ψ (tv S j ψ) - l * jd j ψ ψ| ≤ d * jd j ψ ψ -/ nlinarith

def Fin2 (n : ℕ) (Φ ω η V N pJ eJ pS eS p0 z rad : ℝ) : Prop := ∃ pl t l d, pl = pJ - eJ ∧ t = N / p0 ^ 2 - 1 ∧ l = pS / pJ ∧
  d = (eS + |l| * eJ) / pl ∧ 0 < pl ∧ 0 < p0 ∧ Vok ω t η ∧ N / pl ≤ 1.5 ∧ V / pl ≤ η ^ 2 ∧ |l| + d ≤ 1 + η ∧
  vc1 n (N / pl) ω t η * (V / pl) + vc2 n Φ ω t η + n * d * (1 + η) ^ n + |l ^ n - z| ≤ rad
theorem Fin2.out {S} {j ψ : ι → ℝ} {o n Φ ω η V N pJ eJ pS eS p0 z rad} (h : Fin2 n Φ ω η V N pJ eJ pS eS p0 z rad)
    (hj : Sgn j) (jo : j o = 1) (hG : Gap S o ω Φ) (hn : 2 ≤ n) (hV : n2 (res S j ψ 1) ≤ V) (hN : n2 ψ ≤ N)
    (hJ : |jd j ψ ψ - pJ| ≤ eJ) (hS : |jd j ψ (tv S j ψ) - pS| ≤ eS) (h0 : p0 ≤ ψ o) : |trp S j n - z| ≤ rad := by
  obtain ⟨pl, t, l, d, e1, e2, e3, e4, pl0, p00, ok, κ1, η1, η2, h⟩ := h
  --> pl t l d : ℝ;  e1 : pl = pJ - eJ;  e2 : t = N / p0 ^ 2 - 1;  e3 : l = pS / pJ
  --> e4 : d = (eS + |l| * eJ) / pl;  pl0 : 0 < pl;  p00 : 0 < p0;  ok : Vok ω t η;  κ1 : N / pl ≤ 1.5
  --> η1 : V / pl ≤ η ^ 2;  η2 : |l| + d ≤ 1 + η
  --> h : vc1 n (N / pl) ω t η * (V / pl) + vc2 n Φ ω t η + ↑n * d * (1 + η) ^ n + |l ^ n - z| ≤ rad
  have h1 : pl ≤ jd j ψ ψ := by linarith [abs_le.1 hJ]
  have p1 := pl0.trans_le h1
  --> p1 : 0 < jd j ψ ψ
  have N0 := (n2_nn _).trans hN
  --> N0 : 0 ≤ N
  have V0 := (n2_nn _).trans hV
  --> V0 : 0 ≤ V
  have J0 := (abs_nonneg _).trans hJ
  --> J0 : 0 ≤ eJ
  have S0 := (abs_nonneg _).trans hS
  --> S0 : 0 ≤ eS
  have η0 := ok.2.2.1
  --> η0 : 0 ≤ η
  have H : Trial S j ψ (N / pl) := ⟨hG.1, hj, p1, by grw [← h1, hN]; field_simp; /-> ⊢ N ≤ N -/ rfl⟩
  have h2 := H.vac (μ := 1) jo hG ok κ1 (by grw [e2, add_sub_cancel, ← h0, hN]; field_simp; rfl)
    (by grw [hV, ← H.pN, ← h1]; field_simp; rfl) η1 (by simpa) hn
  --> h2 : |trp S j n - rq S j ψ ^ n| ≤ vc1 n (N / pl) ω t η * (V / pl) + vc2 n Φ ω t η
  have h3 : |rq S j ψ - l| ≤ d := by
    rw [rq, div_sub' p1.ne', abs_div, abs_of_pos p1, e4]; gcongr
    --> ⊢ |jd j ψ (tv S j ψ) - jd j ψ ψ * l| ≤ eS + |l| * eJ
    have : 0 < pJ := by linarith
    grw [← hS, ← hJ, ← abs_mul, ← abs_sub, e3]; apply le_of_eq; congr 1; field_simp; /-> ⊢ jd j ψ (tv S j ψ) * pJ - jd j ψ ψ * pS = pJ * (jd j ψ (tv S j ψ) - pS) - pS * (jd j ψ ψ - pJ) -/ ring
  linarith [pow_near h3 η2 (by linarith) n, abs_sub_le (trp S j n) (rq S j ψ ^ n) (l ^ n), abs_sub_le (trp S j n) (l ^ n) z]
end DS

end
end

section -- D.Cert

/-! Generated by gen/sdp.py. -/
namespace DS
open Finset
def certA : ℝ := 1.191
def certB : ℝ := 0.1765
def certC : ℝ := 3.302
def lqf (p : List ℝ) (G : ℕ → ℕ → ℝ) := ∑ i ∈ range p.length, ∑ k ∈ range p.length, p.getD i 0 * p.getD k 0 * G i k
lemma sdp_half (G : ℕ → ℕ → ℝ) (g : ℕ → ℝ) (h : ∀ p, |lqf p (g <| · + ·)| ≤ lqf p G ∧ lqf p (fun i k => G (i + 1) (k + 1)) ≤ certA ^ 2 * lqf p G ∧
    lqf p (fun i k => G (i + 3) (k + 3)) ≤ certB ^ 2 * lqf p G) : g 0 - g 1 ≤ certC * lqf [1, -1] G := by
  simp only [abs_le] at h
  have := (add_le_add (add_le_add (add_le_add (add_le_add (add_le_add (add_le_add (add_le_add (add_le_add (add_le_add (add_le_add (add_le_add (add_le_add (le_refl 0) (h [-711, -2371, 846, 6086, 7110]).1.2) (h [-3581450, -2616890, 8537909, -523099, -1798980]).1.2) (h [10193997, -8478035, 1456706, -1649526, -568722]).1.2) (h [-1757480, 426386, 1345904, -16736769, 14132845]).1.2) (h [-483037, 163924, -30938, 1197049, 1477218]).1.1) (h [4176464, -6494782, -1307, 1354499, 988747]).1.1) (h [-1468642, 407019, -110863, 16806862, -14146991]).1.1) (h [-2611537, -721453, 3600705, 5887935]).2.1) (h [4101697, -522908, -7869395, 6567643]).2.1) (h [-9899413, 14999623, -5486746, 802486]).2.1) (h [-5415, -7169]).2.2) (h [-23981933, 18114981]).2.2)
  have h0 := (h [1, 0, 0, 0, 0]).1
  have h1 := (h [0, 1, 0, 0, 0]).1
  have h2 := (h [0, 0, 1, 0, 0]).1
  have h3 := (h [0, 0, 0, 1, 0]).1
  have h4 := (h [0, 0, 0, 0, 1]).1
  have h5 := (h [1, 1, 0, 0, 0]).1
  … (18 more lines like those above)
  have h24 := (h [0, 0, 0, -1, 1]).1
  clear h; simp only [lqf, certA, certB, certC, List.length, sum_range_succ, sum_range_zero, List.getD_cons_succ, List.getD_cons_zero, Nat.reduceAdd, zero_mul, mul_zero, zero_add, add_zero] at *
  linarith
lemma sdp_cert (G : ℕ → ℕ → ℝ) (g : ℕ → ℝ) (h : ∀ p, |lqf p (g <| · + ·)| ≤ lqf p G ∧ lqf p (fun i k => G (i + 1) (k + 1)) ≤ certA ^ 2 * lqf p G ∧
    lqf p (fun i k => G (i + 3) (k + 3)) ≤ certB ^ 2 * lqf p G) : |g 0 - g 1| ≤ certC * lqf [1, -1] G :=
  abs_le.2 ⟨by linarith [sdp_half G (-g ·) (by simpa [lqf] using h)], sdp_half G g h⟩
end DS

end

section -- D.Three


/-! Temple's bound with the gap taken from traces of sixth powers. -/
noncomputable section
namespace DS
open Finset
set_option maxHeartbeats 400000
variable {ι : Type} [Fintype ι] [DecidableEq ι] {S M : ι → ι → ℝ} {j ψ ξ : ι → ℝ}

lemma second_unit {F m : ℝ} (sM : Sym M) (hF : frob M ≤ F) (m0 : 0 ≤ m) (hm : m ≤ qf M ξ) (ξ1 : n2 ξ = 1) {x} (x1 : n2 x = 1) :
    n2 (mv M x) ≤ F - m ^ 2 + 6 * F * (∑ i, ξ i * x i) ^ 2 := by
  have e (p q : ι → ℝ) : 0 ≤ frob M + -2 * ∑ i, p i * mv M ξ i + -2 * ∑ i, q i * mv M x i + n2 p * n2 ξ + n2 q * n2 x + 2 * (∑ i, p i * q i) * ∑ i, ξ i * x i :=
    (frob_nn fun a b => M a b - p a * ξ b - q a * x b).trans_eq (by simp only [frob, n2, mv, mul_assoc, sum_mul_sum]; /-> p q : ι → ℝ  ⊢ ∑ i, ∑ x_1, (M i x_1 - p i * ξ x_1 - q i * x x_1) ^ 2 = ∑ i, ∑ i_1, M i i_1 ^ 2 + -2 * ∑ i, p i * ∑ j, M i j * ξ j + -2 * ∑ i, q i * ∑ j, M i j * x j + ∑ i, ∑ j, p i ^ 2 * ξ j ^ 2 + ∑ i, ∑ j, q i ^ 2 * x j ^ 2 + 2 * ∑ x_1, ∑ x_2, p x_1 * (q x_1 * (ξ x_2 * x x_2)) -/ sums [← sum_add_distrib])
  replace e := e (mv M ξ) (mv M x)
  --> e : 0 ≤ frob M + -2 * ∑ i, mv M ξ i * mv M ξ i + -2 * ∑ i, mv M x i * mv M x i + n2 (mv M ξ) * n2 ξ + n2 (mv M x) * n2 x + (2 * ∑ i, mv M ξ i * mv M x i) * ∑ i, ξ i * x i
  have s := sM.bil ξ x; have a := n2_mv M x; have b := n2_mv M ξ
  --> s : bil M ξ x = bil M x ξ;  a : n2 (mv M x) ≤ frob M * n2 x;  b : n2 (mv M ξ) ≤ frob M * n2 ξ
  generalize ht : ∑ i, ξ i * x i = t at e
  --> t : ℝ;  ht : ∑ i, ξ i * x i = t;  e : 0 ≤ … + (2 * ∑ i, mv M ξ i * mv M x i) * t
  --> ⊢ n2 (mv M x) ≤ F - m ^ 2 + 6 * F * t ^ 2
  simp only [qf, bil_mv, ξ1, x1] at s hm a b e; generalize mv M ξ = w, mv M x = v at *
  --> w v : ι → ℝ;  s : ∑ i, ξ i * v i = ∑ i, x i * w i;  hm : m ≤ ∑ i, ξ i * w i;  a : n2 v ≤ frob M * 1
  --> b : n2 w ≤ frob M * 1
  --> e : 0 ≤ frob M + -2 * ∑ i, w i * w i + -2 * ∑ i, v i * v i + n2 w * 1 + n2 v * 1 + (2 * ∑ i, w i * v i) * t
  --> ⊢ n2 v ≤ F - m ^ 2 + 6 * F * t ^ 2
  have k : 0 ≤ n2 w + -2 * m * ∑ i, ξ i * w i + m ^ 2 * n2 ξ + -2 * t * (∑ i, w i * v i + m * ∑ i, x i * w i + -m * ∑ i, ξ i * v i + -m ^ 2 * ∑ i, ξ i * x i) + 2 * t ^ 2 * (n2 v + m ^ 2 * n2 x) := by
    simp only [n2, mul_sum, ← sum_add_distrib]; /-> ⊢ 0 ≤ ∑ x_1, (w x_1 ^ 2 + -2 * m * (ξ x_1 * w x_1) + m ^ 2 * ξ x_1 ^ 2 + -2 * t * (w x_1 * v x_1 + m * (x x_1 * w x_1) + -m * (ξ x_1 * v x_1) + -m ^ 2 * (ξ x_1 * x x_1)) + 2 * t ^ 2 * (v x_1 ^ 2 + m ^ 2 * x x_1 ^ 2)) -/ exact sum_nonneg fun i _ => by linarith [sq_nonneg (w i - m * ξ i - t * (v i + m * x i)), sq_nonneg (t * (v i - m * x i))]
  have c := (pow_le_pow_left₀ m0 hm 2).trans (cs2 ξ w)
  --> c : m ^ 2 ≤ n2 ξ * n2 w
  simp only [ξ1, x1, ht, ← sq, ← n2.eq_1] at k c e
  --> k : 0 ≤ n2 w + -2 * m * ∑ i, ξ i * w i + m ^ 2 * 1 + -2 * t * (… + -m ^ 2 * t) + 2 * t ^ 2 * (n2 v + m ^ 2 * 1)
  --> c : m ^ 2 ≤ 1 * n2 w
  --> e : 0 ≤ frob M + -2 * n2 w + -2 * n2 v + n2 w * 1 + n2 v * 1 + (2 * ∑ i, w i * v i) * t
  linear_combination e + k + 2 * m * hm + 2 * t * m * s + (1 + 6 * t ^ 2) * hF + t ^ 2 * (2 * a + 4 * (b + c))

lemma second_sv {F m c : ℝ} (sM : Sym M) (hF : frob M ≤ F) (m0 : 0 ≤ m) (hm : m ≤ qf M ξ / n2 ξ) (ξ0 : 0 < n2 ξ) (ψ0 : 0 < n2 ψ)
    (hc : c ≤ (∑ i, ξ i * ψ i) ^ 2 / (n2 ξ * n2 ψ)) (x : ι → ℝ) (hx : ∑ i, ψ i * x i = 0) :
    nr (mv M x) ≤ √(F - m ^ 2 + 6 * F * √(1 - c) ^ 2) * nr x := by
  have h2 : |∑ i, ξ i * x i| ≤ √(1 - c) * nr ξ * nr x := by
    have := csa (fun i => ξ i + -((∑ i, ξ i * ψ i) / n2 ψ) * ψ i) x
    --> this : |∑ i, (ξ i + -((∑ i, ξ i * ψ i) / n2 ψ) * ψ i) * x i| ≤ (nr fun i => ξ i + -((∑ i, ξ i * ψ i) / n2 ψ) * ψ i) * nr x
    simp only [add_mul, sum_add_distrib, mul_assoc, ← mul_sum, hx, mul_zero, add_zero] at this
    --> this : |∑ x_1, ξ x_1 * x x_1| ≤ (nr fun i => ξ i + -((∑ i, ξ i * ψ i) / n2 ψ) * ψ i) * nr x
    refine this.trans (mul_le_mul_of_nonneg_right ?_ (nr_nn _))
    --> ⊢ (nr fun i => ξ i + -((∑ i, ξ i * ψ i) / n2 ψ) * ψ i) ≤ √(1 - c) * nr ξ
    rw [nr, nr, ← Real.sqrt_mul' _ ξ0.le, n2_lin]; apply Real.sqrt_le_sqrt
    --> ⊢ n2 ξ + 2 * -((∑ i, ξ i * ψ i) / n2 ψ) * ∑ i, ξ i * ψ i + (-((∑ i, ξ i * ψ i) / n2 ψ)) ^ 2 * n2 ψ ≤ (1 - c) * n2 ξ
    grw [hc]; apply le_of_eq; field_simp; /-> ⊢ n2 ξ * n2 ψ + -(2 * (∑ x, ξ x * ψ x) ^ 2) + (∑ x, ξ x * ψ x) ^ 2 = n2 ξ * n2 ψ - (∑ x, ξ x * ψ x) ^ 2 -/ ring
  have F0 := (frob_nn _).trans hF
  --> F0 : 0 ≤ F
  rw [nr, nr, ← Real.sqrt_mul' _ (n2_nn x)]; apply Real.sqrt_le_sqrt
  --> ⊢ n2 (mv M x) ≤ (F - m ^ 2 + 6 * F * √(1 - c) ^ 2) * n2 x
  replace h2 := pow_le_pow_left₀ (abs_nonneg _) h2 2; simp only [sq_abs, mul_pow, nr_sq] at h2
  --> h2 : (∑ i, ξ i * x i) ^ 2 ≤ √(1 - c) ^ 2 * n2 ξ * n2 x
  obtain x0 | x0 := (n2_nn x).eq_or_lt
  --> x0 : 0 = n2 x
  · simpa [← x0] using n2_mv M x
  --> x0 : 0 < n2 x
  have u {x : ι → ℝ} (h : 0 < n2 x) : n2 (fun i => (nr x)⁻¹ * x i) = 1 := by simp [n2_smul, nr_sq, h.ne']
  have := second_unit sM hF m0 (hm.trans_eq (by sums [qf, bil, sum_div, ← nr_sq])) (u ξ0) (u x0)
  --> this : n2 (mv M fun i => (nr x)⁻¹ * x i) ≤ F - m ^ 2 + 6 * F * (∑ i, (nr ξ)⁻¹ * ξ i * ((nr x)⁻¹ * x i)) ^ 2
  grw [show mv M _ = fun i => (nr x)⁻¹ * mv M x i by ext; sums [mv]] at this
  --> this : (n2 fun i => (nr x)⁻¹ * mv M x i) ≤ F - m ^ 2 + 6 * F * (∑ i, (nr ξ)⁻¹ * ξ i * ((nr x)⁻¹ * x i)) ^ 2
  simp only [n2_smul, mul_mul_mul_comm _ (ξ _), ← mul_sum, mul_pow, inv_pow, nr_sq] at this
  --> this : (n2 x)⁻¹ * n2 (mv M x) ≤ F - m ^ 2 + 6 * F * ((n2 ξ)⁻¹ * (n2 x)⁻¹ * (∑ i, ξ i * x i) ^ 2)
  grw [h2, inv_mul_le_iff₀' x0] at this; /-> this : n2 (mv M x) ≤ (F - m ^ 2 + 6 * F * ((n2 ξ)⁻¹ * (n2 x)⁻¹ * (√(1 - c) ^ 2 * n2 ξ * n2 x))) * n2 x -/ exact this.trans_eq (by field_simp)

lemma cube_root (hS : Sym S) {x : ι → ℝ} {s : ℝ} (s0 : 0 ≤ s) (h : nr (mv S (mv S (mv S x))) ≤ s ^ 3 * nr x) :
    nr (mv S x) ≤ s * nr x := by
  have k x : nr (mv S x) ^ 2 ≤ nr x * nr (mv S (mv S x)) := by
    grw [← cs, ← bil_mv, hS.bil, bil_mv, nr_sq]; /-> ⊢ n2 (mv S x) ≤ ∑ i, mv S x i * mv S x i -/ simp only [n2, sq, le_rfl]
  have x0 := nr_nn x
  --> x0 : 0 ≤ nr x
  obtain h0 | h0 := (nr_nn (mv S x)).eq_or_lt
  --> h0 : 0 = nr (mv S x)
  · rw [← h0]; /-> ⊢ 0 ≤ s * nr x -/ pos
  --> h0 : 0 < nr (mv S x)
  have := pow_le_pow_left₀ (by pos) (k x) 2
  --> this : (nr (mv S x) ^ 2) ^ 2 ≤ (nr x * nr (mv S (mv S x))) ^ 2
  grw [mul_pow, k (mv S x), h] at this
  --> this : (nr (mv S x) ^ 2) ^ 2 ≤ nr x ^ 2 * (nr (mv S x) * (s ^ 3 * nr x))
  exact le_of_pow_le_pow_left₀ three_ne_zero (by pos) (le_of_mul_le_mul_left (by linarith) h0)

lemma Trial.three {κ ε μ s u : ℝ} (H : Trial S j ψ κ) (e0 : 0 ≤ ε) (he : nr (res S j ψ μ) ≤ ε * nr ψ) (s0 : 0 ≤ s) (u0 : 0 ≤ u)
    (s3 : s + κ * ε ≤ 3) (h0 : ∀ y, nr (tv S j y) ≤ 3 * nr y) (h1 : ∀ y, jd j ψ y = 0 → nr (tv S j y) ≤ s * nr y)
    (h3 : ∀ y, jd j ψ y = 0 → nr (tv S j (tv S j (tv S j y))) ≤ u * nr y) (k y) (hy : jd j ψ y = 0) :
    nr ((Ev S j ψ)^[k] y) ≤ (s + κ * ε) ^ (k % 3) * (u + 27 * (κ * ε)) ^ (k / 3) * nr y := by
  have κ0 := zero_le_one.trans H.κ1
  --> κ0 : 0 ≤ κ
  have it {m : ℕ} {c : ℝ} (c0 : 0 ≤ c) (h : ∀ y, jd j ψ y = 0 → nr ((Ev S j ψ)^[m] y) ≤ c * nr y) (k) {y} (hy : jd j ψ y = 0) :
      nr ((Ev S j ψ)^[m * k] y) ≤ c ^ k * nr y := by
    induction k with
    --> ⊢ nr ((Ev S j ψ)^[m * 0] y) ≤ c ^ 0 * nr y
    | zero => simp
    --> ih : nr ((Ev S j ψ)^[m * k] y) ≤ c ^ k * nr y  ⊢ nr ((Ev S j ψ)^[m * (k + 1)] y) ≤ c ^ (k + 1) * nr y
    | succ k ih => grw [Nat.mul_succ, add_comm, Function.iterate_add_apply, h _ (H.iter hy _), ih, pow_succ]; /-> ⊢ c * (c ^ k * nr y) ≤ c ^ k * c * nr y -/ linarith
  have k1 := @it 1 (s + κ * ε) (by pos) fun y hy => by
    --> hy✝ : jd j ψ y✝ = 0  ⊢ nr ((Ev S j ψ)^[1] y) ≤ (s + κ * ε) * nr y
    obtain ⟨w, hw, e⟩ := H.leak e0 he hy
    --> w : ι → ℝ;  hw : nr w ≤ κ * ε * nr y;  e : Ev S j ψ y = fun i => tv S j y i + w i
    refine (nr_add _ _ (congrFun e)).trans ?_; /-> ⊢ nr (tv S j y) + nr w ≤ (s + κ * ε) * nr y -/ linarith [h1 y hy]
  --> k1 : ∀ (k : ℕ) {y : ι → ℝ}, jd j ψ y = 0 → nr ((Ev S j ψ)^[1 * k] y) ≤ (s + κ * ε) ^ k * nr y
  simp only [one_mul] at k1
  --> k1 : ∀ (k : ℕ) {y : ι → ℝ}, jd j ψ y = 0 → nr ((Ev S j ψ)^[k] y) ≤ (s + κ * ε) ^ k * nr y
  have k3 := @it 3 (u + 27 * (κ * ε)) (by pos) fun y hy => by
    --> hy✝ : jd j ψ y✝ = 0  ⊢ nr ((Ev S j ψ)^[3] y) ≤ (u + 27 * (κ * ε)) * nr y
    have y0 := nr_nn y
    --> y0 : 0 ≤ nr y
    have this (k : ℕ) : ∃ w, nr w ≤ k * 3 ^ k / 3 * (κ * ε) * nr y ∧ (Ev S j ψ)^[k] y = fun i => (tv S j)^[k] y i + 1 * w i := by
      induction k with
      --> ⊢ ∃ w, nr w ≤ ↑0 * 3 ^ 0 / 3 * (κ * ε) * nr y ∧ (Ev S j ψ)^[0] y = fun i => (tv S j)^[0] y i + 1 * w i
      | zero => exact ⟨0, by simp [nr, n2]⟩
      | succ k ih =>
        --> ih : ∃ w, nr w ≤ ↑k * 3 ^ k / 3 * (κ * ε) * nr y ∧ (Ev S j ψ)^[k] y = fun i => (tv S j)^[k] y i + 1 * w i
        --> ⊢ ∃ w, nr w ≤ ↑(k + 1) * 3 ^ (k + 1) / 3 * (κ * ε) * nr y ∧ (Ev S j ψ)^[k + 1] y = fun i => (tv S j)^[k + 1] y i + 1 * w i
        obtain ⟨v, hv, e'⟩ := ih
        --> v : ι → ℝ;  hv : nr v ≤ ↑k * 3 ^ k / 3 * (κ * ε) * nr y
        --> e' : (Ev S j ψ)^[k] y = fun i => (tv S j)^[k] y i + 1 * v i
        obtain ⟨w, hw, e⟩ := H.leak e0 he (H.iter hy k)
        --> w : ι → ℝ;  hw : nr w ≤ κ * ε * nr ((Ev S j ψ)^[k] y)
        --> e : Ev S j ψ ((Ev S j ψ)^[k] y) = fun i => tv S j ((Ev S j ψ)^[k] y) i + w i
        refine ⟨fun i => tv S j v i + w i, ?_, ?_⟩
        --> ⊢ (nr fun i => tv S j v i + w i) ≤ ↑(k + 1) * 3 ^ (k + 1) / 3 * (κ * ε) * nr y
        · grw [nr_add _ _ fun _ => rfl, h0, hv, hw, k1 k hy, s3]; push_cast; rw [pow_succ]; /-> ⊢ 3 * (↑k * 3 ^ k / 3 * (κ * ε) * nr y) + κ * ε * (3 ^ k * nr y) ≤ (↑k + 1) * (3 ^ k * 3) / 3 * (κ * ε) * nr y -/ linarith
        --> ⊢ (Ev S j ψ)^[k + 1] y = fun i => (tv S j)^[k + 1] y i + 1 * (fun i => tv S j v i + w i) i
        · simp only [Function.iterate_succ_apply', e]; simp only [e', tv_lin]; /-> ⊢ (fun i => tv S j ((tv S j)^[k] y) i + 1 * tv S j v i + w i) = fun i => tv S j ((tv S j)^[k] y) i + 1 * (tv S j v i + w i) -/ simp [add_assoc]
    obtain ⟨w, hw, e⟩ := this 3
    --> w : ι → ℝ;  hw : nr w ≤ ↑3 * 3 ^ 3 / 3 * (κ * ε) * nr y
    --> e : (Ev S j ψ)^[3] y = fun i => (tv S j)^[3] y i + 1 * w i
    grw [nr_lin _ _ _ (congrFun e), hw]; norm_num; /-> ⊢ nr (tv S j (tv S j (tv S j y))) + 27 * (κ * ε) * nr y ≤ (u + 27 * (κ * ε)) * nr y -/ linarith [h3 y hy]
  --> k3 : ∀ (k : ℕ) {y : ι → ℝ}, jd j ψ y = 0 → nr ((Ev S j ψ)^[3 * k] y) ≤ (u + 27 * (κ * ε)) ^ k * nr y
  conv_lhs => rw [← Nat.mod_add_div k 3]
  --> ⊢ nr ((Ev S j ψ)^[k % 3 + 3 * (k / 3)] y) ≤ (s + κ * ε) ^ (k % 3) * (u + 27 * (κ * ε)) ^ (k / 3) * nr y
  grw [Function.iterate_add_apply, k1 _ (H.iter hy _), k3 _ hy, mul_assoc]

lemma sum_three {a b : ℝ} (a0 : 0 ≤ a) (b0 : 0 ≤ b) (b1 : b < 1) (n) :
    ∑ k ∈ range n, a ^ (k % 3) * b ^ (k / 3) ≤ (1 + a + a ^ 2) / (1 - b) := by
  have : ∑ k ∈ range (3 * n), a ^ (k % 3) * b ^ (k / 3) = (1 + a + a ^ 2) * ∑ k ∈ range n, b ^ k := by
    induction n with
    --> ⊢ ∑ k ∈ range (3 * 0), a ^ (k % 3) * b ^ (k / 3) = (1 + a + a ^ 2) * ∑ k ∈ range 0, b ^ k
    | zero => simp
    --> ih : ∑ k ∈ range (3 * n), a ^ (k % 3) * b ^ (k / 3) = (1 + a + a ^ 2) * ∑ k ∈ range n, b ^ k
    --> ⊢ ∑ k ∈ range (3 * (n + 1)), a ^ (k % 3) * b ^ (k / 3) = (1 + a + a ^ 2) * ∑ k ∈ range (n + 1), b ^ k
    | succ n ih => simp [Nat.mul_succ, sum_range_succ, ih, Nat.mul_add_div]; /-> ⊢ (1 + a + a ^ 2) * ∑ k ∈ range n, b ^ k + b ^ n + a * b ^ n + a ^ 2 * b ^ n = (1 + a + a ^ 2) * (∑ k ∈ range n, b ^ k + b ^ n) -/ ring
  refine (sum_le_sum_of_subset_of_nonneg (range_mono (by omega : n ≤ 3 * n)) fun _ _ _ => by pos).trans ?_
  --> ⊢ ∑ i ∈ range (3 * n), a ^ (i % 3) * b ^ (i / 3) ≤ (1 + a + a ^ 2) / (1 - b)
  grw [this, range_eq_Ico, geom_sum_Ico_le_of_lt_one b0 b1]; apply le_of_eq; /-> ⊢ (1 + a + a ^ 2) * (b ^ 0 / (1 - b)) = (1 + a + a ^ 2) / (1 - b) -/ ring

lemma Trial.resolvent {κ : ℝ} (H : Trial S j ψ κ) (h : ∀ k y, jd j ψ y = 0 → nr ((Ev S j ψ)^[k] y) ≤ certA ^ (k % 3) * certB ^ (k / 3) * nr y)
    {r} (hr : jd j ψ r = 0) (n) : |∑ k ∈ range n, jd j r ((Ev S j ψ)^[k] r)| ≤
      (certC * (1 + certA ^ (n % 3) * certB ^ (n / 3)) ^ 2 + certA ^ (n % 3) * certB ^ (n / 3) * 9) * n2 r := by
  let Y y (p : ℕ → ℝ) n t a := ∑ i ∈ range n, p i * (Ev S j ψ)^[i + t] y a
  have l1 x y p n t : jd j x (Y y p n t) = ∑ i ∈ range n, p i * jd j x ((Ev S j ψ)^[i + t] y) := by sums [jd, Y]
  have l2 {y} (hy : jd j ψ y = 0) p n : jd j ψ (Y y p n 0) = 0 := by simp [l1, H.iter hy]
  have l3 y p n t : (Ev S j ψ)^[t] (Y y p n 0) = Y y p n t := by
    induction t with
    --> ⊢ (Ev S j ψ)^[0] (Y y p n 0) = Y y p n 0
    | zero => rfl
    | succ t ih =>
      --> ih : (Ev S j ψ)^[t] (Y y p n 0) = Y y p n t  ⊢ (Ev S j ψ)^[t + 1] (Y y p n 0) = Y y p n (t + 1)
      ext a; simp only [Y, ← add_assoc, Function.iterate_succ_apply'] at ih ⊢
      --> ih : ((Ev S j ψ)^[t] fun a => ∑ i ∈ range n, p i * (Ev S j ψ)^[i + 0] y a) = fun a => ∑ i ∈ range n, p i * (Ev S j ψ)^[i + t] y a
      --> a : ι
      --> ⊢ Ev S j ψ ((Ev S j ψ)^[t] fun a => ∑ i ∈ range n, p i * (Ev S j ψ)^[i + 0] y a) a = ∑ x ∈ range n, p x * Ev S j ψ ((Ev S j ψ)^[x + t] y) a
      simp only [ih, Ev, pr, mul_add, sum_add_distrib, div_eq_mul_inv, ← mul_neg]; generalize -(jd j ψ ψ)⁻¹ = c; /-> c : ℝ  ⊢ tv S j (fun a => ∑ i ∈ range n, p i * (Ev S j ψ)^[i + t] y a) a + jd j ψ (tv S j fun a => ∑ i ∈ range n, p i * (Ev S j ψ)^[i + t] y a) * c * ψ a = ∑ x ∈ range n, p x * tv S j ((Ev S j ψ)^[x + t] y) a + ∑ x ∈ range n, p x * (jd j ψ (tv S j ((Ev S j ψ)^[x + t] y)) * c * ψ a) -/ congr 1 <;> sums [jd, tv, mv]
  have hy := l2 hr 1 n; generalize e : Y r 1 n 0 = y at hy
  --> y : ι → ℝ;  e : Y r 1 n 0 = y;  hy : jd j ψ y = 0
  have sy i k : jd j y ((Ev S j ψ)^[i + k] y) = jd j ((Ev S j ψ)^[i] y) ((Ev S j ψ)^[k] y) := by
    induction i generalizing k with
    --> ⊢ jd j y ((Ev S j ψ)^[0 + k] y) = jd j ((Ev S j ψ)^[0] y) ((Ev S j ψ)^[k] y)
    | zero => simp
    | succ i ih =>
      --> ih : ∀ (k : ℕ), jd j y ((Ev S j ψ)^[i + k] y) = jd j ((Ev S j ψ)^[i] y) ((Ev S j ψ)^[k] y)
      --> ⊢ jd j y ((Ev S j ψ)^[i + 1 + k] y) = jd j ((Ev S j ψ)^[i + 1] y) ((Ev S j ψ)^[k] y)
      rw [show i + 1 + k = i + (k + 1) by omega, ih, jd_comm _ (_^[i + 1] y), Function.iterate_succ_apply', Function.iterate_succ_apply']
      --> ⊢ jd j ((Ev S j ψ)^[i] y) (Ev S j ψ ((Ev S j ψ)^[k] y)) = jd j ((Ev S j ψ)^[k] y) (Ev S j ψ ((Ev S j ψ)^[i] y))
      refine (jd_lin ..).trans (.trans ?_ (jd_lin ..).symm); rw [jd_tv H.hS]; /-> ⊢ jd j ((Ev S j ψ)^[k] y) (tv S j ((Ev S j ψ)^[i] y)) + -(jd j ψ (tv S j ((Ev S j ψ)^[k] y)) / jd j ψ ψ) * jd j ((Ev S j ψ)^[i] y) ψ = jd j ((Ev S j ψ)^[k] y) (tv S j ((Ev S j ψ)^[i] y)) + -(jd j ψ (tv S j ((Ev S j ψ)^[i] y)) / jd j ψ ψ) * jd j ((Ev S j ψ)^[k] y) ψ -/ simp [jd_comm j (_^[_] y) ψ, H.iter hy]
  have q J (p : List ℝ) t : lqf p (fun i k => jd J ((Ev S j ψ)^[i + t] y) ((Ev S j ψ)^[k + t] y)) = jd J (Y y (p.getD · 0) p.length t) (Y y (p.getD · 0) p.length t) := by
    sums [lqf, jd, Y]
  have o x : jd (one ι) x x = nr x ^ 2 := by rw [nr_sq]; /-> ⊢ jd (one ι) x x = n2 x -/ sums [jd, one, n2]
  have q0 j p := q j p 0; simp only [add_zero] at q0
  --> q0 : ∀ (j_1 : ι → ℝ) (p : List ℝ), (lqf p fun i k => jd j_1 ((Ev S j ψ)^[i] y) ((Ev S j ψ)^[k] y)) = jd j_1 (Y y (fun x => p.getD x 0) p.length 0) (Y y (fun x => p.getD x 0) p.length 0)
  have c := sdp_cert (fun i k => jd (one ι) ((Ev S j ψ)^[i] y) ((Ev S j ψ)^[k] y)) (fun k => jd j y ((Ev S j ψ)^[k] y)) fun p => by
    --> p : List ℝ  ⊢ (long)
    simp only [sy, q, q0, o, ← mul_pow]
    --> ⊢ |jd j (Y y (fun x => p.getD x 0) p.length 0) (Y y (fun x => p.getD x 0) p.length 0)| ≤ nr (Y y (fun x => p.getD x 0) p.length 0) ^ 2 ∧ nr (Y y (fun x => p.getD x 0) p.length 1) ^ 2 ≤ (certA * nr (Y y (fun x => p.getD x 0) p.length 0)) ^ 2 ∧ nr (Y y (fun x => p.getD x 0) p.length 3) ^ 2 ≤ (certB * nr (Y y (fun x => p.getD x 0) p.length 0)) ^ 2
    refine ⟨sq (nr (ι := ι) _) ▸ jd_le H.hj _ _, ?_, ?_⟩ <;> apply pow_le_pow_left₀ (nr_nn _) <;> rw [← l3] <;> exact (h _ _ (l2 hy _ _)).trans_eq (by simp)
  --> c : |jd j y ((Ev S j ψ)^[0] y) - jd j y ((Ev S j ψ)^[1] y)| ≤ certC * lqf [1, -1] fun i k => jd (one ι) ((Ev S j ψ)^[i] y) ((Ev S j ψ)^[k] y)
  have d a : y a + -1 * Ev S j ψ y a = r a + -1 * (Ev S j ψ)^[n] r a := by
    rw [← e, show Ev S j ψ _ = _ from l3 r 1 n 1]; simp only [Y, Pi.one_apply, one_mul, add_zero]
    --> ⊢ ∑ x ∈ range n, (Ev S j ψ)^[x] r a + -1 * ∑ x ∈ range n, (Ev S j ψ)^[x + 1] r a = r a + -1 * (Ev S j ψ)^[n] r a
    have := sum_range_sub (fun k => (Ev S j ψ)^[k] r a) n; rw [sum_sub_distrib, Function.iterate_zero_apply] at this; /-> this : ∑ x ∈ range n, (Ev S j ψ)^[x + 1] r a - ∑ x ∈ range n, (Ev S j ψ)^[x] r a = (Ev S j ψ)^[n] r a - r a -/ linarith
  have ⟨a0, b0, c0, b1, c1⟩ : 0 ≤ certA ∧ 0 ≤ certB ∧ 0 ≤ certC ∧ certB < 1 ∧ (1 + certA + certA ^ 2) / (1 - certB) ≤ 9 := by norm_num [certA, certB, certC]
  have r0 := nr_nn r
  --> r0 : 0 ≤ nr r
  have d1 : nr (Y y ([1, -1].getD · 0) [(1 : ℝ), -1].length 0) ≤ _ := nr_lin _ _ _ fun a => .trans (by simp [Y, sum_range_succ]) (d a)
  --> d1 : nr (Y y (fun x => [1, -1].getD x 0) [1, -1].length 0) ≤ nr r + |(-1)| * nr ((Ev S j ψ)^[n] r)
  have d2 := congrArg (jd j y) (funext d)
  --> d2 : (jd j y fun x => y x + -1 * Ev S j ψ y x) = jd j y fun x => r x + -1 * (Ev S j ψ)^[n] r x
  have d3 : |jd j y ((Ev S j ψ)^[n] r)| ≤ nr ((Ev S j ψ)^[n] r) * (9 * nr r) := by
    have := nr_nn ((Ev S j ψ)^[n] r)
    --> this : 0 ≤ nr ((Ev S j ψ)^[n] r)
    grw [jd_comm, ← e, l1, abs_sum_le_sum_abs, ← c1, ← sum_three a0 b0 b1 n, sum_mul, mul_sum]; under k
    --> k : ℕ;  x✝ : k ∈ range n
    --> ⊢ |1 k * jd j ((Ev S j ψ)^[n] r) ((Ev S j ψ)^[k + 0] r)| ≤ nr ((Ev S j ψ)^[n] r) * (certA ^ (k % 3) * certB ^ (k / 3) * nr r)
    grw [← h k r hr, ← jd_le H.hj]; /-> ⊢ |1 k * jd j ((Ev S j ψ)^[n] r) ((Ev S j ψ)^[k + 0] r)| ≤ |jd j ((Ev S j ψ)^[n] r) ((Ev S j ψ)^[k] r)| -/ simp
  grw [h n r hr] at d1 d3; grw [q0, o, pow_le_pow_left₀ (nr_nn _) d1] at c
  --> c : … ≤ certC * (nr r + |(-1)| * (certA ^ (n % 3) * certB ^ (n / 3) * nr r)) ^ 2
  --> d1 : … ≤ nr r + |(-1)| * (certA ^ (n % 3) * certB ^ (n / 3) * nr r)
  --> d3 : |jd j y ((Ev S j ψ)^[n] r)| ≤ certA ^ (n % 3) * certB ^ (n / 3) * nr r * (9 * nr r)
  have d4 := l1 r r 1 n 0; rw [e, jd_comm] at d4
  --> d4 : jd j y r = ∑ i ∈ range n, 1 i * jd j r ((Ev S j ψ)^[i + 0] r)
  simp only [jd_lin, abs_le, abs_neg, abs_one, Function.iterate_zero_apply, Function.iterate_one, Pi.one_apply, one_mul, add_zero, ← nr_sq] at c d2 d3 d4 ⊢
  --> c : -(certC * (nr r + certA ^ (n % 3) * certB ^ (n / 3) * nr r) ^ 2) ≤ jd j y y - jd j y (Ev S j ψ y) ∧ jd j y y - jd j y (Ev S j ψ y) ≤ certC * (nr r + certA ^ (n % 3) * certB ^ (n / 3) * nr r) ^ 2
  --> d2 : jd j y y + -1 * jd j y (Ev S j ψ y) = jd j y r + -1 * jd j y ((Ev S j ψ)^[n] r)
  --> d3 : -(… * (9 * nr r)) ≤ jd j y ((Ev S j ψ)^[n] r) ∧ jd j y ((Ev S j ψ)^[n] r) ≤ certA ^ (n % 3) * certB ^ (n / 3) * nr r * (9 * nr r)
  --> d4 : jd j y r = ∑ x ∈ range n, jd j r ((Ev S j ψ)^[x] r)
  --> ⊢ -(… * nr r ^ 2) ≤ ∑ k ∈ range n, jd j r ((Ev S j ψ)^[k] r) ∧ ∑ k ∈ range n, jd j r ((Ev S j ψ)^[k] r) ≤ (certC * (1 + certA ^ (n % 3) * certB ^ (n / 3)) ^ 2 + certA ^ (n % 3) * certB ^ (n / 3) * 9) * nr r ^ 2
  constructor <;> linarith only [c, d2, d3, d4]

def S3 (S : ι → ι → ℝ) (j : ι → ℝ) (a b : ι) : ℝ := tv S j (tv S j (S · b)) a
def nets (S : ι → ι → ℝ) (j ψ ξ : ι → ℝ) : ℕ → ℝ
  | 0 => jd j ψ ψ | 1 => jd j ψ (tv S j ψ) | 2 => n2 ψ | 3 => ∑ i, tv S j ψ i * ψ i | 4 => n2 (tv S j ψ)
  | 5 => frob (S3 S (one ι)) | 6 => frob (S3 S j) | 7 => qf (S3 S (one ι)) ξ | 8 => qf (S3 S j) ξ | 9 => n2 ξ
  | _ => ∑ i, ξ i * ψ i

def Fin3 (lo hi : ℕ → ℝ) (D : ℝ) (n : ℕ) (zl zh : ℝ) : Prop := ∃ l h κ c e s u a b δ M err ρ : ℝ,
  a = certA ∧ b = certB ∧ ρ = a ^ ((n - 1) % 3) * b ^ ((n - 1) / 3) ∧
  l = lo 1 / hi 0 ∧ h = hi 1 / lo 0 ∧ κ = hi 2 / lo 0 ∧ c = √(1 - lo 10 ^ 2 / (hi 9 * hi 2)) ∧
  e = max (hi 4 - 2 * l * lo 3 + l ^ 2 * hi 2) (hi 4 - 2 * h * lo 3 + h ^ 2 * hi 2) / lo 2 ∧
  u = √(hi 6 - (lo 8 / hi 9) ^ 2 + 6 * hi 6 * c ^ 2) ∧ 
  δ = κ * e * ((1 + a + a ^ 2) / (1 - b)) ∧ M = max 1 (h + δ) ∧
  err = n * (κ * e * (certC * (1 + ρ) ^ 2 + ρ * 9) + 3 * (n * (max |l - 1| |h - 1| + δ) * M ^ n) * δ) + κ ^ 2 * (D * 9) * (a ^ ((n - 2) % 3) * b ^ ((n - 2) / 3)) ∧ zl = l ^ n - err ∧ zh = h ^ n + err ∧
  (∀ k < 11, 0 < lo k) ∧ hi 5 ≤ 729 ∧ 0 ≤ s ∧ √(hi 5 - (lo 7 / hi 9) ^ 2 + 6 * hi 5 * c ^ 2) ≤ s ^ 3 ∧ a ≤ 3 ∧ b < 1 ∧ s + κ * √e ≤ a ∧ u + 27 * (κ * √e) ≤ b

theorem Fin3.out {lo hi n zl zh} (F : Fin3 lo hi (Fintype.card ι) n zl zh) (hS : Sym S) (hj : Sgn j) (hn : 2 ≤ n)
    (hl : ∀ k < 11, lo k ≤ nets S j ψ ξ k) (hh : ∀ k < 11, nets S j ψ ξ k ≤ hi k) : zl ≤ trp S j n ∧ trp S j n ≤ zh := by
  obtain ⟨l, h, κ, c, e, s, u, a, b, δ, M, err, ρ, rfl, rfl, rfl, el, eh, eκ, ec, ee, eu, eδ, eM, er, rfl, rfl, l0, h5, s0, hs, a3, b1, ea, eb⟩ := F
  --> l h κ c e s u δ M err : ℝ;  el : l = lo 1 / hi 0;  eh : h = hi 1 / lo 0;  eκ : κ = hi 2 / lo 0
  --> ec : c = √(1 - lo 10 ^ 2 / (hi 9 * hi 2))
  --> ee : e = max (hi 4 - 2 * l * lo 3 + l ^ 2 * hi 2) (hi 4 - 2 * h * lo 3 + h ^ 2 * hi 2) / lo 2
  --> eu : u = √(hi 6 - (lo 8 / hi 9) ^ 2 + 6 * hi 6 * c ^ 2)
  --> eδ : δ = κ * e * ((1 + certA + certA ^ 2) / (1 - certB));  eM : M = max 1 (h + δ)
  --> er : err = ↑n * (κ * e * (certC * (1 + certA ^ ((n - 1) % 3) * certB ^ ((n - 1) / 3)) ^ 2 + certA ^ ((n - 1) % 3) * certB ^ ((n - 1) / 3) * 9) + 3 * (↑n * (max |l - 1| |h - 1| + δ) * M ^ n) * δ) + κ ^ 2 * (↑(Fintype.card ι) * 9) * (certA ^ ((n - 2) % 3) * certB ^ ((n - 2) / 3))
  --> l0 : ∀ k < 11, 0 < lo k;  h5 : hi 5 ≤ 729;  s0 : 0 ≤ s
  --> hs : √(hi 5 - (lo 7 / hi 9) ^ 2 + 6 * hi 5 * c ^ 2) ≤ s ^ 3;  a3 : certA ≤ 3;  b1 : certB < 1
  --> ea : s + κ * √e ≤ certA;  eb : u + 27 * (κ * √e) ≤ certB
  --> ⊢ l ^ n - err ≤ trp S j n ∧ trp S j n ≤ h ^ n + err
  replace l0 k (hk : k < 11 := by omega) := l0 k hk
  --> l0 : ∀ (k : ℕ), autoParam (k < 11) out._auto_1_1 → 0 < lo k
  replace hl k (hk : k < 11 := by omega) := hl k hk
  --> hl : ∀ (k : ℕ), autoParam (k < 11) out._auto_1_3 → lo k ≤ nets S j ψ ξ k
  replace hh k (hk : k < 11 := by omega) := hh k hk
  --> hh : ∀ (k : ℕ), autoParam (k < 11) out._auto_1_5 → nets S j ψ ξ k ≤ hi k
  have v0 k (hk : k < 11 := by omega) := (l0 k hk).trans_le (hl k hk)
  --> v0 : ∀ (k : ℕ), autoParam (k < 11) out._auto_1_7 → 0 < nets S j ψ ξ k
  have h0 k (hk : k < 11 := by omega) := (v0 k hk).trans_le (hh k hk)
  --> h0 : ∀ (k : ℕ), autoParam (k < 11) out._auto_1_9 → 0 < hi k
  have dl k m (hk : k < 11 := by omega) (hm : m < 11 := by omega) := div_le_div₀ (v0 k hk).le (hl k hk) (v0 m hm) (hh m hm)
  --> dl : ∀ (k m : ℕ), autoParam (k < 11) out._auto_1_11 → autoParam (m < 11) out._auto_1_13 → lo k / hi m ≤ nets S j ψ ξ k / nets S j ψ ξ m
  have dh k m (hk : k < 11 := by omega) (hm : m < 11 := by omega) := div_le_div₀ (h0 k hk).le (hh k hk) (l0 m hm) (hl m hm)
  --> dh : ∀ (k m : ℕ), autoParam (k < 11) out._auto_1_15 → autoParam (m < 11) out._auto_1_17 → nets S j ψ ξ k / nets S j ψ ξ m ≤ hi k / lo m
  have d0 k m (hk : k < 11 := by omega) (hm : m < 11 := by omega) := (div_pos (l0 k hk) (h0 m hm)).le
  --> d0 : ∀ (k m : ℕ), autoParam (k < 11) out._auto_1_19 → autoParam (m < 11) out._auto_1_21 → 0 ≤ lo k / hi m
  have H : Trial S j ψ κ := ⟨hS, hj, v0 0, (div_le_iff₀ (v0 0)).1 (eκ ▸ dh 2 0)⟩
  have r1 : l ≤ rq S j ψ := el ▸ dl 1 0
  have r2 : rq S j ψ ≤ h := eh ▸ dh 1 0
  have r0 : 0 ≤ l := el ▸ d0 1 0
  have r3 := r0.trans r1
  --> r3 : 0 ≤ rq S j ψ
  have hV : n2 (res S j ψ (rq S j ψ)) ≤ e * lo 2 := by
    unfold res; rw [n2_lin, ee, div_mul_cancel₀ _ (l0 2).ne']
    --> ⊢ n2 (tv S j ψ) + 2 * -rq S j ψ * ∑ i, tv S j ψ i * ψ i + (-rq S j ψ) ^ 2 * n2 ψ ≤ max (hi 4 - 2 * l * lo 3 + l ^ 2 * hi 2) (hi 4 - 2 * h * lo 3 + h ^ 2 * hi 2)
    have a1 := hh 4; have a2 := hl 3; have a3 := hh 2; have a4 := h0 2
    --> a1 : nets S j ψ ξ 4 ≤ hi 4;  a2 : lo 3 ≤ nets S j ψ ξ 3;  a3 : nets S j ψ ξ 2 ≤ hi 2;  a4 : 0 < hi 2
    simp only [nets] at a1 a2 a3
    --> a1 : n2 (tv S j ψ) ≤ hi 4;  a2 : lo 3 ≤ ∑ i, tv S j ψ i * ψ i;  a3 : n2 ψ ≤ hi 2
    generalize rq S j ψ = x at r1 r2 r3
    --> x : ℝ;  r1 : l ≤ x;  r2 : x ≤ h;  r3 : 0 ≤ x
    --> ⊢ n2 (tv S j ψ) + 2 * -x * ∑ i, tv S j ψ i * ψ i + (-x) ^ 2 * n2 ψ ≤ …
    refine le_trans (b := hi 4 - 2 * x * lo 3 + x ^ 2 * hi 2) (by linear_combination a1 + 2 * x * a2 + x ^ 2 * a3) ?_
    --> ⊢ hi 4 - 2 * x * lo 3 + x ^ 2 * hi 2 ≤ …
    obtain k | k := le_total (x * hi 2) (lo 3)
    --> k : x * hi 2 ≤ lo 3
    · exact le_max_of_le_left (by nlinarith only [k, r1, mul_nonneg a4.le (sq_nonneg (x - l))])
    --> k : lo 3 ≤ x * hi 2
    · exact le_max_of_le_right (by nlinarith only [k, r2, mul_nonneg a4.le (sq_nonneg (x - h))])
  have e0 := nonneg_of_mul_nonneg_left ((n2_nn _).trans hV) (l0 2)
  --> e0 : 0 ≤ e
  replace hV : _ ≤ e * n2 ψ := hV.trans (mul_le_mul_of_nonneg_left (hl 2) e0)
  --> hV : n2 (res S j ψ (rq S j ψ)) ≤ e * n2 ψ
  have e3 j x : mv (S3 S j) x = tv S j (tv S j (mv S x)) := by ext; /-> x✝ : ι  ⊢ mv (S3 S j) x x✝ = tv S j (tv S j (mv S x)) x✝ -/ sums [S3, tv, mv]
  have e1 : tv S (one ι) = mv S := by ext; /-> x✝ : ι  ⊢ tv S (one ι) x✝¹ x✝ = mv S x✝¹ x✝ -/ simp [tv, one]
  have s3 j : Sym (S3 S j) := fun a b => by simp only [S3, tv, mv, mul_sum, hS a, hS b]; rw [sum_comm]; under c d; rw [hS c d]; ring
  have hc := div_le_div₀ (sq_nonneg _) (pow_le_pow_left₀ (l0 10).le (hl 10) 2) (mul_pos (v0 9) (v0 2))
    (mul_le_mul (hh 9) (hh 2) (v0 2).le (h0 9).le)
  --> hc : lo 10 ^ 2 / (hi 9 * hi 2) ≤ nets S j ψ ξ 10 ^ 2 / (nets S j ψ ξ 9 * nets S j ψ ξ 2)
  have k0 x : nr (mv S x) ≤ 3 * nr x := cube_root hS zero_le_three <| by
    --> x : ι → ℝ  ⊢ nr (mv S (mv S (mv S x))) ≤ 3 ^ 3 * nr x
    have := nr_mv ((hh 5).trans h5) x
    --> this : nr (mv (S3 S (one ι)) x) ≤ √729 * nr x
    rw [e3, e1] at this; convert this; /-> this : nr (mv S (mv S (mv S x))) ≤ √729 * nr x  ⊢ 3 ^ 3 = √729 -/ norm_num
  have pp {y} (hy : jd j ψ y = 0) : ∑ i, ψ i * (j i * y i) = 0 := .trans (by sums [jd]) hy
  have κ0 := zero_le_one.trans H.κ1
  --> κ0 : 0 ≤ κ
  have u0 : 0 ≤ u := by have := d0 8 9; rw [eu, ec]; /-> this : 0 ≤ lo 8 / hi 9  ⊢ 0 ≤ √(hi 6 - (lo 8 / hi 9) ^ 2 + 6 * hi 6 * √(1 - lo 10 ^ 2 / (hi 9 * hi 2)) ^ 2) -/ pos
  have hρ := H.three (Real.sqrt_nonneg e) ((Real.sqrt_le_sqrt hV).trans_eq (Real.sqrt_mul e0 _)) s0 u0 (ea.trans a3)
    (fun y => hj.nr y ▸ k0 _) (fun y hy => hj.nr y ▸ cube_root hS s0 (by
      --> y : ι → ℝ;  hy : jd j ψ y = 0
      --> ⊢ nr (mv S (mv S (mv S fun b => j b * y b))) ≤ s ^ 3 * nr fun b => j b * y b
      have := second_sv (s3 _) (hh 5) (d0 7 9) (dl 7 9) (v0 9) (v0 2) hc _ (pp hy)
      --> this : nr (mv (S3 S (one ι)) fun i => j i * y i) ≤ √(hi 5 - (lo 7 / hi 9) ^ 2 + 6 * hi 5 * √(1 - lo 10 ^ 2 / (hi 9 * hi 2)) ^ 2) * nr fun i => j i * y i
      rw [e3, e1, ← ec] at this; exact this.trans (mul_le_mul_of_nonneg_right hs (nr_nn _)))) fun y hy => by
      --> y : ι → ℝ;  hy : jd j ψ y = 0  ⊢ nr (tv S j (tv S j (tv S j y))) ≤ u * nr y
      have := second_sv (s3 _) (hh 6) (d0 8 9) (dl 8 9) (v0 9) (v0 2) hc _ (pp hy)
      --> this : nr (mv (S3 S j) fun i => j i * y i) ≤ √(hi 6 - (lo 8 / hi 9) ^ 2 + 6 * hi 6 * √(1 - lo 10 ^ 2 / (hi 9 * hi 2)) ^ 2) * nr fun i => j i * y i
      rwa [e3, ← ec, ← eu, hj.nr] at this
  --> hρ : ∀ (k : ℕ) (y : ι → ℝ), jd j ψ y = 0 → nr ((Ev S j ψ)^[k] y) ≤ (s + κ * √e) ^ (k % 3) * (u + 27 * (κ * √e)) ^ (k / 3) * nr y
  have ⟨a0, b0, c0⟩ : 0 ≤ certA ∧ 0 ≤ certB ∧ 0 ≤ certC := by norm_num [certA, certB, certC]
  replace hρ k y (hy : jd j ψ y = 0) := (hρ k y hy).trans (c := certA ^ (k % 3) * certB ^ (k / 3) * nr y) (by have := nr_nn y; /-> k : ℕ;  y : ι → ℝ;  hy : jd j ψ y = 0;  this : 0 ≤ nr y  ⊢ (s + κ * √e) ^ (k % 3) * (u + 27 * (κ * √e)) ^ (k / 3) * nr y ≤ certA ^ (k % 3) * certB ^ (k / 3) * nr y -/ gcongr)
  --> hρ : ∀ (k : ℕ) (y : ι → ℝ), jd j ψ y = 0 → nr ((Ev S j ψ)^[k] y) ≤ certA ^ (k % 3) * certB ^ (k / 3) * nr y
  have p0 := H.p0; have δ0 : 0 ≤ δ := (by have := sub_pos.2 b1; rw [eδ]; pos); have M0 : 0 ≤ M := by rw [eM]; /-> p0 : 0 < jd j ψ ψ  ⊢ 0 ≤ max 1 (h + δ) -/ pos
  --> p0 : 0 < jd j ψ ψ
  have := H.temple (Φ := Fintype.card ι * 9) (δ := δ) (M := M) _ hn hV (fun k => by pos) hρ ?_ e0
    (by grw [sum_three a0 b0 b1, eδ]) (eM ▸ le_max_left ..) (by grw [abs_of_nonneg r3, r2, eM]; /-> ⊢ h + δ ≤ max 1 (h + δ) -/ exact le_max_right ..)
    (σ := κ * e * (certC * (1 + certA ^ ((n - 1) % 3) * certB ^ ((n - 1) / 3)) ^ 2 + certA ^ ((n - 1) % 3) * certB ^ ((n - 1) / 3) * 9) + 3 * (n * (max |l - 1| |h - 1| + δ) * M ^ n) * δ) (.inr (by
      --> ⊢ |∑ i ∈ range (n - 1), (fun k => jd j (Ev S j ψ ψ) ((Ev S j ψ)^[k] (Ev S j ψ ψ)) / jd j ψ ψ) i| + 3 * (↑n * (|rq S j ψ - 1| + δ) * M ^ n) * δ ≤ κ * e * (certC * (1 + certA ^ ((n - 1) % 3) * certB ^ ((n - 1) / 3)) ^ 2 + certA ^ ((n - 1) % 3) * certB ^ ((n - 1) / 3) * 9) + 3 * (↑n * (max |l - 1| |h - 1| + δ) * M ^ n) * δ
      gcongr
      --> ⊢ |∑ i ∈ range (n - 1), (fun k => jd j (Ev S j ψ ψ) ((Ev S j ψ)^[k] (Ev S j ψ ψ)) / jd j ψ ψ) i| ≤ κ * e * (certC * (1 + certA ^ ((n - 1) % 3) * certB ^ ((n - 1) / 3)) ^ 2 + certA ^ ((n - 1) % 3) * certB ^ ((n - 1) / 3) * 9)
      · grw [← sum_div, abs_div, abs_of_pos p0, div_le_iff₀ p0, H.resolvent hρ (r := Ev S j ψ ψ) (H.perp _), show n2 (Ev S j ψ ψ) ≤ _ from hV, H.hκ]; /-> ⊢ … * (e * (κ * jd j ψ ψ)) ≤ κ * e * (certC * (1 + certA ^ ((n - 1) % 3) * certB ^ ((n - 1) / 3)) ^ 2 + certA ^ ((n - 1) % 3) * certB ^ ((n - 1) / 3) * 9) * jd j ψ ψ -/ linarith only
      --> ⊢ |rq S j ψ - 1| ≤ max |l - 1| |h - 1|
      · apply abs_le_max_abs_abs <;> gcongr))
  --> this : |trp S j n - rq S j ψ ^ n| ≤ ↑n * (κ * e * (certC * (1 + certA ^ ((n - 1) % 3) * certB ^ ((n - 1) / 3)) ^ 2 + certA ^ ((n - 1) % 3) * certB ^ ((n - 1) / 3) * 9) + 3 * (↑n * (max |l - 1| |h - 1| + δ) * M ^ n) * δ) + κ ^ 2 * (↑(Fintype.card ι) * 9) * (certA ^ ((n - 2) % 3) * certB ^ ((n - 2) / 3))
  · rw [← er, abs_le] at this
    --> this : -err ≤ trp S j n - rq S j ψ ^ n ∧ trp S j n - rq S j ψ ^ n ≤ err
    constructor <;> linarith only [this, pow_le_pow_left₀ r0 r1 n, pow_le_pow_left₀ r3 r2 n]
  --> ⊢ frob S ≤ ↑(Fintype.card ι) * 9
  · rw [← nsmul_eq_mul]; refine sum_le_card_nsmul _ _ _ fun a _ => ?_
    --> a : ι;  x✝ : a ∈ univ  ⊢ n2 (S a) ≤ 9
    have := n2_le (k0 (Pi.single a 1))
    --> this : n2 (mv S (Pi.single a 1)) ≤ (3 * nr (Pi.single a 1)) ^ 2
    norm_num [nr, n2, mv, Pi.single_apply, hS _ a] at this; /-> this : ∑ x, S a x ^ 2 ≤ 9 -/ exact this
end DS

end
end

section -- D.Lay

/-! Layer operators given by hidden spins, their products, and their traces as two-dimensional networks. -/
noncomputable section
namespace DS
open Finset Matrix
set_option maxHeartbeats 400000
variable {Q Q' U : Type} [Fintype Q] [Fintype Q'] [Fintype U] [DecidableEq U] (Lx Ly : ℕ) [NeZero Lx] [NeZero Ly]

abbrev Pl := Fin Ly × Fin Lx
def Zs (w : Pl Lx Ly → Q → ℝ) (E E' : Q → Q → ℝ) : ℝ :=
  ∑ s : Pl Lx Ly → Q, ∏ v, w v (s v) * E (s v) (s (v.1, v.2 + 1)) * E' (s v) (s (v.1 + 1, v.2))
def Bten (w : Q → ℝ) (H : Q → U → ℝ) (τ : Q → Q) (u d l r : U) : ℝ := ∑ s, w s * H (τ s) u * H (τ s) d * H s l * H s r
def ZB (B : U → U → U → U → ℝ) (j : U → ℝ) : ℝ := trp (mpo Lx B j) (tp (Fin Lx) j) Ly

lemma Bten_D4 {w : Q → ℝ} (H : Q → U → ℝ) {τ : Q → Q} (h : Function.Involutive τ) (hw : ∀ s, w (τ s) = w s) : D4 (Bten w H τ) :=
  ⟨fun u d l r => by sums [Bten], fun u d l r => by rw [Bten, ← h.bijective.sum_comp]; /-> ⊢ ∑ i, w (τ i) * H (τ (τ i)) u * H (τ (τ i)) d * H (τ i) l * H (τ i) r = Bten w H τ l r u d -/ sums [Bten, hw, h _]⟩
lemma ZB_eq (w : Q → ℝ) (H : Q → U → ℝ) (τ : Q → Q) (j : U → ℝ) :
    ZB Lx Ly (Bten w H τ) j = Zs Lx Ly (fun _ => w) (fun s t => jd j (H s) (H t)) fun s t => jd j (H (τ s)) (H (τ t)) := by
  rw [ZB, trp_ring]
  --> ⊢ (ring fun x a b => mpo Lx (Bten w H τ) j a b * tp (Fin Lx) j b) = …
  convert (ring_spin (fun (_ : Fin Ly) (s : Fin Lx → Q) => ∏ x, w (s x) * jd j (H (s x)) (H (s (x + 1))))
    (fun s (u : Fin Lx → U) => ∏ x, H (τ (s x)) (u x)) (tp _ j)).symm using 1
  --> ⊢ … = ring fun i l r => (∑ s, ((∏ x, w (s x) * jd j (H (s x)) (H (s (x + 1)))) * ∏ x, H (τ (s x)) (l x)) * ∏ x, H (τ (s x)) (r x)) * tp (Fin Lx) j r
  · congr! 5 with _ u d
    --> x✝ : Fin Ly;  u d : Fin Lx → U
    --> ⊢ mpo Lx (Bten w H τ) j u d = ∑ s, (… * ∏ x, H (τ (s x)) (u x)) * ∏ x, H (τ (s x)) (d x)
    refine (ring_spin (fun x s => w s * H (τ s) (u x) * H (τ s) (d x)) H j).symm.trans ?_
    --> ⊢ (ring fun i s t => w s * H (τ s) (u i) * H (τ s) (d i) * jd j (H s) (H t)) = …
    sums [ring, prod_mul_distrib]
  --> ⊢ (Zs Lx Ly (fun x => w) (fun s t => jd j (H s) (H t)) fun s t => jd j (H (τ s)) (H (τ t))) = ring fun i s t => (∏ x, w (s x) * jd j (H (s x)) (H (s (x + 1)))) * jd (tp (Fin Lx) j) (fun u => ∏ x, H (τ (s x)) (u x)) fun u => ∏ x, H (τ (t x)) (u x)
  · rw [ring, ← (Equiv.curry _ _ _).sum_comp]; under s
    --> s : Pl Lx Ly → Q;  x✝ : s ∈ univ  ⊢ (long)
    rw [Fintype.prod_prod_type]; under y
    --> y : Fin Ly;  x✝ : y ∈ univ  ⊢ (long)
    rw [prod_mul_distrib]; congr 1
    --> ⊢ ∏ x, (fun s t => jd j (H (τ s)) (H (τ t))) (s (y, x)) (s ((y, x).1 + 1, (y, x).2)) = jd (tp (Fin Lx) j) (fun u => ∏ x, H (τ ((Equiv.curry (Fin Ly) (Fin Lx) Q) s y x)) (u x)) fun u => ∏ x, H (τ ((Equiv.curry (Fin Ly) (Fin Lx) Q) s (y + 1) x)) (u x)
    simp only [jd, Fintype.prod_sum, tp, prod_mul_distrib]; /-> ⊢ ∑ x, ((∏ x_1, j (x x_1)) * ∏ x_1, H (τ (s (y, x_1))) (x x_1)) * ∏ x_1, H (τ (s (y + 1, x_1))) (x x_1) = ∑ i, ((∏ i_1, j (i i_1)) * ∏ x, H … (i x)) * ∏ x, H … (i x) -/ rfl
lemma Zs_sum (w : Pl Lx Ly → U → Q → ℝ) (E E') :
    Zs Lx Ly (fun v s => ∑ p, w v p s) E E' = ∑ p : Pl Lx Ly → U, Zs Lx Ly (fun v => w v (p v)) E E' := by
  sums [Zs, Fintype.prod_sum]
lemma Zs_smul (w : Pl Lx Ly → Q → ℝ) (c : Pl Lx Ly → ℝ) (E E') :
    Zs Lx Ly (fun v s => w v s * c v) E E' = Zs Lx Ly w E E' * ∏ v, c v := by sums [Zs, prod_mul_distrib]

@[ext] structure Lay where
  (q n : ℕ) (w : ℕ → ℕ → ℕ → ℝ) (H : ℕ → ℕ → ℝ) (τ : ℕ → ℕ) (j : ℕ → ℝ)
def jr (n : ℕ) (j x y : ℕ → ℝ) : ℝ := ∑ l ∈ range n, j l * x l * y l
def Lay.E (a : Lay) (s t : ℕ) : ℝ := jr a.n a.j (a.H s) (a.H t)
def Lay.Z (a : Lay) (w : Pl Lx Ly → Fin a.q → ℝ) : ℝ := Zs Lx Ly w (fun s t => a.E s t) fun s t => a.E (a.τ s) (a.τ t)
def Lay.op (a : Lay) : Matrix (Pl Lx Ly → Fin 3) (Pl Lx Ly → Fin 3) ℝ := of fun p p' => a.Z Lx Ly fun v s => a.w s (p v) (p' v)
def Lay.ok (a : Lay) : Prop := ∀ s < a.q, a.τ s < a.q ∧ a.τ (a.τ s) = s ∧ ∀ p < 3, ∀ p' < 3, a.w (a.τ s) p p' = a.w s p p'
abbrev Lay.mul (a b : Lay) : Lay := ⟨a.q * b.q, a.n * b.n, fun s p p' => ∑ m ∈ range 3, a.w (s / b.q) p m * b.w (s % b.q) m p',
  fun s l => a.H (s / b.q) (l / b.n) * b.H (s % b.q) (l % b.n), fun s => b.τ (s % b.q) + a.τ (s / b.q) * b.q,
  fun l => a.j (l / b.n) * b.j (l % b.n)⟩
abbrev Lay.one : Lay := ⟨1, 1, fun _ p p' => if p = p' then 1 else 0, fun _ _ => 1, fun _ => 0, fun _ => 1⟩

lemma Lay.ok_one : Lay.one.ok := by simp [ok]
lemma Lay.ok.mul {a b : Lay} (ha : a.ok) (hb : b.ok) : (a.mul b).ok := fun s hs => by
  --> ⊢ (a.mul b).τ s < (a.mul b).q ∧ (a.mul b).τ ((a.mul b).τ s) = s ∧ ∀ p < 3, ∀ p' < 3, (a.mul b).w ((a.mul b).τ s) p p' = (a.mul b).w s p p'
  have b0 := Nat.pos_of_lt_mul_left hs
  --> b0 : 0 < b.q
  obtain ⟨a1, a2, a3⟩ := ha _ ((Nat.div_lt_iff_lt_mul b0).2 hs)
  --> a1 : a.τ (s / b.q) < a.q;  a2 : a.τ (a.τ (s / b.q)) = s / b.q
  --> a3 : ∀ p < 3, ∀ p' < 3, a.w (a.τ (s / b.q)) p p' = a.w (s / b.q) p p'
  obtain ⟨b1, b2, b3⟩ := hb _ (Nat.mod_lt s b0)
  --> b1 : b.τ (s % b.q) < b.q;  b2 : b.τ (b.τ (s % b.q)) = s % b.q
  --> b3 : ∀ p < 3, ∀ p' < 3, b.w (b.τ (s % b.q)) p p' = b.w (s % b.q) p p'
  simp only [Nat.add_mul_mod_self_right, Nat.add_mul_div_right _ _ b0, Nat.mod_eq_of_lt b1, Nat.div_eq_of_lt b1, zero_add, a2, b2]
  --> ⊢ b.τ (s % b.q) + a.τ (s / b.q) * b.q < a.q * b.q ∧ s % b.q + s / b.q * b.q = s ∧ ∀ p < 3, ∀ p' < 3, ∑ x ∈ range 3, a.w (a.τ (s / b.q)) p x * b.w (b.τ (s % b.q)) x p' = ∑ m ∈ range 3, a.w (s / b.q) p m * b.w (s % b.q) m p'
  exact ⟨by nlinarith, Nat.mod_add_div' .., fun p hp p' hp' => sum_congr rfl fun m hm => by
    --> p : ℕ;  hp : p < 3;  p' : ℕ;  hp' : p' < 3;  m : ℕ;  hm : m ∈ range 3
    --> ⊢ a.w (a.τ (s / b.q)) p m * b.w (b.τ (s % b.q)) m p' = a.w (s / b.q) p m * b.w (s % b.q) m p'
    rw [a3 p hp m (mem_range.1 hm), b3 m (mem_range.1 hm) p' hp']⟩
lemma Lay.op_one : Lay.one.op Lx Ly = 1 := by
  ext p p'; /-> p p' : Pl Lx Ly → Fin 3  ⊢ op Lx Ly one p p' = 1 p p' -/ simp [op, Z, Zs, E, jr, one_apply, prod_boole, funext_iff, Fin.val_inj]
lemma Lay.op_mul (a : Lay) {b : Lay} (hb : b.ok) : (a.mul b).op Lx Ly = a.op Lx Ly * b.op Lx Ly := by
  have e s t : (a.mul b).E s t = a.E (s / b.q) (t / b.q) * b.E (s % b.q) (t % b.q) := by
    simp only [E, jr, sum_range, sum_mul_sum]
    --> ⊢ ∑ i, a.j (↑i / b.n) * b.j (↑i % b.n) * (a.H (s / b.q) (↑i / b.n) * b.H (s % b.q) (↑i % b.n)) * (a.H (t / b.q) (↑i / b.n) * b.H (t % b.q) (↑i % b.n)) = ∑ i, ∑ j, a.j ↑i * a.H (s / b.q) ↑i * a.H (t / b.q) ↑i * (b.j ↑j * b.H (s % b.q) ↑j * b.H (t % b.q) ↑j)
    rw [← Fintype.sum_prod_type', ← finProdFinEquiv.symm.sum_comp]; under l; simp; /-> l : Fin (a.n * b.n);  x✝ : l ∈ univ  ⊢ a.j (↑l / b.n) * b.j (↑l % b.n) * (a.H (s / b.q) (↑l / b.n) * b.H (s % b.q) (↑l % b.n)) * (a.H (t / b.q) (↑l / b.n) * b.H (t % b.q) (↑l % b.n)) = a.j (↑l / b.n) * a.H (s / b.q) (↑l / b.n) * a.H (t / b.q) (↑l / b.n) * (b.j (↑l % b.n) * b.H (s % b.q) (↑l % b.n) * b.H (t % b.q) (↑l % b.n)) -/ ring
  ext p p'
  --> p p' : Pl Lx Ly → Fin 3  ⊢ op Lx Ly (a.mul b) p p' = (op Lx Ly a * op Lx Ly b) p p'
  simp only [op, Z, mul_apply, of_apply, e, sum_range]
  rw [Zs_sum]; under m
  --> m : Pl Lx Ly → Fin 3;  x✝ : m ∈ univ  ⊢ (long)
  simp only [Zs, sum_mul_sum, ← prod_mul_distrib]
  rw [← Fintype.sum_prod_type']
  refine Fintype.sum_equiv ((Equiv.arrowCongr (.refl _) finProdFinEquiv.symm).trans (Equiv.arrowProdEquivProdArrow _ _ _)) _ _ fun s => ?_
  --> s : Pl Lx Ly → Fin (a.q * b.q)  ⊢ (long)
  under v
  --> v : Pl Lx Ly;  x✝ : v ∈ univ  ⊢ (long)
  have b0 := Nat.pos_of_lt_mul_left (s v).2
  --> b0 : 0 < b.q  ⊢ (long)
  have b1 s := (hb _ (Nat.mod_lt s b0)).1
  --> b1 : ∀ (s : ℕ), b.τ (s % b.q) < b.q  ⊢ (long)
  simp [Nat.add_mul_div_right _ _ b0, Nat.mod_eq_of_lt (b1 _), Nat.div_eq_of_lt (b1 _)]; ring

lemma Lay.trace (a : Lay) (z : ℝ) (H : ℕ → U → ℝ) (j : U → ℝ) (τ : Fin a.q → Fin a.q) (hτ : ∀ s, τ s = a.τ s)
    (h : ∀ s t : Fin a.q, jd j (H s) (H t) = a.E s t) :
    ZB Lx Ly (Bten (fun s : Fin a.q => (∑ p ∈ range 3, a.w s p p) * z) (H ·) τ) j = (a.op Lx Ly).trace * z ^ (Ly * Lx) := by
  rw [ZB_eq, Zs_smul]; simp only [h]; simp only [sum_range, hτ]; rw [Zs_sum]; /-> ⊢ (∑ p, Zs Lx Ly (fun v s => a.w ↑s ↑(p v) ↑(p v)) (fun s t => a.E ↑s ↑t) fun s t => a.E (a.τ ↑s) (a.τ ↑t)) * ∏ v, z = (op Lx Ly a).trace * z ^ (Ly * Lx) -/ simp [Matrix.trace, op, Z]

/-- A product of reflections, in accumulated form, preserves the form. -/
lemma reflect (n m : ℕ) (j : ℕ → ℝ) (H v c : ℕ → ℕ → ℝ)
    (q : ℕ) (h : ∀ s : Fin q, ∀ i < m, c s i = -2 * (jr n j (H s) (v i) + ∑ k ∈ range i, c s k * jr n j (v k) (v i)) / jr n j (v i) (v i)) (s t : Fin q) :
    jr n j (fun l => H s l + ∑ k ∈ range m, c s k * v k l) (fun l => H t l + ∑ k ∈ range m, c t k * v k l) = jr n j (H s) (H t) := by
  induction m with
  --> h : ∀ (s : Fin q), ∀ i < 0, …
  --> ⊢ (jr n j (fun l => H (↑s) l + ∑ k ∈ range 0, c (↑s) k * v k l) fun l => H (↑t) l + ∑ k ∈ range 0, c (↑t) k * v k l) = jr n j (H ↑s) (H ↑t)
  | zero => simp
  | succ m ih =>
    --> ih : (∀ (s : Fin q), ∀ i < m, c (↑s) i = -2 * (jr n j (H ↑s) (v i) + ∑ k ∈ range i, c (↑s) k * jr n j (v k) (v i)) / jr n j (v i) (v i)) → (jr n j (fun l => H (↑s) l + ∑ k ∈ range m, c (↑s) k * v k l) fun l => H (↑t) l + ∑ k ∈ range m, c (↑t) k * v k l) = jr n j (H ↑s) (H ↑t)
    --> h : ∀ (s : Fin q), ∀ i < m + 1, …
    --> ⊢ (jr n j (fun l => H (↑s) l + ∑ k ∈ range (m + 1), c (↑s) k * v k l) fun l => H (↑t) l + ∑ k ∈ range (m + 1), c (↑t) k * v k l) = jr n j (H ↑s) (H ↑t)
    have e1 (x y v : ℕ → ℝ) a b : jr n j (fun l => x l + a * v l) (fun l => y l + b * v l) =
      jr n j x y + a * jr n j y v + b * jr n j x v + a * b * jr n j v v := by sums [jr, ← sum_add_distrib]
    have e2 s : jr n j (fun l => H s l + ∑ k ∈ range m, c s k * v k l) (v m) =
        jr n j (H s) (v m) + ∑ k ∈ range m, c s k * jr n j (v k) (v m) := by
      simp only [jr, mul_add, add_mul, sum_add_distrib]; congr 1; /-> ⊢ ∑ x ∈ range n, (j x * ∑ k ∈ range m, c s k * v k x) * v m x = ∑ k ∈ range m, c s k * ∑ l ∈ range n, j l * v k l * v m l -/ sums []
    simp only [sum_range_succ, ← add_assoc]
    --> ⊢ (jr n j (fun l => H (↑s) l + ∑ k ∈ range m, c (↑s) k * v k l + c (↑s) m * v m l) fun l => H (↑t) l + ∑ k ∈ range m, c (↑t) k * v k l + c (↑t) m * v m l) = jr n j (H ↑s) (H ↑t)
    rw [e1, ih fun s i k => h s i (by omega), e2, e2, h s m (by simp), h t m (by simp)]
    by_cases h0 : jr n j (v m) (v m) = 0
    --> h0 : jr n j (v m) (v m) = 0  ⊢ (long)
    · simp [h0]
    --> h0 : ¬jr n j (v m) (v m) = 0  ⊢ (long)
    · field_simp; ring

def mix (σ : ℕ → ℕ) (x : ℕ → ℝ) (l : ℕ) : ℝ := if σ l = l then x l else (if l < σ l then x (σ l) + x l else x (σ l) - x l) / √2
lemma jr_perm {n : ℕ} {σ σ' : ℕ → ℕ} (h : ∀ l < n, σ l < n ∧ σ' (σ l) = l) (f : ℕ → ℝ) : ∑ l ∈ range n, f (σ l) = ∑ l ∈ range n, f l := by
  simp only [sum_range]
  --> ⊢ ∑ i, f (σ ↑i) = ∑ i, f ↑i
  refine Function.Bijective.sum_comp (e := fun l : Fin n => (⟨σ l, (h l l.2).1⟩ : Fin n)) (Finite.injective_iff_bijective.1 ?_) (f ·)
  --> ⊢ Function.Injective fun l => ⟨σ ↑l, ⋯⟩
  intro a b e; ext; /-> a b : Fin n;  e : (fun l => ⟨σ ↑l, ⋯⟩) a = (fun l => ⟨σ ↑l, ⋯⟩) b  ⊢ ↑a = ↑b -/ rw [← (h a a.2).2, Fin.mk.inj e, (h b b.2).2]
lemma jr_mix {n : ℕ} {σ : ℕ → ℕ} {j : ℕ → ℝ} (h : ∀ l < n, σ l < n ∧ σ (σ l) = l) (hj : ∀ l < n, j (σ l) = j l) (x y) :
    jr n j (mix σ x) (mix σ y) = jr n j x y := by
  have e x y : 2 * jr n j x y = ∑ l ∈ range n, (j l * x l * y l + j (σ l) * x (σ l) * y (σ l)) := by
    rw [sum_add_distrib, jr_perm h fun l => j l * x l * y l, two_mul, jr]
  apply mul_left_cancel₀ two_ne_zero
  --> ⊢ 2 * jr n j (mix σ x) (mix σ y) = 2 * jr n j x y
  rw [e, e]; refine sum_congr rfl fun l hl => ?_
  --> l : ℕ;  hl : l ∈ range n
  --> ⊢ j l * mix σ x l * mix σ y l + j (σ l) * mix σ x (σ l) * mix σ y (σ l) = j l * x l * y l + j (σ l) * x (σ l) * y (σ l)
  rw [mem_range] at hl
  --> hl : l < n
  simp only [mix, h l hl, hj l hl]
  --> ⊢ (((j l * if σ l = l then x l else (if l < σ l then x (σ l) + x l else x (σ l) - x l) / √2) * if σ l = l then y l else (if l < σ l then y (σ l) + y l else y (σ l) - y l) / √2) + (j l * if l = σ l then x (σ l) else (if σ l < l then x l + x (σ l) else x l - x (σ l)) / √2) * if l = σ l then y (σ l) else (if σ l < l then y l + y (σ l) else y l - y (σ l)) / √2) = j l * x l * y l + j l * x (σ l) * y (σ l)
  split_ifs <;> first | omega | rfl | (field_simp; rw [Real.sq_sqrt zero_le_two]; ring)

def J3 (p : ℕ) : ℝ := if p = 2 then -1 else 1
def M0 (s t : Fin 3) : ℝ := if ¬(s = 0 ∧ t = 2) ∧ ¬(s = 2 ∧ t = 0) then 1 else 0
def jP : (Pl Lx Ly → Fin 3) → ℝ := tp _ fun p : Fin 3 => J3 p
lemma sgn_jP : Sgn (jP Lx Ly) := Sgn.tp fun p => by simp [J3]
abbrev Lay.set (a : Lay) (w : ℕ → ℕ → ℕ → ℝ) : Lay := {a with w}
lemma Lay.op_J (a : Lay) : (a.set fun s p p' => a.w s p p' * J3 p').op Lx Ly = a.op Lx Ly * diagonal (jP Lx Ly) := by
  ext p p'; rw [mul_diagonal]; simp only [op, Z, of_apply, Zs_smul]; /-> p p' : Pl Lx Ly → Fin 3  ⊢ (Zs Lx Ly (fun v s => a.w ↑s ↑(p v) ↑(p' v)) (fun s t => ….E ↑s ↑t) fun s t => (a.set fun s p p' => a.w s p p' * J3 p').E (a.τ ↑s) (a.τ ↑t)) * ∏ v, J3 ↑(p' v) = (Zs Lx Ly (fun v s => a.w ↑s ↑(p v) ↑(p' v)) (fun s t => a.E ↑s ↑t) fun s t => a.E (a.τ ↑s) (a.τ ↑t)) * jP Lx Ly p' -/ rfl
lemma Lay.op_peps (a : Lay) (w : ℕ → ℕ → ℝ) : ∃ ψ,
    (a.set fun s p p' => w s p * if p' = 0 then 1 else 0).op Lx Ly = vecMulVec ψ (Pi.single 0 1) := by
  refine ⟨fun p => a.Z Lx Ly fun v s => w s (p v), ?_⟩
  --> ⊢ … = vecMulVec (fun p => Z Lx Ly a fun v s => w ↑s ↑(p v)) (Pi.single 0 1)
  ext p p'; simp only [op, Z, of_apply, Zs_smul]
  --> p p' : Pl Lx Ly → Fin 3
  --> ⊢ ((Zs Lx Ly (fun v s => w ↑s ↑(p v)) (fun s t => ….E ↑s ↑t) fun s t => (a.set fun s p p' => w s p * if p' = 0 then 1 else 0).E (a.τ ↑s) (a.τ ↑t)) * ∏ v, if ↑(p' v) = 0 then 1 else 0) = vecMulVec (fun p => Zs Lx Ly (fun v s => w ↑s ↑(p v)) (fun s t => a.E ↑s ↑t) fun s t => a.E (a.τ ↑s) (a.τ ↑t)) (Pi.single 0 1) p p'
  simp [vecMulVec_apply, prod_boole, Pi.single_apply, funext_iff]; /-> ⊢ (if ∀ (a : Fin Ly) (b : Fin Lx), p' (a, b) = 0 then Zs Lx Ly (fun v s => w ↑s ↑(p v)) (fun s t => (a.set fun s p p' => if p' = 0 then w s p else 0).E ↑s ↑t) fun s t => (a.set fun s p p' => if p' = 0 then w s p else 0).E (a.τ ↑s) (a.τ ↑t) else 0) = if ∀ (a : Fin Ly) (b : Fin Lx), p' (a, b) = 0 then … else 0 -/ rfl

lemma Lay.three (n : ℕ) [NeZero n] (z : ℝ) (R H : ℕ → ℕ → ℝ) (hR : ∀ s t : Fin 3, jr 3 J3 (R s) (R t) = M0 s t)
    (hH : ∀ s t : Fin 3, jr 3 J3 (H s) (H t) = M0 s t) : ∃ S, op Lx Ly ⟨3, 3, fun s p p' => z * J3 s * (R s p * R s p'), H, fun s => s, J3⟩ = of S ∧
    Sym S ∧ trp S (jP Lx Ly) n = z ^ (n * (Ly * Lx)) * ∑ s : Fin n × Pl Lx Ly → Fin 3, ∏ v, J3 (s v) *
      (M0 (s v) (s (v + (0, 0, 1))) * M0 (s v) (s (v + (0, 1, 0))) * M0 (s v) (s (v + (1, 0, 0)))) := by
  refine ⟨_, rfl, fun p p' => by simp only [mul_comm (R _ (p _))], ?_⟩
  --> ⊢ trp (fun p p' => Z Lx Ly … fun v s => { q := 3, n := 3, w := fun s p p' => z * J3 s * (R s p * R s p'), H := H, τ := fun s => s, j := J3 }.w ↑s ↑(p v) ↑(p' v)) (jP Lx Ly) n = …
  rw [trp_ring]
  --> ⊢ (ring fun x a b => (Z Lx Ly … fun v s => … ↑s ↑(a v) ↑(b v)) * jP Lx Ly b) = …
  convert (ring_spin (fun (_ : Fin n) (s : Pl Lx Ly → Fin 3) => ∏ v, z * J3 (s v) * M0 (s v) (s (v.1, v.2 + 1)) * M0 (s v) (s (v.1 + 1, v.2)))
    (fun s (u : Pl Lx Ly → Fin 3) => ∏ x, R (s x) (u x)) (jP Lx Ly)).symm using 1
  --> ⊢ … = ring fun i l r => (∑ s, ((∏ v, z * J3 ↑(s v) * M0 (s v) (s (v.1, v.2 + 1)) * M0 (s v) (s (v.1 + 1, v.2))) * ∏ x, R ↑(s x) ↑(l x)) * ∏ x, R ↑(s x) ↑(r x)) * jP Lx Ly r
  · congr! 5 with _ u d
    --> x✝ : Fin n;  u d : Pl Lx Ly → Fin 3
    --> ⊢ (Z Lx Ly … fun v s => … ↑s ↑(u v) ↑(d v)) = ∑ s, (… * ∏ x, R ↑(s x) ↑(u x)) * ∏ x, R ↑(s x) ↑(d x)
    sums [Z, Zs, E, hH, prod_mul_distrib]
  --> ⊢ … = ring fun i s t => (∏ v, z * J3 ↑(s v) * M0 (s v) (s (v.1, v.2 + 1)) * M0 (s v) (s (v.1 + 1, v.2))) * jd (jP Lx Ly) (fun u => ∏ x, R ↑(s x) ↑(u x)) fun u => ∏ x, R ↑(t x) ↑(u x)
  · have e (s t : Pl Lx Ly → Fin 3) : jd (jP Lx Ly) (fun u => ∏ x, R (s x) (u x)) (fun u => ∏ x, R (t x) (u x)) = ∏ x, M0 (s x) (t x) := by
      simp only [← hR, jr, sum_range, Fintype.prod_sum, prod_mul_distrib]; /-> ⊢ … = ∑ x, ((∏ x_1, J3 ↑(x x_1)) * ∏ x_1, R ↑(s x_1) ↑(x x_1)) * ∏ x_1, R ↑(t x_1) ↑(x x_1) -/ rfl
    rw [ring, ← (Equiv.curry _ _ _).sum_comp (κ := Fin n → Pl Lx Ly → Fin 3), mul_sum]; under s
    --> s : Fin n × Pl Lx Ly → Fin 3;  x✝ : s ∈ univ  ⊢ (long)
    rw [show z ^ (n * (Ly * Lx)) = ∏ _v : Fin n × Pl Lx Ly, z by simp, ← prod_mul_distrib, Fintype.prod_prod_type]; under y
    --> y : Fin n;  x✝ : y ∈ univ  ⊢ (long)
    rw [e, ← prod_mul_distrib]; under ⟨a, b⟩; simp; /-> x✝¹ : Pl Lx Ly;  a : Fin Ly;  b : Fin Lx;  x✝ : (a, b) ∈ univ  ⊢ z * (J3 ↑(s (y, a, b)) * (M0 (s (y, a, b)) (s (y, a, b + 1)) * M0 (s (y, a, b)) (s (y, a + 1, b)) * M0 (s (y, a, b)) (s (y + 1, a, b)))) = z * J3 ↑(s (y, a, b)) * M0 (s (y, a, b)) (s (y, a, b + 1)) * M0 (s (y, a, b)) (s (y, a + 1, b)) * M0 (s (y, a, b)) (s (y + 1, a, b)) -/ ring

variable {ι : Type} [Fintype ι] [DecidableEq ι]
def baseOp (S : ι → ι → ℝ) (ψ ξ : ι → ℝ) (o : ι) : ℕ → Matrix ι ι ℝ
  | 0 => vecMulVec ψ (Pi.single o 1) | 1 => vecMulVec (Pi.single o 1) ψ | 2 => vecMulVec ξ (Pi.single o 1)
  | 3 => vecMulVec (Pi.single o 1) ξ | _ => of S
def wordOf (k : ℕ) : List ℕ := [[7, 0], [7, 10, 0], [1, 0], [1, 10, 0], [7, 4, 10, 0], [5, 5, 5, 5, 5, 5], [11, 11, 5, 11, 11, 5],
  [3, 5, 5, 5, 2], [3, 11, 11, 5, 2], [3, 2], [3, 0]].getD k []
lemma nets_eq {S : ι → ι → ℝ} (hS : Sym S) (j ψ ξ : ι → ℝ) (o : ι) (k) (hk : k < 11) :
    ((wordOf k).map fun t => baseOp S ψ ξ o (t % 6) * if t < 6 then 1 else diagonal j).prod.trace = nets S j ψ ξ k := by
  have e1 x : of S *ᵥ x = mv S x := rfl
  have e2 x : diagonal j *ᵥ x = fun i => j i * x i := funext (mulVec_diagonal _ _)
  have e3 (x y : ι → ℝ) : (vecMulVec (Pi.single o 1) x *ᵥ y) o = ∑ i, x i * y i := by simp [vecMulVec_mulVec]; /-> ⊢ x ⬝ᵥ y = ∑ i, x i * y i -/ rfl
  have e4 j x : mv (S3 S j) x = tv S j (tv S j (mv S x)) := by ext; /-> ⊢ mv (S3 S j) x x✝ = tv S j (tv S j (mv S x)) x✝ -/ sums [S3, tv, mv]
  have e5 j : frob (S3 S j) = (of S * diagonal j * of S * diagonal j * of S * (of S * diagonal j * of S * diagonal j * of S)ᵀ).trace := by
    rw [show of S * diagonal j * of S * diagonal j * of S = of (S3 S j) by
      ext; simp only [mul_assoc, mul_apply (M := of S), diagonal_mul]; /-> e2 : ∀ (x : ι → ℝ), diagonal j✝¹ *ᵥ x = fun i => j✝¹ i * x i  ⊢ ∑ x, of S i✝ x * (j x * ∑ x_1, of S x x_1 * (j x_1 * of S x_1 j✝)) = of (S3 S j) i✝ j✝ -/ rfl]
    --> ⊢ frob (S3 S j) = (of (S3 S j) * (of (S3 S j))ᵀ).trace
    simp [frob, n2, trace, mul_apply, sq]
  have e6 : (of S)ᵀ = of S := by ext; /-> ⊢ (of S)ᵀ i✝ j✝ = of S i✝ j✝ -/ apply hS
  have e7 : diagonal (one ι) = 1 := diagonal_one
  interval_cases k <;> simp [wordOf, baseOp, nets, mul_assoc, mul_vecMulVec, ← mulVec_mulVec, e1, e2, e3, e4, e5, e6, e7, qf, bil_mv, tv, one, jd, n2, sq]
  --> hk : 0 < 11  ⊢ ∑ i, ψ i * (j i * ψ i) = ∑ x, j x * (ψ x * ψ x)
  · permsum
  --> hk : 1 < 11
  --> ⊢ ∑ i, ψ i * (j i * mv S (fun i => j i * ψ i) i) = ∑ i, j i * (ψ i * mv S (fun i => j i * ψ i) i)
  · permsum
  --> hk : 3 < 11  ⊢ ∑ i, ψ i * mv S (fun i => j i * ψ i) i = ∑ i, mv S (fun i => j i * ψ i) i * ψ i
  · permsum
  --> hk : 4 < 11
  --> ⊢ ∑ i, ψ i * (j i * mv S (mv S fun i => j i * ψ i) i) = ∑ i, mv S (fun i => j i * ψ i) i * mv S (fun i => j i * ψ i) i
  · rw [← bil_mv, hS.bil, bil_mv]; /-> ⊢ ∑ i, ψ i * (j i * mv S (mv S fun i => j i * ψ i) i) = ∑ i, j i * ψ i * mv S (mv S fun i => j i * ψ i) i -/ permsum
end DS

end
end

section -- D.Defs


/-! The tensors of one network, and what its check establishes. -/
noncomputable section
namespace DS
open Finset Numerics
set_option maxHeartbeats 400000

section
variable {Q U : Type} [Fintype Q] (p : U → ℕ) (w : Q → ℝ) (H : Q → U → ℝ) (τ : Q → Q)
/-- The part of `Bten` that is even under the mirror symmetry. -/
def Bev (u d l r : U) : ℝ := em (p u + p d + p l + p r) * Bten w H τ u d l r
lemma em_eq (c) : em c = (1 + (-1) ^ c) / 2 := by
  rw [neg_one_pow_eq_pow_mod_two, em]; /-> ⊢ (if c % 2 = 0 then 1 else 0) = (1 + (-1) ^ (c % 2)) / 2 -/ obtain h | h := c.mod_two_eq_zero_or_one <;> simp [h]
lemma Bev_eq : Bev p w H τ = Bten (fun s : Q × Fin 2 => w s.1 / 2) (fun s l => ((-1) ^ p l) ^ s.2.1 * H s.1 l) fun s => (τ s.1, s.2) := by
  ext; simp only [Bev, Bten, Fintype.sum_prod_type, mul_sum, em_eq]; under s; simp; /-> x✝⁴ x✝³ x✝² x✝¹ : U;  s : Q;  x✝ : s ∈ univ  ⊢ (1 + (-1) ^ (p x✝⁴ + p x✝³ + p x✝² + p x✝¹)) / 2 * (w s * H (τ s) x✝⁴ * H (τ s) x✝³ * H s x✝² * H s x✝¹) = w s / 2 * H (τ s) x✝⁴ * H (τ s) x✝³ * H s x✝² * H s x✝¹ + w s / 2 * ((-1) ^ p x✝⁴ * H (τ s) x✝⁴) * ((-1) ^ p x✝³ * H (τ s) x✝³) * ((-1) ^ p x✝² * H s x✝²) * ((-1) ^ p x✝¹ * H s x✝¹) -/ ring
lemma em_mod (a b) : em (a % 2 + b) = em (a + b) := by simp [em]
lemma em_congr {a b c} {x : ℝ} (h : c % 2 ≠ 0 → x = 0) (e : (a + b + c) % 2 = 0 := by omega) : em a * x = em b * x := by
  unfold em; /-> ⊢ (if a % 2 = 0 then 1 else 0) * x = (if b % 2 = 0 then 1 else 0) * x -/ split_ifs <;> first | rfl | rw [h (by omega), mul_zero, mul_zero]
end

class Ok (k : ℕ) : Prop where
  vac : vU k < nn k ∧ vX k < nx k ∧ vY k < ny k ∧ sU k (vU k) = 0 ∧ sX k (vX k) = 0
  inv : ∀ s < nq k, tau k s < nq k ∧ tau k (tau k s) = s ∧ wr k (tau k s) = wr k s
  core : cb k + cn k ≤ nx k ∧ muJ k ≠ 0 ∧ muS k ≠ 0
variable (k : ℕ) [ok : Ok k]
abbrev tU := Fin (nn k)
abbrev tX := Fin (nx k)
abbrev tY := Fin (ny k)
abbrev tQ := Fin (nq k)
abbrev Ten := tU k → tX k → tX k → ℝ
abbrev oU : tU k := ⟨vU k, ok.vac.1⟩
abbrev oX : tX k := ⟨vX k, ok.vac.2.1⟩
abbrev oY : tY k := ⟨vY k, ok.vac.2.2.1⟩
abbrev tw (s : tQ k) : tQ k := ⟨tau k s, (ok.inv s s.2).1⟩
abbrev z1 : Fin 1 := ⟨0, one_pos⟩
abbrev fmax {n} (a b : Fin n) : Fin n := ⟨max a.1 b.1, max_lt a.2 b.2⟩
abbrev fmin {n} (a b : Fin n) : Fin n := ⟨min a.1 b.1, min_lt_of_left_lt a.2⟩
abbrev f0 : Fin 2 := ⟨0, two_pos⟩
abbrev f1 : Fin 2 := ⟨1, one_lt_two⟩
abbrev fpar (c : ℕ) : Fin 2 := ⟨c % 2, Nat.mod_lt _ two_pos⟩
abbrev fdiv {n} (r : Fin (n * 2)) : Fin n := ⟨r / 2, by omega⟩
abbrev fmk {n} (s : Fin n) (p : Fin 2) : Fin (n * 2) := ⟨s * 2 + p, by omega⟩
abbrev wi (f : Fin (cn k)) : tX k := ⟨cb k + f, by have := ok.core; /-> this : cb k + cn k ≤ nx k ∧ muJ k ≠ 0 ∧ muS k ≠ 0  ⊢ cb k + ↑f < nx k -/ omega⟩
instance : NeZero (muJ k) := ⟨ok.core.2.1⟩
instance : NeZero (muS k) := ⟨ok.core.2.2⟩
abbrev pU (l : tU k) := par l (vU k)
abbrev pX (a : tX k) := par a (vX k)
abbrev pY (i : tY k) := par i (vY k)
def jU (l : tU k) : ℝ := sgn (sU k l)
def jX (a : tX k) : ℝ := sgn (sX k a)
def HH (s : tQ k) (l : tU k) : ℝ := Hr k s l
def wQ (s : tQ k) : ℝ := wr k s
def BB := Bev (pU k) (wQ k) (HH k) (tw k)
variable {k}
def fat (A : Ten k) (u : tU k) := pair (jU k) (BB k u) A
omit ok in lemma par_or (l) : pU k l = 0 ∨ pU k l = 1 := (ite_eq_or_eq ..).symm
lemma sgnU : Sgn (jU k) := fun _ => sgn_sq _
lemma sgnX : Sgn (jX k) := fun _ => sgn_sq _
@[simp] lemma jU_o : jU k (oU k) = 1 := if_pos ok.vac.2.2.2.1
@[simp] lemma jX_o : jX k (oX k) = 1 := if_pos ok.vac.2.2.2.2
lemma tw_tw (s) : tw k (tw k s) = s := Fin.ext (ok.inv s s.2).2.1
lemma wQ_tw (s) : wQ k (tw k s) = wQ k s := (ok.inv s s.2).2.2
lemma BB_D4 : D4 (BB k) := by rw [BB, Bev_eq]; /-> ⊢ D4 (Bten (fun s => wQ k s.1 / 2) (fun s l => ((-1) ^ pU k l) ^ ↑s.2 * HH k s.1 l) fun s => (tw k s.1, s.2)) -/ exact Bten_D4 _ (fun s => by simp [tw_tw]) (by simp [wQ_tw])
def Par (A : Ten k) : Prop := ∀ u a b, (pU k u + pX k a + pX k b) % 2 ≠ 0 → A u a b = 0
lemma sym_fat {A : Ten k} (h : ∀ u, Sym (A u)) (u) : Sym (fat A u) := Sym.pair (BB_D4.lr u) h _
omit ok in lemma tell_eq (i v) : tell k i v = v := rfl
lemma sqr_eq (X) : sqr X = dec X ^ 2 := rfl
lemma eye_eq {n} (a b : Fin n) : eye a b = if a = b then 1 else 0 := by simp [eye, Fin.val_inj]

variable (k)
def Gap1 {ι : Type} [Fintype ι] [DecidableEq ι] (S : ι → ι → ℝ) (o : ι) : Prop := Gap S o (cl k 9) (cl k 10 * cl k 10)
structure Pairs (A : Ten k) : Prop where
  sA : ∀ u, Sym (A u)
  fA : ∑ u, frob (A u) ≤ cl k 10
  fX : ∑ u, frob (fat A u) ≤ cl k 10
  A0 : Gap1 k (A (oU k)) (oX k)
  AA : Gap1 k (pair (one _) A A) (oX k, oX k)
  XA : Gap1 k (pair (one _) (fat A) A) ((oU k, oX k), oX k)
  XX : Gap1 k (pair (one _) (fat A) (fat A)) ((oU k, oX k), oU k, oX k)
  AJ : Gap1 k (pair (jU k) A A) (oX k, oX k)
  XJ : Gap1 k (pair (jU k) (fat A) A) ((oU k, oX k), oX k)
def Locs : Prop := ∃ G : ℕ → tU k → tU k → ℝ, G 0 = vacP (oU k) ∧ ∀ c < nG k, Psd (G c) ∧ G c (oU k) (oU k) = eye c 0 ∧
  ∀ (p q r : Fin 2) γ b, (γ ^ r.1) ^ 2 * bb k c (p + q) r ≤ b → Loc (BB k) (jU k) (oU k) (G c) (G (cnx k c (p + q) * r)) p q r γ b
def GapOk (A : Ten k) : Prop := Pairs k A ∧ FrobCert (BB k) (jU k) (oU k) Lx (cl k 11) (cl k 12) ∧ Locs k
end DS

end
end

section -- D.Gap

/-! What the checks of the gaps establish. -/
noncomputable section
namespace DS
open Finset Numerics
set_option maxHeartbeats 1000000
variable {k : ℕ} [ok : Ok k] {A : Ten k} {G : ℕ → tU k → tU k → ℝ} {Gt : ℕ → ℕ → ℕ → ℝ} {Kt : ℕ → ℕ → ℕ → ℕ → ℝ} {n : ℕ} {e e0 e1 e2 : ℝ}
  {ι : Type} [Fintype ι] [DecidableEq ι]

variable (k A G Gt) in
structure Cls (e : ℝ) : Prop where
  all : ∀ c (l u : tU k), Rp (Gt c l u) (G c l u) e
  gram : ∀ p q, gram A (oX k) p q = G (p + q)
  ex : ∀ c (l u : tU k), 3 ≤ c → Gt c l u = G c l u
  five : G 5 = vacP (oU k)
  mask : ∀ c, 3 < c → c ≠ 5 → blk (oU k) 1 1 (G c) = G c
  pure : ∀ c l u, (pU k l + pU k u) % 2 ≠ 0 → Gt c l u = 0
  pure2 : ∀ c l u, (pU k l + pU k u) % 2 ≠ 0 → G c l u = 0
lemma Cls.ap (h : Cls k A G Gt e) (c : Fin (nG k + 5)) (l u : tU k) : Rp (Gt c l u) (G c l u) e := h.all ..
def ga0 (A : Ten k) (l u) := 4 * (A l (oX k) (oX k) * A u (oX k) (oX k) / 4)
def ga1 (A : Ten k) (l u) := ∑ b, A l (oX k) b * A u (oX k) b - ga0 A l u
def ga2 (A : Ten k) (l u) := ∑ a, ∑ b, A l a b * A u a b - ga1 A l u - ga1 A l u - ga0 A l u
lemma cls_spec {G0 G1 G2 G' : ℕ → ℕ → ℝ} {G3} (sA : ∀ u, Sym (A u)) (pA : Par A) (h : Gt = T_cls k G0 G1 G' G3)
    (h' : G' = fun l u => if u ≤ l ∧ (par l (vU k) + par u (vU k)) % 2 = 0 then G2 l u else 0) (he : e = e0 + e1 + e2)
    (h0 : ∀ l u : tU k, Rp (G0 l u) (ga0 A l u) e0) (h1 : ∀ l u : tU k, Rp (G1 l u) (ga1 A l u) e1)
    (h2 : ∀ l u : tU k, Rp (G2 l u) (ga2 A l u) e2) : ∃ G, Cls k A G Gt e := by
  have a0 : gram A (oX k) 0 0 = ga0 A := by ext; simp [gram, ga0, mk0]; /-> x✝¹ x✝ : tU k  ⊢ A x✝¹ (oX k) (oX k) * A x✝ (oX k) (oX k) = 4 * (A x✝¹ (oX k) (oX k) * A x✝ (oX k) (oX k) / 4) -/ ring
  have a1 : gram A (oX k) 0 1 = ga1 A := by ext; rw [ga1, sum_split (oX k), ← a0]; /-> x✝¹ x✝ : tU k  ⊢ gram A (oX k) 0 1 x✝¹ x✝ = A x✝¹ (oX k) (oX k) * A x✝ (oX k) (oX k) + ∑ i, mk (oX k) 1 i * (A x✝¹ (oX k) i * A x✝ (oX k) i) - gram A (oX k) 0 0 x✝¹ x✝ -/ simp [gram, mk0]
  have a2 : gram A (oX k) 1 1 = ga2 A := by ext; simp [ga2, ← sum_gram A (oX k), gram_symm sA _ 1 0, a0, a1]; /-> x✝¹ x✝ : tU k  ⊢ gram A (oX k) 1 1 x✝¹ x✝ = ga0 A x✝¹ x✝ + ga1 A x✝¹ x✝ + (ga1 A x✝¹ x✝ + gram A (oX k) 1 1 x✝¹ x✝) - ga1 A x✝¹ x✝ - ga1 A x✝¹ x✝ - ga0 A x✝¹ x✝ -/ ring
  have := (h0 (oU k) (oU k)).nn; have := (h1 (oU k) (oU k)).nn; have := (h2 (oU k) (oU k)).nn
  --> this✝¹ : 0 ≤ e0;  this✝ : 0 ≤ e1;  this : 0 ≤ e2
  have z l u (h : (pU k l + pU k u) % 2 ≠ 0) : ga0 A l u = 0 ∧ ga1 A l u = 0 ∧ ga2 A l u = 0 := by
    have this a b : A l a b * A u a b = 0 := mul_eq_zero.2 (.imp (pA _ _ _) (pA _ _ _) (by omega))
    simp [ga0, ga1, ga2, this]
  have h3 l u (h : (pU k l + pU k u) % 2 = 0) : Rp (G' (max l u) (min l u)) (ga2 A l u) e2 := by
    obtain c | c := le_total u.1 l
    --> c : ↑u ≤ ↑l
    · simpa only [h', max_eq_left c, min_eq_right c, if_pos (And.intro c h)] using h2 l u
    --> c : ↑l ≤ ↑u
    · rw [add_comm] at h; simp only [h', max_eq_right c, min_eq_left c, if_pos (And.intro c h)]; /-> h : (pU k u + pU k l) % 2 = 0  ⊢ Rp (G2 ↑u ↑l) (ga2 A l u) e2 -/ exact (h2 u l).to (by sums [← a2, gram])
  subst h
  --> ⊢ ∃ G, Cls k A G (T_cls k G0 G1 G' G3) e
  refine ⟨fun c => if c < 3 then if c = 0 then ga0 A else if c = 1 then ga1 A else ga2 A else (T_cls k G0 G1 G' G3 c · ·), fun c l u => ?_,
    by simp [gram_symm sA _ 1 0, a0, a1, a2], fun c _ _ h => by simp [h.not_gt], ?_, fun c a b => ?_, fun _ _ _ h => if_neg h, fun c l u h => by simp only [T_cls, ite_apply, z l u h, if_neg h, ite_self]⟩
  --> c : ℕ;  l u : tU k
  --> ⊢ Rp (T_cls k G0 G1 G' G3 c ↑l ↑u) ((if c < 3 then if c = 0 then ga0 A else if c = 1 then ga1 A else ga2 A else fun x1 x2 => T_cls k G0 G1 G' G3 c ↑x1 ↑x2) l u) e
  · by_cases c3 : c < 3 <;> simp only [T_cls, c3, if_true, if_false]
    --> c3 : c < 3
    --> ⊢ Rp (if (par (↑l) (vU k) + par (↑u) (vU k)) % 2 = 0 then if c = 0 then G0 ↑l ↑u else if c = 1 then G1 ↑l ↑u else G' (max ↑l ↑u) (min ↑l ↑u) else 0) ((if c = 0 then ga0 A else if c = 1 then ga1 A else ga2 A) l u) e
    · by_cases h : (pU k l + pU k u) % 2 = 0
      --> h : (pU k l + pU k u) % 2 = 0
      · rw [if_pos h]; /-> ⊢ Rp (if c = 0 then G0 ↑l ↑u else …) … e -/ split_ifs <;> [apply (h0 l u).mono; apply (h1 l u).mono; apply (h3 l u h).mono] <;> linarith
      --> h : ¬(pU k l + pU k u) % 2 = 0
      · simp only [ite_apply, z l u h, if_neg h, ite_self]; /-> ⊢ Rp 0 0 e -/ exact (Rp.refl _).mono (by linarith)
    --> c3 : ¬c < 3
    --> ⊢ Rp (if (par (↑l) (vU k) + par (↑u) (vU k)) % 2 = 0 then if c = 3 then dec (G3 c ↑l ↑u) else if c = 5 then eye (↑l) (vU k) * eye (↑u) (vU k) else if ↑l = vU k ∨ ↑u = vU k then 0 else dec (G3 c ↑l ↑u) else 0) (if (par (↑l) (vU k) + par (↑u) (vU k)) % 2 = 0 then if c = 3 then dec (G3 c ↑l ↑u) else if c = 5 then eye (↑l) (vU k) * eye (↑u) (vU k) else if ↑l = vU k ∨ ↑u = vU k then 0 else dec (G3 c ↑l ↑u) else 0) e
    · exact (Rp.refl _).mono (by linarith)
  --> ⊢ (if 5 < 3 then if 5 = 0 then ga0 A else if 5 = 1 then ga1 A else ga2 A else fun x1 x2 => T_cls k G0 G1 G' G3 5 ↑x1 ↑x2) = vacP (oU k)
  · ext; simp [T_cls, vacP, blk, mk0, eye, Fin.ext_iff]; clear * -; /-> x✝¹ x✝ : tU k  ⊢ (par (↑x✝¹) (vU k) + par (↑x✝) (vU k)) % 2 = 1 → ↑x✝ = vU k → ¬↑x✝¹ = vU k -/ grind only
  --> c : ℕ;  a : 3 < c;  b : c ≠ 5
  --> ⊢ blk (oU k) 1 1 (if c < 3 then if c = 0 then ga0 A else if c = 1 then ga1 A else ga2 A else fun x1 x2 => T_cls k G0 G1 G' G3 c ↑x1 ↑x2) = if c < 3 then if c = 0 then ga0 A else if c = 1 then ga1 A else ga2 A else fun x1 x2 => T_cls k G0 G1 G' G3 c ↑x1 ↑x2
  · ext; simp [T_cls, blk, mk1, a.not_gt, a.ne', b, Fin.ext_iff]; clear * -; /-> x✝¹ x✝ : tU k  ⊢ (if (par (↑x✝¹) (vU k) + par (↑x✝) (vU k)) % 2 = 0 then if ↑x✝¹ = vU k ∨ ↑x✝ = vU k then 0 else if ↑x✝ = vU k then 0 else if ↑x✝¹ = vU k then 0 else dec (G3 c ↑x✝¹ ↑x✝) else 0) = if (par (↑x✝¹) (vU k) + par (↑x✝) (vU k)) % 2 = 0 then if ↑x✝¹ = vU k ∨ ↑x✝ = vU k then 0 else dec (G3 c ↑x✝¹ ↑x✝) else 0 -/ grind only

lemma kop_spin {Q : Type} [Fintype Q] (w : Q → ℝ) (H : Q → ι → ℝ) (τ j o p q G l u) {g : _ → _ → _ → ℝ} {f : _ → _ → ℝ}
    (hg : ∀ p s t, ∑ l, mk o p l * (H (τ s) l * H (τ t) l) = g p s t) (hf : ∀ s t, ∑ r, ∑ v, j r * H s r * G r v * (j v * H t v) = f s t) :
    Kop (Bten w H τ) j o p q G l u = ∑ s, ∑ t, w s * H s l * w t * H t u * g p s t * g q s t * f s t := by
  have e a b : bil G (fun r => Bten w H τ a b l r * j r) (fun r => Bten w H τ a b u r * j r) = ∑ s, ∑ t, w s * H s l * w t * H t u *
    H (τ s) a * H (τ s) b * H (τ t) a * H (τ t) b * f s t := by sums [bil, ← hf, Bten]
  sums [Kop, e, ← hg]
def hg0 (s) (p : Fin 2) (t) := em p * (HH k (tw k s) (oU k) * HH k (tw k t) (oU k) / 4)
def hg1 (s) (p : Fin 2) (t) := ((∑ l, em (p + pU k l) * HH k (tw k s) l * HH k (tw k t) l) / 4 + sgn 1 * hg0 s p t) / 2
def hk (G : tU k → tU k → ℝ) (s) (p : Fin 2) (t) := ∑ l, em (p + pU k l) * HH k s l * (jU k l * ∑ u, 0.25 * G l u * (jU k u * HH k t u))
def cnv (f g : tQ k → Fin 2 → tQ k → ℝ) (s) (p : ℕ) (t) := (f s (fpar (p + 0)) t * g s f0 t / 4 + f s (fpar (p + 1)) t * g s f1 t / 4) / 2
def kp (G : tU k → tU k → ℝ) (c : ℝ) (f g u l) := em (pU k l + pU k u) * ∑ s, wQ k s * HH k s l *
  ∑ t, cnv (fun s p t => c * cnv f g s p t) (hk G) (fdiv (fmk s (fpar (pU k u)))) (fmk s (fpar (pU k u))) t * (wQ k t * HH k t u)
variable (k G Kt) in
def KOk (e : ℝ) := ∀ c < nG k + 5, ∀ (p q : Fin 2) (l u : tU k), Rp (Kt c (p + q) l u) (Kop (BB k) (jU k) (oU k) p q (G c) l u) e
lemma kop_spec {Q0 Q1 Q2 : ℕ → ℕ → ℕ → ℕ} (pG : ∀ c l u, (pU k l + pU k u) % 2 ≠ 0 → G c l u = 0)
    (h : Kt = fun c a l u => 32 * dec (if a = 0 then Q0 c u l else if a = 1 then Q1 c u l else Q2 c u l))
    (h0 : ∀ (c : Fin (nG k + 5)) (l u : tU k), Ap (Q0 c l u) (kp (G c) 128 hg0 hg0 l u) e0)
    (h1 : ∀ (c : Fin (nG k + 5)) (l u : tU k), Ap (Q1 c l u) (kp (G c) 256 hg0 hg1 l u) e1)
    (h2 : ∀ (c : Fin (nG k + 5)) (l u : tU k), Ap (Q2 c l u) (kp (G c) 512 hg1 hg1 l u) e2) : KOk k G Kt (32 * max e0 (max e1 e2)) := by
  intro c hc p q l u
  --> c : ℕ;  hc : c < nG k + 5;  p q : Fin 2;  l u : tU k
  --> ⊢ Rp (Kt c (↑p + ↑q) ↑l ↑u) (Kop (BB k) (jU k) (oU k) p q (G c) l u) (32 * max e0 (max e1 e2))
  let g (p : Fin 2) (s : tQ k) i t := if p = 0 then 4 * hg0 s i t else 8 * hg1 s i t
  let F (f : tQ k → Fin 2 → tQ k → ℝ) (s t : tQ k × Fin 2) := f s.1 0 t.1 + (-1) ^ s.2.1 * (-1) ^ t.2.1 * f s.1 1 t.1
  have o : pU k (oU k) = 0 := if_neg (lt_irrefl _)
  have : Kop (BB k) (jU k) (oU k) p q (G c) l u = 32 * kp (G c) 8 (g p) (g q) u l := by
    rw [BB, Bev_eq, kop_spin (g := fun p => F (g p)) (f := fun s t => 4 * F (hk (G c)) s t)]
    --> ⊢ ∑ s, ∑ t, wQ k s.1 / 2 * (((-1) ^ pU k l) ^ ↑s.2 * HH k s.1 l) * (wQ k t.1 / 2) * (((-1) ^ pU k u) ^ ↑t.2 * HH k t.1 u) * F (g p) s t * F (g q) s t * (4 * F (hk (G c)) s t) = 32 * kp (G c) 8 (g p) (g q) u l
    · have e (s : tQ k) p : fdiv (fmk s p) = s := by ext; dsimp only; /-> ⊢ (↑s * 2 + ↑p) / 2 = ↑s -/ omega
      simp only [kp, e, cnv, F, Fintype.sum_prod_type, Fin.sum_univ_two, ← sum_add_distrib, mul_sum]; under s t
      --> s : tQ k;  x✝¹ : s ∈ univ;  t : tQ k;  x✝ : t ∈ univ  ⊢ (long)
      obtain a | a := par_or l <;> obtain b | b := par_or u <;> simp [a, b, em, fpar, add_assoc] <;> ring
    --> ⊢ ∀ (p : Fin 2) (s t : tQ k × Fin 2), ∑ l, mk (oU k) p l * (((-1) ^ pU k l) ^ ↑(tw k s.1, s.2).2 * HH k (tw k s.1, s.2).1 l * (((-1) ^ pU k l) ^ ↑(tw k t.1, t.2).2 * HH k (tw k t.1, t.2).1 l)) = F (g p) s t
    · intro p s t; refine .trans ?_ (congrFun₂ (congrArg F (a₁ := fun s (i : Fin 2) t => ∑ l, mk (oU k) p l * (em (i + pU k l) * HH k (tw k s) l * HH k (tw k t) l)) ?_) s t)
      --> s t : tQ k × Fin 2
      --> ⊢ … = F (fun s i t => ∑ l, mk (oU k) p l * (em (↑i + pU k l) * HH k (tw k s) l * HH k (tw k t) l)) s t
      · simp only [F, mul_sum, ← sum_add_distrib]; under l; /-> x✝ : l ∈ univ  ⊢ mk (oU k) p l * (((-1) ^ pU k l) ^ ↑s.2 * HH k (tw k s.1) l * (((-1) ^ pU k l) ^ ↑t.2 * HH k (tw k t.1) l)) = mk (oU k) p l * (em (↑0 + pU k l) * HH k (tw k s.1) l * HH k (tw k t.1) l) + (-1) ^ ↑s.2 * (-1) ^ ↑t.2 * (mk (oU k) p l * (em (↑1 + pU k l) * HH k (tw k s.1) l * HH k (tw k t.1) l)) -/ obtain a | a := par_or l <;> simp [a, em] <;> ring
      --> s t : tQ k × Fin 2
      --> ⊢ (fun s i t => ∑ l, mk (oU k) p l * (em (↑i + pU k l) * HH k (tw k s) l * HH k (tw k t) l)) = g p
      · ext; fin_cases p <;> simp only [g, hg1, hg0]
        --> x✝² x✝ : tQ k
        --> ⊢ ∑ x, mk (oU k) ⟨0, ⋯⟩ x * (em (↑x✝¹ + pU k x) * HH k (tw k x✝²) x * HH k (tw k x✝) x) = if ⟨0, ⋯⟩ = 0 then 4 * (em ↑x✝¹ * (HH k (tw k x✝²) (oU k) * HH k (tw k x✝) (oU k) / 4)) else 8 * (((∑ l, em (↑x✝¹ + pU k l) * HH k (tw k x✝²) l * HH k (tw k x✝) l) / 4 + sgn 1 * (em ↑x✝¹ * (HH k (tw k x✝²) (oU k) * HH k (tw k x✝) (oU k) / 4))) / 2)
        · simp [mk0, o]; /-> ⊢ em ↑x✝¹ * HH k (tw k x✝²) (oU k) * HH k (tw k x✝) (oU k) = … -/ ring
        --> x✝² x✝ : tQ k
        --> ⊢ ∑ x, mk (oU k) ⟨1, ⋯⟩ x * (em (↑x✝¹ + pU k x) * HH k (tw k x✝²) x * HH k (tw k x✝) x) = if ⟨1, ⋯⟩ = 0 then 4 * (em ↑x✝¹ * (HH k (tw k x✝²) (oU k) * HH k (tw k x✝) (oU k) / 4)) else 8 * (((∑ l, em (↑x✝¹ + pU k l) * HH k (tw k x✝²) l * HH k (tw k x✝) l) / 4 + sgn 1 * (em ↑x✝¹ * (HH k (tw k x✝²) (oU k) * HH k (tw k x✝) (oU k) / 4))) / 2)
        · rw [sum_split (oU k) fun l => em _ * _ * _]; simp [o, sgn]; /-> ⊢ ∑ x, mk (oU k) 1 x * … = 8 * (((em ↑x✝¹ * HH k (tw k x✝²) (oU k) * HH k (tw k x✝) (oU k) + ∑ i, mk (oU k) 1 i * (em (↑x✝¹ + pU k i) * HH k (tw k x✝²) i * HH k (tw k x✝) i)) / 4 + -…) / 2) -/ ring
    --> ⊢ ∀ (s t : tQ k × Fin 2), ∑ r, ∑ v, jU k r * (((-1) ^ pU k r) ^ ↑s.2 * HH k s.1 r) * G c r v * (jU k v * (((-1) ^ pU k v) ^ ↑t.2 * HH k t.1 v)) = 4 * F (hk (G c)) s t
    · intro s t; simp only [F, hk, mul_sum, ← sum_add_distrib]; under l u; have := pG c l u
      --> s t : tQ k × Fin 2;  x✝¹ : l ∈ univ;  x✝ : u ∈ univ;  this : (pU k l + pU k u) % 2 ≠ 0 → G c l u = 0
      --> ⊢ jU k l * (((-1) ^ pU k l) ^ ↑s.2 * HH k s.1 l) * G c l u * (jU k u * (((-1) ^ pU k u) ^ ↑t.2 * HH k t.1 u)) = 4 * (em (↑0 + pU k l) * HH k s.1 l * (jU k l * (0.25 * G c l u * (jU k u * HH k t.1 u))) + (-1) ^ ↑s.2 * (-1) ^ ↑t.2 * (em (↑1 + pU k l) * HH k s.1 l * (jU k l * (0.25 * G c l u * (jU k u * HH k t.1 u)))))
      obtain a | a := par_or l <;> obtain b | b := par_or u <;> simp [a, b] at this <;> simp [a, b, em, this] <;> ring
  have K {X x y e e'} (h : Ap X x e) (a : e ≤ e') (b : x = y) : Rp (32 * dec X) (32 * y) (32 * e') := by clear * - h a b; between [h.2.two]
  rw [this, h]; clear this; revert p q; simp only [Fin.forall_fin_two]
  refine ⟨⟨K (h0 ⟨c, hc⟩ u l) (by simp) ?_, K (h1 ⟨c, hc⟩ u l) (by simp) ?_⟩, K (h1 ⟨c, hc⟩ u l) (by simp) ?_, K (h2 ⟨c, hc⟩ u l) (by simp) ?_⟩ <;>
    unfold kp <;> congr 1 <;> under s <;> congr 1 <;> under t <;> congr 2 <;> ext _ p <;> fin_cases p <;> simp [cnv, g, fpar] <;> ring1

lemma qf_sub (M N : ι → ι → ℝ) (z) : qf (fun l u => M l u - N l u) z = qf M z - qf N z := by sums [qf, bil, ← sum_sub_distrib]
lemma qf_add (M N : ι → ι → ℝ) (z) : qf (fun l u => M l u + N l u) z = qf M z + qf N z := by sums [qf, bil, ← sum_add_distrib]
lemma qf_mul (c) (M : ι → ι → ℝ) (z) : qf (fun l u => c * M l u) z = c * qf M z := by sums [qf, bil]
lemma qf_sum (M : Fin 2 → ι → ι → ℝ) (z) : qf (fun l u => ∑ p, M p l u) z = ∑ p, qf (M p) z := by sums [qf, bil]
lemma qf_eye (z) : qf (fun l u : Fin n => eye l u) z = n2 z := by simp [qf, bil, eye_eq, n2, sq]
lemma abs_sgn (s) : |sgn s| = 1 := by unfold sgn; split_ifs <;> simp
lemma qf_near {M N : Fin n → Fin n → ℝ} (h : √(frob fun l u => M l u - e * eye l u - N l u) ≤ e) (z) : qf N z ≤ qf M z := by
  have := neg_le_of_abs_le ((csa z _).trans (mul_le_mul_of_nonneg_left (((opB_frob le_rfl).mono h).mv z) (nr_nn z)))
  --> this : -(nr z * (e * nr z)) ≤ ∑ i, z i * mv (fun l u => M l u - e * eye ↑l ↑u - N l u) z i
  rw [← bil_mv, ← qf, mul_left_comm, ← sq, nr_sq, qf_sub, qf_sub, qf_mul, qf_eye] at this; /-> this : -(e * n2 z) ≤ qf M z - e * n2 z - qf N z -/ linarith
lemma psd_spec {M N : ℕ → ℕ → ℝ} {L : Fin n → Fin n → ℝ} (h : ∀ l u : Fin n, Rp (N l u) (∑ j, L l j * L u j) e0)
    (c : √(∑ l ∈ range n, ∑ u ∈ range n, (if l = u then N l u - M l u + ULP * 2147483648 else N l u - M l u) ^ 2) + n * e0 ≤ ULP * 2147483648) : psd n M := fun z => by
  simp only [sum_range] at c ⊢
  --> c : √(∑ i, ∑ i_1, (if ↑i = ↑i_1 then N ↑i ↑i_1 - M ↑i ↑i_1 + ULP * 2147483648 else N ↑i ↑i_1 - M ↑i ↑i_1) ^ 2) + ↑n * e0 ≤ ULP * 2147483648
  --> ⊢ 0 ≤ ∑ i, ∑ i_1, z ↑i * M ↑i ↑i_1 * z ↑i_1
  refine le_trans ((n2_nn fun j => ∑ l, L l j * z l).trans_eq (by sums [qf, bil, n2, sq]))
    (qf_near (M := (M · ·)) (N := fun l u => ∑ j, L l j * L u j) (le_trans ?_ c) (z ·))
  --> ⊢ √(frob fun l u => M ↑l ↑u - ULP * 2147483648 * eye ↑l ↑u - ∑ j, L l j * L u j) ≤ √(∑ i, ∑ i_1, (if ↑i = ↑i_1 then N ↑i ↑i_1 - M ↑i ↑i_1 + ULP * 2147483648 else N ↑i ↑i_1 - M ↑i ↑i_1) ^ 2) + ↑n * e0
  obtain _ | n := n; /-> L : Fin 0 → Fin 0 → ℝ;  h : ∀ (l u : Fin 0), Rp (N ↑l ↑u) (∑ j, L l j * L u j) e0;  c : … + ↑0 * e0 ≤ ULP * 2147483648  ⊢ … ≤ … + ↑0 * e0 -/ simp [frob]
  --> L : Fin (n + 1) → Fin (n + 1) → ℝ;  h : ∀ (l u : Fin (n + 1)), Rp (N ↑l ↑u) (∑ j, L l j * L u j) e0
  --> c : … + ↑(n + 1) * e0 ≤ ULP * 2147483648  ⊢ … ≤ … + ↑(n + 1) * e0
  have := (h 0 0).nn
  --> this : 0 ≤ e0
  have t (x y : Fin (n + 1) × Fin (n + 1) → ℝ) : nr y ≤ nr x + nr fun i => x i + y i := by simpa [add_comm] using nr_lin (z := y) (fun i => x i + y i) x (-1)
  rw [frob_eq, ← Fintype.sum_prod_type']; refine (t _ _).trans (add_le_add le_rfl (nr_le (by pos) ?_))
  --> ⊢ (n2 fun i => (if ↑i.1 = ↑i.2 then N ↑i.1 ↑i.2 - M ↑i.1 ↑i.2 + ULP * 2147483648 else N ↑i.1 ↑i.2 - M ↑i.1 ↑i.2) + (M ↑i.1 ↑i.2 - ULP * 2147483648 * eye ↑i.1 ↑i.2 - ∑ j, L i.1 j * L i.2 j)) ≤ (↑(n + 1) * e0) ^ 2
  refine (sum_le_card_nsmul _ _ (e0 ^ 2) fun ⟨l, u⟩ _ => ?_).trans_eq (by simp; /-> ⊢ (↑n + 1) * (↑n + 1) * e0 ^ 2 = ((↑n + 1) * e0) ^ 2 -/ ring)
  --> x✝¹ : Fin (n + 1) × Fin (n + 1);  l u : Fin (n + 1);  x✝ : (l, u) ∈ univ
  --> ⊢ (fun i => …) (l, u) ^ 2 ≤ e0 ^ 2
  unfold eye; /-> ⊢ (fun i => … + (M ↑i.1 ↑i.2 - ULP * 2147483648 * ↑(if ↑i.1 = ↑i.2 then 1 else 0) - ∑ j, L i.1 j * L i.2 j)) (l, u) ^ 2 ≤ e0 ^ 2 -/ apply sq_le_sq' <;> dsimp only <;> split_ifs <;> push_cast <;> linarith only [(h l u).two]
lemma psd_use {v : ℕ} {M : ℕ → ℕ → ℝ} {N : Fin n → Fin n → ℝ} (h : psd n fun l u => if l = v ∨ u = v then eye l u else M l u - n * e * eye l u)
    (e0 : 0 ≤ e) (z : Fin n → ℝ) (hz : ∀ l, l.1 = v → z l = 0) (hN : ∀ l u : Fin n, Rp (M l u) (N l u) e) : 0 ≤ qf N z := by
  refine (h fun l => if h : l < n then z ⟨l, h⟩ else 0).trans (le_of_eq_of_le ?_
    (qf_near (e := n * e) (N := fun l u => M l u - n * e * eye l u) (Real.sqrt_le_iff.2 ⟨by pos, ?_⟩) z))
  --> ⊢ (∑ i ∈ range n, ∑ j ∈ range n, (if h : i < n then z ⟨i, h⟩ else 0) * (fun l u => if l = v ∨ u = v then eye l u else M l u - ↑n * e * eye l u) i j * if h : j < n then z ⟨j, h⟩ else 0) = qf (fun l u => M ↑l ↑u - ↑n * e * eye ↑l ↑u) z
  · simp only [sum_range]; under l u; have := And.intro (hz l) (hz u); simp; clear * - this; /-> l u : Fin n;  this : (↑l = v → z l = 0) ∧ (↑u = v → z u = 0)  ⊢ ↑l = v ∨ ↑u = v → (eye ↑l ↑u = M ↑l ↑u - ↑n * e * eye ↑l ↑u ∨ z l = 0) ∨ z u = 0 -/ grind only
  --> ⊢ (frob fun l u => N l u - ↑n * e * eye ↑l ↑u - (M ↑l ↑u - ↑n * e * eye ↑l ↑u)) ≤ (↑n * e) ^ 2
  · trans ∑ l : Fin n, ∑ u : Fin n, e ^ 2
    --> ⊢ (frob fun l u => N l u - ↑n * e * eye ↑l ↑u - (M ↑l ↑u - ↑n * e * eye ↑l ↑u)) ≤ ∑ l, ∑ u, e ^ 2
    · under l u; /-> l : Fin n;  x✝¹ : l ∈ univ;  u : Fin n;  x✝ : u ∈ univ  ⊢ (fun l u => N l u - ↑n * e * eye ↑l ↑u - (M ↑l ↑u - ↑n * e * eye ↑l ↑u)) l u ^ 2 ≤ e ^ 2 -/ nlinarith [(hN l u).two]
    --> ⊢ ∑ l, ∑ u, e ^ 2 ≤ (↑n * e) ^ 2
    · simp; /-> ⊢ ↑n * (↑n * e ^ 2) ≤ (↑n * e) ^ 2 -/ linarith
lemma qf_blk (o : ι) (M z) : qf (blk o 1 1 M) z = qf M (qq o z) := bil_blk ..
lemma qq_qq (o : ι) (z) : qq o (qq o z) = qq o z := by ext; /-> ⊢ qq o (qq o z) x✝ = qq o z x✝ -/ simp +contextual [qq, mk1]
lemma qq_zero (o : Fin n) (z) (l : Fin n) (h : l.1 = o) : qq o z l = 0 := by simp [qq, mk1, Fin.ext h]
lemma Cls.qq (h : Cls k A G Gt e) (c z) (a : 3 < c := by omega) (b : c ≠ 5 := by omega) : qf (G c) (qq (oU k) z) = qf (G c) z := by
  rw [← qf_blk, h.mask c a b]
lemma Rp.from {v x : ℝ} (h : Rp v x e) (c : ℝ) : Rp (c - v) (c - x) e := by between [h.two]
lemma psd_op {o : Fin n} {b : ℝ} {M : ℕ → ℕ → ℝ} {N : Fin n → Fin n → ℝ} (hN : ∀ l u : Fin n, Rp (M l u) (N l u) e) (sN : Sym N) (b0 : 0 ≤ b)
    (h : ∀ s < 2, psd n fun l u => if l = o ∨ u = o then eye l u else b * eye l u - sgn s * M l u - n * e * eye l u) : OpB (blk o 1 1 N) b := by
  refine opB_sym (sN.blk _ _) b0 fun z => ?_
  --> z : Fin n → ℝ  ⊢ |qf (blk o 1 1 N) z| ≤ b * n2 z
  have k s hs := psd_use (h s hs) (hN o o).nn _ (qq_zero o z) fun l u => ((hN l u).smul.mono (by rw [abs_sgn, one_mul])).from _
  --> k : ∀ s < 2, 0 ≤ qf (fun l u => b * eye ↑l ↑u - sgn s * N l u) (qq o z)
  simp only [qf_sub, qf_mul, qf_eye] at k
  --> k : ∀ s < 2, 0 ≤ b * n2 (qq o z) - sgn s * qf N (qq o z)
  have k0 := k 0; have k1 := k 1; simp [sgn] at k0 k1
  --> k0 : qf N (qq o z) ≤ b * n2 (qq o z);  k1 : 0 ≤ b * n2 (qq o z) + qf N (qq o z)
  rw [qf_blk, n2_split o]; /-> ⊢ |qf N (qq o z)| ≤ b * (z o ^ 2 + n2 (qq o z)) -/ between [mul_nonneg b0 (sq_nonneg (z o))]

lemma pmin_spec {x y a b c w i} (h : pmin x y a b c i = w) (k : w < 1000) :
    0 < w - x ∧ 0 < w - y ∧ 0 ≤ w ∧ a ^ 2 / (w - x) + b ^ 2 / (w - y) + c ≤ w := by
  fun_induction pmin x y a b c i with
  --> h : 1000 = w
  | case1 => linarith
  --> h✝ : ¬x✝ = 0
  --> p : 0 < ↑(1000 - x✝) / 1000 - x ∧ 0 < ↑(1000 - x✝) / 1000 - y ∧ a ^ 2 / (↑(1000 - x✝) / 1000 - x) + b ^ 2 / (↑(1000 - x✝) / 1000 - y) + c ≤ ↑(1000 - x✝) / 1000
  --> h : ↑(1000 - x✝) / 1000 = w
  | case2 _ _ p => subst h; /-> k : ↑(1000 - x✝) / 1000 < 1000  ⊢ 0 < ↑(1000 - x✝) / 1000 - x ∧ 0 < ↑(1000 - x✝) / 1000 - y ∧ 0 ≤ ↑(1000 - x✝) / 1000 ∧ a ^ 2 / (↑(1000 - x✝) / 1000 - x) + b ^ 2 / (↑(1000 - x✝) / 1000 - y) + c ≤ ↑(1000 - x✝) / 1000 -/ exact ⟨p.1, p.2.1, by pos, p.2.2⟩
  --> h✝¹ : ¬x✝ = 0
  --> h✝ : ¬(0 < ↑(1000 - x✝) / 1000 - x ∧ 0 < ↑(1000 - x✝) / 1000 - y ∧ a ^ 2 / (↑(1000 - x✝) / 1000 - x) + b ^ 2 / (↑(1000 - x✝) / 1000 - y) + c ≤ ↑(1000 - x✝) / 1000)
  --> ih : pmin x y a b c (x✝ - 1) = w → 0 < w - x ∧ 0 < w - y ∧ 0 ≤ w ∧ a ^ 2 / (w - x) + b ^ 2 / (w - y) + c ≤ w
  --> h : pmin x y a b c (x✝ - 1) = w
  | case3 _ _ _ ih => exact ih h
lemma pok_spec (m : ℕ → ℕ → ℝ) {w} (h : pmin (m 2 0 + m 1 1) (m 0 2 + m 1 1) (m 2 1) (m 1 2) (m 2 2) 1000 = w) (k : w < 1000) :
    Pok (fun p q r s => m (p + q) (r + s)) w := by
  obtain ⟨a, b, c, d⟩ := pmin_spec h k
  --> a : 0 < w - (m 2 0 + m 1 1);  b : 0 < w - (m 0 2 + m 1 1);  c : 0 ≤ w
  --> d : m 2 1 ^ 2 / (w - (m 2 0 + m 1 1)) + m 1 2 ^ 2 / (w - (m 0 2 + m 1 1)) + m 2 2 ≤ w
  exact ⟨_, _, by simp [sub_sub], by simp [sub_sub], a, b, c, le_of_eq_of_le (by simp; field_simp; ring) d⟩

lemma pairs_spec (sA : ∀ u, Sym (A u)) (hG : Cls k A G Gt e) (hK : KOk k G Kt (e / 16)) (n0 : 0 < nG k) (bA : OpB (blk (oX k) 1 1 (A (oU k))) (bop k 0))
    (bB : OpB (blk (oU k) 1 1 (BB k (oU k) (oU k))) (bop k 1)) : Yes (Pairs k A) (T_pairs k Gt Kt e) := by
  unfold T_pairs; peel; intro h
  --> gr : ℕ → ℕ → ℕ → ℕ → ℝ
  --> gr_q : gr = fun f a l u => if f = 0 then Gt a l u else if f = 1 then Kt 5 a l u else ∑ s ∈ range 2, ∑ t ∈ range 2, ∑ i ∈ range 2, ∑ j ∈ range 2, if max s t = a / 2 ∧ max i j = (a + 1) / 2 then Kt (t + j) (s + i) l u else 0
  --> ga : ℕ → ℕ → ℝ;  ga_q : ga = fun f a => ∑ l ∈ range (nn k), ∑ u ∈ range (nn k), |gr f a l u|
  --> cr : ℕ → ℕ → ℕ → ℕ → ℕ → ℝ
  --> cr_q : cr = fun f g s a b => (∑ l ∈ range (nn k), ∑ u ∈ range (nn k), if l = vU k ∨ u = vU k then 0 else if par 0 (s * sU k l) = par 0 (s * sU k u) then gr f a l u * gr g b l u else -(gr f a l u * gr g b l u)) + e * (ga f a + ga g b + ↑(nn k) * (↑(nn k) * e))
  --> bn : ℕ → ℕ → ℝ → ℝ;  bn_q : bn = fun f a w => if a = 2 then w else √(gr f a (vU k) (vU k) + e)
  --> pg : ℕ → ℕ → ℕ → ℝ → ℝ → ℝ
  --> pg_q : pg = fun f g s v w => have m := fun a b => bn f a v * bn g b w + √(cr f g s a b); pmin (m 2 0 + m 1 1) (m 0 2 + m 1 1) (m 2 1) (m 1 2) (m 2 2) 1000
  --> w : ℝ;  w_q : w = pg 1 0 1 (bop k 1) (bop k 0);  bo : ℕ → ℝ
  --> bo_q : bo = fun f => if f = 0 then bop k 0 else w
  --> h : (if w < 1 ∧ cl k 9 < 1 ∧ 1 ≤ cl k 10 ∧ Numerics.tell k 9 (bop k 0) ≤ cl k 9 ∧ (∀ f < 2, Numerics.tell k 10 (∑ u ∈ range (nn k), ∑ s ∈ range 2, ∑ t ∈ range 2, (gr (f * 2) (s + t) u u + e)) ≤ cl k 10) ∧ ∀ f < 2, ∀ g < f + 1, ∀ s < 2 - g, Numerics.tell k 9 (pg (f * 2) (g * 2) s (bo f) (bo g)) ≤ cl k 9 then 1 else 0) = 1
  --> ⊢ Pairs k A
  obtain ⟨w1, c1, c2, c3, c4, c5⟩ := yes h
  --> w1 : w < 1;  c1 : cl k 9 < 1;  c2 : 1 ≤ cl k 10;  c3 : Numerics.tell k 9 (bop k 0) ≤ cl k 9
  --> c4 : ∀ f < 2, Numerics.tell k 10 (∑ u ∈ range (nn k), ∑ s ∈ range 2, ∑ t ∈ range 2, (gr (f * 2) (s + t) u u + e)) ≤ cl k 10
  --> c5 : ∀ f < 2, ∀ g < f + 1, ∀ s < 2 - g, Numerics.tell k 9 (pg (f * 2) (g * 2) s (bo f) (bo g)) ≤ cl k 9
  clear h; simp only [tell_eq, sum_range] at c3 c4 c5
  --> c3 : bop k 0 ≤ cl k 9
  --> c5 : ∀ f < 2, ∀ g < f + 1, ∀ s < 2 - g, pg (f * 2) (g * 2) s (bo f) (bo g) ≤ cl k 9
  --> c4 : ∀ f < 2, ∑ i, ∑ i_1, ∑ i_2, (gr (f * 2) (↑i_1 + ↑i_2) ↑i ↑i + e) ≤ cl k 10
  have e0 := (hG.all 0 (oU k) (oU k)).nn
  --> e0 : 0 ≤ e
  let Gr {ι : Type} [Fintype ι] [DecidableEq ι] f (X : tU k → ι → ι → ℝ) o w :=
    (∀ (p q : Fin 2) (l u : tU k), Rp (gr f (p + q) l u) (gram X o p q l u) e) ∧ (∀ u, Sym (X u)) ∧ OpB (blk o 1 1 (X (oU k))) w
  let tr f := ∑ u : tU k, ∑ p : Fin 2, ∑ q : Fin 2, (gr f (p + q) u u + e)
  have fam {ι : Type} [Fintype ι] [DecidableEq ι] {f X w} {o : ι} (h : Gr f X o w) : Fam X (oU k) o (fun p q => bn f (p + q) w) (tr f) := by
    refine ⟨h.2.1, fun p q => ?_, ?_⟩
    --> p q : Fin 2  ⊢ OpB (blk o p q (X (oU k))) ((fun p q => bn f (↑p + ↑q) w) p q)
    · simp only [bn_q]; split_ifs with c
      --> c : ↑p + ↑q = 2  ⊢ OpB (blk o p q (X (oU k))) w
      · rw [show p = 1 by omega, show q = 1 by omega]; /-> ⊢ OpB (blk o 1 1 (X (oU k))) w -/ exact h.2.2
      --> c : ¬↑p + ↑q = 2  ⊢ OpB (blk o p q (X (oU k))) √(gr f (↑p + ↑q) (vU k) (vU k) + e)
      · apply opB_frob; rw [frob_blk]; /-> ⊢ gram X o p q (oU k) (oU k) ≤ gr f (↑p + ↑q) (vU k) (vU k) + e -/ linarith only [(h.1 p q (oU k) (oU k)).two]
    --> ⊢ ∑ u, frob (X u) ≤ tr f
    · under u; simp only [frob, n2, sq, ← sum_gram X o]; under p q; /-> u : tU k;  x✝² : u ∈ univ;  p : Fin 2;  x✝¹ : p ∈ univ;  q : Fin 2;  x✝ : q ∈ univ  ⊢ gram X o p q u u ≤ gr f (↑p + ↑q) ↑u ↑u + e -/ linarith only [(h.1 p q u u).two]
  have key {ι κ : Type} [Fintype ι] [DecidableEq ι] [Fintype κ] [DecidableEq κ] {f g X Y v w} {o : ι} {o' : κ} (h : Gr f X o v) (h' : Gr g Y o' w) s
      (c : pg f g s v w < 1) : Gap (pair (fun l : tU k => sgn (s * sU k l)) X Y) (o, o') (pg f g s v w) (tr f * tr g) := by
    refine pair_gap (fam h) (fam h') (fun _ => sgn_sq _) (by simp [ok.vac, sgn]) (fun p q r t => ?_)
      (pok_spec (fun a b => bn f a v * bn g b w + √(cr f g s a b)) (by rw [pg_q]) (by linarith only [c]))
    --> p q r t : Fin 2
    --> ⊢ bn f (↑p + ↑q) v * bn g (↑r + ↑t) w + √(cross (oU k) (fun l => sgn (s * sU k ↑l)) (gram X o p q) (gram Y o' r t)) ≤ bn f (↑p + ↑q) v * bn g (↑r + ↑t) w + √(cr f g s (↑p + ↑q) (↑r + ↑t))
    refine add_le_add le_rfl (Real.sqrt_le_sqrt ?_); simp only [cr_q, ga_q, show nn k * (nn k * e) = ∑ l : tU k, ∑ u : tU k, e by simp, sum_range, cross, qf, bil, ← sum_add_distrib, mul_sum]; under l u
    --> l : tU k;  x✝¹ : l ∈ univ;  u : tU k;  x✝ : u ∈ univ
    --> ⊢ qq (oU k) (fun l => sgn (s * sU k ↑l)) l * (gram X o p q l u * gram Y o' r t l u) * qq (oU k) (fun l => sgn (s * sU k ↑l)) u ≤ (if ↑l = vU k ∨ ↑u = vU k then 0 else if par 0 (s * sU k ↑l) = par 0 (s * sU k ↑u) then gr f (↑p + ↑q) ↑l ↑u * gr g (↑r + ↑t) ↑l ↑u else -(gr f (↑p + ↑q) ↑l ↑u * gr g (↑r + ↑t) ↑l ↑u)) + e * (|gr f (↑p + ↑q) ↑l ↑u| + |gr g (↑r + ↑t) ↑l ↑u| + e)
    have : 0 ≤ e * (|gr f (p + q) l u| + |gr g (r + t) l u| + e) := by pos
    have e a b (x : ℝ) : (if par 0 a = par 0 b then x else -x) = sgn a * sgn b * x := by cases a <;> cases b <;> simp [par, sgn]
    --> ⊢ … ≤ … + e✝ * (… + e✝)
    have a := (((h.1 p q l u).mul (h'.1 r t l u)).smul (c := sgn (s * sU k l) * sgn (s * sU k u))).two
    simp only [abs_mul, abs_sgn] at a
    simp only [qq, mk1, Fin.ext_iff, e]; /-> ⊢ (if ↑l = vU k then 0 else 1) * sgn (s * sU k ↑l) * … * ((if ↑u = vU k then 0 else 1) * sgn (s * sU k ↑u)) ≤ (if ↑l = vU k ∨ ↑u = vU k then 0 else sgn (s * sU k ↑l) * sgn (s * sU k ↑u) * …) + … -/ split_ifs <;> first | omega | linarith only [a, this]
  have gA : Gr 0 A (oX k) (bop k 0) := ⟨fun p q l u => by rw [hG.gram, gr_q]; exact hG.all _ l u, sA, bA⟩
  have gB : Gr 1 (BB k (oU k)) (oU k) (bop k 1) :=
    ⟨fun p q l u => by rw [gram_vac BB_D4 jU_o, ← vacP, ← hG.five, gr_q]; exact (hK 5 (by omega) p q l u).mono (by linarith only [e0]), BB_D4.lr _, bB⟩
  have gX : Gr 2 (fat A) (oU k, oX k) w := by
    refine ⟨fun p q l u => ?_, sym_fat sA, ?_⟩
    --> p q : Fin 2;  l u : tU k  ⊢ Rp (gr 2 (↑p + ↑q) ↑l ↑u) (gram (fat A) (oU k, oX k) p q l u) e
    · wlog h : p ≤ q generalizing p q
      --> this : ∀ (p q : Fin 2), p ≤ q → Rp (gr 2 (↑p + ↑q) ↑l ↑u) (gram (fat A) (oU k, oX k) p q l u) e
      --> h : ¬p ≤ q
      · rw [add_comm, gram_symm (sym_fat sA)]; /-> ⊢ Rp (gr 2 (↑q + ↑p) ↑l ↑u) (gram (fat A) (oU k, oX k) q p l u) e -/ exact this _ _ (by omega)
      --> h : p ≤ q
      unfold fat; simp only [gram_fat BB_D4, gr_q, sum_range, hG.gram, show (p.1 + q) / 2 = p by omega, show (p.1 + q + 1) / 2 = q by omega,
        ← Fin.coe_max, Fin.val_inj, ite_zero_mul_ite_zero, mul_one, boole_mul, Nat.reduceEqDiff, if_false]
      --> ⊢ Rp (∑ x, ∑ x_1, ∑ x_2, ∑ x_3, if max x x_1 = p ∧ max x_2 x_3 = q then Kt (↑x_1 + ↑x_3) (↑x + ↑x_2) ↑l ↑u else 0) (∑ x, ∑ x_1, ∑ x_2, ∑ x_3, if max x x_1 = p ∧ max x_2 x_3 = q then Kop (BB k) (jU k) (oU k) x x_2 (G (↑x_1 + ↑x_3)) l u else 0) e
      refine .mono (.sums fun s => .sums fun t => .sums fun i => .sums (e := fun _ => e / 16) fun j => ?_) (by simp; /-> ⊢ 2 * (2 * (2 * (2 * (e / 16)))) ≤ e -/ linarith only)
      --> s t i j : Fin 2
      --> ⊢ Rp (if max s t = p ∧ max i j = q then Kt (↑t + ↑j) (↑s + ↑i) ↑l ↑u else 0) (if max s t = p ∧ max i j = q then Kop (BB k) (jU k) (oU k) s i (G (↑t + ↑j)) l u else 0) (e / 16)
      have := hK (t + j) (by omega) s i l u
      --> this : Rp (Kt (↑t + ↑j) (↑s + ↑i) ↑l ↑u) (Kop (BB k) (jU k) (oU k) s i (G (↑t + ↑j)) l u) (e / 16)
      split_ifs; /-> h✝ : max s t = p ∧ max i j = q  ⊢ Rp (Kt (↑t + ↑j) (↑s + ↑i) ↑l ↑u) (Kop (BB k) (jU k) (oU k) s i (G (↑t + ↑j)) l u) (e / 16) -/ exacts [this, (Rp.refl _).mono this.nn]
    --> ⊢ OpB (blk (oU k, oX k) 1 1 (fat A (oU k))) w
    · have := (key gB gA 1 (w_q ▸ w1)).2.1; simp only [one_mul, ← w_q] at this; /-> this : OpB (blk (oU k, oX k) 1 1 (pair (fun l => sgn (sU k ↑l)) (BB k (oU k)) A)) w -/ exact this
  have fin {ι κ : Type} [Fintype ι] [DecidableEq ι] [Fintype κ] [DecidableEq κ] (f g s) {X Y} {o : ι} {o' : κ} (h : Gr (f * 2) X o (bo f)) (h' : Gr (g * 2) Y o' (bo g))
      (a : f < 2 ∧ g < f + 1 ∧ s < 2 - g := by decide) : Gap1 k (pair (if s = 0 then one _ else jU k) X Y) (o, o') := by
    have c := c5 f a.1 g a.2.1 s a.2.2
    --> c : pg (f * 2) (g * 2) s (bo f) (bo g) ≤ cl k 9
    have t := key h h' s (c.trans_lt c1)
    --> t : Gap (pair (fun l => sgn (s * sU k ↑l)) X Y) (o, o') (pg (f * 2) (g * 2) s (bo f) (bo g)) (tr (f * 2) * tr (g * 2))
    convert (⟨t.1, t.2.1.mono c, t.2.2.trans (mul_le_mul (c4 f a.1) (c4 g (by omega)) (le_trans (by pos) (fam h').2.2) (by pos))⟩ : Gap1 k _ _) using 2
    --> ⊢ … ↔ Sym (pair (fun l => sgn (s * sU k ↑l)) X Y) ∧ OpB (blk (o, o') 1 1 (pair (fun l => sgn (s * sU k ↑l)) X Y)) (cl k 9) ∧ frob (pair (fun l => sgn (s * sU k ↑l)) X Y) ≤ cl k 10 * cl k 10
    obtain rfl | rfl : s = 0 ∨ s = 1 := by omega
    --> ⊢ Gap1 k (pair (if 0 = 0 then one (tU k) else jU k) X Y) (o, o') ↔ Sym (pair (fun l => sgn (0 * sU k ↑l)) X Y) ∧ OpB (blk (o, o') 1 1 (pair (fun l => sgn (0 * sU k ↑l)) X Y)) (cl k 9) ∧ frob (pair (fun l => sgn (0 * sU k ↑l)) X Y) ≤ cl k 10 * cl k 10
    all_goals simp; rfl
  --> fin : ∀ {ι κ : Type} [inst : Fintype ι] [inst_1 : DecidableEq ι] [inst_2 : Fintype κ] [inst_3 : DecidableEq κ] (f g s : ℕ) {X : tU k → ι → ι → ℝ} {Y : tU k → κ → κ → ℝ} {o : ι} {o' : κ}, Gr (f * 2) X o (bo f) → Gr (g * 2) Y o' (bo g) → autoParam (f < 2 ∧ g < f + 1 ∧ s < 2 - g) pairs_spec._auto_1_32 → Gap1 k (pair (if s = 0 then one (tU k) else jU k) X Y) (o, o')
  have a : Gr 0 A (oX k) (bo 0) := bo_q ▸ gA
  have x : Gr 2 (fat A) (oU k, oX k) (bo 1) := bo_q ▸ gX
  have f := (fam gA).2.2.trans (c4 0 two_pos)
  --> f : ∑ u, frob (A u) ≤ cl k 10
  exact ⟨sA, f, (fam gX).2.2.trans (c4 1 one_lt_two), ⟨sA _, bA.mono c3, (single_le_sum (fun u _ => frob_nn (A u)) (mem_univ _)).trans (by nlinarith only [f, c2])⟩,
    fin 0 0 0 a a, fin 1 0 0 x a, fin 1 1 0 x x, fin 0 0 1 a a, fin 1 0 1 x a⟩

theorem gap_spec {Ao Bo pd : ℕ → ℕ → ℝ} {Mx eG eK} (sA : ∀ u, Sym (A u)) (hG : Cls k A G Gt eG) (hK : KOk k (Gt · · ·) Kt eK) (hK2 : KOk k G Kt e2)
    (hA : ∀ a b : tX k, Rp (Ao a b) (A (oU k) a b) 0) (hB : ∀ l u : tU k, Rp (Bo l u) (16 * (em (pU k l + pU k u) * ∑ s, wQ k s * HH k s l * (hg0 s f0 s * HH k s u / 4))) e1)
    (he : e = tell k 24 (eG + e1 + 4 * eK)) (hM : Mx = T_mats k Gt Kt Ao Bo e) (hp : ∀ c a, Sat (fun _ => psd (pdn k c a) (Mx c a)) (pd c a))
    (h1 : ∀ t < nG k * 4 + 8, pd (t / 4) (t % 4) < 1000) (h2 : T_pairs k Gt Kt (eG + 16 * e2) = 1) (h3 : T_frob k Gt Kt e = 1) : GapOk k A := by
  obtain ⟨n0, b0, b1, hc, b2, L2, s0, a0, a1, c0, θ1, f1, f2⟩ := yes h3
  --> n0 : 0 < nG k;  b0 : 0 ≤ bop k 0;  b1 : 0 ≤ bop k 1
  --> hc : ∀ c < nG k, ∀ j < 3, cnx k c j < nG k ∧ 0 ≤ bb k c j 1 ∧ (c = 0 ∧ j = 2 ∨ Kt (c + 5) j (vU k) (vU k) + e ≤ bb k c j 0)
  --> b2 : bop k 1 ≤ √(bb k 0 2 0);  L2 : 2 ≤ Lx;  s0 : 0 < gsc k;  a0 : 0 ≤ fra k;  a1 : fra k ≤ 1
  --> c0 : 0 ≤ frc k;  θ1 : 1 ≤ frth k
  --> f1 : Numerics.tell k 11 √((fra k ^ (Lx / 2) * ∑ u ∈ range (nn k), gsc k * Gt 4 u u) * (fra k ^ (Lx - Lx / 2) * ∑ u ∈ range (nn k), gsc k * Gt 4 u u)) ≤ cl k 11
  --> f2 : Numerics.tell k 12 ((fra k ^ (Lx / 2) * ∑ u ∈ range (nn k), gsc k * Gt 4 u u + (1 + frc k) * frth k ^ (Lx / 2) * ∑ u ∈ range (nn k), Gt 3 u u) * (fra k ^ (Lx - Lx / 2) * ∑ u ∈ range (nn k), gsc k * Gt 4 u u + (1 + frc k) * frth k ^ (Lx - Lx / 2) * ∑ u ∈ range (nn k), Gt 3 u u)) ≤ cl k 12
  have p c a (h : c < nG k + 2 ∧ a < 4 := by omega) := hp c a (by convert h1 (c * 4 + a) (by omega) <;> omega)
  --> p : ∀ (c a : ℕ), autoParam (c < nG k + 2 ∧ a < 4) gap_spec._auto_1_1 → (fun x => psd (pdn k c a) (Mx c a)) (pd c a)
  clear h1 h3 hp; subst hM; rw [tell_eq] at he f1 f2; unfold T_mats at p
  --> he : e = eG + e1 + 4 * eK;  f1 : … ≤ cl k 11;  f2 : … * … ≤ cl k 12
  have := (hG.all 0 (oU k) (oU k)).nn; have := (hK 0 (by simp) 0 0 (oU k) (oU k)).nn; have := (hA (oX k) (oX k)).nn; have := (hB (oU k) (oU k)).nn
  --> this✝² : 0 ≤ eG;  this✝¹ : 0 ≤ eK;  this✝ : 0 ≤ 0;  this : 0 ≤ e1
  have E0 : 0 ≤ e := by linarith
  have := (hK2 0 (by simp) 0 0 (oU k) (oU k)).nn
  --> this : 0 ≤ e2
  replace hK c (h : 3 ≤ c ∧ c < nG k + 5) p q l u : Rp _ (Kop (BB k) (jU k) (oU k) p q (G c) l u) _ := (hK c h.2 p q l u).to (by simp only [hG.ex c _ _ h.1])
  --> hK : ∀ (c : ℕ), 3 ≤ c ∧ c < nG k + 5 → ∀ (p q : Fin 2) (l u : tU k), Rp (Kt c (↑p + ↑q) ↑l ↑u) (Kop (BB k) (jU k) (oU k) p q (G c) l u) eK
  have K1 c hc p q l u := (hK c hc p q l u).mono (e' := e) (by linarith)
  --> K1 : ∀ (c : ℕ), 3 ≤ c ∧ c < nG k + 5 → ∀ (p q : Fin 2) (l u : tU k), Rp (Kt c (↑p + ↑q) ↑l ↑u) (Kop (BB k) (jU k) (oU k) p q (G c) l u) e
  have bA := psd_op (o := oX k) (e := e) (fun a b => (hA a b).mono (by linarith)) (sA _) b0 fun s hs => by interval_cases s; /-> s : ℕ;  hs : 0 < 2  ⊢ psd (nx k) fun l u => if l = ↑(oX k) ∨ u = ↑(oX k) then eye l u else bop k 0 * eye l u - sgn 0 * Ao l u - ↑(nx k) * e * eye l u -/ exacts [p 0 0, p 0 1]
  --> bA : OpB (blk (oX k) 1 1 (A (oU k))) (bop k 0)
  have bB := psd_op (o := oU k) (e := e) (N := BB k (oU k) (oU k)) (fun a b => ((hB a b).mono (by linarith)).to (by sums [BB, Bev, Bten, hg0, show pU k (oU k) = 0 from if_neg (lt_irrefl _), zero_add, show em 0 = 1 from rfl]))
    (BB_D4.lr _ _) b1 fun s hs => by interval_cases s; /-> s : ℕ;  hs : 0 < 2  ⊢ psd (nn k) fun l u => if l = ↑(oU k) ∨ u = ↑(oU k) then eye l u else bop k 1 * eye l u - sgn 0 * Bo l u - ↑(nn k) * e * eye l u -/ exacts [p 0 2, p 0 3]
  --> bB : OpB (blk (oU k) 1 1 (BB k (oU k) (oU k))) (bop k 1)
  refine ⟨pairs_spec sA { hG with all := fun c l u => (hG.all ..).mono (by linarith) } (fun c hc p q l u => (hK2 c hc ..).mono (by linarith)) n0 bA bB h2, ?_, ?_⟩
  --> ⊢ FrobCert (BB k) (jU k) (oU k) Lx (cl k 11) (cl k 12)
  · have K c (l u : tU k) (hc : 3 ≤ c ∧ c < nG k + 5 := by omega) := (Rp.sum (v := fun p => ∑ q ∈ range 2, Kt c (p + q) l u) fun p => .sum fun q => hK c hc p q l u).mono
      (e' := e) (by push_cast; /-> c : ℕ;  l u : tU k;  hc : 3 ≤ c ∧ c < nG k + 5  ⊢ 2 * (2 * eK) ≤ e -/ linarith)
    --> K : ∀ (c : ℕ) (l u : tU k), autoParam (3 ≤ c ∧ c < nG k + 5) gap_spec._auto_1_18 → Rp (∑ i ∈ range 2, ∑ q ∈ range 2, Kt c (i + q) ↑l ↑u) (∑ i, ∑ i_1, Kop (BB k) (jU k) (oU k) i i_1 (G c) l u) e
    have g3 l u := hG.ex 3 l u le_rfl; have g4 l u := hG.ex 4 l u (by simp)
    --> g3 : ∀ (l u : tU k), Gt 3 ↑l ↑u = G 3 l u;  g4 : ∀ (l u : tU k), Gt 4 ↑l ↑u = G 4 l u
    refine ⟨fun l u => gsc k * G 4 l u, G 3, _, _, _, _, _, _, _, by omega, by omega, a0, a1, c0, θ1,
      by simp only [sum_range, g4], by simp only [sum_range, g3], fun z => ?_, f1, f2⟩
    --> z : tU k → ℝ  ⊢ (long)
    have z0 (l : tU k) (h : l.1 = nn k) : z l = 0 := (l.2.ne h).elim
    have p0 := p 1 0; have p1 := p 1 1; have p2 := p 1 2; have p3 := p 1 3; have p4 := p 2 3
    simp +decide only [pdn, pdv, ↓reduceIte] at p0 p1 p2 p3 p4
    --> p0 : psd (nn k) fun l u => if l = vU k ∨ u = vU k then eye l u else Gt 4 l u - 1 / gsc k * eye l u - ↑(nn k) * e * eye l u
    --> p1 : psd (nn k) fun l u => if l = nn k ∨ u = nn k then eye l u else Gt 3 l u - Gt 5 l u - ↑(nn k) * e * eye l u
    --> p2 : psd (nn k) fun l u => if l = nn k ∨ u = nn k then eye l u else frth k * Gt 3 l u - ∑ s ∈ range 2, ∑ t ∈ range 2, Kt 3 (s + t) l u - ↑(nn k) * e * eye l u
    --> p3 : psd (nn k) fun l u => if l = nn k ∨ u = nn k then eye l u else fra k * Gt 4 l u + (1 - fra k) * frc k / gsc k * Gt 3 l u - ∑ s ∈ range 2, ∑ t ∈ range 2, Kt 4 (s + t) l u - ↑(nn k) * e * eye l u
    --> p4 : psd (nn k) fun l u => if l = vU k ∨ u = vU k then eye l u else fra k * Gt 4 l u - ∑ s ∈ range 2, ∑ t ∈ range 2, Kt 4 (s + t) l u - ↑(nn k) * e * eye l u
    --> ⊢ (long)
    replace p0 := psd_use p0 E0 _ (qq_zero (oU k) z) fun l u => (Rp.refl _).mono E0
    --> p0 : 0 ≤ qf (fun l u => Gt 4 ↑l ↑u - 1 / gsc k * eye ↑l ↑u) (qq (oU k) z)  ⊢ (long)
    replace p1 := psd_use p1 E0 z z0 fun l u => (Rp.refl _).mono E0
    --> p1 : 0 ≤ qf (fun l u => Gt 3 ↑l ↑u - Gt 5 ↑l ↑u) z  ⊢ (long)
    replace p2 := psd_use p2 E0 z z0 fun l u => (K 3 l u).from _
    --> p2 : 0 ≤ qf (fun l u => frth k * Gt 3 ↑l ↑u - ∑ i, ∑ i_1, Kop (BB k) (jU k) (oU k) i i_1 (G 3) l u) z
    --> ⊢ (long)
    replace p3 := psd_use p3 E0 z z0 fun l u => (K 4 l u).from _
    --> p3 : 0 ≤ qf (fun l u => fra k * Gt 4 ↑l ↑u + (1 - fra k) * frc k / gsc k * Gt 3 ↑l ↑u - ∑ i, ∑ i_1, Kop (BB k) (jU k) (oU k) i i_1 (G 4) l u) z
    --> ⊢ (long)
    replace p4 := psd_use p4 E0 _ (qq_zero (oU k) z) fun l u => (K 4 l u).from _
    --> p4 : 0 ≤ qf (fun l u => fra k * Gt 4 ↑l ↑u - ∑ i, ∑ i_1, Kop (BB k) (jU k) (oU k) i i_1 (G 4) l u) (qq (oU k) z)
    --> ⊢ (long)
    have km p q z : qf (Kop (BB k) (jU k) (oU k) p q fun l u => gsc k * G 4 l u) z = gsc k * qf (Kop (BB k) (jU k) (oU k) p q (G 4)) z := by
      sums [qf_Kop, qf_mul]
    simp only [km, ← mul_sum, g3, g4, hG.ex 5 _ _ (by simp), qf_sub, qf_add, qf_mul, qf_sum, qf_eye, hG.qq 4 z, hG.five, qf_vacP, sub_nonneg] at p0 p1 p2 p3 p4 ⊢
    --> p0 : 1 / gsc k * n2 (qq (oU k) z) ≤ qf (G 4) z;  p1 : z (oU k) ^ 2 ≤ qf (G 3) z
    --> p2 : ∑ x, ∑ p, qf (Kop (BB k) (jU k) (oU k) x p (G 3)) z ≤ frth k * qf (G 3) z
    --> p3 : ∑ x, ∑ p, qf (Kop (BB k) (jU k) (oU k) x p (G 4)) z ≤ fra k * qf (G 4) z + (1 - fra k) * frc k / gsc k * qf (G 3) z
    --> p4 : ∑ x, ∑ p, qf (Kop (BB k) (jU k) (oU k) x p (G 4)) (qq (oU k) z) ≤ fra k * qf (G 4) z
    --> ⊢ True ∧ n2 (qq (oU k) z) ≤ gsc k * qf (G 4) z ∧ z (oU k) ^ 2 ≤ qf (G 3) z ∧ ∑ p, ∑ q, qf (Kop (BB k) (jU k) (oU k) p q (G 3)) z ≤ frth k * qf (G 3) z ∧ gsc k * ∑ i, ∑ i_1, qf (Kop (BB k) (jU k) (oU k) i i_1 (G 4)) z ≤ fra k * (gsc k * qf (G 4) z) + (1 - fra k) * frc k * qf (G 3) z ∧ gsc k * ∑ i, ∑ i_1, qf (Kop (BB k) (jU k) (oU k) i i_1 (G 4)) (qq (oU k) z) ≤ fra k * (gsc k * qf (G 4) z)
    exact ⟨trivial, by grw [← p0]; simp [s0.ne'], p1, p2, by grw [p3]; field_simp; rfl, by grw [p4]; /-> ⊢ gsc k * (fra k * qf (G 4) z) ≤ fra k * (gsc k * qf (G 4) z) -/ linarith⟩
  --> ⊢ Locs k
  have pG c (h : c < nG k) z : 0 ≤ qf (G (c + 5)) z ∧ qf (G (c + 5)) (qq (oU k) z) ≤ qf (G (c + 5)) z := by
    obtain _ | c := c
    --> h : 0 < nG k  ⊢ 0 ≤ qf (G (0 + 5)) z ∧ qf (G (0 + 5)) (qq (oU k) z) ≤ qf (G (0 + 5)) z
    · simp [hG.five, qf_vacP, qq, mk1, sq_nonneg]
    --> h : c + 1 < nG k
    --> ⊢ 0 ≤ qf (G (c + 1 + 5)) z ∧ qf (G (c + 1 + 5)) (qq (oU k) z) ≤ qf (G (c + 1 + 5)) z
    · have := psd_use (n := nn k) (M := Gt (c + 1 + 5)) (p (c + 3) 3) E0 _ (qq_zero (oU k) z) fun l u => (hG.all _ l u).mono (by linarith)
      --> this : 0 ≤ qf (G (c + 1 + 5)) (qq (oU k) z)
      simpa [hG.qq (c + 1 + 5) z] using this
  refine ⟨(G <| · + 5), hG.five, fun c h => ⟨fun z => (pG c h z).1, ?_, fun a b r γ w hw => ?_⟩⟩ <;> dsimp only
  --> c : ℕ;  h : c < nG k  ⊢ G (c + 5) (oU k) (oU k) = eye c 0
  · obtain _ | c := c
    --> h : 0 < nG k  ⊢ G (0 + 5) (oU k) (oU k) = eye 0 0
    · simp [hG.five, vacP, blk, mk0, eye]
    --> h : c + 1 < nG k  ⊢ G (c + 1 + 5) (oU k) (oU k) = eye (c + 1) 0
    · rw [← hG.mask _ (by omega) (by omega)]; /-> ⊢ blk (oU k) 1 1 (G (c + 1 + 5)) (oU k) (oU k) = eye (c + 1) 0 -/ simp [blk, mk1, eye]
  --> c : ℕ;  h : c < nG k;  a b r : Fin 2;  γ w : ℝ;  hw : (γ ^ ↑r) ^ 2 * bb k c (↑a + ↑b) ↑r ≤ w
  --> ⊢ Loc (BB k) (jU k) (oU k) (G (c + 5)) (G (cnx k c (↑a + ↑b) * ↑r + 5)) a b r γ w
  obtain ⟨-, k1, k2⟩ := hc c h (a + b) (by omega)
  --> k1 : 0 ≤ bb k c (↑a + ↑b) 1
  --> k2 : c = 0 ∧ ↑a + ↑b = 2 ∨ Kt (c + 5) (↑a + ↑b) (vU k) (vU k) + e ≤ bb k c (↑a + ↑b) 0
  obtain rfl | rfl : r = 0 ∨ r = 1 := by omega
  --> ⊢ Loc (BB k) (jU k) (oU k) (G (c + 5)) (G (cnx k c (↑a + ↑b) * ↑0 + 5)) a b 0 γ w
  · simp only [Fin.val_zero, mul_zero, zero_add, hG.five, pow_zero, one_pow, one_mul] at hw ⊢
    --> hw : bb k c (↑a + ↑b) 0 ≤ w  ⊢ Loc (BB k) (jU k) (oU k) (G (c + 5)) (vacP (oU k)) a b 0 γ w
    obtain ⟨rfl, k2⟩ | k2 := k2
    --> k2 : ↑a + ↑b = 2;  h : 0 < nG k;  k1 : 0 ≤ bb k 0 (↑a + ↑b) 1;  hw : bb k 0 (↑a + ↑b) 0 ≤ w
    --> ⊢ Loc (BB k) (jU k) (oU k) (G (0 + 5)) (vacP (oU k)) a b 0 γ w
    · rw [k2] at hw; rw [show a = 1 by omega, show b = 1 by omega]
      --> hw : bb k 0 2 0 ≤ w  ⊢ Loc (BB k) (jU k) (oU k) (G (0 + 5)) (vacP (oU k)) 1 1 0 γ w
      exact .inr ⟨hG.five, rfl, rfl, bB.mono (b2.trans (by gcongr))⟩
    --> k2 : Kt (c + 5) (↑a + ↑b) (vU k) (vU k) + e ≤ bb k c (↑a + ↑b) 0
    · refine .inl fun z => ?_
      --> z : tU k → ℝ
      --> ⊢ (γ ^ ↑0) ^ 2 * qf (blk (oU k) 0 0 (Kop (BB k) (jU k) (oU k) a b (G (c + 5)))) z ≤ w * qf (vacP (oU k)) z
      rw [qf_vacP]; simp [qf, bil, blk, mk0]
      --> ⊢ z (oU k) * Kop (BB k) (jU k) (oU k) a b (G (c + 5)) (oU k) (oU k) * z (oU k) ≤ w * z (oU k) ^ 2
      linear_combination z (oU k) ^ 2 * (hw + k2 + (K1 (c + 5) (by omega) a b (oU k) (oU k)).two.1)
  --> ⊢ Loc (BB k) (jU k) (oU k) (G (c + 5)) (G (cnx k c (↑a + ↑b) * ↑1 + 5)) a b 1 γ w
  · refine .inl fun z => ?_
    --> z : tU k → ℝ
    --> ⊢ (γ ^ ↑1) ^ 2 * qf (blk (oU k) 1 1 (Kop (BB k) (jU k) (oU k) a b (G (c + 5)))) z ≤ w * qf (G (cnx k c (↑a + ↑b) * ↑1 + 5)) z
    have q := p (c + 2) (a + b)
    simp only [pdn, pdv, show a.1 + b < 3 by omega, show c + 2 ≠ 0 ∧ c + 2 ≠ 1 by omega, false_and, ↓reduceIte] at q
    --> q : psd (nn k) fun l u => if l = vU k ∨ u = vU k then eye l u else bb k (c + 2 - 2) (↑a + ↑b) 1 * Gt (cnx k (c + 2 - 2) (↑a + ↑b) + 5) l u - Kt (c + 2 + 3) (↑a + ↑b) l u - ↑(nn k) * e * eye l u
    replace q := psd_use q E0 _ (qq_zero (oU k) z) fun l u => (K1 (c + 5) (by omega) a b l u).from _
    --> q : 0 ≤ qf (fun l u => bb k (c + 2 - 2) (↑a + ↑b) 1 * Gt (cnx k (c + 2 - 2) (↑a + ↑b) + 5) ↑l ↑u - Kop (BB k) (jU k) (oU k) a b (G (c + 5)) l u) (qq (oU k) z)
    simp only [hG.ex (_ + 5) _ _ (le_add_left (by simp)), Nat.add_sub_cancel, qf_sub, qf_mul, sub_nonneg] at q
    --> q : qf (Kop (BB k) (jU k) (oU k) a b (G (c + 5))) (qq (oU k) z) ≤ bb k c (↑a + ↑b) 1 * qf (G (cnx k c (↑a + ↑b) + 5)) (qq (oU k) z)
    obtain ⟨g1, g2⟩ := pG _ (hc c h (a + b) (by omega)).1 z
    --> g1 : 0 ≤ qf (G (cnx k c (↑a + ↑b) + 5)) z
    --> g2 : qf (G (cnx k c (↑a + ↑b) + 5)) (qq (oU k) z) ≤ qf (G (cnx k c (↑a + ↑b) + 5)) z
    simp only [Fin.val_one, mul_one] at hw ⊢
    --> hw : (γ ^ 1) ^ 2 * bb k c (↑a + ↑b) 1 ≤ w  ⊢ (γ ^ 1) ^ 2 * … ≤ w * qf (G (cnx k c (↑a + ↑b) + 5)) z
    grw [qf_blk, q, g2, ← hw, mul_assoc]
end DS

end
end

section -- D.Spec

/-! What the pipelines of the random tests compute. -/
noncomputable section
namespace DS
open Finset Numerics
set_option maxHeartbeats 1000000
variable (k : ℕ) [ok : Ok k] (d : Chance.Draw) (A : Ten k) (F : tY k → tU k × tX k → ℝ) (C : tY k → tX k → ℝ) (R : tX k → tX k → ℝ) (V : Ten k)
  {ι κ K I : Type} [Fintype ι] [Fintype κ] [Fintype K] [Fintype I] [DecidableEq ι]

lemma src_sym {X Y : ℕ → ℕ → ℕ → ℕ} (h : X = fun u a b => if (par u (vU k) + par a (vX k) + par b (vX k)) % 2 = 0 then raw (Y u (max a b) (min a b)) else 2305843009213693952) :
    ∃ A : Ten k, (∀ (u : tU k) (a b : tX k), Ap (X u a b) (A u a b) 0) ∧ (∀ u, Sym (A u)) ∧ Par A := by
  subst h; /-> ⊢ ∃ A, (∀ (u : tU k) (a b : tX k), Ap ((fun u a b => if (par u (vU k) + par a (vX k) + par b (vX k)) % 2 = 0 then raw (Y u (max a b) (min a b)) else 2305843009213693952) ↑u ↑a ↑b) (A u a b) 0) ∧ (∀ (u : tU k), Sym (A u)) ∧ Par A -/ exact ⟨_, fun _ _ _ => .ev (.src _), fun u a b => by dsimp only; rw [max_comm, min_comm, add_right_comm], fun _ _ _ h => mul_eq_zero_of_left (if_neg h) _⟩
def ParF : Prop := ∀ i u a, (pY k i + pU k u + pX k a) % 2 ≠ 0 → F i (u, a) = 0
lemma src_mat {X Y : ℕ → ℕ → ℕ} (h : X = fun a b => raw (Y (max a b) (min a b))) :
    ∃ R : tX k → tX k → ℝ, (∀ a b : tX k, Ap (X a b) (R a b) 0) ∧ Sym R := by
  subst h; /-> ⊢ ∃ R, (∀ (a b : tX k), Ap ((fun a b => raw (Y (max a b) (min a b))) ↑a ↑b) (R a b) 0) ∧ Sym R -/ exact ⟨_, fun _ _ => .src _, fun a b => by simp only [max_comm, min_comm]⟩
lemma src_env {X Y : ℕ → ℕ → ℕ → ℕ} {Z W : ℕ → ℕ → ℕ} (h : X = fun i u a => if (par i (vY k) + par u (vU k) + par a (vX k)) % 2 = 0 then raw (Y i u a) else 2305843009213693952) (h' : Z = fun i a => if (par i (vY k) + par a (vX k)) % 2 = 0 then raw (W i a) else 2305843009213693952) :
    ∃ (F : tY k → tU k × tX k → ℝ) (C : tY k → tX k → ℝ), (∀ (i : tY k) (u : tU k) (a : tX k), Ap (X i u a) (F i (u, a)) 0) ∧
      (∀ (i : tY k) (a : tX k), Ap (Z i a) (C i a) 0) ∧ ParF k F ∧ ∀ i a, (pY k i + pX k a) % 2 ≠ 0 → C i a = 0 := by
  subst h h'; exact ⟨fun i x => em (pY k i + pU k x.1 + pX k x.2) * dec (raw (Y i x.1 x.2)), _, fun _ _ _ => .ev (.src _), fun _ _ => .ev (.src _), fun _ _ _ h => mul_eq_zero_of_left (if_neg h) _,
    fun _ _ h => mul_eq_zero_of_left (if_neg h) _⟩

def Test (i : ℕ) (M : K → κ → ℝ) (c : κ → ℕ) : Prop :=
  0 < fQ k i → ∑ z ∈ range (fK k i), n2 (mv M fun j => dec (gin d k i z (c j))) ≤ cl k i * fQ k i
def inner1 {n} (i v : ℕ) (M : K × Fin n → Fin n → ℝ) (x : K × Fin n) (j : Fin n) := if fu k i ≤ away v x.2 then if fu k i ≤ away v j then M x j else 0 else 0
def SymTest {n} (i v : ℕ) (M : K × Fin n → Fin n → ℝ) (e : ℝ) : Prop := Test k d i (inner1 k i v M) Fin.val ∧ frob M ≤ frob (inner1 k i v M) + e
def SymOut {n} (i v : ℕ) (M : K × Fin n → Fin n → ℝ) (z : ℕ) (r : ℝ) : Prop := n2 (fun x : K × Fin n => wsy k i v z x.2 * mv M (fun j => dec (gsy d k i v z j)) x) / 289 ≤ r
def SymPar {n} (v : ℕ) (M : tU k × Fin n → Fin n → ℝ) : Prop := ∀ u (a b : Fin n), M (u, a) b = M (u, b) a ∧ ((pU k u + par a v + par b v) % 2 ≠ 0 → M (u, a) b = 0)
def ChanOk (i : ℕ) (S : ι → ι → ℝ) (j ψ : ι → ℝ) (o : ι) : Prop :=
  ∀ ⦃e⦄, n2 (res S j ψ (1 + cl k (13 + i))) ≤ e → Chan S j ψ o (cl k 8) (1 + cl k (13 + i)) (cl k (16 + i)) e
def jF := kr (jU k) (jX k)
def matJ (a b : tX k) := res (pair (jU k) A A) (kr (jX k) (jX k)) (fun x => R x.1 x.2) (1 + cl k 13) (a, b)
def matS (a : tU k × tX k) (b : tX k) := res (pair (jU k) (fat A) A) (kr (jF k) (jX k)) (fun x => V x.1.1 x.1.2 x.2) (1 + cl k 14) (a, b)
def matY := Yf (fat A) (jF k) F
def matZ := Yf A (jX k) C
def matA (x : tU k × tY k) (i : tY k) := cj (jF k) (matY k A F) F (x, i) + -1 * cj (jX k) (matZ k A C) C (x, i)
def cat (F : K → ι → ℝ) (C : K → κ → ℝ) (x : K) := Sum.elim (F x) (C x)
def matR (a b : tU k × tX k ⊕ tX k) := Rm (cat (matY k A F) (matZ k A C)) (cat F C) (cat (matY k A F) (matZ k A C)) (cat F C) (a, b)
def cd : tU k × tX k ⊕ tX k → ℕ := Sum.elim (fun x => x.2 + nx k * (x.1 + 1)) fun b => b + nx k * 0
def ChanJ : Prop := Test k d 2 (matJ k A R) Fin.val ∧ ChanOk k 0 (pair (jU k) A A) (kr (jX k) (jX k)) (fun x => R x.1 x.2) (oX k, oX k)
def ChanS : Prop := SymTest k d 3 (vX k) (matS k A V) (cl k 23) ∧
  ChanOk k 1 (pair (jU k) (fat A) A) (kr (jF k) (jX k)) (fun x => V x.1.1 x.1.2 x.2) ((oU k, oX k), oX k)
def NearOk : Prop := (FN F (oY k) (oU k, oX k) (cl k 6) (cl k 7) ∧ frob F ≤ 1.2) ∧ FN C (oY k) (oX k) (cl k 6) (cl k 7) ∧ frob C ≤ 1.2
def VarOk : Prop := Test k d 0 (matR k A F C) (cd k) ∧ SymTest k d 1 (vY k) (matA k A F C) (cl k 21) ∧ NearOk k F C ∧
  |matR k A F C (.inl (oU k, oX k)) (.inl (oU k, oX k))| ≤ cl k 5 ∧ |matR k A F C (.inr (oX k)) (.inr (oX k))| ≤ cl k 5
def ChanV : Prop := Chan (A (oU k)) (jX k) (mk (oX k) 0) (oX k) (cl k 8) (1 + cl k 15) (cl k 18) (cl k 4)
def Goal (f : Chance.Draw → ℝ) : Prop := ∃ A F C R V, ∀ d, Sat (fun _ => GapOk k A ∧ ChanJ k d A R ∧ ChanS k d A V ∧ VarOk k d A F C ∧ ChanV k A) (f d)

variable {k d}
def sp (h : tQ k → tQ k) (A : Ten k) (s : tQ k) (a b : tX k) := ∑ l, jU k l * HH k (h s) l * A l a b
def spF (i : tY k) (s : tQ k) (a : tX k) := jX k a * ∑ l, jU k l * HH k s l * F i (l, a)
def fwdY (g : tX k → tU k → ℝ) (i : tY k) (u : tU k) :=
  ∑ s, wQ k s * HH k s u * ∑ a, spF F i (tw k s) a * ∑ b, sp (tw k) A (tw k s) a b * ∑ r, HH k (tw k s) r * (em ((pU k u + pY k i) % 2 + (pU k r + pX k b)) * g b r)
def fwdZ (g : tX k → ℝ) (i : tY k) (u : tU k) := ∑ a, C i a * (jX k a * ∑ b, A u a b * g b)
def jv (R : tX k → tX k → ℝ) (g : tX k → ℝ) (a : tX k) := ∑ c, jX k a * (jX k c * R a c) * g c
variable {A F C R V} {X Y m n z : ℕ} {x e e' l l' : ℝ} {P Q : ℕ → ℕ} {O : ℕ → ℝ} {O' : ℕ → ℕ → ℝ}

lemma sp_sym (h) (sA : ∀ u, Sym (A u)) (s) : Sym (sp h A s) := fun a b => by simp only [sp, sA _ a]
lemma Ap.tri (a b : Fin m) (h : Ap X x e) : Ap (if b.1 ≤ a then X else 2305843009213693952) (if b.1 ≤ a then x else 0) e := by
  split_ifs; /-> h✝ : ↑b ≤ ↑a  ⊢ Ap X x e -/ exacts [h, ⟨by simp, by simpa [Rp, dec_Z] using h.2.nn⟩]
instance (i : ℕ) : NeZero (amu i) := ⟨by unfold amu; /-> ⊢ (if i < 5 then 8 else 1) ≠ 0 -/ split_ifs <;> simp⟩
lemma Aw.fine {p i : ℕ} {f g : Fin n → ℝ} {Y e'} (a b : Fin m) (h : Ap X ((∑ j, f j * (amu i * (em p * g j))) / amu i) e) (k : Aw Y (∑ j, f j * g j) e') :
    Aw (if b.1 ≤ a then if p % 2 = 0 then X else Y else 2305843009213693952) (if b.1 ≤ a then ∑ j, f j * g j else 0) (max e e') := by
  have z : amu i ≠ 0 := by unfold amu; split_ifs <;> simp
  split_ifs with _ q
  --> _ : ↑b ≤ ↑a;  q : p % 2 = 0  ⊢ Aw X (∑ j, f j * g j) (max e e')
  · exact fun _ => le_max_of_le_left (by simpa [Rp, em, q, z, mul_left_comm _ (amu i : ℝ), ← Finset.mul_sum] using h.2)
  --> _ : ↑b ≤ ↑a;  q : ¬p % 2 = 0  ⊢ Aw Y (∑ j, f j * g j) (max e e')
  · exact fun r => le_max_of_le_right (k r)
  --> _ : ¬↑b ≤ ↑a  ⊢ Aw 2305843009213693952 0 (max e e')
  · simp [Aw, Rp, dec_Z, h.2.nn]
lemma Row.sym {G} {x : Fin n → Fin m → Fin m → ℝ} (hG : G = T_get P)
    (h : ∀ (a : Fin m) (s : Fin n), Row P (lay X a s) (fun b : Fin m => if b.1 ≤ a then x s a b else 0) e l) (hx : ∀ s, Sym (x s))
    (s : Fin n) (a b : Fin m) : Ap (G (lay X (max a b) s) (min a b)) (x s a b) e := by
  obtain k | k := le_total a.1 b
  --> k : ↑a ≤ ↑b
  · simpa only [max_eq_right k, min_eq_left k, if_pos k, hx s a] using (h b s).get hG a
  --> k : ↑b ≤ ↑a
  · simpa only [max_eq_left k, min_eq_right k, if_pos k] using (h a s).get hG b
lemma Ap.pick {c : Prop} {_ : Decidable c} {v ε} (a : v = dec (if c then X else Y)) (b : ε = if c then l else l') (h1 : l = e) (h2 : l' = e')
    (h : Ap X x e) (h' : Ap Y x e') : Rp v x ε := by subst a b h1 h2; split_ifs; /-> h : Ap X x l;  h' : Ap Y x l';  h✝ : c  ⊢ Rp (dec X) x l -/ exacts [h.2, h'.2]
lemma sq1 {x y : Fin m → ℝ} (h : ∀ a : Fin m, Rp (O a) (x a) e) (k : ∀ a, x a = y a) : n2 y ≤ ∑ a ∈ range m, (|O a| + e) ^ 2 := by
  rw [sum_range]; under a; /-> a : Fin m;  x✝ : a ∈ univ  ⊢ y a ^ 2 ≤ (|O ↑a| + e) ^ 2 -/ exact ((h a).to (k a)).sq
lemma sq2 {x : Fin m → Fin n → ℝ} {y : Fin n × Fin m → ℝ} (h : frob x ≤ e) (k : ∀ a u, x a u = y (u, a)) : n2 y ≤ e := le_of_eq_of_le (by sums [frob, n2, k]) h
lemma test_le {x : ℕ → ℝ} (h : ∀ z < fK k m, O z < 1000 → x z ≤ O z) (t : T_test k m O = 1) (q : 0 < fQ k m) :
    ∑ z ∈ range (fK k m), x z ≤ cl k m * fQ k m :=
  (sum_le_sum fun z hz => h z (mem_range.1 hz) ((yes t).1 z (mem_range.1 hz))).trans ((div_le_iff₀ q).1 (yes t).2)
lemma test_spec {M : K → Fin n → ℝ} {T} (h : ∀ z, Sat (fun r => n2 (mv M fun j => dec (gin d k m z j)) ≤ r) (O z)) (e : T = O)
    (t : T_test k m T = 1) : Test k d m M Fin.val := test_le (fun z _ => h z) (e ▸ t)
lemma Ap.gsy (d k i v z j) : Ap (gsy d k i v z j) (dec (gsy d k i v z j)) 0 := .src _
omit ok in lemma Dp.wsy (h : Dp X x e) : Dp (wsy k m n z Y * X) (wsy k m n z Y * x) (17 * e) := by
  have : Numerics.wsy k m n z Y ≤ 17 := by unfold Numerics.wsy; /-> ⊢ (if fu k m ≤ away n Y then 17 else if z < fK k m then 0 else 12) ≤ 17 -/ split_ifs <;> simp
  rify at this; grw [Dp, abs_mul, h.2, Nat.abs_cast, Nat.cast_mul]; /-> this : ↑(Numerics.wsy k m n z Y) ≤ 17  ⊢ 0 ≤ 17 * e ∧ ↑(Numerics.wsy k m n z Y) * (↑X * ULP + e) ≤ ↑(Numerics.wsy k m n z Y) * ↑X * ULP + 17 * e -/ constructor <;> nlinarith [h.1]
lemma le_289 (h : x ≤ e) : x / 289 ≤ e / 289 := by gcongr
lemma sym_spec {M : tU k × Fin n → Fin n → ℝ} {T v} (s : SymPar k v M) (h : ∀ z, Sat (SymOut k d m v M z) (O z)) (eT : T = O)
    (t : T_test k m T = 1) (c : (∀ z < fu k m, T (fK k m + z) < 1000) ∧ tell k X ((∑ z ∈ range (fu k m), T (fK k m + z)) * 32.12) ≤ e) : SymTest k d m v M e := by
  subst eT
  --> h : ∀ (z : ℕ), Sat (SymOut k d m v M z) (T z)
  have r X : raw (raw X) = raw X ∧ raw 2305843009213693952 = 2305843009213693952 ∧ raw 2594073385365405696 = 2594073385365405696 := by unfold raw; /-> ⊢ max 1 (min (max 1 (min X 4611686018427387903)) 4611686018427387903) = max 1 (min X 4611686018427387903) ∧ max 1 (min 2305843009213693952 4611686018427387903) = 2305843009213693952 ∧ max 1 (min 2594073385365405696 4611686018427387903) = 2594073385365405696 -/ omega
  refine ⟨test_le (fun z hz c => le_of_eq_of_le ?_ (h z c)) t, ?_⟩
  --> z : ℕ;  hz : z < fK k m;  c : T z < 1000
  --> ⊢ n2 (mv (inner1 k m v M) fun j => dec (gin d k m z ↑j)) = (n2 fun x => ↑(wsy k m v z ↑x.2) * mv M (fun j => dec (gsy d k m v z ↑j)) x) / 289
  · have r' j : raw (gin d k m z j) = gin d k m z j := (r _).1
    rw [n2, n2, sum_div]; under x; by_cases c : fu k m ≤ away v x.2 <;> simp [mv, inner1, wsy, gsy, c, hz, apply_ite raw, apply_ite dec, r', r 0, dec_Z]; /-> x : tU k × Fin n;  x✝ : x ∈ univ;  c : fu k m ≤ away v ↑x.2  ⊢ (∑ x_1, if fu k m ≤ away v ↑x_1 then M x x_1 * dec (gin d k m z ↑x_1) else 0) ^ 2 = (17 * ∑ x_1, if fu k m ≤ away v ↑x_1 then M x x_1 * dec (gin d k m z ↑x_1) else 0) ^ 2 / 289 -/ ring
  --> ⊢ frob M ≤ frob (inner1 k m v M) + e
  let L (j : Fin n) : ℝ := if away v j < fu k m then 1 else 0
  have a z x : mv M (fun j => dec (gsy d k m v (fK k m + z) j)) x ^ 2 = ∑ j : Fin n, if z = away v j then M x j ^ 2 * (1 / 4) ^ 2 else 0 := by
    simp only [gsy, add_lt_iff_neg_left, Nat.not_lt_zero, if_false, add_right_inj, apply_ite raw, apply_ite dec, r 0, dec_Z]
    --> ⊢ mv M (fun j => if z = away v ↑j then dec 2594073385365405696 else 0) x ^ 2 = …
    rw [mv, sq, sum_mul_sum, dec_eq]; under i; rw [Fintype.sum_eq_single i fun j ne => ?_]; /-> i : Fin n;  x✝ : i ∈ univ  ⊢ (M x i * if z = away v ↑i then ↑2594073385365405696 / 2 ^ 60 - 2 else 0) * (M x i * if z = away v ↑i then ↑2594073385365405696 / 2 ^ 60 - 2 else 0) = if z = away v ↑i then M x i ^ 2 * (1 / 4) ^ 2 else 0 -/ split_ifs <;> ring
    --> i : Fin n;  x✝ : i ∈ univ;  j : Fin n;  ne : j ≠ i
    --> ⊢ (M x i * if z = away v ↑i then ↑2594073385365405696 / 2 ^ 60 - 2 else 0) * (M x j * if z = away v ↑j then ↑2594073385365405696 / 2 ^ 60 - 2 else 0) = 0
    split_ifs with a b <;> norm_num; refine Or.imp (s _ _ _).2 (s _ _ _).2 ?_
    --> a : z = away v ↑i;  b : z = away v ↑j
    --> ⊢ (pU k x.1 + par (↑x.2) v + par (↑i) v) % 2 ≠ 0 ∨ (pU k x.1 + par (↑x.2) v + par (↑j) v) % 2 ≠ 0
    simp only [away, par.eq_1 i, par.eq_1 j] at a b ⊢; clear * - a b ne; /-> a : z = ↑i - v + (v - 1 - ↑i);  b : z = ↑j - v + (v - 1 - ↑j)  ⊢ (pU k x.1 + par (↑x.2) v + if ↑i < v then 1 else 0) % 2 ≠ 0 ∨ (pU k x.1 + par (↑x.2) v + if ↑j < v then 1 else 0) % 2 ≠ 0 -/ split_ifs <;> omega
  have b : ∑ x, ∑ j, L x.2 * M x j ^ 2 = ∑ x, ∑ j, L j * M x j ^ 2 := by
    simp only [Fintype.sum_prod_type]; under u; rw [sum_comm]; under a b; /-> u : tU k;  x✝² : u ∈ univ;  a : Fin n;  x✝¹ : a ∈ univ;  b : Fin n;  x✝ : b ∈ univ  ⊢ L b * M (u, b) a ^ 2 = L b * M (u, a) b ^ 2 -/ rw [(s u a b).1]
  grw [← c.2, tell_eq, ← sum_le_sum fun z hz => h _ (c.1 z (mem_range.1 hz)), ← sum_div]; simp only [n2, mul_pow, a, mul_sum]
  --> ⊢ frob M ≤ frob (inner1 k m v M) + (∑ i ∈ range (fu k m), ∑ x, ∑ i_1, ↑(wsy k m v (fK k m + i) ↑x.2) ^ 2 * if i = away v ↑i_1 then M x i_1 ^ 2 * (1 / 4) ^ 2 else 0) / 289 * 32.12
  refine le_of_add_le_add_right ((add_le_add le_rfl b.le).trans ?_); rw [sum_comm (s := range _)]
  --> ⊢ frob M + ∑ x, ∑ j, L j * M x j ^ 2 ≤ frob (inner1 k m v M) + (∑ y, ∑ x ∈ range (fu k m), ∑ i, ↑(wsy k m v (fK k m + x) ↑y.2) ^ 2 * if x = away v ↑i then M y i ^ 2 * (1 / 4) ^ 2 else 0) / 289 * 32.12 + ∑ x, ∑ j, L x.2 * M x j ^ 2
  simp only [sum_comm (s := range _), mul_ite, mul_zero, sum_ite_eq', frob, n2, sum_div, sum_mul, ← sum_add_distrib]; under x j
  --> x : tU k × Fin n;  x✝¹ : x ∈ univ;  j : Fin n;  x✝ : j ∈ univ
  --> ⊢ M x j ^ 2 + L j * M x j ^ 2 ≤ inner1 k m v M x j ^ 2 + (if away v ↑j ∈ range (fu k m) then ↑(wsy k m v (fK k m + away v ↑j) ↑x.2) ^ 2 * (M x j ^ 2 * (1 / 4) ^ 2) else 0) / 289 * 32.12 + L x.2 * M x j ^ 2
  simp only [inner1, wsy, L, mem_range]; /-> ⊢ M x j ^ 2 + (if away v ↑j < fu k m then 1 else 0) * M x j ^ 2 ≤ (if fu k m ≤ away v ↑x.2 then if fu k m ≤ away v ↑j then M x j else 0 else 0) ^ 2 + (if away v ↑j < fu k m then ↑(if fu k m ≤ away v ↑x.2 then 17 else if fK k m + away v ↑j < fK k m then 0 else 12) ^ 2 * (M x j ^ 2 * (1 / 4) ^ 2) else 0) / 289 * 32.12 + (if away v ↑x.2 < fu k m then 1 else 0) * M x j ^ 2 -/ split_ifs <;> first | omega | push_cast; linarith only [sq_nonneg (M x j)]
lemma chk_spec {S} {j ψ : ι → ℝ} {o num den tot v} (h : chk k m num e den l tot l' v = 1) (h1 : Rp num (jd j ψ (tv S j ψ)) e)
    (h2 : Rp den (jd j ψ ψ) l) (h3 : Rp tot (n2 ψ) l') (h4 : v = ψ o) : ChanOk k m S j ψ o := fun _ r => by
  --> ⊢ Chan S j ψ o (cl k 8) (1 + cl k (13 + m)) (cl k (16 + m)) x✝
  subst h4
  --> h : chk k m num e den l tot l' (ψ o) = 1
  obtain ⟨a, b, c⟩ := yes h
  --> a : Numerics.tell k 8 (3 * |ψ o - 1|) ≤ cl k 8
  --> b : Numerics.tell k 8 (tot + l' - ψ o ^ 2) ≤ cl k 8 * (1 - cl k 8)
  --> c : |num - (1 + cl k (13 + m)) * den| + (e + |1 + cl k (13 + m)| * l) ≤ cl k (16 + m) * (1 - 2 * cl k 8)
  rw [tell_eq] at a b
  --> a : 3 * |ψ o - 1| ≤ cl k 8;  b : tot + l' - ψ o ^ 2 ≤ cl k 8 * (1 - cl k 8)
  exact ⟨⟨by linarith, by linarith [n2_split o ψ, h3.two]⟩, by between [h1.two, (h2.smul (c := 1 + cl k (13 + m))).two, abs_le.1 (le_sub_iff_add_le.2 c)], r⟩
lemma vac_spec {X : ℕ → ℕ → ℕ → ℕ} (hX : ∀ (u : tU k) (a b : tX k), Ap (X u a b) (A u a b) 0) (h : T_vac k X = 1) : ChanV k A := by
  obtain ⟨a, b⟩ := yes h
  --> a : chk k 2 (dec (X (vU k) (vX k) (vX k))) 0 1 0 1 0 1 = 1
  --> b : Numerics.tell k 4 (∑ a ∈ range (nx k), if a = vX k then 0 else sqr (X (vU k) a (vX k))) + (dec (X (vU k) (vX k) (vX k)) - (1 + cl k 15)) ^ 2 ≤ cl k 4
  have e (a : tX k) : dec (X (vU k) a (vX k)) = _ := (hX (oU k) a (oX k)).exact
  --> e : ∀ (a : tX k), dec (X (vU k) (↑a) (vX k)) = A (oU k) a (oX k)
  have t : tv (A (oU k)) (jX k) (mk (oX k) 0) = (A (oU k) · (oX k)) := by ext; /-> x✝ : tX k  ⊢ tv (A (oU k)) (jX k) (mk (oX k) 0) x✝ = A (oU k) x✝ (oX k) -/ simp [tv, mv, mk0]
  refine chk_spec a ((hX (oU k) (oX k) (oX k)).2.to (by simp [t, jd, mk0])) (by simp [Rp, jd, mk0]) (by simp [Rp, n2, mk0]) (by simp [mk0]) (le_of_eq_of_le ?_ b)
  --> ⊢ n2 (res (A (oU k)) (jX k) (mk (oX k) 0) (1 + cl k (13 + 2))) = Numerics.tell k 4 (∑ a ∈ range (nx k), if a = vX k then 0 else sqr (X (vU k) a (vX k))) + (dec (X (vU k) (vX k) (vX k)) - (1 + cl k 15)) ^ 2
  rw [n2, sum_split (oX k), add_comm, tell_eq, sum_range, e (oX k)]; simp only [res, t, sqr_eq, e]; congr 1
  --> ⊢ ∑ x, mk (oX k) 1 x * (A (oU k) x (oX k) + -(1 + cl k (13 + 2)) * mk (oX k) 0 x) ^ 2 = ∑ x, if ↑x = vX k then 0 else A (oU k) x (oX k) ^ 2
  · under a; /-> a : tX k;  x✝ : a ∈ univ  ⊢ mk (oX k) 1 a * (A (oU k) a (oX k) + -(1 + cl k (13 + 2)) * mk (oX k) 0 a) ^ 2 = if ↑a = vX k then 0 else A (oU k) a (oX k) ^ 2 -/ simp +contextual [mk0, mk1, Fin.ext_iff]
  --> ⊢ (A (oU k) (oX k) (oX k) + -(1 + cl k (13 + 2)) * mk (oX k) 0 (oX k)) ^ 2 = (A (oU k) (oX k) (oX k) - (1 + cl k 15)) ^ 2
  · simp [mk0]; /-> ⊢ (A (oU k) (oX k) (oX k) + (-cl k 15 + -1)) ^ 2 = (A (oU k) (oX k) (oX k) - (1 + cl k 15)) ^ 2 -/ ring
variable (k) in
def trc (A R : tX k → tX k → ℝ) := ∑ a, ∑ b, jv R (A b) a * jv R (A a) b
def cmask (i : ℕ) (a b : tX k) := em (cin a (cb k) (cn k) * cin b (cb k) (cn k) + i)
def rest (m : ℕ) (R : tX k → tX k → ℝ) (a b) := m * (cmask 0 a b * R a b)
lemma sym_rest (h : ∀ u, Sym (V u)) (u) : Sym (rest (muS k) (V u)) := fun a b => by unfold rest cmask; /-> ⊢ ↑(muS k) * (em (cin (↑a) (cb k) (cn k) * cin (↑b) (cb k) (cn k) + 0) * V u a b) = ↑(muS k) * (em (cin (↑b) (cb k) (cn k) * cin (↑a) (cb k) (cn k) + 0) * V u b a) -/ rw [h, Nat.mul_comm]
lemma cmask_eq (a b : tX k) : cmask 1 a b = cin a (cb k) (cn k) * cin b (cb k) (cn k) ∧ cmask 0 a b = 1 - cmask 1 a b := by
  unfold cmask cin; split_ifs <;> simp [em]
lemma sum_wi (f : tX k → ℝ) : ∑ a : tX k, cin a (cb k) (cn k) * f a = ∑ i, f (wi k i) := by
  refine (Fintype.sum_of_injective (wi k) (fun _ _ => by simp [Fin.ext_iff]) _ _ (fun a h => ?_) (by simp [cin])).symm
  --> a : tX k;  h : a ∉ Set.range (wi k)  ⊢ ↑(cin (↑a) (cb k) (cn k)) * f a = 0
  rw [cin, if_neg fun _ => h ⟨⟨a - cb k, by omega⟩, by ext; simp; omega⟩]; /-> ⊢ ↑0 * f a = 0 -/ simp
lemma split_core (m) [NeZero m] (R f : tX k → tX k → ℝ) :
    ∑ a, ∑ b, R a b * f a b = ∑ a, ∑ b, R (wi k a) (wi k b) * f (wi k a) (wi k b) + 1 / m * ∑ a, ∑ b, rest m R a b * f a b := by
  have := NeZero.pos m
  --> this : 0 < m
  simp only [fun a => (sum_wi fun b => R a b * f a b).symm]; rw [← sum_wi fun a => ∑ b : tX k, cin b _ _ * (R a b * f a b)]
  --> ⊢ ∑ a, ∑ b, R a b * f a b = ∑ a, ↑(cin (↑a) (cb k) (cn k)) * ∑ b, ↑(cin (↑b) (cb k) (cn k)) * (R a b * f a b) + …
  simp only [mul_sum, ← sum_add_distrib, rest, cmask_eq]; under a b; field_simp; /-> a : tX k;  x✝¹ : a ∈ univ;  b : tX k;  x✝ : b ∈ univ  ⊢ R a b * f a b = R a b * f a b * (↑(cin (↑a) (cb k) (cn k)) * ↑(cin (↑b) (cb k) (cn k)) + (1 - ↑(cin (↑a) (cb k) (cn k)) * ↑(cin (↑b) (cb k) (cn k)))) -/ ring
lemma sq_core (m) [NeZero m] (R : tX k → tX k → ℝ) : ∑ a, ∑ b, R a b * (jX k a * (jX k b * R a b)) =
    ∑ a, ∑ b, jX k (wi k a) * (jX k (wi k b) * (R (wi k a) (wi k b) * R (wi k a) (wi k b))) + 1 / m / m * ∑ a, ∑ b, rest m R a b * (jX k a * (jX k b * rest m R a b)) := by
  have := NeZero.pos m
  --> this : 0 < m
  simp only [split_core m R, mul_sum]; congr 1 <;> under a b; ring; unfold rest cmask em; split_ifs <;> field_simp; /-> a : tX k;  x✝¹ : a ∈ univ;  b : tX k;  x✝ : b ∈ univ;  h✝ : ¬(cin (↑a) (cb k) (cn k) * cin (↑b) (cb k) (cn k) + 0) % 2 = 0  ⊢ 0 * R a b ^ 2 * jX k a * jX k b = 0 ^ 2 * R a b ^ 2 * jX k a * jX k b -/ simp
lemma trc_eq (m) [NeZero m] {A : tX k → tX k → ℝ} (sA : Sym A) (R : tX k → tX k → ℝ) :
    let W a b := jX k (wi k a) * (jX k (wi k b) * R (wi k a) (wi k b)); let P a b := ∑ c, W a c * A (wi k b) (wi k c)
    ∑ a, ∑ b, P a b * P b a + 2 / m * ∑ a, ∑ c, W a c * ∑ b, A (wi k c) b * jv (rest m R) (A (wi k a)) b + 1 / m / m * trc k A (rest m R) = trc k A R := by
  have e R : trc k A R = ∑ a, ∑ c, R a c * ∑ b, ∑ d, R b d * (jX k a * jX k b * jX k c * jX k d * A b c * A a d) := by
    simp only [trc, jv, sum_mul_sum]; simp only [mul_sum]; under a; rw [sum_comm]; /-> a : tX k;  x✝ : a ∈ univ  ⊢ ∑ y, ∑ x, ∑ j, jX k a * (jX k y * R a y) * A x y * (jX k x * (jX k j * R x j) * A a j) = ∑ x, ∑ x_1, ∑ i, R a x * (R x_1 i * (jX k a * jX k x_1 * jX k x * jX k i * A x_1 x * A a i)) -/ permsum
  simp only [e, split_core m R]; generalize rest m R = T
  --> T : tX k → tX k → ℝ  ⊢ (long)
  simp only [mul_add, sum_add_distrib, show (2 / m : ℝ) = 1 / m + 1 / m by ring, add_mul, ← add_assoc, sum_mul_sum]
  refine congrArg₂ _ (congrArg₂ _ (congrArg₂ _ ?_ ?_) ?_) (by sums []) <;> simp only [jv, mul_sum]
  --> ⊢ ∑ x, ∑ x_1, ∑ i, ∑ j, jX k (wi k x) * (jX k (wi k i) * R (wi k x) (wi k i)) * A (wi k x_1) (wi k i) * (jX k (wi k x_1) * (jX k (wi k j) * R (wi k x_1) (wi k j)) * A (wi k x) (wi k j)) = ∑ x, ∑ x_1, ∑ x_2, ∑ i, R (wi k x) (wi k x_1) * (R (wi k x_2) (wi k i) * (jX k (wi k x) * jX k (wi k x_2) * jX k (wi k x_1) * jX k (wi k i) * A (wi k x_2) (wi k x_1) * A (wi k x) (wi k i)))
  · under a; rw [sum_comm]; /-> a : Fin (cn k);  x✝ : a ∈ univ  ⊢ ∑ y, ∑ x, ∑ j, jX k (wi k a) * (jX k (wi k y) * R (wi k a) (wi k y)) * A (wi k x) (wi k y) * (jX k (wi k x) * (jX k (wi k j) * R (wi k x) (wi k j)) * A (wi k a) (wi k j)) = ∑ x, ∑ x_1, ∑ i, R (wi k a) (wi k x) * (R (wi k x_1) (wi k i) * (jX k (wi k a) * jX k (wi k x_1) * jX k (wi k x) * jX k (wi k i) * A (wi k x_1) (wi k x) * A (wi k a) (wi k i))) -/ permsum
  --> ⊢ ∑ x, ∑ x_1, ∑ x_2, ∑ i, 1 / ↑m * (jX k (wi k x) * (jX k (wi k x_1) * R (wi k x) (wi k x_1)) * (A (wi k x_1) x_2 * (jX k x_2 * (jX k i * T x_2 i) * A (wi k x) i))) = ∑ x, ∑ x_1, ∑ x_2, ∑ i, R (wi k x) (wi k x_1) * (1 / ↑m * (T x_2 i * (jX k (wi k x) * jX k x_2 * jX k (wi k x_1) * jX k i * A x_2 (wi k x_1) * A (wi k x) i)))
  · under a c b d; rw [sA b]; /-> a : Fin (cn k);  x✝³ : a ∈ univ;  c : Fin (cn k);  x✝² : c ∈ univ;  b : tX k;  x✝¹ : b ∈ univ;  d : tX k;  x✝ : d ∈ univ  ⊢ 1 / ↑m * (jX k (wi k a) * (jX k (wi k c) * R (wi k a) (wi k c)) * (A (wi k c) b * (jX k b * (jX k d * T b d) * A (wi k a) d))) = R (wi k a) (wi k c) * (1 / ↑m * (T b d * (jX k (wi k a) * jX k b * jX k (wi k c) * jX k d * A (wi k c) b * A (wi k a) d))) -/ ring
  --> ⊢ ∑ x, ∑ x_1, ∑ x_2, ∑ i, 1 / ↑m * (jX k (wi k x) * (jX k (wi k x_1) * R (wi k x) (wi k x_1)) * (A (wi k x_1) x_2 * (jX k x_2 * (jX k i * T x_2 i) * A (wi k x) i))) = ∑ x, ∑ x_1, ∑ x_2, ∑ i, 1 / ↑m * (T x x_1 * (R (wi k x_2) (wi k i) * (jX k x * jX k (wi k x_2) * jX k x_1 * jX k (wi k i) * A (wi k x_2) x_1 * A x (wi k i))))
  · rotsum; rotsum; under b d a c; rw [sA b]; /-> b : tX k;  x✝³ : b ∈ univ;  d : tX k;  x✝² : d ∈ univ;  a : Fin (cn k);  x✝¹ : a ∈ univ;  c : Fin (cn k);  x✝ : c ∈ univ  ⊢ 1 / ↑m * (jX k (wi k a) * (jX k (wi k c) * R (wi k a) (wi k c)) * (A (wi k c) b * (jX k b * (jX k d * T b d) * A (wi k a) d))) = 1 / ↑m * (T b d * (R (wi k a) (wi k c) * (jX k b * jX k (wi k a) * jX k d * jX k (wi k c) * A (wi k a) d * A (wi k c) b))) -/ ring
lemma traceJ {A : tX k → tX k → ℝ} (sA : Sym A) : type_of% fun h : Rp x _ e => h.to (trc_eq (muJ k) sA R) := fun h => h.to (trc_eq _ sA R)
lemma sp_eq (h) (A : Ten k) (s) : (fun a b => ∑ l, HH k (h s) l * (jU k l * A l a b)) = sp h A s := by ext; /-> x✝¹ x✝ : tX k  ⊢ ∑ l, HH k (h s) l * (jU k l * A l x✝¹ x✝) = sp h A s x✝¹ x✝ -/ sums [sp]
lemma sp_rest (V : Ten k) (s) : sp id (fun u => rest m (V u)) s = rest m (sp id V s) := by ext; /-> x✝¹ x✝ : tX k  ⊢ sp id (fun u => rest m (V u)) s x✝¹ x✝ = rest m (sp id V s) x✝¹ x✝ -/ sums [sp, rest]
lemma traceS (V : Ten k) (s) (sA : ∀ u, Sym (A u)) :
    let W a b := jX k (wi k a) * (jX k (wi k b) * ∑ l, HH k s l * (jU k l * V l (wi k a) (wi k b)))
    let P a b := ∑ c, W a c * ∑ l, HH k (tw k s) l * (jU k l * A l (wi k b) (wi k c)); let B := sp (tw k) A s; let T := sp id (fun u => rest (muS k) (V u)) s
    Rp x (∑ a, ∑ b, P a b * P b a + 2 / muS k * ∑ a, ∑ c, W a c * ∑ b, B (wi k c) b * jv T (B (wi k a)) b + 1 / muS k / muS k * trc k B T) e →
      Rp x (trc k B (sp id V s)) e := fun h => h.to (.trans (by dsimp only; rw [← sp_rest, ← sp_eq _ A, ← sp_eq _ V]; rfl) (trc_eq (muS k) (sp_sym _ sA s) _))
lemma joinS (V : Ten k) {s g a} (h : Aw X (jv (sp id (fun u => rest (muS k) (V u)) s) g a / muS k +
    ∑ b, cmask 1 a b * (jX k a * (jX k b * sp id (fun u a b => cmask 1 a b * V u a b) s a b)) * g b) e) : Aw X (jv (sp id V s) g a) e := by
  convert h using 1; have := NeZero.pos (muS k)
  --> this : 0 < muS k
  --> ⊢ jv (sp id V s) g a = jv (sp id (fun u => rest (muS k) (V u)) s) g a / ↑(muS k) + ∑ b, cmask 1 a b * (jX k a * (jX k b * sp id (fun u a b => cmask 1 a b * V u a b) s a b)) * g b
  simp only [sp_rest, jv, sum_div, ← sum_add_distrib]; under b
  --> b : tX k;  x✝ : b ∈ univ
  --> ⊢ jX k a * (jX k b * sp id V s a b) * g b = jX k a * (jX k b * rest (muS k) (sp id V s) a b) * g b / ↑(muS k) + …
  simp only [rest, sp, cmask_eq, cin]; split_ifs <;> simp <;> field_simp

lemma fat_eq (pA : Par A) (u l a r b) : fat A u (l, a) (r, b) =
    em (pU k u + pU k l + pX k a + pU k r + pX k b) * ∑ s, wQ k s * HH k (tw k s) u * HH k s l * HH k s r * sp (tw k) A s a b := by
  trans ∑ d, jU k d * Bten (wQ k) (HH k) (tw k) u d l r * (em (pU k u + pU k l + pX k a + pU k r + pX k b) * A d a b)
  --> ⊢ fat A u (l, a) (r, b) = ∑ d, jU k d * Bten (wQ k) (HH k) (tw k) u d l r * (… * A d a b)
  · rw [fat, pair]; under d; rw [em_congr (b := pU k u + pU k d + pU k l + pU k r) (pA d a b), BB, Bev]; /-> d : tU k;  x✝ : d ∈ univ  ⊢ jU k d * (em (pU k u + pU k d + pU k (l, a).1 + pU k (r, b).1) * Bten (wQ k) (HH k) (tw k) u d (l, a).1 (r, b).1 * A d (l, a).2 (r, b).2) = … * (em (pU k u + pU k d + pU k l + pU k r) * A d a b) -/ ring
  --> ⊢ ∑ d, jU k d * Bten (wQ k) (HH k) (tw k) u d l r * (… * A d a b) = em (pU k u + pU k l + pX k a + pU k r + pX k b) * …
  · sums [Bten, sp]
lemma sand_mv {A : tX k → tX k → ℝ} (sA : Sym A) (g a) : mv A (jv R (mv A g)) a = ∑ b, mv A (jv R (A b)) a * g b := by
  rw [show mv A g = fun a => ∑ b, A b a * g b by ext a; simp only [mv, sA a]]; /-> ⊢ mv A (jv R fun a => ∑ b, A b a * g b) a = ∑ b, mv A (jv R (A b)) a * g b -/ sums [mv, jv]
lemma sand_tr {A : tX k → tX k → ℝ} (sA : Sym A) (sR : Sym R) :
    ∑ a, ∑ b, jv R (A b) a * jv R (A a) b = ∑ a, ∑ b, jX k a * jX k b * R a b * mv A (jv R (A b)) a := by
  conv_lhs => enter [2, a, 2, b, 2]; simp only [jv, sA a, sR b]
  --> ⊢ ∑ a, ∑ b, jv R (A b) a * ∑ x, jX k b * (jX k x * R x b) * A x a = …
  sums [mv]
lemma tv_J (a b) : tv (pair (jU k) A A) (kr (jX k) (jX k)) (fun x => R x.1 x.2) (a, b) = ∑ u, jU k u * mv (A u) (jv R (A u b)) a := by
  sums [tv, mv, jv, pair, kr]
lemma tv_S (pA : Par A) (pV : Par V) (u a b) : tv (pair (jU k) (fat A) A) (kr (jF k) (jX k)) (fun x => V x.1.1 x.1.2 x.2) ((u, a), b) =
    em (pU k u + pX k a + pX k b) * ∑ s, wQ k s * HH k s u * mv (sp (tw k) A s) (jv (sp id V s) (sp (tw k) A s b)) a := by
  trans ∑ r, ∑ c, ∑ d, ∑ v, jU k v * jU k r * jX k c * jX k d * (∑ s, wQ k s * HH k (tw k s) v * HH k s u * HH k s r * sp (tw k) A s a c) *
    (em (pU k u + pX k a + pX k b) * (A v b d * V r c d))
  --> ⊢ … = ∑ r, ∑ c, ∑ d, ∑ v, (jU k v * jU k r * jX k c * jX k d * ∑ s, wQ k s * HH k (tw k s) v * HH k s u * HH k s r * sp (tw k) A s a c) * (em (pU k u + pX k a + pX k b) * (A v b d * V r c d))
  · simp only [tv, mv, pair, Fintype.sum_prod_type, sum_mul]; under r c d v
    --> r : tU k;  x✝³ : r ∈ univ;  c : tX k;  x✝² : c ∈ univ;  d : tX k;  x✝¹ : d ∈ univ;  v : tU k
    --> x✝ : v ∈ univ
    --> ⊢ jU k v * (fat A v (u, a) (r, c) * A v b d) * (kr (jF k) (jX k) ((r, c), d) * V r c d) = …
    rw [fat_eq pA, em_congr (b := pU k v + pU k u + pX k a + pU k r + pX k c) (x := A v b d * _) (c := pU k v + pX k b + pU k r + pX k c) fun h =>
      mul_eq_zero.2 (.imp (pA _ _ _) (pV _ _ _) (by omega))]
    --> ⊢ jU k v * ((em (pU k v + pU k u + pX k a + pU k r + pX k c) * …) * A v b d) * (kr (jF k) (jX k) ((r, c), d) * V r c d) = (jU k v * jU k r * jX k c * jX k d * ∑ s, wQ k s * HH k (tw k s) v * HH k s u * HH k s r * sp (tw k) A s a c) * (em (pU k v + pU k u + pX k a + pU k r + pX k c) * (A v b d * V r c d))
    simp only [kr, jF]; /-> ⊢ … * (jU k r * jX k c * jX k d * V r c d) = … -/ ring
  --> ⊢ ∑ r, ∑ c, ∑ d, ∑ v, (jU k v * jU k r * jX k c * jX k d * ∑ s, wQ k s * HH k (tw k s) v * HH k s u * HH k s r * sp (tw k) A s a c) * (em (pU k u + pX k a + pX k b) * (A v b d * V r c d)) = …
  · sums [mv, jv, sp.eq_1 id, fun s => sp.eq_1 (tw k) A s b, id]
lemma testJ {g} (h : ∀ a : tX k, Rp (O a) (∑ u, mv (A u) (fun b => jU k u * jv R (mv (A u) g) b) a - (1 + cl k 13) * mv R g a) e)
    (sA : ∀ u, Sym (A u)) : n2 (mv (matJ k A R) g) ≤ ∑ a ∈ range (nx k), (|O a| + e) ^ 2 := sq1 h fun a => by
  --> ⊢ ∑ u, mv (A u) (fun b => jU k u * jv R (mv (A u) g) b) a - (1 + cl k 13) * mv R g a = mv (matJ k A R) g a
  have this u f : mv (A u) (fun b => jU k u * f b) a = jU k u * mv (A u) f a := by sums [mv]
  rw [mv.eq_1 R, mv.eq_1 (matJ k A R), sub_eq_add_neg, ← neg_mul]; simp only [matJ, res, tv_J, this, sand_mv (sA _), add_mul, sum_add_distrib]
  --> ⊢ ∑ x, jU k x * ∑ b, mv (A x) (jv R (A x b)) a * g b + -(1 + cl k 13) * ∑ j, R a j * g j = ∑ x, (∑ u, jU k u * mv (A u) (jv R (A u x)) a) * g x + ∑ x, -(1 + cl k 13) * R a x * g x
  congr 1 <;> sums []
lemma testS {g} {w : tX k → ℝ} (h : frob (fun a u => w a * (∑ s, wQ k s * HH k s u * mv (sp (tw k) A s) (jv (sp id V s) (mv (sp (tw k) A s) fun b => em ((pU k u + pX k a) % 2 + pX k b) * g b)) a -
    ∑ b, V u a b * ((1 + cl k 14) * g b))) ≤ e) (sA : ∀ u, Sym (A u)) (pA : Par A) (pV : Par V) : n2 (fun x : tU k × tX k => w x.2 * mv (matS k A V) g x) ≤ e := sq2 h fun a u => congrArg _ <| by
  --> ⊢ ∑ s, wQ k s * HH k s u * mv (sp (tw k) A s) (jv (sp id V s) (mv (sp (tw k) A s) fun b => em ((pU k u + pX k a) % 2 + pX k b) * g b)) a - ∑ b, V u a b * ((1 + cl k 14) * g b) = mv (matS k A V) g (u, a)
  rw [mv.eq_1 (matS k A V), sub_eq_add_neg, ← neg_one_mul]; simp only [matS, res, tv_S pA pV, sand_mv (sp_sym _ sA _), em_mod]
  --> ⊢ ∑ x, wQ k x * HH k x u * ∑ b, mv (sp (tw k) A x) (jv (sp id V x) (sp (tw k) A x b)) a * (em (pU k u + pX k a + pX k b) * g b) + -1 * … = ∑ x, (em (pU k u + pX k a + pX k x) * ∑ s, wQ k s * HH k s u * mv (sp (tw k) A s) (jv (sp id V s) (sp (tw k) A s x)) a + -(1 + cl k 14) * V u a x) * g x
  generalize 1 + cl k 14 = c; simp only [add_mul, sum_add_distrib]; /-> c : ℝ  ⊢ … + -1 * ∑ b, V u a b * (c * g b) = ∑ x, (em (pU k u + pX k a + pX k x) * …) * g x + ∑ x, -c * V u a x * g x -/ congr 1 <;> sums []
lemma chanJ_spec {num den tot v} (sA : ∀ u, Sym (A u)) (sR : Sym R) (t : Test k d 2 (matJ k A R) Fin.val) (h1 : Rp num (∑ u, jU k u * trc k (A u) R) e)
    (h2 : Rp den x l) (h3 : Rp tot (∑ a, ∑ b, R a b * R a b) l') (h4 : v = R (oX k) (oX k)) (c : chk k 0 num e den l tot l' v = 1)
    (h : ∑ a, ∑ b, R a b * (jX k a * (jX k b * R a b)) = x := by exact sq_core (muJ _) _) : ChanJ k d A R := by
  refine ⟨t, chk_spec c (h1.to ?_) (h2.to (by sums [← h, jd, kr])) (h3.to (by sums [n2])) h4⟩
  --> ⊢ ∑ u, jU k u * trc k (A u) R = jd (kr (jX k) (jX k)) (fun x => R x.1 x.2) (tv (pair (jU k) A A) (kr (jX k) (jX k)) fun x => R x.1 x.2)
  simp only [trc, sand_tr (sA _) sR]; /-> ⊢ ∑ x, jU k x * ∑ a, ∑ b, jX k a * jX k b * R a b * mv (A x) (jv R (A x b)) a = … -/ sums [jd, tv_J, kr]
lemma chanS_spec {num den tot v} (sA : ∀ u, Sym (A u)) (sV : ∀ u, Sym (V u)) (pA : Par A) (pV : Par V) (t : SymTest k d 3 (vX k) (matS k A V) (cl k 23))
    (h1 : Rp num (∑ s, wQ k s * trc k (sp (tw k) A s) (sp id V s)) e)
    (h2 : Rp den (∑ a, ∑ b, ∑ u, jX k (wi k a) * (jX k (wi k b) * (jU k u * (V u (wi k a) (wi k b) * V u (wi k a) (wi k b)))) +
      1 / muS k / muS k * ∑ a, ∑ b, ∑ u, rest (muS k) (V u) a b * (jX k a * (jX k b * (jU k u * rest (muS k) (V u) a b)))) l)
    (h3 : Rp tot (∑ a, ∑ u, ∑ b, V u a b * V u a b) l') (h4 : v = V (oU k) (oX k) (oX k)) (c : chk k 1 num e den l tot l' v = 1) : ChanS k d A V := by
  refine ⟨t, chk_spec c (h1.to ?_) (h2.to ?_) (h3.to (by sums [n2])) h4⟩
  --> ⊢ ∑ s, wQ k s * trc k (sp (tw k) A s) (sp id V s) = jd (kr (jF k) (jX k)) (fun x => V x.1.1 x.1.2 x.2) (tv (pair (jU k) (fat A) A) (kr (jF k) (jX k)) fun x => V x.1.1 x.1.2 x.2)
  · simp only [trc, sand_tr (sp_sym _ sA _) (sp_sym _ sV _), jd, Fintype.sum_prod_type, tv_S pA pV]
    --> ⊢ ∑ x, wQ k x * ∑ a, ∑ b, jX k a * jX k b * sp id V x a b * mv (sp (tw k) A x) (jv (sp id V x) (sp (tw k) A x b)) a = ∑ x, ∑ x_1, ∑ x_2, kr (jF k) (jX k) ((x, x_1), x_2) * V x x_1 x_2 * (em (pU k x + pX k x_1 + pX k x_2) * ∑ x_3, wQ k x_3 * HH k x_3 x * mv (sp (tw k) A x_3) (jv (sp id V x_3) (sp (tw k) A x_3 x_2)) x_1)
    conv_rhs => enter [2, u, 2, a, 2, b]; rw [← mul_assoc, mul_assoc _ (V ..), mul_comm (V ..), em_congr (b := 0) (pV u a b), show em 0 = 1 from rfl]
    --> ⊢ … = ∑ u, ∑ a, ∑ b, kr (jF k) (jX k) ((u, a), b) * (1 * V u a b) * ∑ x, wQ k x * HH k x u * mv (sp (tw k) A x) (jv (sp id V x) (sp (tw k) A x b)) a
    sums [kr, jF, sp.eq_1 id, id]
  --> ⊢ ∑ a, ∑ b, ∑ u, jX k (wi k a) * (jX k (wi k b) * (jU k u * (V u (wi k a) (wi k b) * V u (wi k a) (wi k b)))) + 1 / ↑(muS k) / ↑(muS k) * ∑ a, ∑ b, ∑ u, rest (muS k) (V u) a b * (jX k a * (jX k b * (jU k u * rest (muS k) (V u) a b))) = jd (kr (jF k) (jX k)) (fun x => V x.1.1 x.1.2 x.2) fun x => V x.1.1 x.1.2 x.2
  · refine .trans (.symm ((sum_congr (s₁ := univ) rfl fun u _ => congrArg (jU k u * ·) (sq_core (muS k) (V u))).trans ?_)) (by sums [jd, kr, jF])
    --> ⊢ ∑ u, jU k u * (∑ a, ∑ b, jX k (wi k a) * (jX k (wi k b) * …) + 1 / ↑(muS k) / ↑(muS k) * ∑ a, ∑ b, rest (muS k) (V u) a b * (jX k a * (jX k b * rest (muS k) (V u) a b))) = ∑ a, ∑ b, ∑ u, jX k (wi k a) * (jX k (wi k b) * (jU k u * (V u (wi k a) (wi k b) * V u (wi k a) (wi k b)))) + …
    simp only [mul_add, sum_add_distrib]; /-> ⊢ ∑ x, jU k x * ∑ a, ∑ b, jX k (wi k a) * (jX k (wi k b) * (V x (wi k a) (wi k b) * V x (wi k a) (wi k b))) + ∑ x, jU k x * (1 / ↑(muS k) / ↑(muS k) * ∑ a, ∑ b, rest (muS k) (V x) a b * (jX k a * (jX k b * rest (muS k) (V x) a b))) = … -/ congr 1 <;> sums []

lemma near_spec {X : ℕ → ℕ → ℕ → ℕ} {Y : ℕ → ℕ → ℕ} (hX : ∀ (i : tY k) (u : tU k) (a : tX k), Ap (X i u a) (F i (u, a)) 0)
    (hY : ∀ (i : tY k) (a : tX k), Ap (Y i a) (C i a) 0) (hO : ∀ i : tY k, Rp (O i) (∑ a, ∑ u, F i (u, a) * F i (u, a)) e) (h : T_near k X Y O e = 1) : NearOk k F C := by
  replace h := (mul_eq_one.1 h).imp yes yes
  rw [show vU k = oU k from rfl, show vX k = oX k from rfl, show vY k = oY k from rfl] at h
  unfold NearOk; generalize oU k = o, oX k = e, oY k = v at *
  --> hO : ∀ (i : tY k), Rp (O ↑i) (∑ a, ∑ u, F i (u, a) * F i (u, a)) e✝;  o : tU k;  e : tX k;  v : tY k
  --> ⊢ (FN F v (o, e) (cl k 6) (cl k 7) ∧ frob F ≤ 1.2) ∧ FN C v e (cl k 6) (cl k 7) ∧ frob C ≤ 1.2
  simp only [tell_eq, sum_range, sqr_eq, (hX _ _ _).exact, (hY _ _).exact] at h
  --> h : (|F v (o, e) - 1| ≤ cl k 6 ∧ ∑ x, F x (o, e) ^ 2 - 2 * F v (o, e) + 1 ≤ cl k 6 ∧ O ↑v + e✝ - F v (o, e) ^ 2 ≤ cl k 6 ∧ ∑ i, (O ↑i + e✝) - F v (o, e) ^ 2 ≤ cl k 7 ∧ ∑ i, (O ↑i + e✝) ≤ 1.2) ∧ |C v e - 1| ≤ cl k 6 ∧ ∑ x, C x e ^ 2 - 2 * C v e + 1 ≤ cl k 6 ∧ ∑ x, C v x ^ 2 - C v e ^ 2 ≤ cl k 6 ∧ ∑ x, ∑ x_1, C x x_1 ^ 2 - C v e ^ 2 ≤ cl k 7 ∧ ∑ x, ∑ x_1, C x x_1 ^ 2 ≤ 1.2
  have a (i : tY k) : n2 (F i) ≤ O i + _ := le_of_eq_of_le (by sums [n2]) (neg_le_sub_iff_le_add.1 (hO i).two.1)
  --> a : ∀ (i : tY k), n2 (F i) ≤ O ↑i + e✝
  have b : frob F ≤ _ := sum_le_sum fun i _ => a i
  --> b : frob F ≤ ∑ i, (O ↑i + e✝)
  exact ⟨⟨⟨h.1.1, h.1.2.1, by linarith [a v], by linarith⟩, by linarith⟩, by simpa only [FN, frob, n2, and_assoc] using h.2⟩
lemma matY_eq (pA : Par A) (pF : ParF k F) (u i r b) : matY k A F (u, i) (r, b) =
    em (pU k u + pY k i + (pU k r + pX k b)) * ∑ s, ∑ a, wQ k s * HH k (tw k s) u * HH k s r * spF F i s a * sp (tw k) A s a b := by
  trans ∑ l, ∑ a, jU k l * jX k a * (∑ s, wQ k s * HH k (tw k s) u * HH k s l * HH k s r * sp (tw k) A s a b) * (em (pU k u + pY k i + (pU k r + pX k b)) * F i (l, a))
  --> ⊢ matY k A F (u, i) (r, b) = ∑ l, ∑ a, (jU k l * jX k a * ∑ s, wQ k s * HH k (tw k s) u * HH k s l * HH k s r * sp (tw k) A s a b) * (… * F i (l, a))
  · rw [matY, Yf, Fintype.sum_prod_type]; under l a
    --> l : tU k;  x✝¹ : l ∈ univ;  a : tX k;  x✝ : a ∈ univ
    --> ⊢ F (u, i).2 (l, a) * jF k (l, a) * fat A (u, i).1 (l, a) (r, b) = …
    rw [fat_eq pA, em_congr (b := pU k u + pU k l + pX k a + pU k r + pX k b) (pF i l a), jF, kr]; /-> ⊢ F (u, i).2 (l, a) * (jU k (l, a).1 * jX k (l, a).2) * (em (pU k (u, i).1 + pU k l + pX k a + pU k r + pX k b) * ∑ s, wQ k s * HH k (tw k s) (u, i).1 * HH k s l * HH k s r * sp (tw k) A s a b) = … * (em (pU k u + pU k l + pX k a + pU k r + pX k b) * F i (l, a)) -/ ring
  --> ⊢ ∑ l, ∑ a, (jU k l * jX k a * ∑ s, wQ k s * HH k (tw k s) u * HH k s l * HH k s r * sp (tw k) A s a b) * (… * F i (l, a)) = em (pU k u + pY k i + (pU k r + pX k b)) * …
  · sums [spF]
lemma fwdY_eq (pA : Par A) (pF : ParF k F) (g i u) : fwdY A F g i u = ∑ x, matY k A F (u, i) x * g x.2 x.1 := by
  rw [fwdY, ← (Function.Involutive.bijective (tw_tw (k := k))).sum_comp]; /-> ⊢ ∑ i_1, wQ k (tw k i_1) * HH k (tw k i_1) u * ∑ a, spF F i (tw k (tw k i_1)) a * ∑ b, sp (tw k) A (tw k (tw k i_1)) a b * ∑ r, HH k (tw k (tw k i_1)) r * (em ((pU k u + pY k i) % 2 + (pU k r + pX k b)) * g b r) = … -/ sums [tw_tw, wQ_tw, matY_eq pA pF, em_mod]
lemma joinF (pF : ParF k F) {i b} {g : tU k → ℝ} (h : Ap X (∑ u, F i (u, b) * (em (pY k i % 2 + (pU k u + pX k b)) * g u)) e) : Ap X (∑ u, F i (u, b) * g u) e :=
  ⟨h.1, h.2.to (by under u; rw [mul_left_comm, ← mul_assoc, em_congr (b := 0) (pF i u b)]; /-> u : tU k;  x✝ : u ∈ univ  ⊢ em 0 * F i (u, b) * g u = F i (u, b) * g u -/ simp [em])⟩
lemma fwdZ_eq (g i u) : fwdZ A C g i u = ∑ x, matZ k A C (u, i) x * g x := by sums [fwdZ, matZ, Yf]
lemma testA {g : tY k → ℝ} {w : tY k → ℝ} (h : frob (fun i u => w i * (∑ s, wQ k s * HH k s u * ∑ a, spF F i (tw k s) a * ∑ b, sp (tw k) A (tw k s) a b *
    ∑ j, spF F j (tw k s) b * (em ((pU k u + pY k i) % 2 + pY k j) * g j) - fwdZ A C (fun b => jX k b * ∑ i, C i b * g i) i u)) ≤ e) (pA : Par A) (pF : ParF k F) :
    n2 (fun x : tU k × tY k => w x.2 * mv (matA k A F C) g x) ≤ e := sq2 h fun a u => congrArg _ <| by
  --> ⊢ ∑ s, wQ k s * HH k s u * ∑ a_1, spF F a (tw k s) a_1 * ∑ b, sp (tw k) A (tw k s) a_1 b * ∑ j, spF F j (tw k s) b * (em ((pU k u + pY k a) % 2 + pY k j) * g j) - fwdZ A C (fun b => jX k b * ∑ i, C i b * g i) a u = mv (matA k A F C) g (u, a)
  have this s b p : ∑ j, spF F j s b * (em (p + pY k j) * g j) = ∑ r, HH k s r * (em (p + (pU k r + pX k b)) * (jU k r * (jX k b * ∑ i, F i (r, b) * g i))) := by
    simp only [spF, mul_sum, sum_mul]; rw [sum_comm]; under r j
    --> r : tU k;  x✝¹ : r ∈ univ;  j : tY k;  x✝ : j ∈ univ
    --> ⊢ jX k b * (jU k r * HH k s r * F j (r, b)) * (em (p + pY k j) * g j) = HH k s r * (em (p + (pU k r + pX k b)) * (jU k r * (jX k b * (F j (r, b) * g j))))
    linear_combination jX k b * jU k r * HH k s r * g j * @em_congr (p + pY k j) (p + (pU k r + pX k b)) _ _ (pF j r b) (by omega)
  simp only [this]; rw [← fwdY, fwdY_eq pA pF, fwdZ_eq, sub_eq_add_neg, ← neg_one_mul]; simp only [mv, matA, add_mul, sum_add_distrib]
  --> ⊢ ∑ x, matY k A F (u, a) x * (jU k x.1 * (jX k x.2 * ∑ i, F i (x.1, x.2) * g i)) + -1 * ∑ x, matZ k A C (u, a) x * (jX k x * ∑ i, C i x * g i) = ∑ x, cj (jF k) (matY k A F) F ((u, a), x) * g x + ∑ x, -1 * cj (jX k) (matZ k A C) C ((u, a), x) * g x
  congr 1 <;> sums [cj, jd, jF, kr]

lemma matS_sym (sA : ∀ u, Sym (A u)) (sV : ∀ u, Sym (V u)) (pA : Par A) (pV : Par V) : SymPar k (vX k) (matS k A V) := fun u a b => by
  --> ⊢ matS k A V (u, a) b = matS k A V (u, b) a ∧ ((pU k u + par (↑a) (vX k) + par (↑b) (vX k)) % 2 ≠ 0 → matS k A V (u, a) b = 0)
  simp only [matS, res, tv_S pA pV]; refine ⟨?_, fun h => by rw [pV _ _ _ h, em, if_neg h]; /-> h : (pU k u + par (↑a) (vX k) + par (↑b) (vX k)) % 2 ≠ 0  ⊢ 0 * ∑ s, wQ k s * HH k s u * mv (sp (tw k) A s) (jv (sp id V s) (sp (tw k) A s b)) a + -(1 + cl k 14) * 0 = 0 -/ simp⟩
  --> ⊢ em (pU k u + pX k a + pX k b) * ∑ s, wQ k s * HH k s u * mv (sp (tw k) A s) (jv (sp id V s) (sp (tw k) A s b)) a + -(1 + cl k 14) * V u a b = em (pU k u + pX k b + pX k a) * ∑ s, wQ k s * HH k s u * mv (sp (tw k) A s) (jv (sp id V s) (sp (tw k) A s a)) b + -(1 + cl k 14) * V u b a
  rw [sV u a, add_right_comm]; congr 2; under s; simp only [mv, jv, mul_sum]; rw [sum_comm]; under c d; rw [sp_sym _ sV s c]; /-> s : tQ k;  x✝² : s ∈ univ;  c : tX k;  x✝¹ : c ∈ univ;  d : tX k;  x✝ : d ∈ univ  ⊢ wQ k s * HH k s u * (sp (tw k) A s a d * (jX k d * (jX k c * sp id V s d c) * sp (tw k) A s b c)) = wQ k s * HH k s u * (sp (tw k) A s b c * (jX k c * (jX k d * sp id V s d c) * sp (tw k) A s a d)) -/ ring
lemma matA_sym (sA : ∀ u, Sym (A u)) (pA : Par A) (pF : ParF k F) (pC : ∀ i a, (pY k i + pX k a) % 2 ≠ 0 → C i a = 0) : SymPar k (vY k) (matA k A F C) := fun u a b => by
  --> ⊢ matA k A F C (u, a) b = matA k A F C (u, b) a ∧ ((pU k u + par (↑a) (vY k) + par (↑b) (vY k)) % 2 ≠ 0 → matA k A F C (u, a) b = 0)
  have e {ι : Type} [Fintype ι] {X : tU k → ι → ι → ℝ} (h : ∀ u, Sym (X u)) j F : cj j (Yf X j F) F ((u, a), b) = cj j (Yf X j F) F ((u, b), a) := by
    simp only [cj, jd, Yf, mul_sum, sum_mul]; rw [sum_comm]; under c d; rw [h u c]; /-> c : ι;  x✝¹ : c ∈ univ;  d : ι;  x✝ : d ∈ univ  ⊢ j d * (F a c * j c * X u d c) * F b d = j c * (F b d * j d * X u d c) * F a c -/ ring
  refine ⟨by simp only [matA, matY, matZ, e sA, e (sym_fat sA)], fun h => ?_⟩
  --> h : (pU k u + par (↑a) (vY k) + par (↑b) (vY k)) % 2 ≠ 0  ⊢ matA k A F C (u, a) b = 0
  have z {x y : ℝ} (a : y = 0) (b : x = 0) : x + -1 * y = 0 := by simp [a, b]
  simp only [matA, cj, jd]; refine z (sum_eq_zero fun c _ => ?_) (sum_eq_zero fun ⟨r, c⟩ _ => ?_)
  --> c : tX k;  x✝ : c ∈ univ  ⊢ jX k c * matZ k A C (u, a) c * C b c = 0
  · rw [matZ, Yf, mul_sum, sum_mul]; refine sum_eq_zero fun d _ => ?_
    --> d : tX k;  x✝ : d ∈ univ  ⊢ jX k c * (C (u, a).2 d * jX k d * A (u, a).1 d c) * C b c = 0
    obtain h | h | h := Or.imp (pC a d) (Or.imp (pC b c) (pA u d c)) (by unfold pY; omega) <;> simp [h]
  --> x✝¹ : tU k × tX k;  r : tU k;  c : tX k;  x✝ : (r, c) ∈ univ
  --> ⊢ jF k (r, c) * matY k A F (u, a) (r, c) * F b (r, c) = 0
  · obtain h | h := Or.imp (pF b r c) (fun h => show em (pU k u + pY k a + (pU k r + pX k c)) = 0 from if_neg h) (by unfold pY; omega) <;> simp [matY_eq pA pF, h]
lemma frob_Yf (X : K → ι → ι → ℝ) {j} (hj : Sgn j) {F : I → ι → ℝ} (h : frob F ≤ 1.2) (h' : ∑ u, frob (X u) ≤ x) : frob (Yf X j F) ≤ 1.2 * x := by
  refine le_trans ?_ (mul_le_mul h h' (by pos) (by norm_num))
  --> ⊢ frob (Yf X j F) ≤ frob F * ∑ u, frob (X u)
  rw [frob, frob, sum_mul_sum, Fintype.sum_prod_type_right]; under i u
  --> i : I;  x✝¹ : i ∈ univ;  u : K;  x✝ : u ∈ univ  ⊢ n2 (Yf X j F (u, i)) ≤ n2 (F i) * frob (X u)
  grw [← hj.n2 (F i), ← frob_tr, mul_comm, ← n2_mv]; /-> ⊢ n2 (Yf X j F (u, i)) ≤ n2 (mv (fun j i => X u i j) fun i_1 => j i_1 * F i i_1) -/ simp only [n2, Yf, mv, mul_comm, le_rfl]
lemma restart {T : K → ι → ℝ} {S : I → ι → ℝ} {m g : ι → ℝ} (y : K → ℝ) (z : I → ℝ) {a b c e f : ℝ} (hm : ∀ c, |m c| ≤ 1)
    (ha : n2 (fun c => m c * (∑ x, T x c * y x - ∑ x, S x c * z x)) ≤ a) (hb : frob T ≤ b) (hc : n2 (fun x => mv T g x - y x) ≤ c)
    (he : frob S ≤ e) (hf : n2 (fun x => mv S g x - z x) ≤ f) :
    n2 (fun c => m c * mv (fun a b => Rm T S T S (a, b)) g c) ≤ (√a + √b * √c + √e * √f) ^ 2 := by
  have k {K : Type} [Fintype K] {T : K → ι → ℝ} {y b c} (hb : frob T ≤ b) (hc : n2 y ≤ c) : nr (fun c => m c * mv (fun c x => T x c) y c) ≤ √b * √c := by
    grw [← hc, ← nr, ← nr_mv ((frob_tr T).trans_le hb)]
    --> ⊢ (nr fun c => m c * mv (fun c x => T x c) y c) ≤ nr (mv (fun j i => T i j) y)
    exact nr_mono fun c => by grw [mul_pow, (sq_le_one_iff_abs_le_one _).2 (hm c), one_mul]
  apply n2_le
  --> ⊢ (nr fun c => m c * mv (fun a b => Rm T S T S (a, b)) g c) ≤ √a + √b * √c + √e * √f
  grw [← k hb hc, ← k he hf, ← ha, ← nr, ← nr_add _ _ fun _ => rfl]
  --> ⊢ … ≤ (nr fun x => m x * (∑ x_1, T x_1 x * y x_1 - ∑ x_1, S x_1 x * z x_1) + m x * mv (fun c x => T x c) (fun x => mv T g x - y x) x) + nr fun c => m c * mv (fun c x => S x c) (fun x => mv S g x - z x) c
  refine (nr_lin _ _ (-1) fun c => ?_).trans_eq (by rw [abs_neg, abs_one, one_mul])
  --> hc : (n2 fun x => mv T g x - y x) ≤ c✝;  c : ι
  --> ⊢ … = m c * (∑ x, T x c * y x - ∑ x, S x c * z x) + m c * mv (fun c x => T x c) (fun x => mv T g x - y x) c + -1 * (m c * …)
  have : mv (fun a b => Rm T S T S (a, b)) g c = ∑ x, T x c * mv T g x - ∑ x, S x c * mv S g x := by
    simp only [mv, Rm, gm, sub_mul, sum_sub_distrib]; /-> ⊢ ∑ x, (∑ x_1, T x_1 c * T x_1 x) * g x - ∑ x, (∑ x_1, S x_1 c * S x_1 x) * g x = ∑ x, T x c * ∑ j, T x j * g j - ∑ x, S x c * ∑ j, S x j * g j -/ congr 1 <;> sums []
  rw [this, mv, mv]; simp only [mul_sub, sum_sub_distrib]; /-> ⊢ m c * ∑ x, T x c * mv T g x - m c * ∑ x, S x c * mv S g x = m c * ∑ x, T x c * y x - m c * ∑ x, S x c * z x + (m c * ∑ x, T x c * mv T g x - m c * ∑ x, T x c * y x) + (-1 * (m c * ∑ x, S x c * mv S g x) - -1 * (m c * ∑ x, S x c * z x)) -/ ring
lemma n2_err {x y : K → ℝ} (h : ∀ i, Rp (y i) (x i) e) (k : Fintype.card K = l) : n2 (fun i => x i - y i) ≤ l * e ^ 2 := by
  rw [← k, ← nsmul_eq_mul]; /-> ⊢ (n2 fun i => x i - y i) ≤ Fintype.card K • e ^ 2 -/ exact sum_le_card_nsmul _ _ _ fun i _ => by nlinarith [(h i).two]
lemma testR {e1 e0} (sA : ∀ u, Sym (A u)) (pA : Par A) (pF : ParF k F) (hG : GapOk k A) (hN : NearOk k F C)
    (hy : ∀ (i : tY k) (j : Fin 1), Row P (lay X i j) (fun u => fwdY A F (fun b u => dec (gin d k 0 z (b + nx k * (u + 1)))) i u +
      fwdZ A C (fun b => dec (gin d k 0 z (b + nx k * 0))) i u) e l)
    (hz : ∀ i j : Fin 1, Row Q (lay Y i j) (fun i => ∑ b : tX k, ∑ u : tU k, F i (u, b) * dec (gin d k 0 z (b + nx k * (u + 1))) +
      ∑ b : tX k, C i b * dec (gin d k 0 z (b + nx k * 0))) e' l')
    (h1 : frob (fun (b : tX k) (u : tU k) => msk k z (b + nx k * (u + 1)) * (∑ s, wQ k s * HH k s u * ∑ a, sp (tw k) A s b a * ∑ i, spF F i s a *
      ∑ r, HH k (tw k s) r * (em ((pU k u + pX k b) % 2 + (pU k r + pY k i)) * dec (T_get P (lay X i z1) r)) - ∑ i, F i (u, b) * dec (T_get Q (lay Y z1 z1) i))) ≤ e1)
    (h0 : ∀ b : tX k, Rp (O b) (∑ u, ∑ a, A u b a * (jX k a * ∑ i, C i a * dec (T_get P (lay X i z1) u)) - ∑ i, C i b * dec (T_get Q (lay Y z1 z1) i)) e0) :
    n2 (fun c => msk k z (cd k c) * mv (matR k A F C) (fun c => dec (gin d k 0 z (cd k c))) c) ≤
      (√(e1 +
        ∑ b ∈ range (nx k), (|msk k z (b + nx k * 0) * O b| + e0) ^ 2) + √(2.4 * cl k 10) * √(nn k * ny k * e ^ 2) + √2.4 * √(ny k * e' ^ 2)) ^ 2 := by
  have m c : |(msk k z c : ℝ)| ≤ 1 := by unfold msk; /-> ⊢ |↑(if z < fK k 0 ∨ c = tgt k z then 1 else 0)| ≤ 1 -/ split_ifs <;> simp
  have s {v x e} (h : Rp v x e) c := h.smul.mono (mul_le_of_le_one_left h.nn (m c))
  --> s : ∀ {v x e : ℝ}, Rp v x e → ∀ (c : ℕ), Rp (↑(msk k z c) * v) (↑(msk k z c) * x) e
  have f {K : Type} [Fintype K] (F : K → tU k × tX k → ℝ) (C : K → tX k → ℝ) : frob (cat F C) = frob F + frob C := by simp [frob, n2, cat, sum_add_distrib]
  refine restart (fun x : tU k × tY k => dec (T_get P (lay X x.2 z1) x.1)) (fun i : tY k => dec (T_get Q (lay Y z1 z1) i)) (fun _ => m _) ?_ ?_
    (n2_err (fun ⟨u, i⟩ => ((hy i z1).get rfl u).2.to ?_) (by simp)) (by linarith [f F C, hN.1.2, hN.2.2])
    (n2_err (fun i => ((hz z1 z1).get rfl i).2.to ?_) (by simp))
  --> ⊢ (n2 fun c => ↑(msk k z (cd k c)) * (∑ x, cat (matY k A F) (matZ k A C) x c * dec (T_get P (lay X ↑x.2 ↑z1) ↑x.1) - ∑ x, cat F C x c * dec (T_get Q (lay Y ↑z1 ↑z1) ↑x))) ≤ e1 + …
  · rw [n2, Fintype.sum_sum_type]
    --> ⊢ ∑ a₁, (↑(msk k z (cd k (Sum.inl a₁))) * (∑ x, cat (matY k A F) (matZ k A C) x (Sum.inl a₁) * dec (T_get P (lay X ↑x.2 ↑z1) ↑x.1) - ∑ x, cat F C x (Sum.inl a₁) * dec (T_get Q (lay Y ↑z1 ↑z1) ↑x))) ^ 2 + ∑ a₂, (↑(msk k z (cd k (Sum.inr a₂))) * (∑ x, cat (matY k A F) (matZ k A C) x (Sum.inr a₂) * dec (T_get P (lay X ↑x.2 ↑z1) ↑x.1) - ∑ x, cat F C x (Sum.inr a₂) * dec (T_get Q (lay Y ↑z1 ↑z1) ↑x))) ^ 2 ≤ …
    refine add_le_add (sq2 h1 fun b u => ?_) (sq1 (fun b => s (h0 b) _) fun b => ?_) <;>
      refine congrArg _ (congrArg₂ _ ?_ rfl) <;> sums [cat, Sum.elim_inl, Sum.elim_inr, matY_eq pA pF, em_mod, add_comm (_ + pX k b), matZ, Yf, sp_sym _ sA _ b, sA _ b]
  --> ⊢ frob (cat (matY k A F) (matZ k A C)) ≤ 2.4 * cl k 10
  · rw [f, matY, matZ, jF]; /-> ⊢ frob (Yf (fat A) (kr (jU k) (jX k)) F) + frob (Yf A (jX k) C) ≤ 2.4 * cl k 10 -/ linarith [frob_Yf _ (sgnU.kr sgnX) hN.1.2 hG.1.fX, frob_Yf _ sgnX hN.2.2 hG.1.fA]
  --> x✝ : tU k × tY k;  u : tU k;  i : tY k
  --> ⊢ fwdY A F (fun b u => dec (gin d k 0 z (↑b + nx k * (↑u + 1)))) i u + fwdZ A C (fun b => dec (gin d k 0 z (↑b + nx k * 0))) i u = mv (cat (matY k A F) (matZ k A C)) … (u, i)
  · rw [fwdY_eq pA pF, fwdZ_eq, mv, Fintype.sum_sum_type]; /-> ⊢ ∑ x, matY k A F (u, i) x * dec (gin d k 0 z (↑x.2 + nx k * (↑x.1 + 1))) + ∑ x, matZ k A C (u, i) x * dec (gin d k 0 z (↑x + nx k * 0)) = ∑ a₁, cat (matY k A F) (matZ k A C) (u, i) (Sum.inl a₁) * dec (gin d k 0 z (cd k (Sum.inl a₁))) + ∑ a₂, cat (matY k A F) (matZ k A C) (u, i) (Sum.inr a₂) * dec (gin d k 0 z (cd k (Sum.inr a₂))) -/ rfl
  --> i : tY k
  --> ⊢ ∑ b, ∑ u, F i (u, b) * dec (gin d k 0 z (↑b + nx k * (↑u + 1))) + ∑ b, C i b * dec (gin d k 0 z (↑b + nx k * 0)) = mv (cat F C) … i
  · rw [mv, Fintype.sum_sum_type, Fintype.sum_prod_type_right]; /-> ⊢ … = ∑ y, ∑ x, cat F C i (Sum.inl (x, y)) * dec (gin d k 0 z (cd k (Sum.inl (x, y)))) + ∑ a₂, cat F C i (Sum.inr a₂) * dec (gin d k 0 z (cd k (Sum.inr a₂))) -/ rfl

lemma cd_inj : (cd k).Injective := by
  have this {i j : tX k} {a b : ℕ} (h : i + nx k * a = j + nx k * b) : i = j ∧ a = b := by
    obtain rfl : i = j := Fin.ext (by simpa [Nat.mod_eq_of_lt] using congrArg (· % nx k) h)
    --> ⊢ i = i ∧ a = b
    simpa [i.pos.ne'] using h
  rintro (a | a) (b | b) h <;> have := this h <;> grind
lemma var_spec {T} (hN : NearOk k F C)
    (h : ∀ z, Sat (fun r => n2 (fun c => msk k z (cd k c) * mv (matR k A F C) (fun c => dec (gin d k 0 z (cd k c))) c) ≤ r) (O z))
    (e : T = O) (t : T_test k 0 T = 1) (u : ∀ z < 2, T (fK k 0 + z) < 1000 ∧ tell k 5 √(16 * T (fK k 0 + z)) ≤ cl k 5)
    (t1 : SymTest k d 1 (vY k) (matA k A F C) (cl k 21)) : VarOk k d A F C := by
  subst e
  --> h : ∀ (z : ℕ), Sat … (T z)
  have this z (hz : z < 2) c (e : tgt k (fK k 0 + z) = cd k c) : |matR k A F C c c| ≤ cl k 5 := by
    refine le_trans (Real.abs_le_sqrt (le_of_eq_of_le ?_ (mul_le_mul_of_nonneg_left ((sq_le_n2 _ c).trans (h _ (u z hz).1)) (by simp)))) (u z hz).2
    --> ⊢ matR k A F C c c ^ 2 = 16 * (↑(msk k (fK k 0 + z) (cd k c)) * mv (matR k A F C) (fun c => dec (gin d k 0 (fK k 0 + z) (cd k c))) c) ^ 2
    norm_num [msk, gin, e,  cd_inj.eq_iff, apply_ite raw, apply_ite dec, show raw 2594073385365405696 = 2594073385365405696 by decide,
      show raw 2305843009213693952 = 2305843009213693952 by decide, dec_Z, dec_eq 2594073385365405696, mv]; /-> ⊢ matR k A F C c c ^ 2 = 16 * (matR k A F C c c * (1 / 4)) ^ 2 -/ ring
  exact ⟨test_le (fun z hz c => by simpa [msk, hz] using h z c) t, t1, hN, this 0 two_pos _ (by simp [tgt, cd]), this 1 one_lt_two _ (by simp [tgt, cd])⟩
end DS

end
end

section -- D.Net


/-! Generated: the error analysis of the function `net`. -/
namespace DS
open Finset Numerics
set_option maxHeartbeats 4000000
set_option maxRecDepth 100000
attribute [local irreducible] lay lat dec sg sgn cv emul plus raw errF up down avg dif nsum nn Hr wr gin ULP dlo dhi dbs nrow nslot pnorm pad80 wino waux dfin msk chk par cin bias lwid lbase
theorem net_spec (k : ℕ) [Ok k] : Goal k fun d => net d k := by
  unfold net net0
  peel
  --> k0 : ℕ;  k0_q : k0 = k * 73;  Hi : ℕ;  Hi_q : Hi = lwid (k0 + 0);  Hb : ℕ;  Hb_q : Hb = lbase (k0 + 0)
  --> Hs : ℕ → ℕ → ℕ → ℕ;  Hs_q : Hs = fun s d1_ l => cv (Hr k s l);  H : ℕ → ℕ
  --> H_q : H = fun p_ => have c_ := lat Hb p_; if c_ % 2048 < nn k then Hs (c_ / 8388608) (c_ / 2048 % 4096) (c_ % 2048) else 2305843009213693952
  --> Hg : ℕ → ℕ → ℕ
  --> Hg_q : Hg = fun D_ j_ => if dlo D_ * 12 ≤ j_ ∧ j_ < dhi D_ * 12 then H (dbs D_ * 12 + (j_ - dlo D_ * 12)) else 2305843009213693952
  --> H_k : ℕ;  H_k_q : H_k = bias (nn k);  H_a : ℕ → ℕ
  --> H_a_q : H_a = fun p_ => have x_ := p_ * 2 / 3 * 12 + 11; if p_ % 3 = 0 then 0 else waux H_k (H (x_ - 11)) (H (x_ - 10)) (H (x_ - 9)) (H (x_ - 8)) (H (x_ - 7)) (H (x_ - 6)) (H (x_ - 5)) (H (x_ - 4)) (H (x_ - 3)) (H (x_ - 2)) (H (x_ - 1)) (H (x_ - 0))
  --> Hn Hl : ℝ;  Hl_q : Hl = Hn;  He : ℝ;  He_q : He = 0 + ULP * 0.51;  HJi : ℕ
  --> HJi_q : HJi = lwid (k0 + 0);  HJb : ℕ;  HJb_q : HJb = lbase (k0 + 0);  HJs : ℕ → ℕ → ℕ → ℕ
  --> HJs_q : HJs = fun s d1_ l => sg (sU k l) (Hg (lay Hi s 0) l);  HJ : ℕ → ℕ
  --> HJ_q : HJ = fun p_ => have c_ := lat HJb p_; if c_ % 2048 < nn k then HJs (c_ / 8388608) (c_ / 2048 % 4096) (c_ % 2048) else 2305843009213693952
  --> HJg : ℕ → ℕ → ℕ
  --> HJg_q : HJg = fun D_ j_ => if dlo D_ * 12 ≤ j_ ∧ j_ < dhi D_ * 12 then HJ (dbs D_ * 12 + (j_ - dlo D_ * 12)) else 2305843009213693952
  --> HJ_k : ℕ;  HJ_k_q : HJ_k = bias (nn k);  HJ_a : ℕ → ℕ
  --> HJ_a_q : HJ_a = fun p_ => have x_ := p_ * 2 / 3 * 12 + 11; if p_ % 3 = 0 then 0 else waux HJ_k (HJ (x_ - 11)) (HJ (x_ - 10)) (HJ (x_ - 9)) (HJ (x_ - 8)) (HJ (x_ - 7)) (HJ (x_ - 6)) (HJ (x_ - 5)) (HJ (x_ - 4)) (HJ (x_ - 3)) (HJ (x_ - 2)) (HJ (x_ - 1)) (HJ (x_ - 0))
  --> HJn HJl : ℝ;  HJl_q : HJl = HJn;  HJe : ℝ;  HJe_q : HJe = He;  Wi : ℕ;  Wi_q : Wi = lwid (k0 + 1)
  --> Wb : ℕ;  Wb_q : Wb = lbase (k0 + 1);  Ws : ℕ → ℕ → ℕ → ℕ
  --> Ws_q : Ws = fun l d1_ s => cv (wr k s * Hr k s l);  W : ℕ → ℕ
  --> W_q : W = fun p_ => have c_ := lat Wb p_; if c_ % 2048 < nq k then Ws (c_ / 8388608) (c_ / 2048 % 4096) (c_ % 2048) else 2305843009213693952
  --> Wg : ℕ → ℕ → ℕ
  --> Wg_q : Wg = fun D_ j_ => if dlo D_ * 12 ≤ j_ ∧ j_ < dhi D_ * 12 then W (dbs D_ * 12 + (j_ - dlo D_ * 12)) else 2305843009213693952
  --> W_k : ℕ;  W_k_q : W_k = bias (nq k);  W_a : ℕ → ℕ
  --> W_a_q : W_a = fun p_ => have x_ := p_ * 2 / 3 * 12 + 11; if p_ % 3 = 0 then 0 else waux W_k (W (x_ - 11)) (W (x_ - 10)) (W (x_ - 9)) (W (x_ - 8)) (W (x_ - 7)) (W (x_ - 6)) (W (x_ - 5)) (W (x_ - 4)) (W (x_ - 3)) (W (x_ - 2)) (W (x_ - 1)) (W (x_ - 0))
  --> Wn Wl : ℝ;  Wl_q : Wl = Wn;  We : ℝ;  We_q : We = 0 + ULP * 0.51;  uA0i uA0b : ℕ
  --> uA0s : ℕ → ℕ → ℕ → ℕ;  uA0 : ℕ → ℕ;  uA0g : ℕ → ℕ → ℕ;  uA0_k : ℕ;  uA0_a : ℕ → ℕ;  dot1_3 : ℕ → ℕ → ℕ
  --> uA1i uA1b : ℕ;  uA1s : ℕ → ℕ → ℕ → ℕ;  uA1 : ℕ → ℕ;  uA1g : ℕ → ℕ → ℕ;  uA1_k : ℕ;  uA1_a : ℕ → ℕ
  --> uP0i uP0b : ℕ;  uP0s : ℕ → ℕ → ℕ → ℕ;  uP0 : ℕ → ℕ;  uP0g : ℕ → ℕ → ℕ;  uP0_k : ℕ;  uP0_a : ℕ → ℕ
  --> dot1_5 : ℕ → ℕ → ℕ;  uP1i uP1b : ℕ;  uP1s : ℕ → ℕ → ℕ → ℕ;  uP1 : ℕ → ℕ;  uP1g : ℕ → ℕ → ℕ;  uP1_k : ℕ
  --> uP1_a : ℕ → ℕ;  dot4_6 : ℕ → ℕ → ℕ;  uP2i uP2b : ℕ;  uP2s : ℕ → ℕ → ℕ → ℕ;  uP2 : ℕ → ℕ
  --> uP2g : ℕ → ℕ → ℕ;  uP2_k : ℕ;  uP2_a : ℕ → ℕ;  u_uP2x : ℕ → ℕ → ℕ;  u_uP2w : ℕ → ℕ → ℕ → ℕ
  --> u_uP2i u_uP2b : ℕ;  u_uP2s : ℕ → ℕ → ℕ → ℕ;  u_uP2 : ℕ → ℕ;  u_uP2g : ℕ → ℕ → ℕ;  u_uP2_k : ℕ
  --> u_uP2_a : ℕ → ℕ;  u_uP1x : ℕ → ℕ → ℕ;  u_uP1w : ℕ → ℕ → ℕ → ℕ;  u_uP1i u_uP1b : ℕ
  --> u_uP1s : ℕ → ℕ → ℕ → ℕ;  u_uP1 : ℕ → ℕ;  u_uP1g : ℕ → ℕ → ℕ;  u_uP1_k : ℕ;  u_uP1_a : ℕ → ℕ
  --> dot7_6 dot8_9 : ℕ → ℕ → ℕ;  uP3i uP3b : ℕ;  uP3s : ℕ → ℕ → ℕ → ℕ;  uP3 : ℕ → ℕ;  uP3g : ℕ → ℕ → ℕ
  --> uP7i uP7b : ℕ;  uP7s : ℕ → ℕ → ℕ → ℕ;  uP7 : ℕ → ℕ;  uP7g : ℕ → ℕ → ℕ;  uP7_k : ℕ;  uP7_a : ℕ → ℕ
  --> u_Wx : ℕ → ℕ → ℕ;  u_Ww : ℕ → ℕ → ℕ → ℕ;  u_Wi u_Wb : ℕ;  u_Ws : ℕ → ℕ → ℕ → ℕ;  u_W : ℕ → ℕ
  --> u_Wg : ℕ → ℕ → ℕ;  u_W_k : ℕ;  u_W_a : ℕ → ℕ;  u_uP7x : ℕ → ℕ → ℕ;  u_uP7w : ℕ → ℕ → ℕ → ℕ
  --> u_uP7i u_uP7b : ℕ;  u_uP7s : ℕ → ℕ → ℕ → ℕ;  u_uP7 : ℕ → ℕ;  u_uP7g : ℕ → ℕ → ℕ;  u_uP7_k : ℕ
  --> u_uP7_a : ℕ → ℕ;  dot2_11 dot12_13 : ℕ → ℕ → ℕ;  uP4i uP4b : ℕ;  uP4s : ℕ → ℕ → ℕ → ℕ;  uP4 : ℕ → ℕ
  --> uP4g : ℕ → ℕ → ℕ;  uP5i uP5b : ℕ;  uP5s : ℕ → ℕ → ℕ → ℕ;  uP5 : ℕ → ℕ;  uP5g : ℕ → ℕ → ℕ;  uP5_k : ℕ
  --> uP5_a : ℕ → ℕ;  uGi uGb : ℕ;  uGs : ℕ → ℕ → ℕ → ℕ;  uG : ℕ → ℕ;  uGg : ℕ → ℕ → ℕ;  uG_k : ℕ
  --> uG_a : ℕ → ℕ;  u_uGx : ℕ → ℕ → ℕ;  u_uGw : ℕ → ℕ → ℕ → ℕ;  u_uGi u_uGb : ℕ;  u_uGs : ℕ → ℕ → ℕ → ℕ
  --> u_uG : ℕ → ℕ;  u_uGg : ℕ → ℕ → ℕ;  u_uG_k : ℕ;  u_uG_a : ℕ → ℕ;  u_uP5x : ℕ → ℕ → ℕ
  --> u_uP5w : ℕ → ℕ → ℕ → ℕ;  u_uP5i u_uP5b : ℕ;  u_uP5s : ℕ → ℕ → ℕ → ℕ;  u_uP5 : ℕ → ℕ
  --> u_uP5g : ℕ → ℕ → ℕ;  u_uP5_k : ℕ;  u_uP5_a : ℕ → ℕ;  dot16_15 dot17_18 : ℕ → ℕ → ℕ;  uP6i uP6b : ℕ
  --> uP6s : ℕ → ℕ → ℕ → ℕ;  uP6 : ℕ → ℕ;  uP6g : ℕ → ℕ → ℕ;  uP6_k : ℕ;  uP6_a : ℕ → ℕ;  u_uP6x : ℕ → ℕ → ℕ
  --> u_uP6w : ℕ → ℕ → ℕ → ℕ;  u_uP6i u_uP6b : ℕ;  u_uP6s : ℕ → ℕ → ℕ → ℕ;  u_uP6 : ℕ → ℕ
  --> u_uP6g : ℕ → ℕ → ℕ;  u_uP6_k : ℕ;  u_uP6_a : ℕ → ℕ;  dot16_19 dot17_20 : ℕ → ℕ → ℕ;  uAi uAb : ℕ
  --> uAs : ℕ → ℕ → ℕ → ℕ;  uA : ℕ → ℕ;  uAg : ℕ → ℕ → ℕ;  uA2i uA2b : ℕ;  uA2s : ℕ → ℕ → ℕ → ℕ
  --> uA2 : ℕ → ℕ;  uA2g : ℕ → ℕ → ℕ;  uAx Ax : ℕ → ℕ → ℕ → ℕ
  --> Ax_q : Ax = fun u a b => if (par u (vU k) + par a (vX k) + par b (vX k)) % 2 = 0 then raw (uAx u (max a b) (min a b)) else 2305843009213693952
  --> Aui : ℕ;  Aui_q : Aui = lwid (k0 + 20);  Aub : ℕ;  Aub_q : Aub = lbase (k0 + 20);  Aus : ℕ → ℕ → ℕ → ℕ
  --> Aus_q : Aus = fun a b u => Ax u a b;  Au : ℕ → ℕ
  --> Au_q : Au = fun p_ => have c_ := lat Aub p_; if c_ % 2048 < nn k then Aus (c_ / 8388608) (c_ / 2048 % 4096) (c_ % 2048) else 2305843009213693952
  --> Aug : ℕ → ℕ → ℕ
  --> Aug_q : Aug = fun D_ j_ => if dlo D_ * 12 ≤ j_ ∧ j_ < dhi D_ * 12 then Au (dbs D_ * 12 + (j_ - dlo D_ * 12)) else 2305843009213693952
  --> Au_k : ℕ;  Au_k_q : Au_k = bias (nn k);  Au_a : ℕ → ℕ
  --> Au_a_q : Au_a = fun p_ => have x_ := p_ * 2 / 3 * 12 + 11; if p_ % 3 = 0 then 0 else waux Au_k (Au (x_ - 11)) (Au (x_ - 10)) (Au (x_ - 9)) (Au (x_ - 8)) (Au (x_ - 7)) (Au (x_ - 6)) (Au (x_ - 5)) (Au (x_ - 4)) (Au (x_ - 3)) (Au (x_ - 2)) (Au (x_ - 1)) (Au (x_ - 0))
  --> Aun Aul : ℝ;  Aul_q : Aul = Aun;  Aue : ℝ;  Aue_q : Aue = 0;  Ati : ℕ;  Ati_q : Ati = lwid (k0 + 21)
  --> Atb : ℕ;  Atb_q : Atb = lbase (k0 + 21);  Ats : ℕ → ℕ → ℕ → ℕ;  Ats_q : Ats = fun u a b => Ax u a b
  --> At : ℕ → ℕ
  --> At_q : At = fun p_ => have c_ := lat Atb p_; if c_ % 2048 < nx k then Ats (c_ / 8388608) (c_ / 2048 % 4096) (c_ % 2048) else 2305843009213693952
  --> Atg : ℕ → ℕ → ℕ
  --> Atg_q : Atg = fun D_ j_ => if dlo D_ * 12 ≤ j_ ∧ j_ < dhi D_ * 12 then At (dbs D_ * 12 + (j_ - dlo D_ * 12)) else 2305843009213693952
  --> At_k : ℕ;  At_k_q : At_k = bias (nx k);  At_a : ℕ → ℕ
  --> At_a_q : At_a = fun p_ => have x_ := p_ * 2 / 3 * 12 + 11; if p_ % 3 = 0 then 0 else waux At_k (At (x_ - 11)) (At (x_ - 10)) (At (x_ - 9)) (At (x_ - 8)) (At (x_ - 7)) (At (x_ - 6)) (At (x_ - 5)) (At (x_ - 4)) (At (x_ - 3)) (At (x_ - 2)) (At (x_ - 1)) (At (x_ - 0))
  --> Atn Atl : ℝ;  Atl_q : Atl = Atn;  Ate : ℝ;  Ate_q : Ate = 0;  A8i : ℕ;  A8i_q : A8i = lwid (k0 + 20)
  --> A8b : ℕ;  A8b_q : A8b = lbase (k0 + 20);  A8s : ℕ → ℕ → ℕ → ℕ
  --> A8s_q : A8s = fun a b u => up (if cin a (vX k) 1 * cin b (vX k) 1 % 2 = 0 then Aug (lay Aui a b) u else 2305843009213693952) (amu k)
  --> A8 : ℕ → ℕ
  --> A8_q : A8 = fun p_ => have c_ := lat A8b p_; if c_ % 2048 < nn k then A8s (c_ / 8388608) (c_ / 2048 % 4096) (c_ % 2048) else 2305843009213693952
  --> A8g : ℕ → ℕ → ℕ
  --> A8g_q : A8g = fun D_ j_ => if dlo D_ * 12 ≤ j_ ∧ j_ < dhi D_ * 12 then A8 (dbs D_ * 12 + (j_ - dlo D_ * 12)) else 2305843009213693952
  --> A8_k : ℕ;  A8_k_q : A8_k = bias (nn k);  A8_a : ℕ → ℕ
  --> A8_a_q : A8_a = fun p_ => have x_ := p_ * 2 / 3 * 12 + 11; if p_ % 3 = 0 then 0 else waux A8_k (A8 (x_ - 11)) (A8 (x_ - 10)) (A8 (x_ - 9)) (A8 (x_ - 8)) (A8 (x_ - 7)) (A8 (x_ - 6)) (A8 (x_ - 5)) (A8 (x_ - 4)) (A8 (x_ - 3)) (A8 (x_ - 2)) (A8 (x_ - 1)) (A8 (x_ - 0))
  --> A8n A8l : ℝ;  A8l_q : A8l = A8n;  A8e : ℝ;  A8e_q : A8e = ↑(amu k) * Aue;  dot1_25 : ℕ → ℕ → ℕ
  --> Ahi : ℕ;  Ahi_q : Ahi = lwid (k0 + 22);  Ahb : ℕ;  Ahb_q : Ahb = lbase (k0 + 22);  Ahs : ℕ → ℕ → ℕ → ℕ
  --> Ahs_q : Ahs = fun a s b => if b ≤ a then if cin a (vX k) 1 * cin b (vX k) 1 % 2 = 0 then down (dot1_25 (lay HJi (tau k s) 0) (lay A8i a b)) (amu k) else cv (∑ u ∈ range (nn k), sgn (sU k u) * Hr k (tau k s) u * dec (Ax u a b)) else 2305843009213693952
  --> Ah : ℕ → ℕ
  --> Ah_q : Ah = fun p_ => have c_ := lat Ahb p_; if c_ % 2048 < nx k then Ahs (c_ / 8388608) (c_ / 2048 % 4096) (c_ % 2048) else 2305843009213693952
  --> Ahg : ℕ → ℕ → ℕ
  --> Ahg_q : Ahg = fun D_ j_ => if dlo D_ * 12 ≤ j_ ∧ j_ < dhi D_ * 12 then Ah (dbs D_ * 12 + (j_ - dlo D_ * 12)) else 2305843009213693952
  --> Ahn Ahl : ℝ;  Ahl_q : Ahl = Ahn;  Ahe : ℝ
  --> Ahe_q : Ahe = max (errF (nn k) HJe HJl A8e A8l / ↑(amu k) + ULP) (0 + ULP * 0.51);  Asi : ℕ
  --> Asi_q : Asi = lwid (k0 + 23);  Asb : ℕ;  Asb_q : Asb = lbase (k0 + 23);  Ass : ℕ → ℕ → ℕ → ℕ
  --> Ass_q : Ass = fun s a b => Ahg (lay Ahi (max a b) s) (min a b);  As : ℕ → ℕ
  --> As_q : As = fun p_ => have c_ := lat Asb p_; if c_ % 2048 < nx k then Ass (c_ / 8388608) (c_ / 2048 % 4096) (c_ % 2048) else 2305843009213693952
  --> Asg : ℕ → ℕ → ℕ
  --> Asg_q : Asg = fun D_ j_ => if dlo D_ * 12 ≤ j_ ∧ j_ < dhi D_ * 12 then As (dbs D_ * 12 + (j_ - dlo D_ * 12)) else 2305843009213693952
  --> As_k : ℕ;  As_k_q : As_k = bias (nx k);  As_a : ℕ → ℕ
  --> As_a_q : As_a = fun p_ => have x_ := p_ * 2 / 3 * 12 + 11; if p_ % 3 = 0 then 0 else waux As_k (As (x_ - 11)) (As (x_ - 10)) (As (x_ - 9)) (As (x_ - 8)) (As (x_ - 7)) (As (x_ - 6)) (As (x_ - 5)) (As (x_ - 4)) (As (x_ - 3)) (As (x_ - 2)) (As (x_ - 1)) (As (x_ - 0))
  --> Asn Asl : ℝ;  Asl_q : Asl = Asn;  Ase : ℝ;  Ase_q : Ase = Ahe;  dot0_23 : ℕ → ℕ → ℕ;  uL0i uL0b : ℕ
  --> uL0s : ℕ → ℕ → ℕ → ℕ;  uL0 : ℕ → ℕ;  uL0g : ℕ → ℕ → ℕ;  uLi uLb : ℕ;  uLs : ℕ → ℕ → ℕ → ℕ;  uL : ℕ → ℕ
  --> uLg : ℕ → ℕ → ℕ;  uL_k : ℕ;  uL_a : ℕ → ℕ;  uV0i uV0b : ℕ;  uV0s : ℕ → ℕ → ℕ → ℕ;  uV0 : ℕ → ℕ
  --> uV0g : ℕ → ℕ → ℕ;  uV0_k : ℕ;  uV0_a : ℕ → ℕ;  dot1_30 : ℕ → ℕ → ℕ;  uV1i uV1b : ℕ
  --> uV1s : ℕ → ℕ → ℕ → ℕ;  uV1 : ℕ → ℕ;  uV1g : ℕ → ℕ → ℕ;  uV1_k : ℕ;  uV1_a : ℕ → ℕ
  --> dot31_27 : ℕ → ℕ → ℕ;  uV3i uV3b : ℕ;  uV3s : ℕ → ℕ → ℕ → ℕ;  uV3 : ℕ → ℕ;  uV3g : ℕ → ℕ → ℕ
  --> uV3_k : ℕ;  uV3_a : ℕ → ℕ;  dot27_32 : ℕ → ℕ → ℕ;  uV4i uV4b : ℕ;  uV4s : ℕ → ℕ → ℕ → ℕ;  uV4 : ℕ → ℕ
  --> uV4g : ℕ → ℕ → ℕ;  uV5i uV5b : ℕ;  uV5s : ℕ → ℕ → ℕ → ℕ;  uV5 : ℕ → ℕ;  uV5g : ℕ → ℕ → ℕ;  uV5_k : ℕ
  --> uV5_a : ℕ → ℕ;  u_uV5x : ℕ → ℕ → ℕ;  u_uV5w : ℕ → ℕ → ℕ → ℕ;  u_uV5i u_uV5b : ℕ
  --> u_uV5s : ℕ → ℕ → ℕ → ℕ;  u_uV5 : ℕ → ℕ;  u_uV5g : ℕ → ℕ → ℕ;  u_uV5_k : ℕ;  u_uV5_a : ℕ → ℕ
  --> dot2_34 dot12_35 : ℕ → ℕ → ℕ;  uVi uVb : ℕ;  uVs : ℕ → ℕ → ℕ → ℕ;  uV : ℕ → ℕ;  uVg : ℕ → ℕ → ℕ
  --> uE0i uE0b : ℕ;  uE0s : ℕ → ℕ → ℕ → ℕ;  uE0 : ℕ → ℕ;  uE0g : ℕ → ℕ → ℕ;  uE0_k : ℕ;  uE0_a : ℕ → ℕ
  --> dot1_37 : ℕ → ℕ → ℕ;  uE1i uE1b : ℕ;  uE1s : ℕ → ℕ → ℕ → ℕ;  uE1 : ℕ → ℕ;  uE1g : ℕ → ℕ → ℕ
  --> uE1_k : ℕ;  uE1_a : ℕ → ℕ;  dot38_27 : ℕ → ℕ → ℕ;  uE3i uE3b : ℕ;  uE3s : ℕ → ℕ → ℕ → ℕ;  uE3 : ℕ → ℕ
  --> uE3g : ℕ → ℕ → ℕ;  uE3_k : ℕ;  uE3_a : ℕ → ℕ;  dot29_39 : ℕ → ℕ → ℕ;  uE4i uE4b : ℕ
  --> uE4s : ℕ → ℕ → ℕ → ℕ;  uE4 : ℕ → ℕ;  uE4g : ℕ → ℕ → ℕ;  uE5i uE5b : ℕ;  uE5s : ℕ → ℕ → ℕ → ℕ
  --> uE5 : ℕ → ℕ;  uE5g : ℕ → ℕ → ℕ;  uE5_k : ℕ;  uE5_a : ℕ → ℕ;  u_uE5x : ℕ → ℕ → ℕ
  --> u_uE5w : ℕ → ℕ → ℕ → ℕ;  u_uE5i u_uE5b : ℕ;  u_uE5s : ℕ → ℕ → ℕ → ℕ;  u_uE5 : ℕ → ℕ
  --> u_uE5g : ℕ → ℕ → ℕ;  u_uE5_k : ℕ;  u_uE5_a : ℕ → ℕ;  dot2_41 dot12_42 : ℕ → ℕ → ℕ;  uEi uEb : ℕ
  --> uEs : ℕ → ℕ → ℕ → ℕ;  uE : ℕ → ℕ;  uEg : ℕ → ℕ → ℕ;  uiq : ℕ → ℕ;  uF : ℕ → ℕ → ℕ → ℕ
  --> uC uR : ℕ → ℕ → ℕ;  uVx Vx : ℕ → ℕ → ℕ → ℕ
  --> Vx_q : Vx = fun u a b => if (par u (vU k) + par a (vX k) + par b (vX k)) % 2 = 0 then raw (uVx u (max a b) (min a b)) else 2305843009213693952
  --> Rx : ℕ → ℕ → ℕ;  Rx_q : Rx = fun a b => raw (uR (max a b) (min a b));  Fx : ℕ → ℕ → ℕ → ℕ
  --> Fx_q : Fx = fun i u a => if (par i (vY k) + par u (vU k) + par a (vX k)) % 2 = 0 then raw (uF i u a) else 2305843009213693952
  --> Cx : ℕ → ℕ → ℕ
  --> Cx_q : Cx = fun i a => if (par i (vY k) + par a (vX k)) % 2 = 0 then raw (uC i a) else 2305843009213693952
  --> uGr : ℕ → ℕ → ℕ;  uGc : ℕ → ℕ → ℕ → ℕ;  gap : ℝ  ⊢ (long)
  obtain ⟨A, Ax_f, sA, pA⟩ := src_sym k Ax_q
  --> A : Ten k;  Ax_f : ∀ (u : tU k) (a b : tX k), Ap (Ax ↑u ↑a ↑b) (A u a b) 0
  --> sA : ∀ (u : tU k), Sym (A u);  pA : Par A  ⊢ (long)
  obtain ⟨V, Vx_f, sV, pV⟩ := src_sym k Vx_q
  --> V : Ten k;  Vx_f : ∀ (u : tU k) (a b : tX k), Ap (Vx ↑u ↑a ↑b) (V u a b) 0
  --> sV : ∀ (u : tU k), Sym (V u);  pV : Par V  ⊢ (long)
  obtain ⟨R, Rx_f, sR⟩ := src_mat k Rx_q
  --> R : tX k → tX k → ℝ;  Rx_f : ∀ (a b : tX k), Ap (Rx ↑a ↑b) (R a b) 0;  sR : Sym R  ⊢ (long)
  obtain ⟨F, C, Fx_f, Cx_f, pF, pC⟩ := src_env k Fx_q Cx_q
  --> F : tY k → tU k × tX k → ℝ;  C : tY k → tX k → ℝ
  --> Fx_f : ∀ (i : tY k) (u : tU k) (a : tX k), Ap (Fx ↑i ↑u ↑a) (F i (u, a)) 0
  --> Cx_f : ∀ (i : tY k) (a : tX k), Ap (Cx ↑i ↑a) (C i a) 0;  pF : ParF k F
  --> pC : ∀ (i : tY k) (a : tX k), (pY k i + pX k a) % 2 ≠ 0 → C i a = 0  ⊢ (long)
  refine ⟨A, F, C, R, V, fun d => ?_⟩
  --> d : Chance.Draw  ⊢ (long)
  peel
  --> chJ chS var : ℝ;  vac : ℕ
  --> vac_q : vac = if chk k 2 (dec (Ax (vU k) (vX k) (vX k))) 0 1 0 1 0 1 = 1 ∧ Numerics.tell k 4 (∑ a ∈ range (nx k), if a = vX k then 0 else sqr (Ax (vU k) a (vX k))) + (dec (Ax (vU k) (vX k) (vX k)) - (1 + cl k 15)) ^ 2 ≤ cl k 4 then 1 else 0
  --> ⊢ Sat (fun x => GapOk k A ∧ ChanJ k d A R ∧ ChanS k d A V ∧ VarOk k d A F C ∧ ChanV k A) (if Hl < 1000 ∧ HJl < 1000 ∧ Wl < 1000 ∧ Aul < 1000 ∧ Atl < 1000 ∧ A8l < 1000 ∧ Ahl < 1000 ∧ Asl < 1000 ∧ vac = 1 ∧ gap < 1000 ∧ chJ < 1000 ∧ chS < 1000 ∧ var < 1000 ∧ 0 < 1 then 0 else 1000)
  refine Sat.ite ?_; rintro ⟨H_c, HJ_c, W_c, Au_c, At_c, A8_c, Ah_c, As_c, vac_c, gap_c, chJ_c, chS_c, var_c, -⟩
  --> H_c : Hl < 1000;  HJ_c : HJl < 1000;  W_c : Wl < 1000;  Au_c : Aul < 1000;  At_c : Atl < 1000
  --> A8_c : A8l < 1000;  Ah_c : Ahl < 1000;  As_c : Asl < 1000;  vac_c : vac = 1;  gap_c : gap < 1000
  --> chJ_c : chJ < 1000;  chS_c : chS < 1000;  var_c : var < 1000
  --> ⊢ GapOk k A ∧ ChanJ k d A R ∧ ChanS k d A V ∧ VarOk k d A F C ∧ ChanV k A
  have H_t : H = T_pack Hs _ _ := H_q
  --> H_t : H = T_pack Hs Hb (nn k)
  have Hg_t : Hg = T_get H := Hg_q
  have H_a_t : H_a = T_aux H _ := H_a_q
  --> H_a_t : H_a = T_aux H H_k
  have Hn_t : Hn = T_norm Hs H _ _ _ _ _ := Hn_q
  --> Hn_t : Hn = T_norm Hs H Hi Hb (nq k) 1 (nn k)
  have H_f := Row.intro H_t (Hl_q.trans Hn_t) H_c Hs_q He_q fun (s : Fin (nq k)) (_ : Fin (1)) (l : Fin (nn k)) => (Rp.conv (Rp.refl _))
  --> H_f : ∀ (a : Fin (nq k)) (b : Fin 1), Row H (lay Hi ↑a ↑b) (fun l => Hr k ↑a ↑l) He Hl
  have HJ_t : HJ = T_pack HJs _ _ := HJ_q
  --> HJ_t : HJ = T_pack HJs HJb (nn k)
  have HJg_t : HJg = T_get HJ := HJg_q
  have HJ_a_t : HJ_a = T_aux HJ _ := HJ_a_q
  --> HJ_a_t : HJ_a = T_aux HJ HJ_k
  have HJn_t : HJn = T_norm HJs HJ _ _ _ _ _ := HJn_q
  --> HJn_t : HJn = T_norm HJs HJ HJi HJb (nq k) 1 (nn k)
  have HJ_f := Row.intro HJ_t (HJl_q.trans HJn_t) HJ_c HJs_q HJe_q fun (s : Fin (nq k)) (_ : Fin (1)) (l : Fin (nn k)) => Ap.weak (Ap.sign (Row.get Hg_t (H_f s z1) l))
  --> HJ_f : ∀ (a : Fin (nq k)) (b : Fin 1), Row HJ (lay HJi ↑a ↑b) (fun l => sgn (sU k ↑l) * Hr k ↑a ↑l) HJe HJl
  have W_t : W = T_pack Ws _ _ := W_q
  --> W_t : W = T_pack Ws Wb (nq k)
  have Wg_t : Wg = T_get W := Wg_q
  have W_a_t : W_a = T_aux W _ := W_a_q
  --> W_a_t : W_a = T_aux W W_k
  have Wn_t : Wn = T_norm Ws W _ _ _ _ _ := Wn_q
  --> Wn_t : Wn = T_norm Ws W Wi Wb (nn k) 1 (nq k)
  have W_f := Row.intro W_t (Wl_q.trans Wn_t) W_c Ws_q We_q fun (l : Fin (nn k)) (_ : Fin (1)) (s : Fin (nq k)) => (Rp.conv (Rp.refl _))
  --> W_f : ∀ (a : Fin (nn k)) (b : Fin 1), Row W (lay Wi ↑a ↑b) (fun s => wr k ↑s * Hr k ↑s ↑a) We Wl
  have Au_t : Au = T_pack Aus _ _ := Au_q
  --> Au_t : Au = T_pack Aus Aub (nn k)
  have Aug_t : Aug = T_get Au := Aug_q
  have Au_a_t : Au_a = T_aux Au _ := Au_a_q
  --> Au_a_t : Au_a = T_aux Au Au_k
  have Aun_t : Aun = T_norm Aus Au _ _ _ _ _ := Aun_q
  --> Aun_t : Aun = T_norm Aus Au Aui Aub (nx k) (nx k) (nn k)
  have Au_f := Row.intro Au_t (Aul_q.trans Aun_t) Au_c Aus_q Aue_q fun (a : Fin (nx k)) (b : Fin (nx k)) (u : Fin (nn k)) => Ap.weak (Ax_f u a b)
  --> Au_f : ∀ (a b : Fin (nx k)), Row Au (lay Aui ↑a ↑b) (fun u => A u a b) Aue Aul
  have At_t : At = T_pack Ats _ _ := At_q
  --> At_t : At = T_pack Ats Atb (nx k)
  have Atg_t : Atg = T_get At := Atg_q
  have At_a_t : At_a = T_aux At _ := At_a_q
  --> At_a_t : At_a = T_aux At At_k
  have Atn_t : Atn = T_norm Ats At _ _ _ _ _ := Atn_q
  --> Atn_t : Atn = T_norm Ats At Ati Atb (nn k) (nx k) (nx k)
  have At_f := Row.intro At_t (Atl_q.trans Atn_t) At_c Ats_q Ate_q fun (u : Fin (nn k)) (a : Fin (nx k)) (b : Fin (nx k)) => Ap.weak (Ax_f u a b)
  --> At_f : ∀ (a : Fin (nn k)) (b : Fin (nx k)), Row At (lay Ati ↑a ↑b) (A a b) Ate Atl
  have A8_t : A8 = T_pack A8s _ _ := A8_q
  --> A8_t : A8 = T_pack A8s A8b (nn k)
  have A8g_t : A8g = T_get A8 := A8g_q
  have A8_a_t : A8_a = T_aux A8 _ := A8_a_q
  --> A8_a_t : A8_a = T_aux A8 A8_k
  have A8n_t : A8n = T_norm A8s A8 _ _ _ _ _ := A8n_q
  --> A8n_t : A8n = T_norm A8s A8 A8i A8b (nx k) (nx k) (nn k)
  have A8_f := Row.intro A8_t (A8l_q.trans A8n_t) A8_c A8s_q A8e_q fun (a : Fin (nx k)) (b : Fin (nx k)) (u : Fin (nn k)) => (Ap.upw (Ap.ev (Row.get Aug_t (Au_f a b) u)) rfl)
  --> A8_f : ∀ (a b : Fin (nx k)), Row A8 (lay A8i ↑a ↑b) (fun u => ↑(amu k) * (em (cin (↑a) (vX k) 1 * cin (↑b) (vX k) 1) * A u a b)) A8e A8l
  have dot1_25_t : dot1_25 = T_H HJ A8 HJ_a A8_a _ _ 966 := dot1_25_q
  --> dot1_25_t : dot1_25 = T_H HJ A8 HJ_a A8_a HJ_k A8_k 966
  have Ah_t : Ah = T_pack Ahs _ _ := Ah_q
  --> Ah_t : Ah = T_pack Ahs Ahb (nx k)
  have Ahg_t : Ahg = T_get Ah := Ahg_q
  have Ahn_t : Ahn = T_norm Ahs Ah _ _ _ _ _ := Ahn_q
  --> Ahn_t : Ahn = T_norm Ahs Ah Ahi Ahb (nx k) (nq k) (nx k)
  have Ah_f := Row.intro Ah_t (Ahl_q.trans Ahn_t) Ah_c Ahs_q Ahe_q fun (a : Fin (nx k)) (s : Fin (nq k)) (b : Fin (nx k)) => (Aw.fine a b (Ap.div (dotH dot1_25_t HJ_a_t A8_a_t (HJ_f (tw k s) z1) (A8_f a b)) rfl) (Rp.conv (Rp.sum0 fun (u : Fin (nn k)) => (Rp.mul0 (Rp.mul0 (Rp.refl _) (Rp.refl _)) (Ap.rp (Ax_f u a b))))))
  --> Ah_f : ∀ (a : Fin (nx k)) (b : Fin (nq k)), Row Ah (lay Ahi ↑a ↑b) (fun b_1 => if ↑b_1 ≤ ↑a then ∑ j, sgn (sU k ↑j) * Hr k ↑(tw k b) ↑j * A j a b_1 else 0) Ahe Ahl
  have As_t : As = T_pack Ass _ _ := As_q
  --> As_t : As = T_pack Ass Asb (nx k)
  have Asg_t : Asg = T_get As := Asg_q
  have As_a_t : As_a = T_aux As _ := As_a_q
  --> As_a_t : As_a = T_aux As As_k
  have Asn_t : Asn = T_norm Ass As _ _ _ _ _ := Asn_q
  --> Asn_t : Asn = T_norm Ass As Asi Asb (nq k) (nx k) (nx k)
  have As_f := Row.intro As_t (Asl_q.trans Asn_t) As_c Ass_q Ase_q fun (s : Fin (nq k)) (a : Fin (nx k)) (b : Fin (nx k)) => Ap.weak (Row.sym Ahg_t Ah_f (sp_sym (tw k) sA) s a b)
  --> As_f : ∀ (a : Fin (nq k)) (b : Fin (nx k)), Row As (lay Asi ↑a ↑b) (fun b_1 => ∑ j, sgn (sU k ↑j) * Hr k ↑(tw k a) ↑j * A j b b_1) Ase Asl
  have dot0_23_t : dot0_23 = T_H H Au H_a Au_a _ _ 1054 := dot0_23_q
  --> dot0_23_t : dot0_23 = T_H H Au H_a Au_a H_k Au_k 1054
  have gap_f  : Sat (fun r => GapOk k A) (gap ) := by
    refine Sat.eq gap_q ?_
    peel
    --> G0 : ℕ → ℕ → ℝ;  G0_q : G0 = fun l u => 4 * dec (emul (Ax l (vX k) (vX k)) (Ax u (vX k) (vX k)))
    --> G0e : ℝ;  G0e_q : G0e = |4| * (0 / 2 + 0 / 2 + 0 * 0 + ULP);  dot24_24 : ℕ → ℕ → ℕ;  G1 : ℕ → ℕ → ℝ
    --> G1_q : G1 = fun l u => dec (dot24_24 (lay Ati l (vX k)) (lay Ati u (vX k))) - G0 l u;  G1e : ℝ
    --> G1e_q : G1e = errF (nx k) Ate Atl Ate Atl + G0e;  G2 : ℕ → ℕ → ℝ
    --> G2_q : G2 = fun l u => nsum (∑ a ∈ range (nx k), ↑(dot24_24 (lay Ati l a) (lay Ati u a))) (nx k) - G1 l u - G1 l u - G0 l u
    --> G2e : ℝ;  G2e_q : G2e = ↑(nx k) * errF (nx k) Ate Atl Ate Atl + G1e + G1e + G0e;  G2t : ℕ → ℕ → ℝ
    --> G2t_q : G2t = fun l u => if u ≤ l ∧ (par l (vU k) + par u (vU k)) % 2 = 0 then G2 l u else 0
    --> Gt : ℕ → ℕ → ℕ → ℝ
    --> Gt_q : Gt = fun c l u => if (par l (vU k) + par u (vU k)) % 2 = 0 then if c < 3 then if c = 0 then G0 l u else if c = 1 then G1 l u else G2t (max l u) (min l u) else if c = 3 then dec (uGc c l u) else if c = 5 then eye l (vU k) * eye u (vU k) else if l = vU k ∨ u = vU k then 0 else dec (uGc c l u) else 0
    --> eG : ℝ;  eG_q : eG = G0e + G1e + G2e;  Gmi : ℕ;  Gmi_q : Gmi = lwid (k0 + 38);  Gmb : ℕ
    --> Gmb_q : Gmb = lbase (k0 + 38);  Gms : ℕ → ℕ → ℕ → ℕ
    --> Gms_q : Gms = fun c l u => cvok (0.25 * Gt c l u) (if c < 3 ∧ par l (vU k) = par u (vU k) then conv (Gt c l u / 4) else down (uGc c l u) 4)
    --> Gm : ℕ → ℕ
    --> Gm_q : Gm = fun p_ => have c_ := lat Gmb p_; if c_ % 2048 < nn k then Gms (c_ / 8388608) (c_ / 2048 % 4096) (c_ % 2048) else 2305843009213693952
    --> Gmg : ℕ → ℕ → ℕ
    --> Gmg_q : Gmg = fun D_ j_ => if dlo D_ * 12 ≤ j_ ∧ j_ < dhi D_ * 12 then Gm (dbs D_ * 12 + (j_ - dlo D_ * 12)) else 2305843009213693952
    --> Gm_k : ℕ;  Gm_k_q : Gm_k = bias (nn k);  Gm_a : ℕ → ℕ
    --> Gm_a_q : Gm_a = fun p_ => have x_ := p_ * 2 / 3 * 12 + 11; if p_ % 3 = 0 then 0 else waux Gm_k (Gm (x_ - 11)) (Gm (x_ - 10)) (Gm (x_ - 9)) (Gm (x_ - 8)) (Gm (x_ - 7)) (Gm (x_ - 6)) (Gm (x_ - 5)) (Gm (x_ - 4)) (Gm (x_ - 3)) (Gm (x_ - 2)) (Gm (x_ - 1)) (Gm (x_ - 0))
    --> Gmn Gml : ℝ;  Gml_q : Gml = Gmn;  Gme : ℝ;  Gme_q : Gme = |0.25| * 0 + ULP * 0.51;  Hpi : ℕ
    --> Hpi_q : Hpi = lwid (k0 + 39);  Hpb : ℕ;  Hpb_q : Hpb = lbase (k0 + 39);  Hps : ℕ → ℕ → ℕ → ℕ
    --> Hps_q : Hps = fun s p l => if (p + par l (vU k)) % 2 = 0 then Hg (lay Hi s 0) l else 2305843009213693952
    --> Hp : ℕ → ℕ
    --> Hp_q : Hp = fun p_ => have c_ := lat Hpb p_; if c_ % 2048 < nn k then Hps (c_ / 8388608) (c_ / 2048 % 4096) (c_ % 2048) else 2305843009213693952
    --> Hpg : ℕ → ℕ → ℕ
    --> Hpg_q : Hpg = fun D_ j_ => if dlo D_ * 12 ≤ j_ ∧ j_ < dhi D_ * 12 then Hp (dbs D_ * 12 + (j_ - dlo D_ * 12)) else 2305843009213693952
    --> Hp_k : ℕ;  Hp_k_q : Hp_k = bias (nn k);  Hp_a : ℕ → ℕ
    --> Hp_a_q : Hp_a = fun p_ => have x_ := p_ * 2 / 3 * 12 + 11; if p_ % 3 = 0 then 0 else waux Hp_k (Hp (x_ - 11)) (Hp (x_ - 10)) (Hp (x_ - 9)) (Hp (x_ - 8)) (Hp (x_ - 7)) (Hp (x_ - 6)) (Hp (x_ - 5)) (Hp (x_ - 4)) (Hp (x_ - 3)) (Hp (x_ - 2)) (Hp (x_ - 1)) (Hp (x_ - 0))
    --> Hpn Hpl : ℝ;  Hpl_q : Hpl = Hpn;  Hpe : ℝ;  Hpe_q : Hpe = He;  dot44_1 : ℕ → ℕ → ℕ;  K1i : ℕ
    --> K1i_q : K1i = lwid (k0 + 40);  K1b : ℕ;  K1b_q : K1b = lbase (k0 + 40);  K1s : ℕ → ℕ → ℕ → ℕ
    --> K1s_q : K1s = fun c s l => sg (sU k l) (dot44_1 (lay Gmi c l) (lay HJi s 0));  K1 : ℕ → ℕ
    --> K1_q : K1 = fun p_ => have c_ := lat K1b p_; if c_ % 2048 < nn k then K1s (c_ / 8388608) (c_ / 2048 % 4096) (c_ % 2048) else 2305843009213693952
    --> K1g : ℕ → ℕ → ℕ
    --> K1g_q : K1g = fun D_ j_ => if dlo D_ * 12 ≤ j_ ∧ j_ < dhi D_ * 12 then K1 (dbs D_ * 12 + (j_ - dlo D_ * 12)) else 2305843009213693952
    --> K1_k : ℕ;  K1_k_q : K1_k = bias (nn k);  K1_a : ℕ → ℕ
    --> K1_a_q : K1_a = fun p_ => have x_ := p_ * 2 / 3 * 12 + 11; if p_ % 3 = 0 then 0 else waux K1_k (K1 (x_ - 11)) (K1 (x_ - 10)) (K1 (x_ - 9)) (K1 (x_ - 8)) (K1 (x_ - 7)) (K1 (x_ - 6)) (K1 (x_ - 5)) (K1 (x_ - 4)) (K1 (x_ - 3)) (K1 (x_ - 2)) (K1 (x_ - 1)) (K1 (x_ - 0))
    --> K1n K1l : ℝ;  K1l_q : K1l = K1n;  K1e : ℝ;  K1e_q : K1e = errF (nn k) Gme Gml HJe HJl
    --> dot45_46 : ℕ → ℕ → ℕ;  K2 : ℕ → ℕ → ℕ → ℕ → ℕ
    --> K2_q : K2 = fun c s p t => dot45_46 (lay Hpi s p) (lay K1i c t);  K2e : ℝ
    --> K2e_q : K2e = errF (nn k) Hpe Hpl K1e K1l;  g0 : ℕ → ℕ → ℕ → ℕ
    --> g0_q : g0 = fun s p t => if p % 2 = 0 then emul (Hg (lay Hi (tau k s) 0) (vU k)) (Hg (lay Hi (tau k t) 0) (vU k)) else 2305843009213693952
    --> g0e : ℝ;  g0e_q : g0e = He / 2 + He / 2 + He * He + ULP;  dot45_0 : ℕ → ℕ → ℕ;  g1 : ℕ → ℕ → ℕ → ℕ
    --> g1_q : g1 = fun s p t => avg (down (dot45_0 (lay Hpi (tau k s) p) (lay Hi (tau k t) 0)) 4) (sg 1 (g0 s p t))
    --> g1e : ℝ;  g1e_q : g1e = (errF (nn k) Hpe Hpl He Hl / 4 + ULP) / 2 + g0e / 2 + ULP
    --> gg0 : ℕ → ℕ → ℕ → ℕ
    --> gg0_q : gg0 = fun s p t => up (avg (emul (g0 s ((p + 0) % 2) t) (g0 s 0 t)) (emul (g0 s ((p + 1) % 2) t) (g0 s 1 t))) 128
    --> gg0e : ℝ
    --> gg0e_q : gg0e = 128 * ((g0e / 2 + g0e / 2 + g0e * g0e + ULP) / 2 + (g0e / 2 + g0e / 2 + g0e * g0e + ULP) / 2 + ULP)
    --> M0xi : ℕ;  M0xi_q : M0xi = lwid (k0 + 41);  M0xb : ℕ;  M0xb_q : M0xb = lbase (k0 + 41)
    --> M0xs : ℕ → ℕ → ℕ → ℕ
    --> M0xs_q : M0xs = fun c r t => avg (emul (gg0 (r / 2) ((r + 0) % 2) t) (K2 c (r / 2) 0 t)) (emul (gg0 (r / 2) ((r + 1) % 2) t) (K2 c (r / 2) 1 t))
    --> M0x : ℕ → ℕ
    --> M0x_q : M0x = fun p_ => have c_ := lat M0xb p_; if c_ % 2048 < nq k then M0xs (c_ / 8388608) (c_ / 2048 % 4096) (c_ % 2048) else 2305843009213693952
    --> M0xg : ℕ → ℕ → ℕ
    --> M0xg_q : M0xg = fun D_ j_ => if dlo D_ * 12 ≤ j_ ∧ j_ < dhi D_ * 12 then M0x (dbs D_ * 12 + (j_ - dlo D_ * 12)) else 2305843009213693952
    --> M0x_k : ℕ;  M0x_k_q : M0x_k = bias (nq k);  M0x_a : ℕ → ℕ
    --> M0x_a_q : M0x_a = fun p_ => have x_ := p_ * 2 / 3 * 12 + 11; if p_ % 3 = 0 then 0 else waux M0x_k (M0x (x_ - 11)) (M0x (x_ - 10)) (M0x (x_ - 9)) (M0x (x_ - 8)) (M0x (x_ - 7)) (M0x (x_ - 6)) (M0x (x_ - 5)) (M0x (x_ - 4)) (M0x (x_ - 3)) (M0x (x_ - 2)) (M0x (x_ - 1)) (M0x (x_ - 0))
    --> M0xn M0xl : ℝ;  M0xl_q : M0xl = M0xn;  M0xe : ℝ
    --> M0xe_q : M0xe = (gg0e / 2 + K2e / 2 + gg0e * K2e + ULP) / 2 + (gg0e / 2 + K2e / 2 + gg0e * K2e + ULP) / 2 + ULP
    --> dot47_2 : ℕ → ℕ → ℕ;  N0i : ℕ;  N0i_q : N0i = lwid (k0 + 42);  N0b : ℕ;  N0b_q : N0b = lbase (k0 + 42)
    --> N0s : ℕ → ℕ → ℕ → ℕ
    --> N0s_q : N0s = fun c u s => dot47_2 (lay M0xi c (s * 2 + par u (vU k) % 2)) (lay Wi u 0);  N0 : ℕ → ℕ
    --> N0_q : N0 = fun p_ => have c_ := lat N0b p_; if c_ % 2048 < nq k then N0s (c_ / 8388608) (c_ / 2048 % 4096) (c_ % 2048) else 2305843009213693952
    --> N0g : ℕ → ℕ → ℕ
    --> N0g_q : N0g = fun D_ j_ => if dlo D_ * 12 ≤ j_ ∧ j_ < dhi D_ * 12 then N0 (dbs D_ * 12 + (j_ - dlo D_ * 12)) else 2305843009213693952
    --> N0_k : ℕ;  N0_k_q : N0_k = bias (nq k);  N0_a : ℕ → ℕ
    --> N0_a_q : N0_a = fun p_ => have x_ := p_ * 2 / 3 * 12 + 11; if p_ % 3 = 0 then 0 else waux N0_k (N0 (x_ - 11)) (N0 (x_ - 10)) (N0 (x_ - 9)) (N0 (x_ - 8)) (N0 (x_ - 7)) (N0 (x_ - 6)) (N0 (x_ - 5)) (N0 (x_ - 4)) (N0 (x_ - 3)) (N0 (x_ - 2)) (N0 (x_ - 1)) (N0 (x_ - 0))
    --> N0n N0l : ℝ;  N0l_q : N0l = N0n;  N0e : ℝ;  N0e_q : N0e = errF (nq k) M0xe M0xl We Wl
    --> dot2_48 : ℕ → ℕ → ℕ;  Q0 : ℕ → ℕ → ℕ → ℕ
    --> Q0_q : Q0 = fun c u l => if (par l (vU k) + par u (vU k)) % 2 = 0 then dot2_48 (lay Wi l 0) (lay N0i c u) else 2305843009213693952
    --> Q0e : ℝ;  Q0e_q : Q0e = errF (nq k) We Wl N0e N0l;  gg1 : ℕ → ℕ → ℕ → ℕ
    --> gg1_q : gg1 = fun s p t => up (avg (emul (g0 s ((p + 0) % 2) t) (g1 s 0 t)) (emul (g0 s ((p + 1) % 2) t) (g1 s 1 t))) 256
    --> gg1e : ℝ
    --> gg1e_q : gg1e = 256 * ((g0e / 2 + g1e / 2 + g0e * g1e + ULP) / 2 + (g0e / 2 + g1e / 2 + g0e * g1e + ULP) / 2 + ULP)
    --> M1xi : ℕ;  M1xi_q : M1xi = lwid (k0 + 41);  M1xb : ℕ;  M1xb_q : M1xb = lbase (k0 + 41)
    --> M1xs : ℕ → ℕ → ℕ → ℕ
    --> M1xs_q : M1xs = fun c r t => avg (emul (gg1 (r / 2) ((r + 0) % 2) t) (K2 c (r / 2) 0 t)) (emul (gg1 (r / 2) ((r + 1) % 2) t) (K2 c (r / 2) 1 t))
    --> M1x : ℕ → ℕ
    --> M1x_q : M1x = fun p_ => have c_ := lat M1xb p_; if c_ % 2048 < nq k then M1xs (c_ / 8388608) (c_ / 2048 % 4096) (c_ % 2048) else 2305843009213693952
    --> M1xg : ℕ → ℕ → ℕ
    --> M1xg_q : M1xg = fun D_ j_ => if dlo D_ * 12 ≤ j_ ∧ j_ < dhi D_ * 12 then M1x (dbs D_ * 12 + (j_ - dlo D_ * 12)) else 2305843009213693952
    --> M1x_k : ℕ;  M1x_k_q : M1x_k = bias (nq k);  M1x_a : ℕ → ℕ
    --> M1x_a_q : M1x_a = fun p_ => have x_ := p_ * 2 / 3 * 12 + 11; if p_ % 3 = 0 then 0 else waux M1x_k (M1x (x_ - 11)) (M1x (x_ - 10)) (M1x (x_ - 9)) (M1x (x_ - 8)) (M1x (x_ - 7)) (M1x (x_ - 6)) (M1x (x_ - 5)) (M1x (x_ - 4)) (M1x (x_ - 3)) (M1x (x_ - 2)) (M1x (x_ - 1)) (M1x (x_ - 0))
    --> M1xn M1xl : ℝ;  M1xl_q : M1xl = M1xn;  M1xe : ℝ
    --> M1xe_q : M1xe = (gg1e / 2 + K2e / 2 + gg1e * K2e + ULP) / 2 + (gg1e / 2 + K2e / 2 + gg1e * K2e + ULP) / 2 + ULP
    --> dot49_2 : ℕ → ℕ → ℕ;  N1i : ℕ;  N1i_q : N1i = lwid (k0 + 42);  N1b : ℕ;  N1b_q : N1b = lbase (k0 + 42)
    --> N1s : ℕ → ℕ → ℕ → ℕ
    --> N1s_q : N1s = fun c u s => dot49_2 (lay M1xi c (s * 2 + par u (vU k) % 2)) (lay Wi u 0);  N1 : ℕ → ℕ
    --> N1_q : N1 = fun p_ => have c_ := lat N1b p_; if c_ % 2048 < nq k then N1s (c_ / 8388608) (c_ / 2048 % 4096) (c_ % 2048) else 2305843009213693952
    --> N1g : ℕ → ℕ → ℕ
    --> N1g_q : N1g = fun D_ j_ => if dlo D_ * 12 ≤ j_ ∧ j_ < dhi D_ * 12 then N1 (dbs D_ * 12 + (j_ - dlo D_ * 12)) else 2305843009213693952
    --> N1_k : ℕ;  N1_k_q : N1_k = bias (nq k);  N1_a : ℕ → ℕ
    --> N1_a_q : N1_a = fun p_ => have x_ := p_ * 2 / 3 * 12 + 11; if p_ % 3 = 0 then 0 else waux N1_k (N1 (x_ - 11)) (N1 (x_ - 10)) (N1 (x_ - 9)) (N1 (x_ - 8)) (N1 (x_ - 7)) (N1 (x_ - 6)) (N1 (x_ - 5)) (N1 (x_ - 4)) (N1 (x_ - 3)) (N1 (x_ - 2)) (N1 (x_ - 1)) (N1 (x_ - 0))
    --> N1n N1l : ℝ;  N1l_q : N1l = N1n;  N1e : ℝ;  N1e_q : N1e = errF (nq k) M1xe M1xl We Wl
    --> dot2_50 : ℕ → ℕ → ℕ;  Q1 : ℕ → ℕ → ℕ → ℕ
    --> Q1_q : Q1 = fun c u l => if (par l (vU k) + par u (vU k)) % 2 = 0 then dot2_50 (lay Wi l 0) (lay N1i c u) else 2305843009213693952
    --> Q1e : ℝ;  Q1e_q : Q1e = errF (nq k) We Wl N1e N1l;  gg2 : ℕ → ℕ → ℕ → ℕ
    --> gg2_q : gg2 = fun s p t => up (avg (emul (g1 s ((p + 0) % 2) t) (g1 s 0 t)) (emul (g1 s ((p + 1) % 2) t) (g1 s 1 t))) 512
    --> gg2e : ℝ
    --> gg2e_q : gg2e = 512 * ((g1e / 2 + g1e / 2 + g1e * g1e + ULP) / 2 + (g1e / 2 + g1e / 2 + g1e * g1e + ULP) / 2 + ULP)
    --> M2xi : ℕ;  M2xi_q : M2xi = lwid (k0 + 41);  M2xb : ℕ;  M2xb_q : M2xb = lbase (k0 + 41)
    --> M2xs : ℕ → ℕ → ℕ → ℕ
    --> M2xs_q : M2xs = fun c r t => avg (emul (gg2 (r / 2) ((r + 0) % 2) t) (K2 c (r / 2) 0 t)) (emul (gg2 (r / 2) ((r + 1) % 2) t) (K2 c (r / 2) 1 t))
    --> M2x : ℕ → ℕ
    --> M2x_q : M2x = fun p_ => have c_ := lat M2xb p_; if c_ % 2048 < nq k then M2xs (c_ / 8388608) (c_ / 2048 % 4096) (c_ % 2048) else 2305843009213693952
    --> M2xg : ℕ → ℕ → ℕ
    --> M2xg_q : M2xg = fun D_ j_ => if dlo D_ * 12 ≤ j_ ∧ j_ < dhi D_ * 12 then M2x (dbs D_ * 12 + (j_ - dlo D_ * 12)) else 2305843009213693952
    --> M2x_k : ℕ;  M2x_k_q : M2x_k = bias (nq k);  M2x_a : ℕ → ℕ
    --> M2x_a_q : M2x_a = fun p_ => have x_ := p_ * 2 / 3 * 12 + 11; if p_ % 3 = 0 then 0 else waux M2x_k (M2x (x_ - 11)) (M2x (x_ - 10)) (M2x (x_ - 9)) (M2x (x_ - 8)) (M2x (x_ - 7)) (M2x (x_ - 6)) (M2x (x_ - 5)) (M2x (x_ - 4)) (M2x (x_ - 3)) (M2x (x_ - 2)) (M2x (x_ - 1)) (M2x (x_ - 0))
    --> M2xn M2xl : ℝ;  M2xl_q : M2xl = M2xn;  M2xe : ℝ
    --> M2xe_q : M2xe = (gg2e / 2 + K2e / 2 + gg2e * K2e + ULP) / 2 + (gg2e / 2 + K2e / 2 + gg2e * K2e + ULP) / 2 + ULP
    --> dot51_2 : ℕ → ℕ → ℕ;  N2i : ℕ;  N2i_q : N2i = lwid (k0 + 42);  N2b : ℕ;  N2b_q : N2b = lbase (k0 + 42)
    --> N2s : ℕ → ℕ → ℕ → ℕ
    --> N2s_q : N2s = fun c u s => dot51_2 (lay M2xi c (s * 2 + par u (vU k) % 2)) (lay Wi u 0);  N2 : ℕ → ℕ
    --> N2_q : N2 = fun p_ => have c_ := lat N2b p_; if c_ % 2048 < nq k then N2s (c_ / 8388608) (c_ / 2048 % 4096) (c_ % 2048) else 2305843009213693952
    --> N2g : ℕ → ℕ → ℕ
    --> N2g_q : N2g = fun D_ j_ => if dlo D_ * 12 ≤ j_ ∧ j_ < dhi D_ * 12 then N2 (dbs D_ * 12 + (j_ - dlo D_ * 12)) else 2305843009213693952
    --> N2_k : ℕ;  N2_k_q : N2_k = bias (nq k);  N2_a : ℕ → ℕ
    --> N2_a_q : N2_a = fun p_ => have x_ := p_ * 2 / 3 * 12 + 11; if p_ % 3 = 0 then 0 else waux N2_k (N2 (x_ - 11)) (N2 (x_ - 10)) (N2 (x_ - 9)) (N2 (x_ - 8)) (N2 (x_ - 7)) (N2 (x_ - 6)) (N2 (x_ - 5)) (N2 (x_ - 4)) (N2 (x_ - 3)) (N2 (x_ - 2)) (N2 (x_ - 1)) (N2 (x_ - 0))
    --> N2n N2l : ℝ;  N2l_q : N2l = N2n;  N2e : ℝ;  N2e_q : N2e = errF (nq k) M2xe M2xl We Wl
    --> dot2_52 : ℕ → ℕ → ℕ;  Q2 : ℕ → ℕ → ℕ → ℕ
    --> Q2_q : Q2 = fun c u l => if (par l (vU k) + par u (vU k)) % 2 = 0 then dot2_52 (lay Wi l 0) (lay N2i c u) else 2305843009213693952
    --> Q2e : ℝ;  Q2e_q : Q2e = errF (nq k) We Wl N2e N2l;  Gme2 : ℝ
    --> Gme2_q : Gme2 = |0.25| * eG + ULP * 0.51;  Hpe2 : ℝ;  Hpe2_q : Hpe2 = He;  K1e2 : ℝ
    --> K1e2_q : K1e2 = errF (nn k) Gme2 Gml HJe HJl;  K2e2 : ℝ
    --> K2e2_q : K2e2 = errF (nn k) Hpe2 Hpl K1e2 K1l;  g0e2 : ℝ
    --> g0e2_q : g0e2 = He / 2 + He / 2 + He * He + ULP;  g1e2 : ℝ
    --> g1e2_q : g1e2 = (errF (nn k) Hpe2 Hpl He Hl / 4 + ULP) / 2 + g0e2 / 2 + ULP;  gg0e2 : ℝ
    --> gg0e2_q : gg0e2 = 128 * ((g0e2 / 2 + g0e2 / 2 + g0e2 * g0e2 + ULP) / 2 + (g0e2 / 2 + g0e2 / 2 + g0e2 * g0e2 + ULP) / 2 + ULP)
    --> M0xe2 : ℝ
    --> M0xe2_q : M0xe2 = (gg0e2 / 2 + K2e2 / 2 + gg0e2 * K2e2 + ULP) / 2 + (gg0e2 / 2 + K2e2 / 2 + gg0e2 * K2e2 + ULP) / 2 + ULP
    --> N0e2 : ℝ;  N0e2_q : N0e2 = errF (nq k) M0xe2 M0xl We Wl;  Q0e2 : ℝ
    --> Q0e2_q : Q0e2 = errF (nq k) We Wl N0e2 N0l;  gg1e2 : ℝ
    --> gg1e2_q : gg1e2 = 256 * ((g0e2 / 2 + g1e2 / 2 + g0e2 * g1e2 + ULP) / 2 + (g0e2 / 2 + g1e2 / 2 + g0e2 * g1e2 + ULP) / 2 + ULP)
    --> M1xe2 : ℝ
    --> M1xe2_q : M1xe2 = (gg1e2 / 2 + K2e2 / 2 + gg1e2 * K2e2 + ULP) / 2 + (gg1e2 / 2 + K2e2 / 2 + gg1e2 * K2e2 + ULP) / 2 + ULP
    --> N1e2 : ℝ;  N1e2_q : N1e2 = errF (nq k) M1xe2 M1xl We Wl;  Q1e2 : ℝ
    --> Q1e2_q : Q1e2 = errF (nq k) We Wl N1e2 N1l;  gg2e2 : ℝ
    --> gg2e2_q : gg2e2 = 512 * ((g1e2 / 2 + g1e2 / 2 + g1e2 * g1e2 + ULP) / 2 + (g1e2 / 2 + g1e2 / 2 + g1e2 * g1e2 + ULP) / 2 + ULP)
    --> M2xe2 : ℝ
    --> M2xe2_q : M2xe2 = (gg2e2 / 2 + K2e2 / 2 + gg2e2 * K2e2 + ULP) / 2 + (gg2e2 / 2 + K2e2 / 2 + gg2e2 * K2e2 + ULP) / 2 + ULP
    --> N2e2 : ℝ;  N2e2_q : N2e2 = errF (nq k) M2xe2 M2xl We Wl;  Q2e2 : ℝ
    --> Q2e2_q : Q2e2 = errF (nq k) We Wl N2e2 N2l;  Kt : ℕ → ℕ → ℕ → ℕ → ℝ
    --> Kt_q : Kt = fun c a l u => 32 * dec (if a = 0 then Q0 c u l else if a = 1 then Q1 c u l else Q2 c u l)
    --> Hoi : ℕ;  Hoi_q : Hoi = lwid (k0 + 1);  Hob : ℕ;  Hob_q : Hob = lbase (k0 + 1);  Hos : ℕ → ℕ → ℕ → ℕ
    --> Hos_q : Hos = fun u d1_ s => emul (g0 s 0 s) (Hg (lay Hi s 0) u);  Ho : ℕ → ℕ
    --> Ho_q : Ho = fun p_ => have c_ := lat Hob p_; if c_ % 2048 < nq k then Hos (c_ / 8388608) (c_ / 2048 % 4096) (c_ % 2048) else 2305843009213693952
    --> Hog : ℕ → ℕ → ℕ
    --> Hog_q : Hog = fun D_ j_ => if dlo D_ * 12 ≤ j_ ∧ j_ < dhi D_ * 12 then Ho (dbs D_ * 12 + (j_ - dlo D_ * 12)) else 2305843009213693952
    --> Ho_k : ℕ;  Ho_k_q : Ho_k = bias (nq k);  Ho_a : ℕ → ℕ
    --> Ho_a_q : Ho_a = fun p_ => have x_ := p_ * 2 / 3 * 12 + 11; if p_ % 3 = 0 then 0 else waux Ho_k (Ho (x_ - 11)) (Ho (x_ - 10)) (Ho (x_ - 9)) (Ho (x_ - 8)) (Ho (x_ - 7)) (Ho (x_ - 6)) (Ho (x_ - 5)) (Ho (x_ - 4)) (Ho (x_ - 3)) (Ho (x_ - 2)) (Ho (x_ - 1)) (Ho (x_ - 0))
    --> Hon Hol : ℝ;  Hol_q : Hol = Hon;  Hoe : ℝ;  Hoe_q : Hoe = g0e2 / 2 + He / 2 + g0e2 * He + ULP
    --> dot2_62 : ℕ → ℕ → ℕ;  Bo : ℕ → ℕ → ℝ
    --> Bo_q : Bo = fun l u => 16 * dec (if (par l (vU k) + par u (vU k)) % 2 = 0 then dot2_62 (lay Wi l 0) (lay Hoi u 0) else 2305843009213693952)
    --> Boe : ℝ;  Boe_q : Boe = |16| * errF (nq k) We Wl Hoe Hol;  Ao : ℕ → ℕ → ℝ
    --> Ao_q : Ao = fun a b => dec (Ax (vU k) a b);  ee : ℝ
    --> ee_q : ee = Numerics.tell k 24 (eG + Boe + 4 * (32 * max Q0e (max Q1e Q2e)));  Mx : ℕ → ℕ → ℕ → ℕ → ℝ
    --> pd : ℕ → ℕ → ℝ;  pairs frobc : ℕ  ⊢ (long)
    refine Sat.ite ?_; rintro ⟨Gm_c, Hp_c, K1_c, gg0_c, M0x_c, N0_c, gg1_c, M1x_c, N1_c, gg2_c, M2x_c, N2_c, Ho_c, pd_c, pairs_c, frobc_c, -⟩
    --> Gm_c : Gml < 1000;  Hp_c : Hpl < 1000;  K1_c : K1l < 1000
    --> gg0_c : ∀ s < nq k, ∀ p < 2, ∀ t < nq k, raw (gg0 s p t) = gg0 s p t;  M0x_c : M0xl < 1000
    --> N0_c : N0l < 1000;  gg1_c : ∀ s < nq k, ∀ p < 2, ∀ t < nq k, raw (gg1 s p t) = gg1 s p t
    --> M1x_c : M1xl < 1000;  N1_c : N1l < 1000
    --> gg2_c : ∀ s < nq k, ∀ p < 2, ∀ t < nq k, raw (gg2 s p t) = gg2 s p t;  M2x_c : M2xl < 1000
    --> N2_c : N2l < 1000;  Ho_c : Hol < 1000;  pd_c : ∀ t < nG k * 4 + 8, pd (t / 4) (t % 4) < 1000
    --> pairs_c : pairs = 1;  frobc_c : frobc = 1  ⊢ GapOk k A
    have G0_f := fun (l : Fin (nn k)) (u : Fin (nn k)) => Rp.eq (congrFun (congrFun G0_q l) u) G0e_q (Rp.smul (Ap.rp (Ap.mul (Ax_f l (oX k) (oX k)) (Ax_f u (oX k) (oX k)))))
    --> G0_f : ∀ (l u : Fin (nn k)), Rp (G0 ↑l ↑u) (4 * (A l (oX k) (oX k) * A u (oX k) (oX k) / 4)) G0e
    have dot24_24_t : dot24_24 = T_H At At At_a At_a _ _ 1874 := dot24_24_q
    --> dot24_24_t : dot24_24 = T_H At At At_a At_a At_k At_k 1874
    have G1_f := fun (l : Fin (nn k)) (u : Fin (nn k)) => Rp.eq (congrFun (congrFun G1_q l) u) G1e_q (Rp.sub (Ap.rp (dotH dot24_24_t At_a_t At_a_t (At_f l (oX k)) (At_f u (oX k)))) (G0_f l u))
    --> G1_f : ∀ (l u : Fin (nn k)), Rp (G1 ↑l ↑u) (∑ j, A l (oX k) j * A u (oX k) j - 4 * (A l (oX k) (oX k) * A u (oX k) (oX k) / 4)) G1e
    have G2_f := fun (l : Fin (nn k)) (u : Fin (nn k)) => Rp.eq (congrFun (congrFun G2_q l) u) G2e_q (Rp.sub (Rp.sub (Rp.sub (Ap.sum fun (a : Fin (nx k)) => (dotH dot24_24_t At_a_t At_a_t (At_f l a) (At_f u a))) (G1_f l u)) (G1_f l u)) (G0_f l u))
    --> G2_f : ∀ (l u : Fin (nn k)), Rp (G2 ↑l ↑u) (∑ i, ∑ j, A l i j * A u i j - (∑ j, A l (oX k) j * A u (oX k) j - 4 * (A l (oX k) (oX k) * A u (oX k) (oX k) / 4)) - (∑ j, A l (oX k) j * A u (oX k) j - 4 * (A l (oX k) (oX k) * A u (oX k) (oX k) / 4)) - 4 * (A l (oX k) (oX k) * A u (oX k) (oX k) / 4)) G2e
    have Gt_t : Gt = T_cls k G0 G1 G2t uGc := Gt_q
    obtain ⟨G, hG⟩ := cls_spec sA pA Gt_t G2t_q eG_q G0_f G1_f G2_f
    --> G : ℕ → tU k → tU k → ℝ;  hG : Cls k A G Gt eG
    have Gm_t : Gm = T_pack Gms _ _ := Gm_q
    --> Gm_t : Gm = T_pack Gms Gmb (nn k)
    have Gmg_t : Gmg = T_get Gm := Gmg_q
    have Gm_a_t : Gm_a = T_aux Gm _ := Gm_a_q
    --> Gm_a_t : Gm_a = T_aux Gm Gm_k
    have Gmn_t : Gmn = T_norm Gms Gm _ _ _ _ _ := Gmn_q
    --> Gmn_t : Gmn = T_norm Gms Gm Gmi Gmb (nG k + 5) (nn k) (nn k)
    have Gm_f := Row.intro Gm_t (Gml_q.trans Gmn_t) Gm_c Gms_q Gme_q fun (c : Fin ((nG k + 5))) (l : Fin (nn k)) (u : Fin (nn k)) => (Rp.hint (Rp.smul (Rp.refl _)))
    --> Gm_f : ∀ (a : Fin (nG k + 5)) (b : Fin (nn k)), Row Gm (lay Gmi ↑a ↑b) (fun u => 0.25 * Gt ↑a ↑b ↑u) Gme Gml
    have Hp_t : Hp = T_pack Hps _ _ := Hp_q
    --> Hp_t : Hp = T_pack Hps Hpb (nn k)
    have Hpg_t : Hpg = T_get Hp := Hpg_q
    have Hp_a_t : Hp_a = T_aux Hp _ := Hp_a_q
    --> Hp_a_t : Hp_a = T_aux Hp Hp_k
    have Hpn_t : Hpn = T_norm Hps Hp _ _ _ _ _ := Hpn_q
    --> Hpn_t : Hpn = T_norm Hps Hp Hpi Hpb (nq k) 2 (nn k)
    have Hp_f := Row.intro Hp_t (Hpl_q.trans Hpn_t) Hp_c Hps_q Hpe_q fun (s : Fin (nq k)) (p : Fin (2)) (l : Fin (nn k)) => Ap.weak (Ap.ev (Row.get Hg_t (H_f s z1) l))
    --> Hp_f : ∀ (a : Fin (nq k)) (b : Fin 2), Row Hp (lay Hpi ↑a ↑b) (fun l => em (↑b + par (↑l) (vU k)) * Hr k ↑a ↑l) Hpe Hpl
    have dot44_1_t : dot44_1 = T_H Gm HJ Gm_a HJ_a _ _ 1976 := dot44_1_q
    --> dot44_1_t : dot44_1 = T_H Gm HJ Gm_a HJ_a Gm_k HJ_k 1976
    have K1_t : K1 = T_pack K1s _ _ := K1_q
    --> K1_t : K1 = T_pack K1s K1b (nn k)
    have K1g_t : K1g = T_get K1 := K1g_q
    have K1_a_t : K1_a = T_aux K1 _ := K1_a_q
    --> K1_a_t : K1_a = T_aux K1 K1_k
    have K1n_t : K1n = T_norm K1s K1 _ _ _ _ _ := K1n_q
    --> K1n_t : K1n = T_norm K1s K1 K1i K1b (nG k + 5) (nq k) (nn k)
    have K1_f := Row.intro K1_t (K1l_q.trans K1n_t) K1_c K1s_q K1e_q fun (c : Fin ((nG k + 5))) (s : Fin (nq k)) (l : Fin (nn k)) => Ap.weak (Ap.sign (dotH dot44_1_t Gm_a_t HJ_a_t (Gm_f c l) (HJ_f s z1)))
    --> K1_f : ∀ (a : Fin (nG k + 5)) (b : Fin (nq k)), Row K1 (lay K1i ↑a ↑b) (fun l => sgn (sU k ↑l) * ∑ j, 0.25 * Gt ↑a ↑l ↑j * (sgn (sU k ↑j) * Hr k ↑b ↑j)) K1e K1l
    have dot45_46_t : dot45_46 = T_H Hp K1 Hp_a K1_a _ _ 2051 := dot45_46_q
    --> dot45_46_t : dot45_46 = T_H Hp K1 Hp_a K1_a Hp_k K1_k 2051
    have K2_f := fun (c : Fin ((nG k + 5))) (s : Fin (nq k)) (p : Fin (2)) (t : Fin (nq k)) => Ap.eq (congrFun (congrFun (congrFun (congrFun K2_q c) s) p) t) K2e_q (dotH dot45_46_t Hp_a_t K1_a_t (Hp_f s p) (K1_f c t))
    --> K2_f : ∀ (c : Fin (nG k + 5)) (s : Fin (nq k)) (p : Fin 2) (t : Fin (nq k)), Ap (K2 ↑c ↑s ↑p ↑t) (∑ j, em (↑p + par (↑j) (vU k)) * Hr k ↑s ↑j * (sgn (sU k ↑j) * ∑ j_1, 0.25 * Gt ↑c ↑j ↑j_1 * (sgn (sU k ↑j_1) * Hr k ↑t ↑j_1))) K2e
    have g0_f := fun (s : Fin (nq k)) (p : Fin (2)) (t : Fin (nq k)) => Ap.eq (congrFun (congrFun (congrFun g0_q s) p) t) g0e_q (Ap.ev (Ap.mul (Row.get Hg_t (H_f (tw k s) z1) (oU k)) (Row.get Hg_t (H_f (tw k t) z1) (oU k))))
    --> g0_f : ∀ (s : Fin (nq k)) (p : Fin 2) (t : Fin (nq k)), Ap (g0 ↑s ↑p ↑t) (em ↑p * (Hr k ↑(tw k s) ↑(oU k) * Hr k ↑(tw k t) ↑(oU k) / 4)) g0e
    have dot45_0_t : dot45_0 = T_F Hp H Hp_a H_a _ _ 2114 := dot45_0_q
    --> dot45_0_t : dot45_0 = T_F Hp H Hp_a H_a Hp_k H_k 2114
    have g1_f := fun (s : Fin (nq k)) (p : Fin (2)) (t : Fin (nq k)) => Ap.eq (congrFun (congrFun (congrFun g1_q s) p) t) g1e_q (Ap.mean (Ap.div (dotF dot45_0_t Hp_a_t H_a_t (Hp_f (tw k s) p) (H_f (tw k t) z1)) rfl) (Ap.sign (g0_f s p t)))
    --> g1_f : ∀ (s : Fin (nq k)) (p : Fin 2) (t : Fin (nq k)), Ap (g1 ↑s ↑p ↑t) (((∑ j, em (↑p + par (↑j) (vU k)) * Hr k ↑(tw k s) ↑j * Hr k ↑(tw k t) ↑j) / 4 + sgn 1 * (em ↑p * (Hr k ↑(tw k s) ↑(oU k) * Hr k ↑(tw k t) ↑(oU k) / 4))) / 2) g1e
    have gg0_f := fun (s : Fin (nq k)) (p : Fin (2)) (t : Fin (nq k)) => Aw.eq (gg0_c s s.2 p p.2 t t.2) (congrFun (congrFun (congrFun gg0_q s) p) t) gg0e_q (Ap.upw (Ap.mean (Ap.mul (g0_f s (fpar (p.1 + 0)) t) (g0_f s f0 t)) (Ap.mul (g0_f s (fpar (p.1 + 1)) t) (g0_f s f1 t))) rfl)
    --> gg0_f : ∀ (s : Fin (nq k)) (p : Fin 2) (t : Fin (nq k)), Ap (gg0 ↑s ↑p ↑t) (128 * ((em ↑(fpar (↑p + 0)) * (Hr k ↑(tw k s) ↑(oU k) * Hr k ↑(tw k t) ↑(oU k) / 4) * (em ↑f0 * (Hr k ↑(tw k s) ↑(oU k) * Hr k ↑(tw k t) ↑(oU k) / 4)) / 4 + em ↑(fpar (↑p + 1)) * (Hr k ↑(tw k s) ↑(oU k) * Hr k ↑(tw k t) ↑(oU k) / 4) * (em ↑f1 * (Hr k ↑(tw k s) ↑(oU k) * Hr k ↑(tw k t) ↑(oU k) / 4)) / 4) / 2)) gg0e
    have M0x_t : M0x = T_pack M0xs _ _ := M0x_q
    --> M0x_t : M0x = T_pack M0xs M0xb (nq k)
    have M0xg_t : M0xg = T_get M0x := M0xg_q
    have M0x_a_t : M0x_a = T_aux M0x _ := M0x_a_q
    --> M0x_a_t : M0x_a = T_aux M0x M0x_k
    have M0xn_t : M0xn = T_norm M0xs M0x _ _ _ _ _ := M0xn_q
    --> M0xn_t : M0xn = T_norm M0xs M0x M0xi M0xb (nG k + 5) (nq k * 2) (nq k)
    have M0x_f := Row.intro M0x_t (M0xl_q.trans M0xn_t) M0x_c M0xs_q M0xe_q fun (c : Fin ((nG k + 5))) (r : Fin ((nq k * 2))) (t : Fin (nq k)) => Ap.weak (Ap.mean (Ap.mul (gg0_f (fdiv r) (fpar (r.1 + 0)) t) (K2_f c (fdiv r) f0 t)) (Ap.mul (gg0_f (fdiv r) (fpar (r.1 + 1)) t) (K2_f c (fdiv r) f1 t)))
    have dot47_2_t : dot47_2 = T_H M0x W M0x_a W_a _ _ 2146 := dot47_2_q
    --> dot47_2_t : dot47_2 = T_H M0x W M0x_a W_a M0x_k W_k 2146
    have N0_t : N0 = T_pack N0s _ _ := N0_q
    --> N0_t : N0 = T_pack N0s N0b (nq k)
    have N0g_t : N0g = T_get N0 := N0g_q
    have N0_a_t : N0_a = T_aux N0 _ := N0_a_q
    --> N0_a_t : N0_a = T_aux N0 N0_k
    have N0n_t : N0n = T_norm N0s N0 _ _ _ _ _ := N0n_q
    --> N0n_t : N0n = T_norm N0s N0 N0i N0b (nG k + 5) (nn k) (nq k)
    have N0_f := Row.intro N0_t (N0l_q.trans N0n_t) N0_c N0s_q N0e_q fun (c : Fin ((nG k + 5))) (u : Fin (nn k)) (s : Fin (nq k)) => Ap.weak (dotH dot47_2_t M0x_a_t W_a_t (M0x_f c (fmk s (fpar (pU k u)))) (W_f u z1))
    have dot2_48_t : dot2_48 = T_H W N0 W_a N0_a _ _ 2221 := dot2_48_q
    --> dot2_48_t : dot2_48 = T_H W N0 W_a N0_a W_k N0_k 2221
    have Q0_f := fun (c : Fin ((nG k + 5))) (u : Fin (nn k)) (l : Fin (nn k)) => Ap.eq (congrFun (congrFun (congrFun Q0_q c) u) l) Q0e_q (Ap.ev (dotH dot2_48_t W_a_t N0_a_t (W_f l z1) (N0_f c u)))
    have gg1_f := fun (s : Fin (nq k)) (p : Fin (2)) (t : Fin (nq k)) => Aw.eq (gg1_c s s.2 p p.2 t t.2) (congrFun (congrFun (congrFun gg1_q s) p) t) gg1e_q (Ap.upw (Ap.mean (Ap.mul (g0_f s (fpar (p.1 + 0)) t) (g1_f s f0 t)) (Ap.mul (g0_f s (fpar (p.1 + 1)) t) (g1_f s f1 t))) rfl)
    have M1x_t : M1x = T_pack M1xs _ _ := M1x_q
    --> M1x_t : M1x = T_pack M1xs M1xb (nq k)
    have M1xg_t : M1xg = T_get M1x := M1xg_q
    have M1x_a_t : M1x_a = T_aux M1x _ := M1x_a_q
    --> M1x_a_t : M1x_a = T_aux M1x M1x_k
    have M1xn_t : M1xn = T_norm M1xs M1x _ _ _ _ _ := M1xn_q
    --> M1xn_t : M1xn = T_norm M1xs M1x M1xi M1xb (nG k + 5) (nq k * 2) (nq k)
    have M1x_f := Row.intro M1x_t (M1xl_q.trans M1xn_t) M1x_c M1xs_q M1xe_q fun (c : Fin ((nG k + 5))) (r : Fin ((nq k * 2))) (t : Fin (nq k)) => Ap.weak (Ap.mean (Ap.mul (gg1_f (fdiv r) (fpar (r.1 + 0)) t) (K2_f c (fdiv r) f0 t)) (Ap.mul (gg1_f (fdiv r) (fpar (r.1 + 1)) t) (K2_f c (fdiv r) f1 t)))
    have dot49_2_t : dot49_2 = T_H M1x W M1x_a W_a _ _ 2302 := dot49_2_q
    --> dot49_2_t : dot49_2 = T_H M1x W M1x_a W_a M1x_k W_k 2302
    have N1_t : N1 = T_pack N1s _ _ := N1_q
    --> N1_t : N1 = T_pack N1s N1b (nq k)
    have N1g_t : N1g = T_get N1 := N1g_q
    have N1_a_t : N1_a = T_aux N1 _ := N1_a_q
    --> N1_a_t : N1_a = T_aux N1 N1_k
    have N1n_t : N1n = T_norm N1s N1 _ _ _ _ _ := N1n_q
    --> N1n_t : N1n = T_norm N1s N1 N1i N1b (nG k + 5) (nn k) (nq k)
    have N1_f := Row.intro N1_t (N1l_q.trans N1n_t) N1_c N1s_q N1e_q fun (c : Fin ((nG k + 5))) (u : Fin (nn k)) (s : Fin (nq k)) => Ap.weak (dotH dot49_2_t M1x_a_t W_a_t (M1x_f c (fmk s (fpar (pU k u)))) (W_f u z1))
    have dot2_50_t : dot2_50 = T_H W N1 W_a N1_a _ _ 2377 := dot2_50_q
    --> dot2_50_t : dot2_50 = T_H W N1 W_a N1_a W_k N1_k 2377
    have Q1_f := fun (c : Fin ((nG k + 5))) (u : Fin (nn k)) (l : Fin (nn k)) => Ap.eq (congrFun (congrFun (congrFun Q1_q c) u) l) Q1e_q (Ap.ev (dotH dot2_50_t W_a_t N1_a_t (W_f l z1) (N1_f c u)))
    have gg2_f := fun (s : Fin (nq k)) (p : Fin (2)) (t : Fin (nq k)) => Aw.eq (gg2_c s s.2 p p.2 t t.2) (congrFun (congrFun (congrFun gg2_q s) p) t) gg2e_q (Ap.upw (Ap.mean (Ap.mul (g1_f s (fpar (p.1 + 0)) t) (g1_f s f0 t)) (Ap.mul (g1_f s (fpar (p.1 + 1)) t) (g1_f s f1 t))) rfl)
    have M2x_t : M2x = T_pack M2xs _ _ := M2x_q
    --> M2x_t : M2x = T_pack M2xs M2xb (nq k)
    have M2xg_t : M2xg = T_get M2x := M2xg_q
    have M2x_a_t : M2x_a = T_aux M2x _ := M2x_a_q
    --> M2x_a_t : M2x_a = T_aux M2x M2x_k
    have M2xn_t : M2xn = T_norm M2xs M2x _ _ _ _ _ := M2xn_q
    --> M2xn_t : M2xn = T_norm M2xs M2x M2xi M2xb (nG k + 5) (nq k * 2) (nq k)
    have M2x_f := Row.intro M2x_t (M2xl_q.trans M2xn_t) M2x_c M2xs_q M2xe_q fun (c : Fin ((nG k + 5))) (r : Fin ((nq k * 2))) (t : Fin (nq k)) => Ap.weak (Ap.mean (Ap.mul (gg2_f (fdiv r) (fpar (r.1 + 0)) t) (K2_f c (fdiv r) f0 t)) (Ap.mul (gg2_f (fdiv r) (fpar (r.1 + 1)) t) (K2_f c (fdiv r) f1 t)))
    have dot51_2_t : dot51_2 = T_H M2x W M2x_a W_a _ _ 2458 := dot51_2_q
    --> dot51_2_t : dot51_2 = T_H M2x W M2x_a W_a M2x_k W_k 2458
    have N2_t : N2 = T_pack N2s _ _ := N2_q
    --> N2_t : N2 = T_pack N2s N2b (nq k)
    have N2g_t : N2g = T_get N2 := N2g_q
    have N2_a_t : N2_a = T_aux N2 _ := N2_a_q
    --> N2_a_t : N2_a = T_aux N2 N2_k
    have N2n_t : N2n = T_norm N2s N2 _ _ _ _ _ := N2n_q
    --> N2n_t : N2n = T_norm N2s N2 N2i N2b (nG k + 5) (nn k) (nq k)
    have N2_f := Row.intro N2_t (N2l_q.trans N2n_t) N2_c N2s_q N2e_q fun (c : Fin ((nG k + 5))) (u : Fin (nn k)) (s : Fin (nq k)) => Ap.weak (dotH dot51_2_t M2x_a_t W_a_t (M2x_f c (fmk s (fpar (pU k u)))) (W_f u z1))
    have dot2_52_t : dot2_52 = T_H W N2 W_a N2_a _ _ 2533 := dot2_52_q
    --> dot2_52_t : dot2_52 = T_H W N2 W_a N2_a W_k N2_k 2533
    have Q2_f := fun (c : Fin ((nG k + 5))) (u : Fin (nn k)) (l : Fin (nn k)) => Ap.eq (congrFun (congrFun (congrFun Q2_q c) u) l) Q2e_q (Ap.ev (dotH dot2_52_t W_a_t N2_a_t (W_f l z1) (N2_f c u)))
    have hK := kop_spec hG.pure Kt_q Q0_f Q1_f Q2_f
    --> hK : KOk k (fun c l u => Gt c ↑l ↑u) Kt (32 * max Q0e (max Q1e Q2e))
    have Gm_t : Gm = T_pack Gms _ _ := Gm_q
    have Gmg_t : Gmg = T_get Gm := Gmg_q
    have Gmn_t : Gmn = T_norm Gms Gm _ _ _ _ _ := Gmn_q
    have Gm_f := Row.intro Gm_t (Gml_q.trans Gmn_t) Gm_c Gms_q Gme2_q fun (c : Fin ((nG k + 5))) (l : Fin (nn k)) (u : Fin (nn k)) => (Rp.hint (Rp.smul (hG.ap c l u)))
    --> Gm_f : ∀ (a : Fin (nG k + 5)) (b : Fin (nn k)), Row Gm (lay Gmi ↑a ↑b) (fun u => 0.25 * G (↑a) b u) Gme2 Gml
    have Hp_t : Hp = T_pack Hps _ _ := Hp_q
    have Hpg_t : Hpg = T_get Hp := Hpg_q
    have Hpn_t : Hpn = T_norm Hps Hp _ _ _ _ _ := Hpn_q
    have Hp_f := Row.intro Hp_t (Hpl_q.trans Hpn_t) Hp_c Hps_q Hpe2_q fun (s : Fin (nq k)) (p : Fin (2)) (l : Fin (nn k)) => Ap.weak (Ap.ev (Row.get Hg_t (H_f s z1) l))
    --> Hp_f : ∀ (a : Fin (nq k)) (b : Fin 2), Row Hp (lay Hpi ↑a ↑b) … Hpe2 Hpl
    have K1_t : K1 = T_pack K1s _ _ := K1_q
    have K1g_t : K1g = T_get K1 := K1g_q
    have K1n_t : K1n = T_norm K1s K1 _ _ _ _ _ := K1n_q
    have K1_f := Row.intro K1_t (K1l_q.trans K1n_t) K1_c K1s_q K1e2_q fun (c : Fin ((nG k + 5))) (s : Fin (nq k)) (l : Fin (nn k)) => Ap.weak (Ap.sign (dotH dot44_1_t Gm_a_t HJ_a_t (Gm_f c l) (HJ_f s z1)))
    --> K1_f : ∀ (a : Fin (nG k + 5)) (b : Fin (nq k)), Row K1 (lay K1i ↑a ↑b) (fun l => sgn (sU k ↑l) * ∑ j, 0.25 * G (↑a) l j * (sgn (sU k ↑j) * Hr k ↑b ↑j)) K1e2 K1l
    have K2_f := fun (c : Fin ((nG k + 5))) (s : Fin (nq k)) (p : Fin (2)) (t : Fin (nq k)) => Ap.eq (congrFun (congrFun (congrFun (congrFun K2_q c) s) p) t) K2e2_q (dotH dot45_46_t Hp_a_t K1_a_t (Hp_f s p) (K1_f c t))
    --> K2_f : ∀ (c : Fin (nG k + 5)) (s : Fin (nq k)) (p : Fin 2) (t : Fin (nq k)), Ap (K2 ↑c ↑s ↑p ↑t) (∑ j, … * (sgn (sU k ↑j) * ∑ j_1, 0.25 * G (↑c) j j_1 * (sgn (sU k ↑j_1) * Hr k ↑t ↑j_1))) K2e2
    have g0_f := fun (s : Fin (nq k)) (p : Fin (2)) (t : Fin (nq k)) => Ap.eq (congrFun (congrFun (congrFun g0_q s) p) t) g0e2_q (Ap.ev (Ap.mul (Row.get Hg_t (H_f (tw k s) z1) (oU k)) (Row.get Hg_t (H_f (tw k t) z1) (oU k))))
    --> g0_f : ∀ (s : Fin (nq k)) (p : Fin 2) (t : Fin (nq k)), Ap (g0 ↑s ↑p ↑t) … g0e2
    have g1_f := fun (s : Fin (nq k)) (p : Fin (2)) (t : Fin (nq k)) => Ap.eq (congrFun (congrFun (congrFun g1_q s) p) t) g1e2_q (Ap.mean (Ap.div (dotF dot45_0_t Hp_a_t H_a_t (Hp_f (tw k s) p) (H_f (tw k t) z1)) rfl) (Ap.sign (g0_f s p t)))
    --> g1_f : ∀ (s : Fin (nq k)) (p : Fin 2) (t : Fin (nq k)), Ap (g1 ↑s ↑p ↑t) … g1e2
    have gg0_f := fun (s : Fin (nq k)) (p : Fin (2)) (t : Fin (nq k)) => Aw.eq (gg0_c s s.2 p p.2 t t.2) (congrFun (congrFun (congrFun gg0_q s) p) t) gg0e2_q (Ap.upw (Ap.mean (Ap.mul (g0_f s (fpar (p.1 + 0)) t) (g0_f s f0 t)) (Ap.mul (g0_f s (fpar (p.1 + 1)) t) (g0_f s f1 t))) rfl)
    --> gg0_f : ∀ (s : Fin (nq k)) (p : Fin 2) (t : Fin (nq k)), Ap (gg0 ↑s ↑p ↑t) … gg0e2
    have M0x_t : M0x = T_pack M0xs _ _ := M0x_q
    have M0xg_t : M0xg = T_get M0x := M0xg_q
    have M0xn_t : M0xn = T_norm M0xs M0x _ _ _ _ _ := M0xn_q
    have M0x_f := Row.intro M0x_t (M0xl_q.trans M0xn_t) M0x_c M0xs_q M0xe2_q fun (c : Fin ((nG k + 5))) (r : Fin ((nq k * 2))) (t : Fin (nq k)) => Ap.weak (Ap.mean (Ap.mul (gg0_f (fdiv r) (fpar (r.1 + 0)) t) (K2_f c (fdiv r) f0 t)) (Ap.mul (gg0_f (fdiv r) (fpar (r.1 + 1)) t) (K2_f c (fdiv r) f1 t)))
    have N0_t : N0 = T_pack N0s _ _ := N0_q
    have N0g_t : N0g = T_get N0 := N0g_q
    have N0n_t : N0n = T_norm N0s N0 _ _ _ _ _ := N0n_q
    have N0_f := Row.intro N0_t (N0l_q.trans N0n_t) N0_c N0s_q N0e2_q fun (c : Fin ((nG k + 5))) (u : Fin (nn k)) (s : Fin (nq k)) => Ap.weak (dotH dot47_2_t M0x_a_t W_a_t (M0x_f c (fmk s (fpar (pU k u)))) (W_f u z1))
    have Q0_f := fun (c : Fin ((nG k + 5))) (u : Fin (nn k)) (l : Fin (nn k)) => Ap.eq (congrFun (congrFun (congrFun Q0_q c) u) l) Q0e2_q (Ap.ev (dotH dot2_48_t W_a_t N0_a_t (W_f l z1) (N0_f c u)))
    have gg1_f := fun (s : Fin (nq k)) (p : Fin (2)) (t : Fin (nq k)) => Aw.eq (gg1_c s s.2 p p.2 t t.2) (congrFun (congrFun (congrFun gg1_q s) p) t) gg1e2_q (Ap.upw (Ap.mean (Ap.mul (g0_f s (fpar (p.1 + 0)) t) (g1_f s f0 t)) (Ap.mul (g0_f s (fpar (p.1 + 1)) t) (g1_f s f1 t))) rfl)
    have M1x_t : M1x = T_pack M1xs _ _ := M1x_q
    have M1xg_t : M1xg = T_get M1x := M1xg_q
    have M1xn_t : M1xn = T_norm M1xs M1x _ _ _ _ _ := M1xn_q
    have M1x_f := Row.intro M1x_t (M1xl_q.trans M1xn_t) M1x_c M1xs_q M1xe2_q fun (c : Fin ((nG k + 5))) (r : Fin ((nq k * 2))) (t : Fin (nq k)) => Ap.weak (Ap.mean (Ap.mul (gg1_f (fdiv r) (fpar (r.1 + 0)) t) (K2_f c (fdiv r) f0 t)) (Ap.mul (gg1_f (fdiv r) (fpar (r.1 + 1)) t) (K2_f c (fdiv r) f1 t)))
    have N1_t : N1 = T_pack N1s _ _ := N1_q
    have N1g_t : N1g = T_get N1 := N1g_q
    have N1n_t : N1n = T_norm N1s N1 _ _ _ _ _ := N1n_q
    have N1_f := Row.intro N1_t (N1l_q.trans N1n_t) N1_c N1s_q N1e2_q fun (c : Fin ((nG k + 5))) (u : Fin (nn k)) (s : Fin (nq k)) => Ap.weak (dotH dot49_2_t M1x_a_t W_a_t (M1x_f c (fmk s (fpar (pU k u)))) (W_f u z1))
    have Q1_f := fun (c : Fin ((nG k + 5))) (u : Fin (nn k)) (l : Fin (nn k)) => Ap.eq (congrFun (congrFun (congrFun Q1_q c) u) l) Q1e2_q (Ap.ev (dotH dot2_50_t W_a_t N1_a_t (W_f l z1) (N1_f c u)))
    have gg2_f := fun (s : Fin (nq k)) (p : Fin (2)) (t : Fin (nq k)) => Aw.eq (gg2_c s s.2 p p.2 t t.2) (congrFun (congrFun (congrFun gg2_q s) p) t) gg2e2_q (Ap.upw (Ap.mean (Ap.mul (g1_f s (fpar (p.1 + 0)) t) (g1_f s f0 t)) (Ap.mul (g1_f s (fpar (p.1 + 1)) t) (g1_f s f1 t))) rfl)
    have M2x_t : M2x = T_pack M2xs _ _ := M2x_q
    have M2xg_t : M2xg = T_get M2x := M2xg_q
    have M2xn_t : M2xn = T_norm M2xs M2x _ _ _ _ _ := M2xn_q
    have M2x_f := Row.intro M2x_t (M2xl_q.trans M2xn_t) M2x_c M2xs_q M2xe2_q fun (c : Fin ((nG k + 5))) (r : Fin ((nq k * 2))) (t : Fin (nq k)) => Ap.weak (Ap.mean (Ap.mul (gg2_f (fdiv r) (fpar (r.1 + 0)) t) (K2_f c (fdiv r) f0 t)) (Ap.mul (gg2_f (fdiv r) (fpar (r.1 + 1)) t) (K2_f c (fdiv r) f1 t)))
    have N2_t : N2 = T_pack N2s _ _ := N2_q
    have N2g_t : N2g = T_get N2 := N2g_q
    have N2n_t : N2n = T_norm N2s N2 _ _ _ _ _ := N2n_q
    have N2_f := Row.intro N2_t (N2l_q.trans N2n_t) N2_c N2s_q N2e2_q fun (c : Fin ((nG k + 5))) (u : Fin (nn k)) (s : Fin (nq k)) => Ap.weak (dotH dot51_2_t M2x_a_t W_a_t (M2x_f c (fmk s (fpar (pU k u)))) (W_f u z1))
    have Q2_f := fun (c : Fin ((nG k + 5))) (u : Fin (nn k)) (l : Fin (nn k)) => Ap.eq (congrFun (congrFun (congrFun Q2_q c) u) l) Q2e2_q (Ap.ev (dotH dot2_52_t W_a_t N2_a_t (W_f l z1) (N2_f c u)))
    have hK2 := kop_spec hG.pure2 Kt_q Q0_f Q1_f Q2_f
    --> hK2 : KOk k G Kt (32 * max Q0e2 (max Q1e2 Q2e2))
    have Ho_t : Ho = T_pack Hos _ _ := Ho_q
    --> Ho_t : Ho = T_pack Hos Hob (nq k)
    have Hog_t : Hog = T_get Ho := Hog_q
    have Ho_a_t : Ho_a = T_aux Ho _ := Ho_a_q
    --> Ho_a_t : Ho_a = T_aux Ho Ho_k
    have Hon_t : Hon = T_norm Hos Ho _ _ _ _ _ := Hon_q
    --> Hon_t : Hon = T_norm Hos Ho Hoi Hob (nn k) 1 (nq k)
    have Ho_f := Row.intro Ho_t (Hol_q.trans Hon_t) Ho_c Hos_q Hoe_q fun (u : Fin (nn k)) (_ : Fin (1)) (s : Fin (nq k)) => Ap.weak (Ap.mul (g0_f s f0 s) (Row.get Hg_t (H_f s z1) u))
    --> Ho_f : ∀ (a : Fin (nn k)) (b : Fin 1), Row Ho (lay Hoi ↑a ↑b) (fun s => em ↑f0 * (Hr k ↑(tw k s) ↑(oU k) * Hr k ↑(tw k s) ↑(oU k) / 4) * Hr k ↑s ↑a / 4) Hoe Hol
    have dot2_62_t : dot2_62 = T_F W Ho W_a Ho_a _ _ 2630 := dot2_62_q
    --> dot2_62_t : dot2_62 = T_F W Ho W_a Ho_a W_k Ho_k 2630
    have Bo_f := fun (l : Fin (nn k)) (u : Fin (nn k)) => Rp.eq (congrFun (congrFun Bo_q l) u) Boe_q (Rp.smul (Ap.rp (Ap.ev (dotF dot2_62_t W_a_t Ho_a_t (W_f l z1) (Ho_f u z1)))))
    --> Bo_f : ∀ (l u : Fin (nn k)), Rp (Bo ↑l ↑u) (16 * (em (par (↑l) (vU k) + par (↑u) (vU k)) * ∑ j, wr k ↑j * Hr k ↑j ↑l * (em ↑f0 * (Hr k ↑(tw k j) ↑(oU k) * Hr k ↑(tw k j) ↑(oU k) / 4) * Hr k ↑j ↑u / 4))) Boe
    have Ao_f := fun (a : Fin (nx k)) (b : Fin (nx k)) => Rp.eq (congrFun (congrFun Ao_q a) b) rfl (Ap.rp (Ax_f (oU k) a b))
    --> Ao_f : ∀ (a b : Fin (nx k)), Rp (Ao ↑a ↑b) (A (oU k) a b) 0
    have Mx_t : Mx = T_mats k Gt Kt Ao Bo _ := Mx_q
    --> Mx_t : Mx = T_mats k Gt Kt Ao Bo ee
    have pd_f c a : Sat (fun r => psd (pdn k c a) (Mx c a)) (pd c a) := by
      refine Sat.eq (congrFun (congrFun pd_q c) a) ?_
      peel
      --> w : ℕ;  w_q : w = pdn k c a;  uv ub ue : ℕ;  uM uLc : ℕ → ℕ → ℕ;  Lci : ℕ
      --> Lci_q : Lci = lwid (k0 + 43);  Lcb : ℕ;  Lcb_q : Lcb = lbase (k0 + 43);  Lcs : ℕ → ℕ → ℕ → ℕ
      --> Lcs_q : Lcs = fun l d1_ u => raw (uLc l u);  Lc : ℕ → ℕ
      --> Lc_q : Lc = fun p_ => have c_ := lat Lcb p_; if c_ % 2048 < pdn k c a then Lcs (c_ / 8388608) (c_ / 2048 % 4096) (c_ % 2048) else 2305843009213693952
      --> Lcg : ℕ → ℕ → ℕ
      --> Lcg_q : Lcg = fun D_ j_ => if dlo D_ * 12 ≤ j_ ∧ j_ < dhi D_ * 12 then Lc (dbs D_ * 12 + (j_ - dlo D_ * 12)) else 2305843009213693952
      --> Lc_k : ℕ;  Lc_k_q : Lc_k = bias (pdn k c a);  Lc_a : ℕ → ℕ
      --> Lc_a_q : Lc_a = fun p_ => have x_ := p_ * 2 / 3 * 12 + 11; if p_ % 3 = 0 then 0 else waux Lc_k (Lc (x_ - 11)) (Lc (x_ - 10)) (Lc (x_ - 9)) (Lc (x_ - 8)) (Lc (x_ - 7)) (Lc (x_ - 6)) (Lc (x_ - 5)) (Lc (x_ - 4)) (Lc (x_ - 3)) (Lc (x_ - 2)) (Lc (x_ - 1)) (Lc (x_ - 0))
      --> Lcn Lcl : ℝ;  Lcl_q : Lcl = Lcn;  Lce : ℝ;  Lce_q : Lce = 0;  dot63_63 : ℕ → ℕ → ℕ;  LL : ℕ → ℕ → ℝ
      --> LL_q : LL = fun l u => dec (dot63_63 (lay Lci l 0) (lay Lci u 0));  LLe : ℝ
      --> LLe_q : LLe = errF (pdn k c a) Lce Lcl Lce Lcl
      --> ⊢ Sat (fun r => psd (pdn k c a) (Mx c a)) (if Lcl < 1000 ∧ √(∑ l ∈ range (pdn k c a), ∑ u ∈ range (pdn k c a), (if l = u then LL l u - Mx c a l u + ULP * 2147483648 else LL l u - Mx c a l u) ^ 2) + ↑(pdn k c a) * LLe ≤ ULP * 2147483648 ∧ 0 < 1 then 0 else 1000)
      refine Sat.ite ?_; rintro ⟨Lc_c, pd_c, -⟩
      --> Lc_c : Lcl < 1000
      --> pd_c : √(∑ l ∈ range (pdn k c a), ∑ u ∈ range (pdn k c a), (if l = u then LL l u - Mx c a l u + ULP * 2147483648 else LL l u - Mx c a l u) ^ 2) + ↑(pdn k c a) * LLe ≤ ULP * 2147483648
      --> ⊢ psd (pdn k c a) (Mx c a)
      have Lc_t : Lc = T_pack Lcs _ _ := Lc_q
      --> Lc_t : Lc = T_pack Lcs Lcb (pdn k c a)
      have Lcg_t : Lcg = T_get Lc := Lcg_q
      have Lc_a_t : Lc_a = T_aux Lc _ := Lc_a_q
      --> Lc_a_t : Lc_a = T_aux Lc Lc_k
      have Lcn_t : Lcn = T_norm Lcs Lc _ _ _ _ _ := Lcn_q
      --> Lcn_t : Lcn = T_norm Lcs Lc Lci Lcb (pdn k c a) 1 (pdn k c a)
      have Lc_f := Row.intro Lc_t (Lcl_q.trans Lcn_t) Lc_c Lcs_q Lce_q fun (l : Fin (pdn k c a)) (_ : Fin (1)) (u : Fin (pdn k c a)) => Ap.weak (Ap.src (uLc l u))
      --> Lc_f : ∀ (a_1 : Fin (pdn k c a)) (b : Fin 1), Row Lc (lay Lci ↑a_1 ↑b) (fun u => dec (raw (uLc ↑a_1 ↑u))) Lce Lcl
      have dot63_63_t : dot63_63 = T_H Lc Lc Lc_a Lc_a _ _ 2677 := dot63_63_q
      --> dot63_63_t : dot63_63 = T_H Lc Lc Lc_a Lc_a Lc_k Lc_k 2677
      have LL_f := fun (l : Fin (pdn k c a)) (u : Fin (pdn k c a)) => Rp.eq (congrFun (congrFun LL_q l) u) LLe_q (Ap.rp (dotH dot63_63_t Lc_a_t Lc_a_t (Lc_f l z1) (Lc_f u z1)))
      --> LL_f : ∀ (l u : Fin (pdn k c a)), Rp (LL ↑l ↑u) (∑ j, dec (raw (uLc ↑l ↑j)) * dec (raw (uLc ↑u ↑j))) LLe
      exact psd_spec LL_f pd_c
    have pairs_t : pairs = T_pairs k Gt Kt _ := pairs_q
    --> pairs_t : pairs = T_pairs k Gt Kt (eG + 16 * (32 * max Q0e2 (max Q1e2 Q2e2)))
    have pairs_f := pairs_t.symm.trans pairs_c
    --> pairs_f : T_pairs k Gt Kt (eG + 16 * (32 * max Q0e2 (max Q1e2 Q2e2))) = 1
    have frobc_t : frobc = T_frob k Gt Kt _ := frobc_q
    --> frobc_t : frobc = T_frob k Gt Kt ee
    have frobc_f := frobc_t.symm.trans frobc_c
    --> frobc_f : T_frob k Gt Kt ee = 1
    exact gap_spec sA hG hK hK2 Ao_f Bo_f ee_q Mx_t pd_f pd_c pairs_f frobc_f
  have chJ_f  : Sat (fun r => ChanJ k d A R) (chJ ) := by
    refine Sat.eq chJ_q ?_
    peel
    --> Roi : ℕ;  Roi_q : Roi = lwid (k0 + 44);  Rob : ℕ;  Rob_q : Rob = lbase (k0 + 44);  Ros : ℕ → ℕ → ℕ → ℕ
    --> Ros_q : Ros = fun a d1_ b => Rx a b;  Ro : ℕ → ℕ
    --> Ro_q : Ro = fun p_ => have c_ := lat Rob p_; if c_ % 2048 < nx k then Ros (c_ / 8388608) (c_ / 2048 % 4096) (c_ % 2048) else 2305843009213693952
    --> Rog : ℕ → ℕ → ℕ
    --> Rog_q : Rog = fun D_ j_ => if dlo D_ * 12 ≤ j_ ∧ j_ < dhi D_ * 12 then Ro (dbs D_ * 12 + (j_ - dlo D_ * 12)) else 2305843009213693952
    --> Ro_k : ℕ;  Ro_k_q : Ro_k = bias (nx k);  Ro_a : ℕ → ℕ
    --> Ro_a_q : Ro_a = fun p_ => have x_ := p_ * 2 / 3 * 12 + 11; if p_ % 3 = 0 then 0 else waux Ro_k (Ro (x_ - 11)) (Ro (x_ - 10)) (Ro (x_ - 9)) (Ro (x_ - 8)) (Ro (x_ - 7)) (Ro (x_ - 6)) (Ro (x_ - 5)) (Ro (x_ - 4)) (Ro (x_ - 3)) (Ro (x_ - 2)) (Ro (x_ - 1)) (Ro (x_ - 0))
    --> Ron Rol : ℝ;  Rol_q : Rol = Ron;  Roe : ℝ;  Roe_q : Roe = 0;  Rji : ℕ;  Rji_q : Rji = lwid (k0 + 44)
    --> Rjb : ℕ;  Rjb_q : Rjb = lbase (k0 + 44);  Rjs : ℕ → ℕ → ℕ → ℕ
    --> Rjs_q : Rjs = fun a d1_ b => sg (sX k a) (sg (sX k b) (Rx a b));  Rj : ℕ → ℕ
    --> Rj_q : Rj = fun p_ => have c_ := lat Rjb p_; if c_ % 2048 < nx k then Rjs (c_ / 8388608) (c_ / 2048 % 4096) (c_ % 2048) else 2305843009213693952
    --> Rjg : ℕ → ℕ → ℕ
    --> Rjg_q : Rjg = fun D_ j_ => if dlo D_ * 12 ≤ j_ ∧ j_ < dhi D_ * 12 then Rj (dbs D_ * 12 + (j_ - dlo D_ * 12)) else 2305843009213693952
    --> Rj_k : ℕ;  Rj_k_q : Rj_k = bias (nx k);  Rj_a : ℕ → ℕ
    --> Rj_a_q : Rj_a = fun p_ => have x_ := p_ * 2 / 3 * 12 + 11; if p_ % 3 = 0 then 0 else waux Rj_k (Rj (x_ - 11)) (Rj (x_ - 10)) (Rj (x_ - 9)) (Rj (x_ - 8)) (Rj (x_ - 7)) (Rj (x_ - 6)) (Rj (x_ - 5)) (Rj (x_ - 4)) (Rj (x_ - 3)) (Rj (x_ - 2)) (Rj (x_ - 1)) (Rj (x_ - 0))
    --> Rjn Rjl : ℝ;  Rjl_q : Rjl = Rjn;  Rje : ℝ;  Rje_q : Rje = 0;  Rui : ℕ;  Rui_q : Rui = lwid (k0 + 44)
    --> Rub : ℕ;  Rub_q : Rub = lbase (k0 + 44);  Rus : ℕ → ℕ → ℕ → ℕ
    --> Rus_q : Rus = fun a d1_ b => up (if (cin a (cb k) (cn k) * cin b (cb k) (cn k) + 0) % 2 = 0 then Rx a b else 2305843009213693952) (muJ k)
    --> Ru : ℕ → ℕ
    --> Ru_q : Ru = fun p_ => have c_ := lat Rub p_; if c_ % 2048 < nx k then Rus (c_ / 8388608) (c_ / 2048 % 4096) (c_ % 2048) else 2305843009213693952
    --> Rug : ℕ → ℕ → ℕ
    --> Rug_q : Rug = fun D_ j_ => if dlo D_ * 12 ≤ j_ ∧ j_ < dhi D_ * 12 then Ru (dbs D_ * 12 + (j_ - dlo D_ * 12)) else 2305843009213693952
    --> Ru_k : ℕ;  Ru_k_q : Ru_k = bias (nx k);  Ru_a : ℕ → ℕ
    --> Ru_a_q : Ru_a = fun p_ => have x_ := p_ * 2 / 3 * 12 + 11; if p_ % 3 = 0 then 0 else waux Ru_k (Ru (x_ - 11)) (Ru (x_ - 10)) (Ru (x_ - 9)) (Ru (x_ - 8)) (Ru (x_ - 7)) (Ru (x_ - 6)) (Ru (x_ - 5)) (Ru (x_ - 4)) (Ru (x_ - 3)) (Ru (x_ - 2)) (Ru (x_ - 1)) (Ru (x_ - 0))
    --> Run Rul : ℝ;  Rul_q : Rul = Run;  Rue : ℝ;  Rue_q : Rue = ↑(muJ k) * 0;  Rvi : ℕ
    --> Rvi_q : Rvi = lwid (k0 + 44);  Rvb : ℕ;  Rvb_q : Rvb = lbase (k0 + 44);  Rvs : ℕ → ℕ → ℕ → ℕ
    --> Rvs_q : Rvs = fun a d1_ b => sg (sX k a) (sg (sX k b) (Rug (lay Rui a 0) b));  Rv : ℕ → ℕ
    --> Rv_q : Rv = fun p_ => have c_ := lat Rvb p_; if c_ % 2048 < nx k then Rvs (c_ / 8388608) (c_ / 2048 % 4096) (c_ % 2048) else 2305843009213693952
    --> Rvg : ℕ → ℕ → ℕ
    --> Rvg_q : Rvg = fun D_ j_ => if dlo D_ * 12 ≤ j_ ∧ j_ < dhi D_ * 12 then Rv (dbs D_ * 12 + (j_ - dlo D_ * 12)) else 2305843009213693952
    --> Rv_k : ℕ;  Rv_k_q : Rv_k = bias (nx k);  Rv_a : ℕ → ℕ
    --> Rv_a_q : Rv_a = fun p_ => have x_ := p_ * 2 / 3 * 12 + 11; if p_ % 3 = 0 then 0 else waux Rv_k (Rv (x_ - 11)) (Rv (x_ - 10)) (Rv (x_ - 9)) (Rv (x_ - 8)) (Rv (x_ - 7)) (Rv (x_ - 6)) (Rv (x_ - 5)) (Rv (x_ - 4)) (Rv (x_ - 3)) (Rv (x_ - 2)) (Rv (x_ - 1)) (Rv (x_ - 0))
    --> Rvn Rvl : ℝ;  Rvl_q : Rvl = Rvn;  Rve : ℝ;  Rve_q : Rve = Rue;  t2 t2r : ℕ → ℝ
    --> t2r_q : t2r = fun z => t2 z;  t2k : ℕ
    --> t2k_q : t2k = if (∀ z < fK k 2, t2r z < 1000) ∧ Numerics.tell k 2 ((∑ z ∈ range (fK k 2), t2r z) / fQ k 2) ≤ cl k 2 then 1 else 0
    --> tr trs : ℕ → ℝ;  trs_q : trs = fun u => tr u;  dot66_67 : ℕ → ℕ → ℕ;  num : ℝ
    --> num_q : num = ∑ u ∈ range (nn k), sgn (sU k u) * trs u;  nume : ℝ
    --> nume_q : nume = ∑ u ∈ range (nn k), |sgn (sU k u)| * cl k (19 + 0);  den : ℝ
    --> den_q : den = ∑ f ∈ range (cn k), ∑ m ∈ range (cn k), sgn (sX k (cb k + f)) * (sgn (sX k (cb k + m)) * (dec (Rx (cb k + f) (cb k + m)) * dec (Rx (cb k + f) (cb k + m)))) + 1 / ↑(muJ k) / ↑(muJ k) * nsum (∑ a ∈ range (nx k), ↑(dot66_67 (lay Rui a 0) (lay Rvi a 0))) (nx k)
    --> dene : ℝ;  dene_q : dene = 0 + |1 / ↑(muJ k) / ↑(muJ k)| * (↑(nx k) * errF (nx k) Rue Rul Rve Rvl)
    --> tot : ℝ;  tot_q : tot = ∑ a ∈ range (nx k), ∑ b ∈ range (nx k), dec (Rx a b) * dec (Rx a b)
    --> ⊢ Sat (fun r => ChanJ k d A R) (if Rol < 1000 ∧ Rjl < 1000 ∧ Rul < 1000 ∧ Rvl < 1000 ∧ t2k = 1 ∧ (∀ u < nn k, trs u < 1000) ∧ chk k 0 num nume den dene tot 0 (dec (Rx (vX k) (vX k))) = 1 ∧ 0 < 1 then 0 else 1000)
    refine Sat.ite ?_; rintro ⟨Ro_c, Rj_c, Ru_c, Rv_c, t2k_c, tr_c, rq_c, -⟩
    --> Ro_c : Rol < 1000;  Rj_c : Rjl < 1000;  Ru_c : Rul < 1000;  Rv_c : Rvl < 1000;  t2k_c : t2k = 1
    --> tr_c : ∀ u < nn k, trs u < 1000;  rq_c : chk k 0 num nume den dene tot 0 (dec (Rx (vX k) (vX k))) = 1
    --> ⊢ ChanJ k d A R
    have Ro_t : Ro = T_pack Ros _ _ := Ro_q
    --> Ro_t : Ro = T_pack Ros Rob (nx k)
    have Rog_t : Rog = T_get Ro := Rog_q
    have Ro_a_t : Ro_a = T_aux Ro _ := Ro_a_q
    --> Ro_a_t : Ro_a = T_aux Ro Ro_k
    have Ron_t : Ron = T_norm Ros Ro _ _ _ _ _ := Ron_q
    --> Ron_t : Ron = T_norm Ros Ro Roi Rob (nx k) 1 (nx k)
    have Ro_f := Row.intro Ro_t (Rol_q.trans Ron_t) Ro_c Ros_q Roe_q fun (a : Fin (nx k)) (_ : Fin (1)) (b : Fin (nx k)) => Ap.weak (Rx_f a b)
    --> Ro_f : ∀ (a : Fin (nx k)) (b : Fin 1), Row Ro (lay Roi ↑a ↑b) (R a) Roe Rol
    have Rj_t : Rj = T_pack Rjs _ _ := Rj_q
    --> Rj_t : Rj = T_pack Rjs Rjb (nx k)
    have Rjg_t : Rjg = T_get Rj := Rjg_q
    have Rj_a_t : Rj_a = T_aux Rj _ := Rj_a_q
    --> Rj_a_t : Rj_a = T_aux Rj Rj_k
    have Rjn_t : Rjn = T_norm Rjs Rj _ _ _ _ _ := Rjn_q
    --> Rjn_t : Rjn = T_norm Rjs Rj Rji Rjb (nx k) 1 (nx k)
    have Rj_f := Row.intro Rj_t (Rjl_q.trans Rjn_t) Rj_c Rjs_q Rje_q fun (a : Fin (nx k)) (_ : Fin (1)) (b : Fin (nx k)) => Ap.weak (Ap.sign (Ap.sign (Rx_f a b)))
    --> Rj_f : ∀ (a : Fin (nx k)) (b : Fin 1), Row Rj (lay Rji ↑a ↑b) (fun b => sgn (sX k ↑a) * (sgn (sX k ↑b) * R a b)) Rje Rjl
    have Ru_t : Ru = T_pack Rus _ _ := Ru_q
    --> Ru_t : Ru = T_pack Rus Rub (nx k)
    have Rug_t : Rug = T_get Ru := Rug_q
    have Ru_a_t : Ru_a = T_aux Ru _ := Ru_a_q
    --> Ru_a_t : Ru_a = T_aux Ru Ru_k
    have Run_t : Run = T_norm Rus Ru _ _ _ _ _ := Run_q
    --> Run_t : Run = T_norm Rus Ru Rui Rub (nx k) 1 (nx k)
    have Ru_f := Row.intro Ru_t (Rul_q.trans Run_t) Ru_c Rus_q Rue_q fun (a : Fin (nx k)) (_ : Fin (1)) (b : Fin (nx k)) => (Ap.upw (Ap.ev (Rx_f a b)) rfl)
    --> Ru_f : ∀ (a : Fin (nx k)) (b : Fin 1), Row Ru (lay Rui ↑a ↑b) (fun b => ↑(muJ k) * (em (cin (↑a) (cb k) (cn k) * cin (↑b) (cb k) (cn k) + 0) * R a b)) Rue Rul
    have Rv_t : Rv = T_pack Rvs _ _ := Rv_q
    --> Rv_t : Rv = T_pack Rvs Rvb (nx k)
    have Rvg_t : Rvg = T_get Rv := Rvg_q
    have Rv_a_t : Rv_a = T_aux Rv _ := Rv_a_q
    --> Rv_a_t : Rv_a = T_aux Rv Rv_k
    have Rvn_t : Rvn = T_norm Rvs Rv _ _ _ _ _ := Rvn_q
    --> Rvn_t : Rvn = T_norm Rvs Rv Rvi Rvb (nx k) 1 (nx k)
    have Rv_f := Row.intro Rv_t (Rvl_q.trans Rvn_t) Rv_c Rvs_q Rve_q fun (a : Fin (nx k)) (_ : Fin (1)) (b : Fin (nx k)) => Ap.weak (Ap.sign (Ap.sign (Row.get Rug_t (Ru_f a z1) b)))
    --> Rv_f : ∀ (a : Fin (nx k)) (b : Fin 1), Row Rv (lay Rvi ↑a ↑b) (fun b => sgn (sX k ↑a) * (sgn (sX k ↑b) * (↑(muJ k) * (em (cin (↑a) (cb k) (cn k) * cin (↑b) (cb k) (cn k) + 0) * R a b)))) Rve Rvl
    have t2_f z : Sat (fun r => n2 (mv (matJ k A R) fun b => dec (gin d k 2 z b)) ≤ r) (t2 z) := by
      refine Sat.eq (congrFun t2_q z) ?_
      peel
      --> gi : ℕ;  gi_q : gi = lwid (k0 + 45);  gb : ℕ;  gb_q : gb = lbase (k0 + 45);  gs : ℕ → ℕ → ℕ → ℕ
      --> gs_q : gs = fun d0_ d1_ b => gin d k 2 z b;  g : ℕ → ℕ
      --> g_q : g = fun p_ => have c_ := lat gb p_; if c_ % 2048 < nx k then gs (c_ / 8388608) (c_ / 2048 % 4096) (c_ % 2048) else 2305843009213693952
      --> gg : ℕ → ℕ → ℕ
      --> gg_q : gg = fun D_ j_ => if dlo D_ * 12 ≤ j_ ∧ j_ < dhi D_ * 12 then g (dbs D_ * 12 + (j_ - dlo D_ * 12)) else 2305843009213693952
      --> g_k : ℕ;  g_k_q : g_k = bias (nx k);  g_a : ℕ → ℕ
      --> g_a_q : g_a = fun p_ => have x_ := p_ * 2 / 3 * 12 + 11; if p_ % 3 = 0 then 0 else waux g_k (g (x_ - 11)) (g (x_ - 10)) (g (x_ - 9)) (g (x_ - 8)) (g (x_ - 7)) (g (x_ - 6)) (g (x_ - 5)) (g (x_ - 4)) (g (x_ - 3)) (g (x_ - 2)) (g (x_ - 1)) (g (x_ - 0))
      --> gn gl : ℝ;  gl_q : gl = gn;  ge : ℝ;  ge_q : ge = 0;  dot24_68 : ℕ → ℕ → ℕ;  c1i : ℕ
      --> c1i_q : c1i = lwid (k0 + 46);  c1b : ℕ;  c1b_q : c1b = lbase (k0 + 46);  c1s : ℕ → ℕ → ℕ → ℕ
      --> c1s_q : c1s = fun u d1_ a => dot24_68 (lay Ati u a) (lay gi 0 0);  c1 : ℕ → ℕ
      --> c1_q : c1 = fun p_ => have c_ := lat c1b p_; if c_ % 2048 < nx k then c1s (c_ / 8388608) (c_ / 2048 % 4096) (c_ % 2048) else 2305843009213693952
      --> c1g : ℕ → ℕ → ℕ
      --> c1g_q : c1g = fun D_ j_ => if dlo D_ * 12 ≤ j_ ∧ j_ < dhi D_ * 12 then c1 (dbs D_ * 12 + (j_ - dlo D_ * 12)) else 2305843009213693952
      --> c1_k : ℕ;  c1_k_q : c1_k = bias (nx k);  c1_a : ℕ → ℕ
      --> c1_a_q : c1_a = fun p_ => have x_ := p_ * 2 / 3 * 12 + 11; if p_ % 3 = 0 then 0 else waux c1_k (c1 (x_ - 11)) (c1 (x_ - 10)) (c1 (x_ - 9)) (c1 (x_ - 8)) (c1 (x_ - 7)) (c1 (x_ - 6)) (c1 (x_ - 5)) (c1 (x_ - 4)) (c1 (x_ - 3)) (c1 (x_ - 2)) (c1 (x_ - 1)) (c1 (x_ - 0))
      --> c1n c1l : ℝ;  c1l_q : c1l = c1n;  c1e : ℝ;  c1e_q : c1e = errF (nx k) Ate Atl ge gl
      --> dot65_69 : ℕ → ℕ → ℕ;  c2i : ℕ;  c2i_q : c2i = lwid (k0 + 46);  c2b : ℕ
      --> c2b_q : c2b = lbase (k0 + 46);  c2s : ℕ → ℕ → ℕ → ℕ
      --> c2s_q : c2s = fun u d1_ a => sg (sU k u) (dot65_69 (lay Rji a 0) (lay c1i u 0));  c2 : ℕ → ℕ
      --> c2_q : c2 = fun p_ => have c_ := lat c2b p_; if c_ % 2048 < nx k then c2s (c_ / 8388608) (c_ / 2048 % 4096) (c_ % 2048) else 2305843009213693952
      --> c2g : ℕ → ℕ → ℕ
      --> c2g_q : c2g = fun D_ j_ => if dlo D_ * 12 ≤ j_ ∧ j_ < dhi D_ * 12 then c2 (dbs D_ * 12 + (j_ - dlo D_ * 12)) else 2305843009213693952
      --> c2_k : ℕ;  c2_k_q : c2_k = bias (nx k);  c2_a : ℕ → ℕ
      --> c2_a_q : c2_a = fun p_ => have x_ := p_ * 2 / 3 * 12 + 11; if p_ % 3 = 0 then 0 else waux c2_k (c2 (x_ - 11)) (c2 (x_ - 10)) (c2 (x_ - 9)) (c2 (x_ - 8)) (c2 (x_ - 7)) (c2 (x_ - 6)) (c2 (x_ - 5)) (c2 (x_ - 4)) (c2 (x_ - 3)) (c2 (x_ - 2)) (c2 (x_ - 1)) (c2 (x_ - 0))
      --> c2n c2l : ℝ;  c2l_q : c2l = c2n;  c2e : ℝ;  c2e_q : c2e = errF (nx k) Rje Rjl c1e c1l
      --> dot24_70 dot64_68 : ℕ → ℕ → ℕ;  O : ℕ → ℝ
      --> O_q : O = fun a => nsum (∑ u ∈ range (nn k), ↑(dot24_70 (lay Ati u a) (lay c2i u 0))) (nn k) - (1 + cl k 13) * dec (dot64_68 (lay Roi a 0) (lay gi 0 0))
      --> Oe : ℝ;  Oe_q : Oe = ↑(nn k) * errF (nx k) Ate Atl c2e c2l + |1 + cl k 13| * errF (nx k) Roe Rol ge gl
      --> ⊢ Sat … (if gl < 1000 ∧ c1l < 1000 ∧ c2l < 1000 ∧ 0 < 1 then ∑ a ∈ range (nx k), (|O a| + Oe) ^ 2 else 1000)
      refine Sat.ite ?_; rintro ⟨g_c, c1_c, c2_c, -⟩
      --> g_c : gl < 1000;  c1_c : c1l < 1000;  c2_c : c2l < 1000
      --> ⊢ n2 (mv (matJ k A R) fun b => dec (gin d k 2 z ↑b)) ≤ ∑ a ∈ range (nx k), (|O a| + Oe) ^ 2
      have g_t : g = T_pack gs _ _ := g_q
      --> g_t : g = T_pack gs gb (nx k)
      have gg_t : gg = T_get g := gg_q
      have g_a_t : g_a = T_aux g _ := g_a_q
      --> g_a_t : g_a = T_aux g g_k
      have gn_t : gn = T_norm gs g _ _ _ _ _ := gn_q
      --> gn_t : gn = T_norm gs g gi gb 1 1 (nx k)
      have g_f := Row.intro g_t (gl_q.trans gn_t) g_c gs_q ge_q fun (_ : Fin (1)) (_ : Fin (1)) (b : Fin (nx k)) => Ap.weak (Ap.rand d k 2 z _)
      --> g_f : ∀ (a b : Fin 1), Row g (lay gi ↑a ↑b) (fun b => dec (gin d k 2 z ↑b)) ge gl
      have dot24_68_t : dot24_68 = T_H At g At_a g_a _ _ 2849 := dot24_68_q
      --> dot24_68_t : dot24_68 = T_H At g At_a g_a At_k g_k 2849
      have c1_t : c1 = T_pack c1s _ _ := c1_q
      --> c1_t : c1 = T_pack c1s c1b (nx k)
      have c1g_t : c1g = T_get c1 := c1g_q
      have c1_a_t : c1_a = T_aux c1 _ := c1_a_q
      --> c1_a_t : c1_a = T_aux c1 c1_k
      have c1n_t : c1n = T_norm c1s c1 _ _ _ _ _ := c1n_q
      --> c1n_t : c1n = T_norm c1s c1 c1i c1b (nn k) 1 (nx k)
      have c1_f := Row.intro c1_t (c1l_q.trans c1n_t) c1_c c1s_q c1e_q fun (u : Fin (nn k)) (_ : Fin (1)) (a : Fin (nx k)) => Ap.weak (dotH dot24_68_t At_a_t g_a_t (At_f u a) (g_f z1 z1))
      --> c1_f : ∀ (a : Fin (nn k)) (b : Fin 1), Row c1 (lay c1i ↑a ↑b) (fun a_1 => ∑ j, A a a_1 j * dec (gin d k 2 z ↑j)) c1e c1l
      have dot65_69_t : dot65_69 = T_H Rj c1 Rj_a c1_a _ _ 2924 := dot65_69_q
      --> dot65_69_t : dot65_69 = T_H Rj c1 Rj_a c1_a Rj_k c1_k 2924
      have c2_t : c2 = T_pack c2s _ _ := c2_q
      --> c2_t : c2 = T_pack c2s c2b (nx k)
      have c2g_t : c2g = T_get c2 := c2g_q
      have c2_a_t : c2_a = T_aux c2 _ := c2_a_q
      --> c2_a_t : c2_a = T_aux c2 c2_k
      have c2n_t : c2n = T_norm c2s c2 _ _ _ _ _ := c2n_q
      --> c2n_t : c2n = T_norm c2s c2 c2i c2b (nn k) 1 (nx k)
      have c2_f := Row.intro c2_t (c2l_q.trans c2n_t) c2_c c2s_q c2e_q fun (u : Fin (nn k)) (_ : Fin (1)) (a : Fin (nx k)) => Ap.weak (Ap.sign (dotH dot65_69_t Rj_a_t c1_a_t (Rj_f a z1) (c1_f u z1)))
      --> c2_f : ∀ (a : Fin (nn k)) (b : Fin 1), Row c2 (lay c2i ↑a ↑b) (fun a_1 => sgn (sU k ↑a) * ∑ j, sgn (sX k ↑a_1) * (sgn (sX k ↑j) * R a_1 j) * ∑ j_1, A a j j_1 * dec (gin d k 2 z ↑j_1)) c2e c2l
      have dot24_70_t : dot24_70 = T_H At c2 At_a c2_a _ _ 2999 := dot24_70_q
      --> dot24_70_t : dot24_70 = T_H At c2 At_a c2_a At_k c2_k 2999
      have dot64_68_t : dot64_68 = T_F Ro g Ro_a g_a _ _ 3056 := dot64_68_q
      --> dot64_68_t : dot64_68 = T_F Ro g Ro_a g_a Ro_k g_k 3056
      have O_f := fun (a : Fin (nx k)) => Rp.eq (congrFun O_q a) Oe_q (Rp.sub (Ap.sum fun (u : Fin (nn k)) => (dotH dot24_70_t At_a_t c2_a_t (At_f u a) (c2_f u z1))) (Rp.smul (Ap.rp (dotF dot64_68_t Ro_a_t g_a_t (Ro_f a z1) (g_f z1 z1)))))
      --> O_f : ∀ (a : Fin (nx k)), Rp (O ↑a) (∑ i, ∑ j, A i a j * (sgn (sU k ↑i) * ∑ j_1, sgn (sX k ↑j) * (sgn (sX k ↑j_1) * R j j_1) * ∑ j, A i j_1 j * dec (gin d k 2 z ↑j)) - (1 + cl k 13) * ∑ j, R a j * dec (gin d k 2 z ↑j)) Oe
      exact testJ O_f sA
    have t2k_t : t2k = T_test k _ t2r := t2k_q
    --> t2k_t : t2k = T_test k 2 t2r
    have t2k_f := t2k_t.symm.trans t2k_c
    --> t2k_f : T_test k 2 t2r = 1
    have tr_f (u : Fin (nn k)) : Sat (fun r => Rp r (trc k (A u) R) (cl k (19 + 0))) (tr u) := by
      refine Sat.eq (congrFun tr_q u) ?_
      peel
      --> Acore : ℕ → ℕ → ℝ;  Acore_q : Acore = fun f m => dec (Ax (↑u) (cb k + f) (cb k + m))
      --> Vcore : ℕ → ℕ → ℝ
      --> Vcore_q : Vcore = fun f m => sgn (sX k (cb k + f)) * (sgn (sX k (cb k + m)) * dec (Rx (cb k + f) (cb k + m)))
      --> Pcore : ℕ → ℕ → ℝ;  Pcore_q : Pcore = fun f m => ∑ w ∈ range (cn k), Vcore f w * Acore m w
      --> dot67_24 : ℕ → ℕ → ℕ;  MMi : ℕ;  MMi_q : MMi = lwid (k0 + 47 + par (↑u) (vU k));  MMb : ℕ
      --> MMb_q : MMb = lbase (k0 + 47 + par (↑u) (vU k));  MMs : ℕ → ℕ → ℕ → ℕ
      --> MMs_q : MMs = fun a d1_ b => dot67_24 (lay Rvi a 0) (lay Ati (↑u) b);  MM : ℕ → ℕ
      --> MM_q : MM = fun p_ => have c_ := lat MMb p_; if c_ % 2048 < nx k then MMs (c_ / 8388608) (c_ / 2048 % 4096) (c_ % 2048) else 2305843009213693952
      --> MMg : ℕ → ℕ → ℕ
      --> MMg_q : MMg = fun D_ j_ => if dlo D_ * 12 ≤ j_ ∧ j_ < dhi D_ * 12 then MM (dbs D_ * 12 + (j_ - dlo D_ * 12)) else 2305843009213693952
      --> MM_k : ℕ;  MM_k_q : MM_k = bias (nx k);  MM_a : ℕ → ℕ
      --> MM_a_q : MM_a = fun p_ => have x_ := p_ * 2 / 3 * 12 + 11; if p_ % 3 = 0 then 0 else waux MM_k (MM (x_ - 11)) (MM (x_ - 10)) (MM (x_ - 9)) (MM (x_ - 8)) (MM (x_ - 7)) (MM (x_ - 6)) (MM (x_ - 5)) (MM (x_ - 4)) (MM (x_ - 3)) (MM (x_ - 2)) (MM (x_ - 1)) (MM (x_ - 0))
      --> MMn MMl : ℝ;  MMl_q : MMl = MMn;  MMe : ℝ;  MMe_q : MMe = errF (nx k) Rve Rvl Ate Atl;  Mti : ℕ
      --> Mti_q : Mti = lwid (k0 + 47 + par (↑u) (vU k));  Mtb : ℕ
      --> Mtb_q : Mtb = lbase (k0 + 47 + par (↑u) (vU k));  Mts : ℕ → ℕ → ℕ → ℕ
      --> Mts_q : Mts = fun a d1_ b => MMg (lay MMi b 0) a;  Mt : ℕ → ℕ
      --> Mt_q : Mt = fun p_ => have c_ := lat Mtb p_; if c_ % 2048 < nx k then Mts (c_ / 8388608) (c_ / 2048 % 4096) (c_ % 2048) else 2305843009213693952
      --> Mtg : ℕ → ℕ → ℕ
      --> Mtg_q : Mtg = fun D_ j_ => if dlo D_ * 12 ≤ j_ ∧ j_ < dhi D_ * 12 then Mt (dbs D_ * 12 + (j_ - dlo D_ * 12)) else 2305843009213693952
      --> Mt_k : ℕ;  Mt_k_q : Mt_k = bias (nx k);  Mt_a : ℕ → ℕ
      --> Mt_a_q : Mt_a = fun p_ => have x_ := p_ * 2 / 3 * 12 + 11; if p_ % 3 = 0 then 0 else waux Mt_k (Mt (x_ - 11)) (Mt (x_ - 10)) (Mt (x_ - 9)) (Mt (x_ - 8)) (Mt (x_ - 7)) (Mt (x_ - 6)) (Mt (x_ - 5)) (Mt (x_ - 4)) (Mt (x_ - 3)) (Mt (x_ - 2)) (Mt (x_ - 1)) (Mt (x_ - 0))
      --> Mtn Mtl : ℝ;  Mtl_q : Mtl = Mtn;  Mte : ℝ;  Mte_q : Mte = MMe;  dot24_72 dot71_72 : ℕ → ℕ → ℕ
      --> val : ℝ
      --> val_q : val = ∑ f ∈ range (cn k), ∑ m ∈ range (cn k), Pcore f m * Pcore m f + 2 / ↑(muJ k) * ∑ f ∈ range (cn k), ∑ m ∈ range (cn k), Vcore f m * dec (dot24_72 (lay Ati (↑u) (cb k + m)) (lay Mti (cb k + f) 0)) + 1 / ↑(muJ k) / ↑(muJ k) * nsum (∑ a ∈ range (nx k), ↑(dot71_72 (lay MMi a 0) (lay Mti a 0))) (nx k)
      --> vale : ℝ
      --> vale_q : vale = 0 + |2 / ↑(muJ k)| * ∑ f ∈ range (cn k), ∑ m ∈ range (cn k), |Vcore f m| * errF (nx k) Ate Atl Mte Mtl + |1 / ↑(muJ k) / ↑(muJ k)| * (↑(nx k) * errF (nx k) MMe MMl Mte Mtl)
      --> ⊢ Sat … (if MMl < 1000 ∧ Mtl < 1000 ∧ Numerics.tell k 19 vale ≤ cl k (19 + 0) ∧ 0 < 1 then val else 1000)
      refine Sat.ite ?_; rintro ⟨MM_c, Mt_c, val_c, -⟩
      --> MM_c : MMl < 1000;  Mt_c : Mtl < 1000;  val_c : Numerics.tell k 19 vale ≤ cl k (19 + 0)
      --> ⊢ Rp val (trc k (A u) R) (cl k (19 + 0))
      have Acore_f := fun (f : Fin (cn k)) (m : Fin (cn k)) => Rp.eq (congrFun (congrFun Acore_q f) m) rfl (Ap.rp (Ax_f u (wi k f) (wi k m)))
      --> Acore_f : ∀ (f m : Fin (cn k)), Rp (Acore ↑f ↑m) (A u (wi k f) (wi k m)) 0
      have Vcore_f := fun (f : Fin (cn k)) (m : Fin (cn k)) => Rp.eq (congrFun (congrFun Vcore_q f) m) rfl (Rp.mul0 (Rp.refl _) (Rp.mul0 (Rp.refl _) (Ap.rp (Rx_f (wi k f) (wi k m)))))
      --> Vcore_f : ∀ (f m : Fin (cn k)), Rp (Vcore ↑f ↑m) (sgn (sX k (cb k + ↑f)) * (sgn (sX k (cb k + ↑m)) * R (wi k f) (wi k m))) 0
      have Pcore_f := fun (f : Fin (cn k)) (m : Fin (cn k)) => Rp.eq (congrFun (congrFun Pcore_q f) m) rfl (Rp.sum0 fun (w : Fin (cn k)) => (Rp.mul0 (Vcore_f f w) (Acore_f m w)))
      --> Pcore_f : ∀ (f m : Fin (cn k)), Rp (Pcore ↑f ↑m) (∑ i, sgn (sX k (cb k + ↑f)) * (sgn (sX k (cb k + ↑i)) * R (wi k f) (wi k i)) * A u (wi k m) (wi k i)) 0
      have dot67_24_t : dot67_24 = T_H Rv At Rv_a At_a _ _ 3077 := dot67_24_q
      --> dot67_24_t : dot67_24 = T_H Rv At Rv_a At_a Rv_k At_k 3077
      have MM_t : MM = T_pack MMs _ _ := MM_q
      --> MM_t : MM = T_pack MMs MMb (nx k)
      have MMg_t : MMg = T_get MM := MMg_q
      have MM_a_t : MM_a = T_aux MM _ := MM_a_q
      --> MM_a_t : MM_a = T_aux MM MM_k
      have MMn_t : MMn = T_norm MMs MM _ _ _ _ _ := MMn_q
      --> MMn_t : MMn = T_norm MMs MM MMi MMb (nx k) 1 (nx k)
      have MM_f := Row.intro MM_t (MMl_q.trans MMn_t) MM_c MMs_q MMe_q fun (a : Fin (nx k)) (_ : Fin (1)) (b : Fin (nx k)) => Ap.weak (dotH dot67_24_t Rv_a_t At_a_t (Rv_f a z1) (At_f u b))
      --> MM_f : ∀ (a : Fin (nx k)) (b : Fin 1), Row MM (lay MMi ↑a ↑b) (fun b => ∑ j, sgn (sX k ↑a) * (sgn (sX k ↑j) * (↑(muJ k) * (em (cin (↑a) (cb k) (cn k) * cin (↑j) (cb k) (cn k) + 0) * R a j))) * A u b j) MMe MMl
      have Mt_t : Mt = T_pack Mts _ _ := Mt_q
      --> Mt_t : Mt = T_pack Mts Mtb (nx k)
      have Mtg_t : Mtg = T_get Mt := Mtg_q
      have Mt_a_t : Mt_a = T_aux Mt _ := Mt_a_q
      --> Mt_a_t : Mt_a = T_aux Mt Mt_k
      have Mtn_t : Mtn = T_norm Mts Mt _ _ _ _ _ := Mtn_q
      --> Mtn_t : Mtn = T_norm Mts Mt Mti Mtb (nx k) 1 (nx k)
      have Mt_f := Row.intro Mt_t (Mtl_q.trans Mtn_t) Mt_c Mts_q Mte_q fun (a : Fin (nx k)) (_ : Fin (1)) (b : Fin (nx k)) => Ap.weak (Row.get MMg_t (MM_f b z1) a)
      --> Mt_f : ∀ (a : Fin (nx k)) (b : Fin 1), Row Mt (lay Mti ↑a ↑b) (fun b => ∑ j, sgn (sX k ↑b) * (sgn (sX k ↑j) * (↑(muJ k) * (em (cin (↑b) (cb k) (cn k) * cin (↑j) (cb k) (cn k) + 0) * R b j))) * A u a j) Mte Mtl
      have dot24_72_t : dot24_72 = T_F At Mt At_a Mt_a _ _ 3170 := dot24_72_q
      --> dot24_72_t : dot24_72 = T_F At Mt At_a Mt_a At_k Mt_k 3170
      have dot71_72_t : dot71_72 = T_F MM Mt MM_a Mt_a _ _ 3178 := dot71_72_q
      --> dot71_72_t : dot71_72 = T_F MM Mt MM_a Mt_a MM_k Mt_k 3178
      have val_f := Rp.eq val_q vale_q (Rp.add (Rp.add (Rp.sum0 fun (f : Fin (cn k)) => (Rp.sum0 fun (m : Fin (cn k)) => (Rp.mul0 (Pcore_f f m) (Pcore_f m f)))) (Rp.smul (Rp.sum' fun (f : Fin (cn k)) => (Rp.sum' fun (m : Fin (cn k)) => (Rp.xmul (Vcore_f f m) (Ap.rp (dotF dot24_72_t At_a_t Mt_a_t (At_f u (wi k m)) (Mt_f (wi k f) z1)))))))) (Rp.smul (Ap.sum fun (a : Fin (nx k)) => (dotF dot71_72_t MM_a_t Mt_a_t (MM_f a z1) (Mt_f a z1)))))
      exact (traceJ (sA u) val_f).mono val_c
    have dot66_67_t : dot66_67 = T_F Ru Rv Ru_a Rv_a _ _ 3191 := dot66_67_q
    --> dot66_67_t : dot66_67 = T_F Ru Rv Ru_a Rv_a Ru_k Rv_k 3191
    have num_f := Rp.eq num_q nume_q (Rp.sum' fun (u : Fin (nn k)) => (Rp.xmul (Rp.refl _) (Rp.eq (congrFun trs_q u) rfl (tr_f u ((congrFun trs_q u).symm.trans_lt (tr_c u u.2))))))
    --> num_f : Rp num (∑ i, sgn (sU k ↑i) * trc k (A i) R) nume
    have den_f := Rp.eq den_q dene_q (Rp.add (Rp.sum0 fun (f : Fin (cn k)) => (Rp.sum0 fun (m : Fin (cn k)) => (Rp.mul0 (Rp.refl _) (Rp.mul0 (Rp.refl _) (Rp.mul0 (Ap.rp (Rx_f (wi k f) (wi k m))) (Ap.rp (Rx_f (wi k f) (wi k m)))))))) (Rp.smul (Ap.sum fun (a : Fin (nx k)) => (dotF dot66_67_t Ru_a_t Rv_a_t (Ru_f a z1) (Rv_f a z1)))))
    --> den_f : Rp den (∑ i, ∑ i_1, sgn (sX k (cb k + ↑i)) * (sgn (sX k (cb k + ↑i_1)) * (R (wi k i) (wi k i_1) * R (wi k i) (wi k i_1))) + 1 / ↑(muJ k) / ↑(muJ k) * ∑ i, ∑ j, ↑(muJ k) * (em (cin (↑i) (cb k) (cn k) * cin (↑j) (cb k) (cn k) + 0) * R i j) * (sgn (sX k ↑i) * (sgn (sX k ↑j) * (↑(muJ k) * (em (cin (↑i) (cb k) (cn k) * cin (↑j) (cb k) (cn k) + 0) * R i j))))) dene
    have tot_f := Rp.eq tot_q rfl (Rp.sum0 fun (a : Fin (nx k)) => (Rp.sum0 fun (b : Fin (nx k)) => (Rp.mul0 (Ap.rp (Rx_f a b)) (Ap.rp (Rx_f a b)))))
    --> tot_f : Rp tot (∑ i, ∑ i_1, R i i_1 * R i i_1) 0
    exact chanJ_spec sA sR (test_spec t2_f t2r_q t2k_f) num_f den_f tot_f (Rx_f (oX k) (oX k)).exact rq_c
  have chS_f  : Sat (fun r => ChanS k d A V) (chS ) := by
    refine Sat.eq chS_q ?_
    peel
    --> Vui : ℕ;  Vui_q : Vui = lwid (k0 + 49);  Vub : ℕ;  Vub_q : Vub = lbase (k0 + 49);  Vus : ℕ → ℕ → ℕ → ℕ
    --> Vus_q : Vus = fun a b u => up (if (cin a (cb k) (cn k) * cin b (cb k) (cn k) + 0) % 2 = 0 then Vx u a b else 2305843009213693952) (muS k)
    --> Vu : ℕ → ℕ
    --> Vu_q : Vu = fun p_ => have c_ := lat Vub p_; if c_ % 2048 < nn k then Vus (c_ / 8388608) (c_ / 2048 % 4096) (c_ % 2048) else 2305843009213693952
    --> Vug : ℕ → ℕ → ℕ
    --> Vug_q : Vug = fun D_ j_ => if dlo D_ * 12 ≤ j_ ∧ j_ < dhi D_ * 12 then Vu (dbs D_ * 12 + (j_ - dlo D_ * 12)) else 2305843009213693952
    --> Vu_k : ℕ;  Vu_k_q : Vu_k = bias (nn k);  Vu_a : ℕ → ℕ
    --> Vu_a_q : Vu_a = fun p_ => have x_ := p_ * 2 / 3 * 12 + 11; if p_ % 3 = 0 then 0 else waux Vu_k (Vu (x_ - 11)) (Vu (x_ - 10)) (Vu (x_ - 9)) (Vu (x_ - 8)) (Vu (x_ - 7)) (Vu (x_ - 6)) (Vu (x_ - 5)) (Vu (x_ - 4)) (Vu (x_ - 3)) (Vu (x_ - 2)) (Vu (x_ - 1)) (Vu (x_ - 0))
    --> Vun Vul : ℝ;  Vul_q : Vul = Vun;  Vue : ℝ;  Vue_q : Vue = ↑(muS k) * 0;  Vti : ℕ
    --> Vti_q : Vti = lwid (k0 + 50);  Vtb : ℕ;  Vtb_q : Vtb = lbase (k0 + 50);  Vts : ℕ → ℕ → ℕ → ℕ
    --> Vts_q : Vts = fun a u b => Vx u a b;  Vt : ℕ → ℕ
    --> Vt_q : Vt = fun p_ => have c_ := lat Vtb p_; if c_ % 2048 < nx k then Vts (c_ / 8388608) (c_ / 2048 % 4096) (c_ % 2048) else 2305843009213693952
    --> Vtg : ℕ → ℕ → ℕ
    --> Vtg_q : Vtg = fun D_ j_ => if dlo D_ * 12 ≤ j_ ∧ j_ < dhi D_ * 12 then Vt (dbs D_ * 12 + (j_ - dlo D_ * 12)) else 2305843009213693952
    --> Vt_k : ℕ;  Vt_k_q : Vt_k = bias (nx k);  Vt_a : ℕ → ℕ
    --> Vt_a_q : Vt_a = fun p_ => have x_ := p_ * 2 / 3 * 12 + 11; if p_ % 3 = 0 then 0 else waux Vt_k (Vt (x_ - 11)) (Vt (x_ - 10)) (Vt (x_ - 9)) (Vt (x_ - 8)) (Vt (x_ - 7)) (Vt (x_ - 6)) (Vt (x_ - 5)) (Vt (x_ - 4)) (Vt (x_ - 3)) (Vt (x_ - 2)) (Vt (x_ - 1)) (Vt (x_ - 0))
    --> Vtn Vtl : ℝ;  Vtl_q : Vtl = Vtn;  Vte : ℝ;  Vte_q : Vte = 0;  Vvi : ℕ;  Vvi_q : Vvi = lwid (k0 + 49)
    --> Vvb : ℕ;  Vvb_q : Vvb = lbase (k0 + 49);  Vvs : ℕ → ℕ → ℕ → ℕ
    --> Vvs_q : Vvs = fun a b u => sg (sX k a) (sg (sX k b) (sg (sU k u) (Vug (lay Vui a b) u)));  Vv : ℕ → ℕ
    --> Vv_q : Vv = fun p_ => have c_ := lat Vvb p_; if c_ % 2048 < nn k then Vvs (c_ / 8388608) (c_ / 2048 % 4096) (c_ % 2048) else 2305843009213693952
    --> Vvg : ℕ → ℕ → ℕ
    --> Vvg_q : Vvg = fun D_ j_ => if dlo D_ * 12 ≤ j_ ∧ j_ < dhi D_ * 12 then Vv (dbs D_ * 12 + (j_ - dlo D_ * 12)) else 2305843009213693952
    --> Vv_k : ℕ;  Vv_k_q : Vv_k = bias (nn k);  Vv_a : ℕ → ℕ
    --> Vv_a_q : Vv_a = fun p_ => have x_ := p_ * 2 / 3 * 12 + 11; if p_ % 3 = 0 then 0 else waux Vv_k (Vv (x_ - 11)) (Vv (x_ - 10)) (Vv (x_ - 9)) (Vv (x_ - 8)) (Vv (x_ - 7)) (Vv (x_ - 6)) (Vv (x_ - 5)) (Vv (x_ - 4)) (Vv (x_ - 3)) (Vv (x_ - 2)) (Vv (x_ - 1)) (Vv (x_ - 0))
    --> Vvn Vvl : ℝ;  Vvl_q : Vvl = Vvn;  Vve : ℝ;  Vve_q : Vve = Vue;  dot1_73 : ℕ → ℕ → ℕ;  Vhi : ℕ
    --> Vhi_q : Vhi = lwid (k0 + 51);  Vhb : ℕ;  Vhb_q : Vhb = lbase (k0 + 51);  Vhs : ℕ → ℕ → ℕ → ℕ
    --> Vhs_q : Vhs = fun a s b => if b ≤ a then dot1_73 (lay HJi s 0) (lay Vui a b) else 2305843009213693952
    --> Vh : ℕ → ℕ
    --> Vh_q : Vh = fun p_ => have c_ := lat Vhb p_; if c_ % 2048 < nx k then Vhs (c_ / 8388608) (c_ / 2048 % 4096) (c_ % 2048) else 2305843009213693952
    --> Vhg : ℕ → ℕ → ℕ
    --> Vhg_q : Vhg = fun D_ j_ => if dlo D_ * 12 ≤ j_ ∧ j_ < dhi D_ * 12 then Vh (dbs D_ * 12 + (j_ - dlo D_ * 12)) else 2305843009213693952
    --> Vhn Vhl : ℝ;  Vhl_q : Vhl = Vhn;  Vhe : ℝ;  Vhe_q : Vhe = errF (nn k) HJe HJl Vue Vul;  Vji : ℕ
    --> Vji_q : Vji = lwid (k0 + 52);  Vjb : ℕ;  Vjb_q : Vjb = lbase (k0 + 52);  Vjs : ℕ → ℕ → ℕ → ℕ
    --> Vjs_q : Vjs = fun s a b => sg (sX k a) (sg (sX k b) (Vhg (lay Vhi (max a b) s) (min a b)))
    --> Vj : ℕ → ℕ
    --> Vj_q : Vj = fun p_ => have c_ := lat Vjb p_; if c_ % 2048 < nx k then Vjs (c_ / 8388608) (c_ / 2048 % 4096) (c_ % 2048) else 2305843009213693952
    --> Vjg : ℕ → ℕ → ℕ
    --> Vjg_q : Vjg = fun D_ j_ => if dlo D_ * 12 ≤ j_ ∧ j_ < dhi D_ * 12 then Vj (dbs D_ * 12 + (j_ - dlo D_ * 12)) else 2305843009213693952
    --> Vj_k : ℕ;  Vj_k_q : Vj_k = bias (nx k);  Vj_a : ℕ → ℕ
    --> Vj_a_q : Vj_a = fun p_ => have x_ := p_ * 2 / 3 * 12 + 11; if p_ % 3 = 0 then 0 else waux Vj_k (Vj (x_ - 11)) (Vj (x_ - 10)) (Vj (x_ - 9)) (Vj (x_ - 8)) (Vj (x_ - 7)) (Vj (x_ - 6)) (Vj (x_ - 5)) (Vj (x_ - 4)) (Vj (x_ - 3)) (Vj (x_ - 2)) (Vj (x_ - 1)) (Vj (x_ - 0))
    --> Vjn Vjl : ℝ;  Vjl_q : Vjl = Vjn;  Vje : ℝ;  Vje_q : Vje = Vhe;  Vki : ℕ;  Vki_q : Vki = lwid (k0 + 53)
    --> Vkb : ℕ;  Vkb_q : Vkb = lbase (k0 + 53);  Vks : ℕ → ℕ → ℕ → ℕ
    --> Vks_q : Vks = fun a b u => if (cin a (cb k) (cn k) * cin b (cb k) (cn k) + 1) % 2 = 0 then Vx u a b else 2305843009213693952
    --> Vk : ℕ → ℕ
    --> Vk_q : Vk = fun p_ => have c_ := lat Vkb p_; if c_ % 2048 < nn k then Vks (c_ / 8388608) (c_ / 2048 % 4096) (c_ % 2048) else 2305843009213693952
    --> Vkg : ℕ → ℕ → ℕ
    --> Vkg_q : Vkg = fun D_ j_ => if dlo D_ * 12 ≤ j_ ∧ j_ < dhi D_ * 12 then Vk (dbs D_ * 12 + (j_ - dlo D_ * 12)) else 2305843009213693952
    --> Vk_k : ℕ;  Vk_k_q : Vk_k = bias (nn k);  Vk_a : ℕ → ℕ
    --> Vk_a_q : Vk_a = fun p_ => have x_ := p_ * 2 / 3 * 12 + 11; if p_ % 3 = 0 then 0 else waux Vk_k (Vk (x_ - 11)) (Vk (x_ - 10)) (Vk (x_ - 9)) (Vk (x_ - 8)) (Vk (x_ - 7)) (Vk (x_ - 6)) (Vk (x_ - 5)) (Vk (x_ - 4)) (Vk (x_ - 3)) (Vk (x_ - 2)) (Vk (x_ - 1)) (Vk (x_ - 0))
    --> Vkn Vkl : ℝ;  Vkl_q : Vkl = Vkn;  Vke : ℝ;  Vke_q : Vke = 0;  dot1_78 : ℕ → ℕ → ℕ;  Vmi : ℕ
    --> Vmi_q : Vmi = lwid (k0 + 54);  Vmb : ℕ;  Vmb_q : Vmb = lbase (k0 + 54);  Vms : ℕ → ℕ → ℕ → ℕ
    --> Vms_q : Vms = fun s a b => if (cin a (cb k) (cn k) * cin b (cb k) (cn k) + 1) % 2 = 0 then sg (sX k a) (sg (sX k b) (dot1_78 (lay HJi s 0) (lay Vki a b))) else 2305843009213693952
    --> Vm : ℕ → ℕ
    --> Vm_q : Vm = fun p_ => have c_ := lat Vmb p_; if c_ % 2048 < nx k then Vms (c_ / 8388608) (c_ / 2048 % 4096) (c_ % 2048) else 2305843009213693952
    --> Vmg : ℕ → ℕ → ℕ
    --> Vmg_q : Vmg = fun D_ j_ => if dlo D_ * 12 ≤ j_ ∧ j_ < dhi D_ * 12 then Vm (dbs D_ * 12 + (j_ - dlo D_ * 12)) else 2305843009213693952
    --> Vm_k : ℕ;  Vm_k_q : Vm_k = bias (nx k);  Vm_a : ℕ → ℕ
    --> Vm_a_q : Vm_a = fun p_ => have x_ := p_ * 2 / 3 * 12 + 11; if p_ % 3 = 0 then 0 else waux Vm_k (Vm (x_ - 11)) (Vm (x_ - 10)) (Vm (x_ - 9)) (Vm (x_ - 8)) (Vm (x_ - 7)) (Vm (x_ - 6)) (Vm (x_ - 5)) (Vm (x_ - 4)) (Vm (x_ - 3)) (Vm (x_ - 2)) (Vm (x_ - 1)) (Vm (x_ - 0))
    --> Vmn Vml : ℝ;  Vml_q : Vml = Vmn;  Vme : ℝ;  Vme_q : Vme = errF (nn k) HJe HJl Vke Vkl;  t3 t3r : ℕ → ℝ
    --> t3r_q : t3r = fun z => t3 z;  t3k : ℕ
    --> t3k_q : t3k = if (∀ z < fK k 3, t3r z < 1000) ∧ Numerics.tell k 3 ((∑ z ∈ range (fK k 3), t3r z) / fQ k 3) ≤ cl k 3 then 1 else 0
    --> Axd : ℕ → ℕ → ℕ → ℝ;  Axd_q : Axd = fun f m l => sgn (sU k l) * dec (Ax l (cb k + f) (cb k + m))
    --> Vxd : ℕ → ℕ → ℕ → ℝ;  Vxd_q : Vxd = fun f m l => sgn (sU k l) * dec (Vx l (cb k + f) (cb k + m))
    --> tr trs : ℕ → ℝ;  trs_q : trs = fun s => tr s;  dot73_75 dot74_74 : ℕ → ℕ → ℕ;  num : ℝ
    --> num_q : num = ∑ s ∈ range (nq k), wr k s * trs s;  nume : ℝ
    --> nume_q : nume = ∑ s ∈ range (nq k), |wr k s| * cl k (19 + 1);  den : ℝ
    --> den_q : den = ∑ f ∈ range (cn k), ∑ m ∈ range (cn k), ∑ l ∈ range (nn k), sgn (sX k (cb k + f)) * (sgn (sX k (cb k + m)) * (sgn (sU k l) * (dec (Vx l (cb k + f) (cb k + m)) * dec (Vx l (cb k + f) (cb k + m))))) + 1 / ↑(muS k) / ↑(muS k) * ∑ a ∈ range (nx k), nsum (∑ b ∈ range (nx k), ↑(dot73_75 (lay Vui a b) (lay Vvi a b))) (nx k)
    --> dene : ℝ
    --> dene_q : dene = 0 + |1 / ↑(muS k) / ↑(muS k)| * (↑(nx k) * (↑(nx k) * errF (nn k) Vue Vul Vve Vvl))
    --> tot : ℝ
    --> tot_q : tot = ∑ a ∈ range (nx k), nsum (∑ u ∈ range (nn k), ↑(dot74_74 (lay Vti a u) (lay Vti a u))) (nn k)
    --> tote : ℝ;  tote_q : tote = ↑(nx k) * (↑(nn k) * errF (nx k) Vte Vtl Vte Vtl)
    --> ⊢ Sat (fun r => ChanS k d A V) (if Vul < 1000 ∧ Vtl < 1000 ∧ Vvl < 1000 ∧ Vhl < 1000 ∧ Vjl < 1000 ∧ Vkl < 1000 ∧ Vml < 1000 ∧ t3k = 1 ∧ ((∀ z < fu k 3, t3r (fK k 3 + z) < 1000) ∧ Numerics.tell k 33 ((∑ z ∈ range (fu k 3), t3r (fK k 3 + z)) * 32.12) ≤ cl k 23) ∧ (∀ s < nq k, trs s < 1000) ∧ chk k 1 num nume den dene tot tote (dec (Vx (vU k) (vX k) (vX k))) = 1 ∧ 0 < 1 then 0 else 1000)
    refine Sat.ite ?_; rintro ⟨Vu_c, Vt_c, Vv_c, Vh_c, Vj_c, Vk_c, Vm_c, t3k_c, cols_c, tr_c, rq_c, -⟩
    --> Vu_c : Vul < 1000;  Vt_c : Vtl < 1000;  Vv_c : Vvl < 1000;  Vh_c : Vhl < 1000;  Vj_c : Vjl < 1000
    --> Vk_c : Vkl < 1000;  Vm_c : Vml < 1000;  t3k_c : t3k = 1
    --> cols_c : (∀ z < fu k 3, t3r (fK k 3 + z) < 1000) ∧ Numerics.tell k 33 ((∑ z ∈ range (fu k 3), t3r (fK k 3 + z)) * 32.12) ≤ cl k 23
    --> tr_c : ∀ s < nq k, trs s < 1000
    --> rq_c : chk k 1 num nume den dene tot tote (dec (Vx (vU k) (vX k) (vX k))) = 1  ⊢ ChanS k d A V
    have Vu_t : Vu = T_pack Vus _ _ := Vu_q
    --> Vu_t : Vu = T_pack Vus Vub (nn k)
    have Vug_t : Vug = T_get Vu := Vug_q
    have Vu_a_t : Vu_a = T_aux Vu _ := Vu_a_q
    --> Vu_a_t : Vu_a = T_aux Vu Vu_k
    have Vun_t : Vun = T_norm Vus Vu _ _ _ _ _ := Vun_q
    --> Vun_t : Vun = T_norm Vus Vu Vui Vub (nx k) (nx k) (nn k)
    have Vu_f := Row.intro Vu_t (Vul_q.trans Vun_t) Vu_c Vus_q Vue_q fun (a : Fin (nx k)) (b : Fin (nx k)) (u : Fin (nn k)) => (Ap.upw (Ap.ev (Vx_f u a b)) rfl)
    --> Vu_f : ∀ (a b : Fin (nx k)), Row Vu (lay Vui ↑a ↑b) (fun u => ↑(muS k) * (em (cin (↑a) (cb k) (cn k) * cin (↑b) (cb k) (cn k) + 0) * V u a b)) Vue Vul
    have Vt_t : Vt = T_pack Vts _ _ := Vt_q
    --> Vt_t : Vt = T_pack Vts Vtb (nx k)
    have Vtg_t : Vtg = T_get Vt := Vtg_q
    have Vt_a_t : Vt_a = T_aux Vt _ := Vt_a_q
    --> Vt_a_t : Vt_a = T_aux Vt Vt_k
    have Vtn_t : Vtn = T_norm Vts Vt _ _ _ _ _ := Vtn_q
    --> Vtn_t : Vtn = T_norm Vts Vt Vti Vtb (nx k) (nn k) (nx k)
    have Vt_f := Row.intro Vt_t (Vtl_q.trans Vtn_t) Vt_c Vts_q Vte_q fun (a : Fin (nx k)) (u : Fin (nn k)) (b : Fin (nx k)) => Ap.weak (Vx_f u a b)
    --> Vt_f : ∀ (a : Fin (nx k)) (b : Fin (nn k)), Row Vt (lay Vti ↑a ↑b) (V b a) Vte Vtl
    have Vv_t : Vv = T_pack Vvs _ _ := Vv_q
    --> Vv_t : Vv = T_pack Vvs Vvb (nn k)
    have Vvg_t : Vvg = T_get Vv := Vvg_q
    have Vv_a_t : Vv_a = T_aux Vv _ := Vv_a_q
    --> Vv_a_t : Vv_a = T_aux Vv Vv_k
    have Vvn_t : Vvn = T_norm Vvs Vv _ _ _ _ _ := Vvn_q
    --> Vvn_t : Vvn = T_norm Vvs Vv Vvi Vvb (nx k) (nx k) (nn k)
    have Vv_f := Row.intro Vv_t (Vvl_q.trans Vvn_t) Vv_c Vvs_q Vve_q fun (a : Fin (nx k)) (b : Fin (nx k)) (u : Fin (nn k)) => Ap.weak (Ap.sign (Ap.sign (Ap.sign (Row.get Vug_t (Vu_f a b) u))))
    --> Vv_f : ∀ (a b : Fin (nx k)), Row Vv (lay Vvi ↑a ↑b) (fun u => sgn (sX k ↑a) * (sgn (sX k ↑b) * (sgn (sU k ↑u) * (↑(muS k) * (em (cin (↑a) (cb k) (cn k) * cin (↑b) (cb k) (cn k) + 0) * V u a b))))) Vve Vvl
    have dot1_73_t : dot1_73 = T_H HJ Vu HJ_a Vu_a _ _ 3260 := dot1_73_q
    --> dot1_73_t : dot1_73 = T_H HJ Vu HJ_a Vu_a HJ_k Vu_k 3260
    have Vh_t : Vh = T_pack Vhs _ _ := Vh_q
    --> Vh_t : Vh = T_pack Vhs Vhb (nx k)
    have Vhg_t : Vhg = T_get Vh := Vhg_q
    have Vhn_t : Vhn = T_norm Vhs Vh _ _ _ _ _ := Vhn_q
    --> Vhn_t : Vhn = T_norm Vhs Vh Vhi Vhb (nx k) (nq k) (nx k)
    have Vh_f := Row.intro Vh_t (Vhl_q.trans Vhn_t) Vh_c Vhs_q Vhe_q fun (a : Fin (nx k)) (s : Fin (nq k)) (b : Fin (nx k)) => Ap.weak (Ap.tri a b (dotH dot1_73_t HJ_a_t Vu_a_t (HJ_f s z1) (Vu_f a b)))
    --> Vh_f : ∀ (a : Fin (nx k)) (b : Fin (nq k)), Row Vh (lay Vhi ↑a ↑b) (fun b_1 => if ↑b_1 ≤ ↑a then ∑ j, sgn (sU k ↑j) * Hr k ↑b ↑j * (↑(muS k) * (em (cin (↑a) (cb k) (cn k) * cin (↑b_1) (cb k) (cn k) + 0) * V j a b_1)) else 0) Vhe Vhl
    have Vj_t : Vj = T_pack Vjs _ _ := Vj_q
    --> Vj_t : Vj = T_pack Vjs Vjb (nx k)
    have Vjg_t : Vjg = T_get Vj := Vjg_q
    have Vj_a_t : Vj_a = T_aux Vj _ := Vj_a_q
    --> Vj_a_t : Vj_a = T_aux Vj Vj_k
    have Vjn_t : Vjn = T_norm Vjs Vj _ _ _ _ _ := Vjn_q
    --> Vjn_t : Vjn = T_norm Vjs Vj Vji Vjb (nq k) (nx k) (nx k)
    have Vj_f := Row.intro Vj_t (Vjl_q.trans Vjn_t) Vj_c Vjs_q Vje_q fun (s : Fin (nq k)) (a : Fin (nx k)) (b : Fin (nx k)) => Ap.weak (Ap.sign (Ap.sign (Row.sym Vhg_t Vh_f (sp_sym id (sym_rest sV)) s a b)))
    --> Vj_f : ∀ (a : Fin (nq k)) (b : Fin (nx k)), Row Vj (lay Vji ↑a ↑b) (fun b_1 => sgn (sX k ↑b) * (sgn (sX k ↑b_1) * ∑ j, sgn (sU k ↑j) * Hr k ↑a ↑j * (↑(muS k) * (em (cin (↑b) (cb k) (cn k) * cin (↑b_1) (cb k) (cn k) + 0) * V j b b_1)))) Vje Vjl
    have Vk_t : Vk = T_pack Vks _ _ := Vk_q
    --> Vk_t : Vk = T_pack Vks Vkb (nn k)
    have Vkg_t : Vkg = T_get Vk := Vkg_q
    have Vk_a_t : Vk_a = T_aux Vk _ := Vk_a_q
    --> Vk_a_t : Vk_a = T_aux Vk Vk_k
    have Vkn_t : Vkn = T_norm Vks Vk _ _ _ _ _ := Vkn_q
    --> Vkn_t : Vkn = T_norm Vks Vk Vki Vkb (nx k) (nx k) (nn k)
    have Vk_f := Row.intro Vk_t (Vkl_q.trans Vkn_t) Vk_c Vks_q Vke_q fun (a : Fin (nx k)) (b : Fin (nx k)) (u : Fin (nn k)) => Ap.weak (Ap.ev (Vx_f u a b))
    --> Vk_f : ∀ (a b : Fin (nx k)), Row Vk (lay Vki ↑a ↑b) (fun u => em (cin (↑a) (cb k) (cn k) * cin (↑b) (cb k) (cn k) + 1) * V u a b) Vke Vkl
    have dot1_78_t : dot1_78 = T_F HJ Vk HJ_a Vk_a _ _ 3366 := dot1_78_q
    --> dot1_78_t : dot1_78 = T_F HJ Vk HJ_a Vk_a HJ_k Vk_k 3366
    have Vm_t : Vm = T_pack Vms _ _ := Vm_q
    --> Vm_t : Vm = T_pack Vms Vmb (nx k)
    have Vmg_t : Vmg = T_get Vm := Vmg_q
    have Vm_a_t : Vm_a = T_aux Vm _ := Vm_a_q
    --> Vm_a_t : Vm_a = T_aux Vm Vm_k
    have Vmn_t : Vmn = T_norm Vms Vm _ _ _ _ _ := Vmn_q
    --> Vmn_t : Vmn = T_norm Vms Vm Vmi Vmb (nq k) (nx k) (nx k)
    have Vm_f := Row.intro Vm_t (Vml_q.trans Vmn_t) Vm_c Vms_q Vme_q fun (s : Fin (nq k)) (a : Fin (nx k)) (b : Fin (nx k)) => Ap.weak (Ap.ev (Ap.sign (Ap.sign (dotF dot1_78_t HJ_a_t Vk_a_t (HJ_f s z1) (Vk_f a b)))))
    --> Vm_f : ∀ (a : Fin (nq k)) (b : Fin (nx k)), Row Vm (lay Vmi ↑a ↑b) (fun b_1 => em (cin (↑b) (cb k) (cn k) * cin (↑b_1) (cb k) (cn k) + 1) * (sgn (sX k ↑b) * (sgn (sX k ↑b_1) * ∑ j, sgn (sU k ↑j) * Hr k ↑a ↑j * (em (cin (↑b) (cb k) (cn k) * cin (↑b_1) (cb k) (cn k) + 1) * V j b b_1)))) Vme Vml
    have t3_f z : Sat (fun r => SymOut k d 3 (vX k) (matS k A V) z r) (t3 z) := by
      refine Sat.eq (congrFun t3_q z) ?_
      peel
      --> gi : ℕ;  gi_q : gi = lwid (k0 + 55);  gb : ℕ;  gb_q : gb = lbase (k0 + 55);  gs : ℕ → ℕ → ℕ → ℕ
      --> gs_q : gs = fun p d1_ b => if (p + par b (vX k)) % 2 = 0 then gsy d k 3 (vX k) z b else 2305843009213693952
      --> g : ℕ → ℕ
      --> g_q : g = fun p_ => have c_ := lat gb p_; if c_ % 2048 < nx k then gs (c_ / 8388608) (c_ / 2048 % 4096) (c_ % 2048) else 2305843009213693952
      --> gg : ℕ → ℕ → ℕ
      --> gg_q : gg = fun D_ j_ => if dlo D_ * 12 ≤ j_ ∧ j_ < dhi D_ * 12 then g (dbs D_ * 12 + (j_ - dlo D_ * 12)) else 2305843009213693952
      --> g_k : ℕ;  g_k_q : g_k = bias (nx k);  g_a : ℕ → ℕ
      --> g_a_q : g_a = fun p_ => have x_ := p_ * 2 / 3 * 12 + 11; if p_ % 3 = 0 then 0 else waux g_k (g (x_ - 11)) (g (x_ - 10)) (g (x_ - 9)) (g (x_ - 8)) (g (x_ - 7)) (g (x_ - 6)) (g (x_ - 5)) (g (x_ - 4)) (g (x_ - 3)) (g (x_ - 2)) (g (x_ - 1)) (g (x_ - 0))
      --> gn gl : ℝ;  gl_q : gl = gn;  ge : ℝ;  ge_q : ge = 0;  dot27_80 : ℕ → ℕ → ℕ;  c1i : ℕ
      --> c1i_q : c1i = lwid (k0 + 56);  c1b : ℕ;  c1b_q : c1b = lbase (k0 + 56);  c1s : ℕ → ℕ → ℕ → ℕ
      --> c1s_q : c1s = fun s p a => dot27_80 (lay Asi s a) (lay gi p 0);  c1 : ℕ → ℕ
      --> c1_q : c1 = fun p_ => have c_ := lat c1b p_; if c_ % 2048 < nx k then c1s (c_ / 8388608) (c_ / 2048 % 4096) (c_ % 2048) else 2305843009213693952
      --> c1g : ℕ → ℕ → ℕ
      --> c1g_q : c1g = fun D_ j_ => if dlo D_ * 12 ≤ j_ ∧ j_ < dhi D_ * 12 then c1 (dbs D_ * 12 + (j_ - dlo D_ * 12)) else 2305843009213693952
      --> c1_k : ℕ;  c1_k_q : c1_k = bias (nx k);  c1_a : ℕ → ℕ
      --> c1_a_q : c1_a = fun p_ => have x_ := p_ * 2 / 3 * 12 + 11; if p_ % 3 = 0 then 0 else waux c1_k (c1 (x_ - 11)) (c1 (x_ - 10)) (c1 (x_ - 9)) (c1 (x_ - 8)) (c1 (x_ - 7)) (c1 (x_ - 6)) (c1 (x_ - 5)) (c1 (x_ - 4)) (c1 (x_ - 3)) (c1 (x_ - 2)) (c1 (x_ - 1)) (c1 (x_ - 0))
      --> c1n c1l : ℝ;  c1l_q : c1l = c1n;  c1e : ℝ;  c1e_q : c1e = errF (nx k) Ase Asl ge gl
      --> dot77_81 dot79_81 : ℕ → ℕ → ℕ;  c2i : ℕ;  c2i_q : c2i = lwid (k0 + 56);  c2b : ℕ
      --> c2b_q : c2b = lbase (k0 + 56);  c2s : ℕ → ℕ → ℕ → ℕ
      --> c2s_q : c2s = fun s p a => plus (down (dot77_81 (lay Vji s a) (lay c1i s p)) (muS k)) (dot79_81 (lay Vmi s a) (lay c1i s p))
      --> c2 : ℕ → ℕ
      --> c2_q : c2 = fun p_ => have c_ := lat c2b p_; if c_ % 2048 < nx k then c2s (c_ / 8388608) (c_ / 2048 % 4096) (c_ % 2048) else 2305843009213693952
      --> c2g : ℕ → ℕ → ℕ
      --> c2g_q : c2g = fun D_ j_ => if dlo D_ * 12 ≤ j_ ∧ j_ < dhi D_ * 12 then c2 (dbs D_ * 12 + (j_ - dlo D_ * 12)) else 2305843009213693952
      --> c2_k : ℕ;  c2_k_q : c2_k = bias (nx k);  c2_a : ℕ → ℕ
      --> c2_a_q : c2_a = fun p_ => have x_ := p_ * 2 / 3 * 12 + 11; if p_ % 3 = 0 then 0 else waux c2_k (c2 (x_ - 11)) (c2 (x_ - 10)) (c2 (x_ - 9)) (c2 (x_ - 8)) (c2 (x_ - 7)) (c2 (x_ - 6)) (c2 (x_ - 5)) (c2 (x_ - 4)) (c2 (x_ - 3)) (c2 (x_ - 2)) (c2 (x_ - 1)) (c2 (x_ - 0))
      --> c2n c2l : ℝ;  c2l_q : c2l = c2n;  c2e : ℝ
      --> c2e_q : c2e = errF (nx k) Vje Vjl c1e c1l / ↑(muS k) + ULP + errF (nx k) Vme Vml c1e c1l;  g2i : ℕ
      --> g2i_q : g2i = lwid (k0 + 45);  g2b : ℕ;  g2b_q : g2b = lbase (k0 + 45);  g2s : ℕ → ℕ → ℕ → ℕ
      --> g2s_q : g2s = fun d0_ d1_ b => cv ((1 + cl k 14) * dec (gsy d k 3 (vX k) z b));  g2 : ℕ → ℕ
      --> g2_q : g2 = fun p_ => have c_ := lat g2b p_; if c_ % 2048 < nx k then g2s (c_ / 8388608) (c_ / 2048 % 4096) (c_ % 2048) else 2305843009213693952
      --> g2g : ℕ → ℕ → ℕ
      --> g2g_q : g2g = fun D_ j_ => if dlo D_ * 12 ≤ j_ ∧ j_ < dhi D_ * 12 then g2 (dbs D_ * 12 + (j_ - dlo D_ * 12)) else 2305843009213693952
      --> g2_k : ℕ;  g2_k_q : g2_k = bias (nx k);  g2_a : ℕ → ℕ
      --> g2_a_q : g2_a = fun p_ => have x_ := p_ * 2 / 3 * 12 + 11; if p_ % 3 = 0 then 0 else waux g2_k (g2 (x_ - 11)) (g2 (x_ - 10)) (g2 (x_ - 9)) (g2 (x_ - 8)) (g2 (x_ - 7)) (g2 (x_ - 6)) (g2 (x_ - 5)) (g2 (x_ - 4)) (g2 (x_ - 3)) (g2 (x_ - 2)) (g2 (x_ - 1)) (g2 (x_ - 0))
      --> g2n g2l : ℝ;  g2l_q : g2l = g2n;  g2e : ℝ;  g2e_q : g2e = |1 + cl k 14| * 0 + ULP * 0.51
      --> dot27_82 : ℕ → ℕ → ℕ;  c3 : ℕ → ℕ → ℕ → ℕ
      --> c3_q : c3 = fun s p a => dot27_82 (lay Asi s a) (lay c2i s p);  c3e : ℝ
      --> c3e_q : c3e = errF (nx k) Ase Asl c2e c2l;  c4i : ℕ;  c4i_q : c4i = lwid (k0 + 57);  c4b : ℕ
      --> c4b_q : c4b = lbase (k0 + 57);  c4s : ℕ → ℕ → ℕ → ℕ;  c4s_q : c4s = fun a p s => c3 s p a;  c4 : ℕ → ℕ
      --> c4_q : c4 = fun p_ => have c_ := lat c4b p_; if c_ % 2048 < nq k then c4s (c_ / 8388608) (c_ / 2048 % 4096) (c_ % 2048) else 2305843009213693952
      --> c4g : ℕ → ℕ → ℕ
      --> c4g_q : c4g = fun D_ j_ => if dlo D_ * 12 ≤ j_ ∧ j_ < dhi D_ * 12 then c4 (dbs D_ * 12 + (j_ - dlo D_ * 12)) else 2305843009213693952
      --> c4_k : ℕ;  c4_k_q : c4_k = bias (nq k);  c4_a : ℕ → ℕ
      --> c4_a_q : c4_a = fun p_ => have x_ := p_ * 2 / 3 * 12 + 11; if p_ % 3 = 0 then 0 else waux c4_k (c4 (x_ - 11)) (c4 (x_ - 10)) (c4 (x_ - 9)) (c4 (x_ - 8)) (c4 (x_ - 7)) (c4 (x_ - 6)) (c4 (x_ - 5)) (c4 (x_ - 4)) (c4 (x_ - 3)) (c4 (x_ - 2)) (c4 (x_ - 1)) (c4 (x_ - 0))
      --> c4n c4l : ℝ;  c4l_q : c4l = c4n;  c4e : ℝ;  c4e_q : c4e = c3e;  dot2_84 dot74_83 O : ℕ → ℕ → ℕ
      --> O_q : O = fun a u => wsy k 3 (vX k) z a * dif (dot2_84 (lay Wi u 0) (lay c4i a ((par u (vU k) + par a (vX k)) % 2))) (dot74_83 (lay Vti a u) (lay g2i 0 0))
      --> Oe : ℝ;  Oe_q : Oe = 17 * (errF (nq k) We Wl c4e c4l + errF (nx k) Vte Vtl g2e g2l);  Oq : ℝ
      --> Oq_q : Oq = have d_ := fun a_ b_ => O a_ b_; ∑ a_ ∈ range (nx k), ((∑ b_ ∈ range (nn k), ↑(d_ a_ b_) ^ 2) * ULP ^ 2 + ↑(∑ b_ ∈ range (nn k), d_ a_ b_) * (2 * ULP * Oe) + ↑(nn k) * Oe ^ 2)
      --> ⊢ Sat … (if gl < 1000 ∧ c1l < 1000 ∧ c2l < 1000 ∧ g2l < 1000 ∧ c4l < 1000 ∧ 0 < 1 then Oq / 289 else 1000)
      refine Sat.ite ?_; rintro ⟨g_c, c1_c, c2_c, g2_c, c4_c, -⟩
      --> g_c : gl < 1000;  c1_c : c1l < 1000;  c2_c : c2l < 1000;  g2_c : g2l < 1000;  c4_c : c4l < 1000
      --> ⊢ SymOut k d 3 (vX k) (matS k A V) z (Oq / 289)
      have g_t : g = T_pack gs _ _ := g_q
      --> g_t : g = T_pack gs gb (nx k)
      have gg_t : gg = T_get g := gg_q
      have g_a_t : g_a = T_aux g _ := g_a_q
      --> g_a_t : g_a = T_aux g g_k
      have gn_t : gn = T_norm gs g _ _ _ _ _ := gn_q
      --> gn_t : gn = T_norm gs g gi gb 2 1 (nx k)
      have g_f := Row.intro g_t (gl_q.trans gn_t) g_c gs_q ge_q fun (p : Fin (2)) (_ : Fin (1)) (b : Fin (nx k)) => Ap.weak (Ap.ev (Ap.gsy d k 3 (vX k) z _))
      --> g_f : ∀ (a : Fin 2) (b : Fin 1), Row g (lay gi ↑a ↑b) (fun b => em (↑a + par (↑b) (vX k)) * dec (gsy d k 3 (vX k) z ↑b)) ge gl
      have dot27_80_t : dot27_80 = T_H As g As_a g_a _ _ 3411 := dot27_80_q
      --> dot27_80_t : dot27_80 = T_H As g As_a g_a As_k g_k 3411
      have c1_t : c1 = T_pack c1s _ _ := c1_q
      --> c1_t : c1 = T_pack c1s c1b (nx k)
      have c1g_t : c1g = T_get c1 := c1g_q
      have c1_a_t : c1_a = T_aux c1 _ := c1_a_q
      --> c1_a_t : c1_a = T_aux c1 c1_k
      have c1n_t : c1n = T_norm c1s c1 _ _ _ _ _ := c1n_q
      --> c1n_t : c1n = T_norm c1s c1 c1i c1b (nq k) 2 (nx k)
      have c1_f := Row.intro c1_t (c1l_q.trans c1n_t) c1_c c1s_q c1e_q fun (s : Fin (nq k)) (p : Fin (2)) (a : Fin (nx k)) => Ap.weak (dotH dot27_80_t As_a_t g_a_t (As_f s a) (g_f p z1))
      --> c1_f : ∀ (a : Fin (nq k)) (b : Fin 2), Row c1 (lay c1i ↑a ↑b) (fun a_1 => ∑ j, (∑ j_1, sgn (sU k ↑j_1) * Hr k ↑(tw k a) ↑j_1 * A j_1 a_1 j) * (em (↑b + par (↑j) (vX k)) * dec (gsy d k 3 (vX k) z ↑j))) c1e c1l
      have dot77_81_t : dot77_81 = T_H Vj c1 Vj_a c1_a _ _ 3486 := dot77_81_q
      --> dot77_81_t : dot77_81 = T_H Vj c1 Vj_a c1_a Vj_k c1_k 3486
      have dot79_81_t : dot79_81 = T_F Vm c1 Vm_a c1_a _ _ 3543 := dot79_81_q
      --> dot79_81_t : dot79_81 = T_F Vm c1 Vm_a c1_a Vm_k c1_k 3543
      have c2_t : c2 = T_pack c2s _ _ := c2_q
      --> c2_t : c2 = T_pack c2s c2b (nx k)
      have c2g_t : c2g = T_get c2 := c2g_q
      have c2_a_t : c2_a = T_aux c2 _ := c2_a_q
      --> c2_a_t : c2_a = T_aux c2 c2_k
      have c2n_t : c2n = T_norm c2s c2 _ _ _ _ _ := c2n_q
      --> c2n_t : c2n = T_norm c2s c2 c2i c2b (nq k) 2 (nx k)
      have c2_f := Row.intro c2_t (c2l_q.trans c2n_t) c2_c c2s_q c2e_q fun (s : Fin (nq k)) (p : Fin (2)) (a : Fin (nx k)) => (joinS V (Ap.add (Ap.div (dotH dot77_81_t Vj_a_t c1_a_t (Vj_f s a) (c1_f s p)) rfl) (dotF dot79_81_t Vm_a_t c1_a_t (Vm_f s a) (c1_f s p))))
      --> c2_f : ∀ (a : Fin (nq k)) (b : Fin 2), Row c2 (lay c2i ↑a ↑b) (fun a_1 => jv (sp id V a) (fun a_2 => ∑ j, (∑ j_1, sgn (sU k ↑j_1) * Hr k ↑(tw k a) ↑j_1 * A j_1 a_2 j) * (em (↑b + par (↑j) (vX k)) * dec (gsy d k 3 (vX k) z ↑j))) a_1) c2e c2l
      have g2_t : g2 = T_pack g2s _ _ := g2_q
      --> g2_t : g2 = T_pack g2s g2b (nx k)
      have g2g_t : g2g = T_get g2 := g2g_q
      have g2_a_t : g2_a = T_aux g2 _ := g2_a_q
      --> g2_a_t : g2_a = T_aux g2 g2_k
      have g2n_t : g2n = T_norm g2s g2 _ _ _ _ _ := g2n_q
      --> g2n_t : g2n = T_norm g2s g2 g2i g2b 1 1 (nx k)
      have g2_f := Row.intro g2_t (g2l_q.trans g2n_t) g2_c g2s_q g2e_q fun (_ : Fin (1)) (_ : Fin (1)) (b : Fin (nx k)) => (Rp.conv (Rp.smul (Ap.rp (Ap.gsy d k 3 (vX k) z _))))
      --> g2_f : ∀ (a b : Fin 1), Row g2 (lay g2i ↑a ↑b) (fun b => (1 + cl k 14) * dec (gsy d k 3 (vX k) z ↑b)) g2e g2l
      have dot27_82_t : dot27_82 = T_H As c2 As_a c2_a _ _ 3587 := dot27_82_q
      --> dot27_82_t : dot27_82 = T_H As c2 As_a c2_a As_k c2_k 3587
      have c3_f := fun (s : Fin (nq k)) (p : Fin (2)) (a : Fin (nx k)) => Ap.eq (congrFun (congrFun (congrFun c3_q s) p) a) c3e_q (dotH dot27_82_t As_a_t c2_a_t (As_f s a) (c2_f s p))
      --> c3_f : ∀ (s : Fin (nq k)) (p : Fin 2) (a : Fin (nx k)), Ap (c3 ↑s ↑p ↑a) (∑ j, (∑ j_1, sgn (sU k ↑j_1) * Hr k ↑(tw k s) ↑j_1 * A j_1 a j) * jv (sp id V s) (fun a => ∑ j, (∑ j_1, sgn (sU k ↑j_1) * Hr k ↑(tw k s) ↑j_1 * A j_1 a j) * (em (↑p + par (↑j) (vX k)) * dec (gsy d k 3 (vX k) z ↑j))) j) c3e
      have c4_t : c4 = T_pack c4s _ _ := c4_q
      --> c4_t : c4 = T_pack c4s c4b (nq k)
      have c4g_t : c4g = T_get c4 := c4g_q
      have c4_a_t : c4_a = T_aux c4 _ := c4_a_q
      --> c4_a_t : c4_a = T_aux c4 c4_k
      have c4n_t : c4n = T_norm c4s c4 _ _ _ _ _ := c4n_q
      --> c4n_t : c4n = T_norm c4s c4 c4i c4b (nx k) 2 (nq k)
      have c4_f := Row.intro c4_t (c4l_q.trans c4n_t) c4_c c4s_q c4e_q fun (a : Fin (nx k)) (p : Fin (2)) (s : Fin (nq k)) => Ap.weak (c3_f s p a)
      --> c4_f : ∀ (a : Fin (nx k)) (b : Fin 2), Row c4 (lay c4i ↑a ↑b) (fun s => ∑ j, (∑ j_1, sgn (sU k ↑j_1) * Hr k ↑(tw k s) ↑j_1 * A j_1 a j) * jv (sp id V s) (fun a => ∑ j, (∑ j_1, sgn (sU k ↑j_1) * Hr k ↑(tw k s) ↑j_1 * A j_1 a j) * (em (↑b + par (↑j) (vX k)) * dec (gsy d k 3 (vX k) z ↑j))) j) c4e c4l
      have dot2_84_t : dot2_84 = T_H W c4 W_a c4_a _ _ 3665 := dot2_84_q
      --> dot2_84_t : dot2_84 = T_H W c4 W_a c4_a W_k c4_k 3665
      have dot74_83_t : dot74_83 = T_H Vt g2 Vt_a g2_a _ _ 3722 := dot74_83_q
      --> dot74_83_t : dot74_83 = T_H Vt g2 Vt_a g2_a Vt_k g2_k 3722
      have O_f := fun (a : Fin (nx k)) (u : Fin (nn k)) => Dp.eq (congrFun (congrFun O_q a) u) Oe_q (Dp.wsy (Ap.dist (dotH dot2_84_t W_a_t c4_a_t (W_f u z1) (c4_f a (fpar (pU k u + pX k a)))) (dotH dot74_83_t Vt_a_t g2_a_t (Vt_f a u) (g2_f z1 z1))))
      have Oq_t : Oq = T_sqs O _ _ _ := Oq_q
      --> Oq_t : Oq = T_sqs O (nx k) (nn k) Oe
      have O_s := sqs_spec O_f Oq_t
      --> O_s : (frob fun a b => ↑(wsy k 3 (vX k) z ↑a) * (∑ j, wr k ↑j * Hr k ↑j ↑b * ∑ j_1, (∑ j_2, sgn (sU k ↑j_2) * Hr k ↑(tw k j) ↑j_2 * A j_2 a j_1) * jv (sp id V j) (fun a_1 => ∑ j_2, (∑ j_3, sgn (sU k ↑j_3) * Hr k ↑(tw k j) ↑j_3 * A j_3 a_1 j_2) * (em (↑(fpar (pU k b + pX k a)) + par (↑j_2) (vX k)) * dec (gsy d k 3 (vX k) z ↑j_2))) j_1 - ∑ j, V b a j * ((1 + cl k 14) * dec (gsy d k 3 (vX k) z ↑j)))) ≤ Oq
      exact le_289 (testS O_s sA pA pV)
    have t3k_t : t3k = T_test k _ t3r := t3k_q
    --> t3k_t : t3k = T_test k 3 t3r
    have t3k_f := t3k_t.symm.trans t3k_c
    --> t3k_f : T_test k 3 t3r = 1
    have Axd_f := fun (f : Fin (cn k)) (m : Fin (cn k)) (l : Fin (nn k)) => Rp.eq (congrFun (congrFun (congrFun Axd_q f) m) l) rfl (Rp.mul0 (Rp.refl _) (Ap.rp (Ax_f l (wi k f) (wi k m))))
    --> Axd_f : ∀ (f m : Fin (cn k)) (l : Fin (nn k)), Rp (Axd ↑f ↑m ↑l) (sgn (sU k ↑l) * A l (wi k f) (wi k m)) 0
    have Vxd_f := fun (f : Fin (cn k)) (m : Fin (cn k)) (l : Fin (nn k)) => Rp.eq (congrFun (congrFun (congrFun Vxd_q f) m) l) rfl (Rp.mul0 (Rp.refl _) (Ap.rp (Vx_f l (wi k f) (wi k m))))
    --> Vxd_f : ∀ (f m : Fin (cn k)) (l : Fin (nn k)), Rp (Vxd ↑f ↑m ↑l) (sgn (sU k ↑l) * V l (wi k f) (wi k m)) 0
    have tr_f (s : Fin (nq k)) : Sat (fun r => Rp r (trc k (sp (tw k) A s) (sp id V s)) (cl k (19 + 1))) (tr s) := by
      refine Sat.eq (congrFun tr_q s) ?_
      peel
      --> Acore : ℕ → ℕ → ℝ;  Acore_q : Acore = fun f m => ∑ l ∈ range (nn k), Hr k (tau k ↑s) l * Axd f m l
      --> Vcore : ℕ → ℕ → ℝ
      --> Vcore_q : Vcore = fun f m => sgn (sX k (cb k + f)) * (sgn (sX k (cb k + m)) * ∑ l ∈ range (nn k), Hr k (↑s) l * Vxd f m l)
      --> Pcore : ℕ → ℕ → ℝ;  Pcore_q : Pcore = fun f m => ∑ w ∈ range (cn k), Vcore f w * Acore m w
      --> dot77_27 : ℕ → ℕ → ℕ;  MMi : ℕ;  MMi_q : MMi = lwid (k0 + 58);  MMb : ℕ
      --> MMb_q : MMb = lbase (k0 + 58);  MMs : ℕ → ℕ → ℕ → ℕ
      --> MMs_q : MMs = fun a d1_ b => dot77_27 (lay Vji (↑s) a) (lay Asi (↑s) b);  MM : ℕ → ℕ
      --> MM_q : MM = fun p_ => have c_ := lat MMb p_; if c_ % 2048 < nx k then MMs (c_ / 8388608) (c_ / 2048 % 4096) (c_ % 2048) else 2305843009213693952
      --> MMg : ℕ → ℕ → ℕ
      --> MMg_q : MMg = fun D_ j_ => if dlo D_ * 12 ≤ j_ ∧ j_ < dhi D_ * 12 then MM (dbs D_ * 12 + (j_ - dlo D_ * 12)) else 2305843009213693952
      --> MM_k : ℕ;  MM_k_q : MM_k = bias (nx k);  MM_a : ℕ → ℕ
      --> MM_a_q : MM_a = fun p_ => have x_ := p_ * 2 / 3 * 12 + 11; if p_ % 3 = 0 then 0 else waux MM_k (MM (x_ - 11)) (MM (x_ - 10)) (MM (x_ - 9)) (MM (x_ - 8)) (MM (x_ - 7)) (MM (x_ - 6)) (MM (x_ - 5)) (MM (x_ - 4)) (MM (x_ - 3)) (MM (x_ - 2)) (MM (x_ - 1)) (MM (x_ - 0))
      --> MMn MMl : ℝ;  MMl_q : MMl = MMn;  MMe : ℝ;  MMe_q : MMe = errF (nx k) Vje Vjl Ase Asl;  Mti : ℕ
      --> Mti_q : Mti = lwid (k0 + 58);  Mtb : ℕ;  Mtb_q : Mtb = lbase (k0 + 58);  Mts : ℕ → ℕ → ℕ → ℕ
      --> Mts_q : Mts = fun a d1_ b => MMg (lay MMi b 0) a;  Mt : ℕ → ℕ
      --> Mt_q : Mt = fun p_ => have c_ := lat Mtb p_; if c_ % 2048 < nx k then Mts (c_ / 8388608) (c_ / 2048 % 4096) (c_ % 2048) else 2305843009213693952
      --> Mtg : ℕ → ℕ → ℕ
      --> Mtg_q : Mtg = fun D_ j_ => if dlo D_ * 12 ≤ j_ ∧ j_ < dhi D_ * 12 then Mt (dbs D_ * 12 + (j_ - dlo D_ * 12)) else 2305843009213693952
      --> Mt_k : ℕ;  Mt_k_q : Mt_k = bias (nx k);  Mt_a : ℕ → ℕ
      --> Mt_a_q : Mt_a = fun p_ => have x_ := p_ * 2 / 3 * 12 + 11; if p_ % 3 = 0 then 0 else waux Mt_k (Mt (x_ - 11)) (Mt (x_ - 10)) (Mt (x_ - 9)) (Mt (x_ - 8)) (Mt (x_ - 7)) (Mt (x_ - 6)) (Mt (x_ - 5)) (Mt (x_ - 4)) (Mt (x_ - 3)) (Mt (x_ - 2)) (Mt (x_ - 1)) (Mt (x_ - 0))
      --> Mtn Mtl : ℝ;  Mtl_q : Mtl = Mtn;  Mte : ℝ;  Mte_q : Mte = MMe;  dot27_86 dot85_86 : ℕ → ℕ → ℕ
      --> val : ℝ
      --> val_q : val = ∑ f ∈ range (cn k), ∑ m ∈ range (cn k), Pcore f m * Pcore m f + 2 / ↑(muS k) * ∑ f ∈ range (cn k), ∑ m ∈ range (cn k), Vcore f m * dec (dot27_86 (lay Asi (↑s) (cb k + m)) (lay Mti (cb k + f) 0)) + 1 / ↑(muS k) / ↑(muS k) * nsum (∑ a ∈ range (nx k), ↑(dot85_86 (lay MMi a 0) (lay Mti a 0))) (nx k)
      --> vale : ℝ
      --> vale_q : vale = 0 + |2 / ↑(muS k)| * ∑ f ∈ range (cn k), ∑ m ∈ range (cn k), |Vcore f m| * errF (nx k) Ase Asl Mte Mtl + |1 / ↑(muS k) / ↑(muS k)| * (↑(nx k) * errF (nx k) MMe MMl Mte Mtl)
      --> ⊢ Sat … (if MMl < 1000 ∧ Mtl < 1000 ∧ Numerics.tell k 20 vale ≤ cl k (19 + 1) ∧ 0 < 1 then val else 1000)
      refine Sat.ite ?_; rintro ⟨MM_c, Mt_c, val_c, -⟩
      --> MM_c : MMl < 1000;  Mt_c : Mtl < 1000;  val_c : Numerics.tell k 20 vale ≤ cl k (19 + 1)
      --> ⊢ Rp val (trc k (sp (tw k) A s) (sp id V s)) (cl k (19 + 1))
      have Acore_f := fun (f : Fin (cn k)) (m : Fin (cn k)) => Rp.eq (congrFun (congrFun Acore_q f) m) rfl (Rp.sum0 fun (l : Fin (nn k)) => (Rp.mul0 (Rp.refl _) (Axd_f f m l)))
      --> Acore_f : ∀ (f m : Fin (cn k)), Rp (Acore ↑f ↑m) (∑ i, Hr k (tau k ↑s) ↑i * (sgn (sU k ↑i) * A i (wi k f) (wi k m))) 0
      have Vcore_f := fun (f : Fin (cn k)) (m : Fin (cn k)) => Rp.eq (congrFun (congrFun Vcore_q f) m) rfl (Rp.mul0 (Rp.refl _) (Rp.mul0 (Rp.refl _) (Rp.sum0 fun (l : Fin (nn k)) => (Rp.mul0 (Rp.refl _) (Vxd_f f m l)))))
      --> Vcore_f : ∀ (f m : Fin (cn k)), Rp (Vcore ↑f ↑m) (sgn (sX k (cb k + ↑f)) * (sgn (sX k (cb k + ↑m)) * ∑ i, Hr k ↑s ↑i * (sgn (sU k ↑i) * V i (wi k f) (wi k m)))) 0
      have Pcore_f := fun (f : Fin (cn k)) (m : Fin (cn k)) => Rp.eq (congrFun (congrFun Pcore_q f) m) rfl (Rp.sum0 fun (w : Fin (cn k)) => (Rp.mul0 (Vcore_f f w) (Acore_f m w)))
      --> Pcore_f : ∀ (f m : Fin (cn k)), Rp (Pcore ↑f ↑m) (∑ i, sgn (sX k (cb k + ↑f)) * (sgn (sX k (cb k + ↑i)) * ∑ i_1, Hr k ↑s ↑i_1 * (sgn (sU k ↑i_1) * V i_1 (wi k f) (wi k i))) * ∑ i_1, Hr k (tau k ↑s) ↑i_1 * (sgn (sU k ↑i_1) * A i_1 (wi k m) (wi k i))) 0
      have dot77_27_t : dot77_27 = T_H Vj As Vj_a As_a _ _ 3800 := dot77_27_q
      --> dot77_27_t : dot77_27 = T_H Vj As Vj_a As_a Vj_k As_k 3800
      have MM_t : MM = T_pack MMs _ _ := MM_q
      --> MM_t : MM = T_pack MMs MMb (nx k)
      have MMg_t : MMg = T_get MM := MMg_q
      have MM_a_t : MM_a = T_aux MM _ := MM_a_q
      --> MM_a_t : MM_a = T_aux MM MM_k
      have MMn_t : MMn = T_norm MMs MM _ _ _ _ _ := MMn_q
      --> MMn_t : MMn = T_norm MMs MM MMi MMb (nx k) 1 (nx k)
      have MM_f := Row.intro MM_t (MMl_q.trans MMn_t) MM_c MMs_q MMe_q fun (a : Fin (nx k)) (_ : Fin (1)) (b : Fin (nx k)) => Ap.weak (dotH dot77_27_t Vj_a_t As_a_t (Vj_f s a) (As_f s b))
      --> MM_f : ∀ (a : Fin (nx k)) (b : Fin 1), Row MM (lay MMi ↑a ↑b) (fun b => ∑ j, sgn (sX k ↑a) * (sgn (sX k ↑j) * ∑ j_1, sgn (sU k ↑j_1) * Hr k ↑s ↑j_1 * (↑(muS k) * (em (cin (↑a) (cb k) (cn k) * cin (↑j) (cb k) (cn k) + 0) * V j_1 a j))) * ∑ j_1, sgn (sU k ↑j_1) * Hr k ↑(tw k s) ↑j_1 * A j_1 b j) MMe MMl
      have Mt_t : Mt = T_pack Mts _ _ := Mt_q
      --> Mt_t : Mt = T_pack Mts Mtb (nx k)
      have Mtg_t : Mtg = T_get Mt := Mtg_q
      have Mt_a_t : Mt_a = T_aux Mt _ := Mt_a_q
      --> Mt_a_t : Mt_a = T_aux Mt Mt_k
      have Mtn_t : Mtn = T_norm Mts Mt _ _ _ _ _ := Mtn_q
      --> Mtn_t : Mtn = T_norm Mts Mt Mti Mtb (nx k) 1 (nx k)
      have Mt_f := Row.intro Mt_t (Mtl_q.trans Mtn_t) Mt_c Mts_q Mte_q fun (a : Fin (nx k)) (_ : Fin (1)) (b : Fin (nx k)) => Ap.weak (Row.get MMg_t (MM_f b z1) a)
      --> Mt_f : ∀ (a : Fin (nx k)) (b : Fin 1), Row Mt (lay Mti ↑a ↑b) (fun b => ∑ j, sgn (sX k ↑b) * (sgn (sX k ↑j) * ∑ j_1, sgn (sU k ↑j_1) * Hr k ↑s ↑j_1 * (↑(muS k) * (em (cin (↑b) (cb k) (cn k) * cin (↑j) (cb k) (cn k) + 0) * V j_1 b j))) * ∑ j_1, sgn (sU k ↑j_1) * Hr k ↑(tw k s) ↑j_1 * A j_1 a j) Mte Mtl
      have dot27_86_t : dot27_86 = T_F As Mt As_a Mt_a _ _ 3893 := dot27_86_q
      --> dot27_86_t : dot27_86 = T_F As Mt As_a Mt_a As_k Mt_k 3893
      have dot85_86_t : dot85_86 = T_F MM Mt MM_a Mt_a _ _ 3901 := dot85_86_q
      --> dot85_86_t : dot85_86 = T_F MM Mt MM_a Mt_a MM_k Mt_k 3901
      have val_f := Rp.eq val_q vale_q (Rp.add (Rp.add (Rp.sum0 fun (f : Fin (cn k)) => (Rp.sum0 fun (m : Fin (cn k)) => (Rp.mul0 (Pcore_f f m) (Pcore_f m f)))) (Rp.smul (Rp.sum' fun (f : Fin (cn k)) => (Rp.sum' fun (m : Fin (cn k)) => (Rp.xmul (Vcore_f f m) (Ap.rp (dotF dot27_86_t As_a_t Mt_a_t (As_f s (wi k m)) (Mt_f (wi k f) z1)))))))) (Rp.smul (Ap.sum fun (a : Fin (nx k)) => (dotF dot85_86_t MM_a_t Mt_a_t (MM_f a z1) (Mt_f a z1)))))
      exact (traceS V s sA val_f).mono val_c
    have dot73_75_t : dot73_75 = T_F Vu Vv Vu_a Vv_a _ _ 3914 := dot73_75_q
    --> dot73_75_t : dot73_75 = T_F Vu Vv Vu_a Vv_a Vu_k Vv_k 3914
    have dot74_74_t : dot74_74 = T_F Vt Vt Vt_a Vt_a _ _ 3922 := dot74_74_q
    --> dot74_74_t : dot74_74 = T_F Vt Vt Vt_a Vt_a Vt_k Vt_k 3922
    have num_f := Rp.eq num_q nume_q (Rp.sum' fun (s : Fin (nq k)) => (Rp.xmul (Rp.refl _) (Rp.eq (congrFun trs_q s) rfl (tr_f s ((congrFun trs_q s).symm.trans_lt (tr_c s s.2))))))
    --> num_f : Rp num (∑ i, wr k ↑i * trc k (sp (tw k) A i) (sp id V i)) nume
    have den_f := Rp.eq den_q dene_q (Rp.add (Rp.sum0 fun (f : Fin (cn k)) => (Rp.sum0 fun (m : Fin (cn k)) => (Rp.sum0 fun (l : Fin (nn k)) => (Rp.mul0 (Rp.refl _) (Rp.mul0 (Rp.refl _) (Rp.mul0 (Rp.refl _) (Rp.mul0 (Ap.rp (Vx_f l (wi k f) (wi k m))) (Ap.rp (Vx_f l (wi k f) (wi k m)))))))))) (Rp.smul (Rp.sum fun (a : Fin (nx k)) => (Ap.sum fun (b : Fin (nx k)) => (dotF dot73_75_t Vu_a_t Vv_a_t (Vu_f a b) (Vv_f a b))))))
    have tot_f := Rp.eq tot_q tote_q (Rp.sum fun (a : Fin (nx k)) => (Ap.sum fun (u : Fin (nn k)) => (dotF dot74_74_t Vt_a_t Vt_a_t (Vt_f a u) (Vt_f a u))))
    --> tot_f : Rp tot (∑ i, ∑ i_1, ∑ j, V i_1 i j * V i_1 i j) tote
    exact chanS_spec sA sV pA pV (sym_spec (matS_sym sA sV pA pV) t3_f t3r_q t3k_f cols_c) num_f den_f tot_f (Vx_f (oU k) (oX k) (oX k)).exact rq_c
  have var_f  : Sat (fun r => VarOk k d A F C) (var ) := by
    refine Sat.eq var_q ?_
    peel
    --> Fui : ℕ;  Fui_q : Fui = lwid (k0 + 59);  Fub : ℕ;  Fub_q : Fub = lbase (k0 + 59);  Fus : ℕ → ℕ → ℕ → ℕ
    --> Fus_q : Fus = fun i a u => Fx i u a;  Fu : ℕ → ℕ
    --> Fu_q : Fu = fun p_ => have c_ := lat Fub p_; if c_ % 2048 < nn k then Fus (c_ / 8388608) (c_ / 2048 % 4096) (c_ % 2048) else 2305843009213693952
    --> Fug : ℕ → ℕ → ℕ
    --> Fug_q : Fug = fun D_ j_ => if dlo D_ * 12 ≤ j_ ∧ j_ < dhi D_ * 12 then Fu (dbs D_ * 12 + (j_ - dlo D_ * 12)) else 2305843009213693952
    --> Fu_k : ℕ;  Fu_k_q : Fu_k = bias (nn k);  Fu_a : ℕ → ℕ
    --> Fu_a_q : Fu_a = fun p_ => have x_ := p_ * 2 / 3 * 12 + 11; if p_ % 3 = 0 then 0 else waux Fu_k (Fu (x_ - 11)) (Fu (x_ - 10)) (Fu (x_ - 9)) (Fu (x_ - 8)) (Fu (x_ - 7)) (Fu (x_ - 6)) (Fu (x_ - 5)) (Fu (x_ - 4)) (Fu (x_ - 3)) (Fu (x_ - 2)) (Fu (x_ - 1)) (Fu (x_ - 0))
    --> Fun Ful : ℝ;  Ful_q : Ful = Fun;  Fue : ℝ;  Fue_q : Fue = 0;  Fti : ℕ;  Fti_q : Fti = lwid (k0 + 60)
    --> Ftb : ℕ;  Ftb_q : Ftb = lbase (k0 + 60);  Fts : ℕ → ℕ → ℕ → ℕ
    --> Fts_q : Fts = fun a u i => Fug (lay Fui i a) u;  Ft : ℕ → ℕ
    --> Ft_q : Ft = fun p_ => have c_ := lat Ftb p_; if c_ % 2048 < ny k then Fts (c_ / 8388608) (c_ / 2048 % 4096) (c_ % 2048) else 2305843009213693952
    --> Ftg : ℕ → ℕ → ℕ
    --> Ftg_q : Ftg = fun D_ j_ => if dlo D_ * 12 ≤ j_ ∧ j_ < dhi D_ * 12 then Ft (dbs D_ * 12 + (j_ - dlo D_ * 12)) else 2305843009213693952
    --> Ft_k : ℕ;  Ft_k_q : Ft_k = bias (ny k);  Ft_a : ℕ → ℕ
    --> Ft_a_q : Ft_a = fun p_ => have x_ := p_ * 2 / 3 * 12 + 11; if p_ % 3 = 0 then 0 else waux Ft_k (Ft (x_ - 11)) (Ft (x_ - 10)) (Ft (x_ - 9)) (Ft (x_ - 8)) (Ft (x_ - 7)) (Ft (x_ - 6)) (Ft (x_ - 5)) (Ft (x_ - 4)) (Ft (x_ - 3)) (Ft (x_ - 2)) (Ft (x_ - 1)) (Ft (x_ - 0))
    --> Ftn Ftl : ℝ;  Ftl_q : Ftl = Ftn;  Fte : ℝ;  Fte_q : Fte = Fue;  dot1_87 : ℕ → ℕ → ℕ;  Fsi : ℕ
    --> Fsi_q : Fsi = lwid (k0 + 61);  Fsb : ℕ;  Fsb_q : Fsb = lbase (k0 + 61);  Fss : ℕ → ℕ → ℕ → ℕ
    --> Fss_q : Fss = fun i s a => sg (sX k a) (dot1_87 (lay HJi s 0) (lay Fui i a));  Fs : ℕ → ℕ
    --> Fs_q : Fs = fun p_ => have c_ := lat Fsb p_; if c_ % 2048 < nx k then Fss (c_ / 8388608) (c_ / 2048 % 4096) (c_ % 2048) else 2305843009213693952
    --> Fsg : ℕ → ℕ → ℕ
    --> Fsg_q : Fsg = fun D_ j_ => if dlo D_ * 12 ≤ j_ ∧ j_ < dhi D_ * 12 then Fs (dbs D_ * 12 + (j_ - dlo D_ * 12)) else 2305843009213693952
    --> Fs_k : ℕ;  Fs_k_q : Fs_k = bias (nx k);  Fs_a : ℕ → ℕ
    --> Fs_a_q : Fs_a = fun p_ => have x_ := p_ * 2 / 3 * 12 + 11; if p_ % 3 = 0 then 0 else waux Fs_k (Fs (x_ - 11)) (Fs (x_ - 10)) (Fs (x_ - 9)) (Fs (x_ - 8)) (Fs (x_ - 7)) (Fs (x_ - 6)) (Fs (x_ - 5)) (Fs (x_ - 4)) (Fs (x_ - 3)) (Fs (x_ - 2)) (Fs (x_ - 1)) (Fs (x_ - 0))
    --> Fsn Fsl : ℝ;  Fsl_q : Fsl = Fsn;  Fse : ℝ;  Fse_q : Fse = errF (nn k) HJe HJl Fue Ful;  Fri : ℕ
    --> Fri_q : Fri = lwid (k0 + 62);  Frb : ℕ;  Frb_q : Frb = lbase (k0 + 62);  Frs : ℕ → ℕ → ℕ → ℕ
    --> Frs_q : Frs = fun s a i => Fsg (lay Fsi i s) a;  Fr : ℕ → ℕ
    --> Fr_q : Fr = fun p_ => have c_ := lat Frb p_; if c_ % 2048 < ny k then Frs (c_ / 8388608) (c_ / 2048 % 4096) (c_ % 2048) else 2305843009213693952
    --> Frg : ℕ → ℕ → ℕ
    --> Frg_q : Frg = fun D_ j_ => if dlo D_ * 12 ≤ j_ ∧ j_ < dhi D_ * 12 then Fr (dbs D_ * 12 + (j_ - dlo D_ * 12)) else 2305843009213693952
    --> Fr_k : ℕ;  Fr_k_q : Fr_k = bias (ny k);  Fr_a : ℕ → ℕ
    --> Fr_a_q : Fr_a = fun p_ => have x_ := p_ * 2 / 3 * 12 + 11; if p_ % 3 = 0 then 0 else waux Fr_k (Fr (x_ - 11)) (Fr (x_ - 10)) (Fr (x_ - 9)) (Fr (x_ - 8)) (Fr (x_ - 7)) (Fr (x_ - 6)) (Fr (x_ - 5)) (Fr (x_ - 4)) (Fr (x_ - 3)) (Fr (x_ - 2)) (Fr (x_ - 1)) (Fr (x_ - 0))
    --> Frn Frl : ℝ;  Frl_q : Frl = Frn;  Fre : ℝ;  Fre_q : Fre = Fse;  Cmi : ℕ;  Cmi_q : Cmi = lwid (k0 + 63)
    --> Cmb : ℕ;  Cmb_q : Cmb = lbase (k0 + 63);  Cms : ℕ → ℕ → ℕ → ℕ;  Cms_q : Cms = fun i d1_ a => Cx i a
    --> Cm : ℕ → ℕ
    --> Cm_q : Cm = fun p_ => have c_ := lat Cmb p_; if c_ % 2048 < nx k then Cms (c_ / 8388608) (c_ / 2048 % 4096) (c_ % 2048) else 2305843009213693952
    --> Cmg : ℕ → ℕ → ℕ
    --> Cmg_q : Cmg = fun D_ j_ => if dlo D_ * 12 ≤ j_ ∧ j_ < dhi D_ * 12 then Cm (dbs D_ * 12 + (j_ - dlo D_ * 12)) else 2305843009213693952
    --> Cm_k : ℕ;  Cm_k_q : Cm_k = bias (nx k);  Cm_a : ℕ → ℕ
    --> Cm_a_q : Cm_a = fun p_ => have x_ := p_ * 2 / 3 * 12 + 11; if p_ % 3 = 0 then 0 else waux Cm_k (Cm (x_ - 11)) (Cm (x_ - 10)) (Cm (x_ - 9)) (Cm (x_ - 8)) (Cm (x_ - 7)) (Cm (x_ - 6)) (Cm (x_ - 5)) (Cm (x_ - 4)) (Cm (x_ - 3)) (Cm (x_ - 2)) (Cm (x_ - 1)) (Cm (x_ - 0))
    --> Cmn Cml : ℝ;  Cml_q : Cml = Cmn;  Cme : ℝ;  Cme_q : Cme = 0;  Cti : ℕ;  Cti_q : Cti = lwid (k0 + 64)
    --> Ctb : ℕ;  Ctb_q : Ctb = lbase (k0 + 64);  Cts : ℕ → ℕ → ℕ → ℕ;  Cts_q : Cts = fun a d1_ i => Cx i a
    --> Ct : ℕ → ℕ
    --> Ct_q : Ct = fun p_ => have c_ := lat Ctb p_; if c_ % 2048 < ny k then Cts (c_ / 8388608) (c_ / 2048 % 4096) (c_ % 2048) else 2305843009213693952
    --> Ctg : ℕ → ℕ → ℕ
    --> Ctg_q : Ctg = fun D_ j_ => if dlo D_ * 12 ≤ j_ ∧ j_ < dhi D_ * 12 then Ct (dbs D_ * 12 + (j_ - dlo D_ * 12)) else 2305843009213693952
    --> Ct_k : ℕ;  Ct_k_q : Ct_k = bias (ny k);  Ct_a : ℕ → ℕ
    --> Ct_a_q : Ct_a = fun p_ => have x_ := p_ * 2 / 3 * 12 + 11; if p_ % 3 = 0 then 0 else waux Ct_k (Ct (x_ - 11)) (Ct (x_ - 10)) (Ct (x_ - 9)) (Ct (x_ - 8)) (Ct (x_ - 7)) (Ct (x_ - 6)) (Ct (x_ - 5)) (Ct (x_ - 4)) (Ct (x_ - 3)) (Ct (x_ - 2)) (Ct (x_ - 1)) (Ct (x_ - 0))
    --> Ctn Ctl : ℝ;  Ctl_q : Ctl = Ctn;  Cte : ℝ;  Cte_q : Cte = 0;  dot87_87 : ℕ → ℕ → ℕ;  Fn : ℕ → ℝ
    --> Fn_q : Fn = fun i => nsum (∑ a ∈ range (nx k), ↑(dot87_87 (lay Fui i a) (lay Fui i a))) (nx k)
    --> Fne : ℝ;  Fne_q : Fne = ↑(nx k) * errF (nn k) Fue Ful Fue Ful;  near : ℕ;  t0 t0r : ℕ → ℝ
    --> t0r_q : t0r = fun z => t0 z;  t0k : ℕ
    --> t0k_q : t0k = if (∀ z < fK k 0, t0r z < 1000) ∧ Numerics.tell k 0 ((∑ z ∈ range (fK k 0), t0r z) / fQ k 0) ≤ cl k 0 then 1 else 0
    --> t1 t1r : ℕ → ℝ;  t1r_q : t1r = fun z => t1 z;  t1k : ℕ
    --> t1k_q : t1k = if (∀ z < fK k 1, t1r z < 1000) ∧ Numerics.tell k 1 ((∑ z ∈ range (fK k 1), t1r z) / fQ k 1) ≤ cl k 1 then 1 else 0
    --> ⊢ Sat (fun r => VarOk k d A F C) (if Ful < 1000 ∧ Ftl < 1000 ∧ Fsl < 1000 ∧ Frl < 1000 ∧ Cml < 1000 ∧ Ctl < 1000 ∧ near = 1 ∧ t0k = 1 ∧ (∀ z < 2, t0r (fK k 0 + z) < 1000 ∧ Numerics.tell k 5 √(16 * t0r (fK k 0 + z)) ≤ cl k 5) ∧ t1k = 1 ∧ ((∀ z < fu k 1, t1r (fK k 1 + z) < 1000) ∧ Numerics.tell k 31 ((∑ z ∈ range (fu k 1), t1r (fK k 1 + z)) * 32.12) ≤ cl k 21) ∧ 0 < 1 then 0 else 1000)
    refine Sat.ite ?_; rintro ⟨Fu_c, Ft_c, Fs_c, Fr_c, Cm_c, Ct_c, near_c, t0k_c, unit_c, t1k_c, cols_c, -⟩
    --> Fu_c : Ful < 1000;  Ft_c : Ftl < 1000;  Fs_c : Fsl < 1000;  Fr_c : Frl < 1000;  Cm_c : Cml < 1000
    --> Ct_c : Ctl < 1000;  near_c : near = 1;  t0k_c : t0k = 1
    --> unit_c : ∀ z < 2, t0r (fK k 0 + z) < 1000 ∧ Numerics.tell k 5 √(16 * t0r (fK k 0 + z)) ≤ cl k 5
    --> t1k_c : t1k = 1
    --> cols_c : (∀ z < fu k 1, t1r (fK k 1 + z) < 1000) ∧ Numerics.tell k 31 ((∑ z ∈ range (fu k 1), t1r (fK k 1 + z)) * 32.12) ≤ cl k 21
    --> ⊢ VarOk k d A F C
    have Fu_t : Fu = T_pack Fus _ _ := Fu_q
    --> Fu_t : Fu = T_pack Fus Fub (nn k)
    have Fug_t : Fug = T_get Fu := Fug_q
    have Fu_a_t : Fu_a = T_aux Fu _ := Fu_a_q
    --> Fu_a_t : Fu_a = T_aux Fu Fu_k
    have Fun_t : Fun = T_norm Fus Fu _ _ _ _ _ := Fun_q
    --> Fun_t : Fun = T_norm Fus Fu Fui Fub (ny k) (nx k) (nn k)
    have Fu_f := Row.intro Fu_t (Ful_q.trans Fun_t) Fu_c Fus_q Fue_q fun (i : Fin (ny k)) (a : Fin (nx k)) (u : Fin (nn k)) => Ap.weak (Fx_f i u a)
    --> Fu_f : ∀ (a : Fin (ny k)) (b : Fin (nx k)), Row Fu (lay Fui ↑a ↑b) (fun u => F a (u, b)) Fue Ful
    have Ft_t : Ft = T_pack Fts _ _ := Ft_q
    --> Ft_t : Ft = T_pack Fts Ftb (ny k)
    have Ftg_t : Ftg = T_get Ft := Ftg_q
    have Ft_a_t : Ft_a = T_aux Ft _ := Ft_a_q
    --> Ft_a_t : Ft_a = T_aux Ft Ft_k
    have Ftn_t : Ftn = T_norm Fts Ft _ _ _ _ _ := Ftn_q
    --> Ftn_t : Ftn = T_norm Fts Ft Fti Ftb (nx k) (nn k) (ny k)
    have Ft_f := Row.intro Ft_t (Ftl_q.trans Ftn_t) Ft_c Fts_q Fte_q fun (a : Fin (nx k)) (u : Fin (nn k)) (i : Fin (ny k)) => Ap.weak (Row.get Fug_t (Fu_f i a) u)
    --> Ft_f : ∀ (a : Fin (nx k)) (b : Fin (nn k)), Row Ft (lay Fti ↑a ↑b) (fun i => F i (b, a)) Fte Ftl
    have dot1_87_t : dot1_87 = T_H HJ Fu HJ_a Fu_a _ _ 3974 := dot1_87_q
    --> dot1_87_t : dot1_87 = T_H HJ Fu HJ_a Fu_a HJ_k Fu_k 3974
    have Fs_t : Fs = T_pack Fss _ _ := Fs_q
    --> Fs_t : Fs = T_pack Fss Fsb (nx k)
    have Fsg_t : Fsg = T_get Fs := Fsg_q
    have Fs_a_t : Fs_a = T_aux Fs _ := Fs_a_q
    --> Fs_a_t : Fs_a = T_aux Fs Fs_k
    have Fsn_t : Fsn = T_norm Fss Fs _ _ _ _ _ := Fsn_q
    --> Fsn_t : Fsn = T_norm Fss Fs Fsi Fsb (ny k) (nq k) (nx k)
    have Fs_f := Row.intro Fs_t (Fsl_q.trans Fsn_t) Fs_c Fss_q Fse_q fun (i : Fin (ny k)) (s : Fin (nq k)) (a : Fin (nx k)) => Ap.weak (Ap.sign (dotH dot1_87_t HJ_a_t Fu_a_t (HJ_f s z1) (Fu_f i a)))
    --> Fs_f : ∀ (a : Fin (ny k)) (b : Fin (nq k)), Row Fs (lay Fsi ↑a ↑b) (fun a_1 => sgn (sX k ↑a_1) * ∑ j, sgn (sU k ↑j) * Hr k ↑b ↑j * F a (j, a_1)) Fse Fsl
    have Fr_t : Fr = T_pack Frs _ _ := Fr_q
    --> Fr_t : Fr = T_pack Frs Frb (ny k)
    have Frg_t : Frg = T_get Fr := Frg_q
    have Fr_a_t : Fr_a = T_aux Fr _ := Fr_a_q
    --> Fr_a_t : Fr_a = T_aux Fr Fr_k
    have Frn_t : Frn = T_norm Frs Fr _ _ _ _ _ := Frn_q
    --> Frn_t : Frn = T_norm Frs Fr Fri Frb (nq k) (nx k) (ny k)
    have Fr_f := Row.intro Fr_t (Frl_q.trans Frn_t) Fr_c Frs_q Fre_q fun (s : Fin (nq k)) (a : Fin (nx k)) (i : Fin (ny k)) => Ap.weak (Row.get Fsg_t (Fs_f i s) a)
    --> Fr_f : ∀ (a : Fin (nq k)) (b : Fin (nx k)), Row Fr (lay Fri ↑a ↑b) (fun i => sgn (sX k ↑b) * ∑ j, sgn (sU k ↑j) * Hr k ↑a ↑j * F i (j, b)) Fre Frl
    have Cm_t : Cm = T_pack Cms _ _ := Cm_q
    --> Cm_t : Cm = T_pack Cms Cmb (nx k)
    have Cmg_t : Cmg = T_get Cm := Cmg_q
    have Cm_a_t : Cm_a = T_aux Cm _ := Cm_a_q
    --> Cm_a_t : Cm_a = T_aux Cm Cm_k
    have Cmn_t : Cmn = T_norm Cms Cm _ _ _ _ _ := Cmn_q
    --> Cmn_t : Cmn = T_norm Cms Cm Cmi Cmb (ny k) 1 (nx k)
    have Cm_f := Row.intro Cm_t (Cml_q.trans Cmn_t) Cm_c Cms_q Cme_q fun (i : Fin (ny k)) (_ : Fin (1)) (a : Fin (nx k)) => Ap.weak (Cx_f i a)
    --> Cm_f : ∀ (a : Fin (ny k)) (b : Fin 1), Row Cm (lay Cmi ↑a ↑b) (C a) Cme Cml
    have Ct_t : Ct = T_pack Cts _ _ := Ct_q
    --> Ct_t : Ct = T_pack Cts Ctb (ny k)
    have Ctg_t : Ctg = T_get Ct := Ctg_q
    have Ct_a_t : Ct_a = T_aux Ct _ := Ct_a_q
    --> Ct_a_t : Ct_a = T_aux Ct Ct_k
    have Ctn_t : Ctn = T_norm Cts Ct _ _ _ _ _ := Ctn_q
    --> Ctn_t : Ctn = T_norm Cts Ct Cti Ctb (nx k) 1 (ny k)
    have Ct_f := Row.intro Ct_t (Ctl_q.trans Ctn_t) Ct_c Cts_q Cte_q fun (a : Fin (nx k)) (_ : Fin (1)) (i : Fin (ny k)) => Ap.weak (Cx_f i a)
    --> Ct_f : ∀ (a : Fin (nx k)) (b : Fin 1), Row Ct (lay Cti ↑a ↑b) (fun i => C i a) Cte Ctl
    have dot87_87_t : dot87_87 = T_F Fu Fu Fu_a Fu_a _ _ 4103 := dot87_87_q
    --> dot87_87_t : dot87_87 = T_F Fu Fu Fu_a Fu_a Fu_k Fu_k 4103
    have Fn_f := fun (i : Fin (ny k)) => Rp.eq (congrFun Fn_q i) Fne_q (Ap.sum fun (a : Fin (nx k)) => (dotF dot87_87_t Fu_a_t Fu_a_t (Fu_f i a) (Fu_f i a)))
    --> Fn_f : ∀ (i : Fin (ny k)), Rp (Fn ↑i) (∑ i_1, ∑ j, F i (j, i_1) * F i (j, i_1)) Fne
    have near_t : near = T_near k Fx Cx Fn _ := near_q
    --> near_t : near = T_near k Fx Cx Fn Fne
    have near_f := near_t.symm.trans near_c
    --> near_f : T_near k Fx Cx Fn Fne = 1
    have hN := near_spec Fx_f Cx_f Fn_f near_f
    --> hN : NearOk k F C
    have t0_f z : Sat (fun r => n2 (fun c => msk k z (cd k c) * mv (matR k A F C) (fun c => dec (gin d k 0 z (cd k c))) c) ≤ r) (t0 z) := by
      refine Sat.eq (congrFun t0_q z) ?_
      peel
      --> g1i : ℕ;  g1i_q : g1i = lwid (k0 + 65);  g1b : ℕ;  g1b_q : g1b = lbase (k0 + 65);  g1s : ℕ → ℕ → ℕ → ℕ
      --> g1s_q : g1s = fun b p u => if (p + (par u (vU k) + par b (vX k))) % 2 = 0 then gin d k 0 z (b + nx k * (u + 1)) else 2305843009213693952
      --> g1 : ℕ → ℕ
      --> g1_q : g1 = fun p_ => have c_ := lat g1b p_; if c_ % 2048 < nn k then g1s (c_ / 8388608) (c_ / 2048 % 4096) (c_ % 2048) else 2305843009213693952
      --> g1g : ℕ → ℕ → ℕ
      --> g1g_q : g1g = fun D_ j_ => if dlo D_ * 12 ≤ j_ ∧ j_ < dhi D_ * 12 then g1 (dbs D_ * 12 + (j_ - dlo D_ * 12)) else 2305843009213693952
      --> g1_k : ℕ;  g1_k_q : g1_k = bias (nn k);  g1_a : ℕ → ℕ
      --> g1_a_q : g1_a = fun p_ => have x_ := p_ * 2 / 3 * 12 + 11; if p_ % 3 = 0 then 0 else waux g1_k (g1 (x_ - 11)) (g1 (x_ - 10)) (g1 (x_ - 9)) (g1 (x_ - 8)) (g1 (x_ - 7)) (g1 (x_ - 6)) (g1 (x_ - 5)) (g1 (x_ - 4)) (g1 (x_ - 3)) (g1 (x_ - 2)) (g1 (x_ - 1)) (g1 (x_ - 0))
      --> g1n g1l : ℝ;  g1l_q : g1l = g1n;  g1e : ℝ;  g1e_q : g1e = 0;  g0i : ℕ;  g0i_q : g0i = lwid (k0 + 45)
      --> g0b : ℕ;  g0b_q : g0b = lbase (k0 + 45);  g0s : ℕ → ℕ → ℕ → ℕ
      --> g0s_q : g0s = fun d0_ d1_ b => gin d k 0 z (b + nx k * 0);  g0 : ℕ → ℕ
      --> g0_q : g0 = fun p_ => have c_ := lat g0b p_; if c_ % 2048 < nx k then g0s (c_ / 8388608) (c_ / 2048 % 4096) (c_ % 2048) else 2305843009213693952
      --> g0g : ℕ → ℕ → ℕ
      --> g0g_q : g0g = fun D_ j_ => if dlo D_ * 12 ≤ j_ ∧ j_ < dhi D_ * 12 then g0 (dbs D_ * 12 + (j_ - dlo D_ * 12)) else 2305843009213693952
      --> g0_k : ℕ;  g0_k_q : g0_k = bias (nx k);  g0_a : ℕ → ℕ
      --> g0_a_q : g0_a = fun p_ => have x_ := p_ * 2 / 3 * 12 + 11; if p_ % 3 = 0 then 0 else waux g0_k (g0 (x_ - 11)) (g0 (x_ - 10)) (g0 (x_ - 9)) (g0 (x_ - 8)) (g0 (x_ - 7)) (g0 (x_ - 6)) (g0 (x_ - 5)) (g0 (x_ - 4)) (g0 (x_ - 3)) (g0 (x_ - 2)) (g0 (x_ - 1)) (g0 (x_ - 0))
      --> g0n g0l : ℝ;  g0l_q : g0l = g0n;  g0e : ℝ;  g0e_q : g0e = 0;  dot0_93 : ℕ → ℕ → ℕ;  a1i : ℕ
      --> a1i_q : a1i = lwid (k0 + 56);  a1b : ℕ;  a1b_q : a1b = lbase (k0 + 56);  a1s : ℕ → ℕ → ℕ → ℕ
      --> a1s_q : a1s = fun s p b => dot0_93 (lay Hi s 0) (lay g1i b p);  a1 : ℕ → ℕ
      --> a1_q : a1 = fun p_ => have c_ := lat a1b p_; if c_ % 2048 < nx k then a1s (c_ / 8388608) (c_ / 2048 % 4096) (c_ % 2048) else 2305843009213693952
      --> a1g : ℕ → ℕ → ℕ
      --> a1g_q : a1g = fun D_ j_ => if dlo D_ * 12 ≤ j_ ∧ j_ < dhi D_ * 12 then a1 (dbs D_ * 12 + (j_ - dlo D_ * 12)) else 2305843009213693952
      --> a1_k : ℕ;  a1_k_q : a1_k = bias (nx k);  a1_a : ℕ → ℕ
      --> a1_a_q : a1_a = fun p_ => have x_ := p_ * 2 / 3 * 12 + 11; if p_ % 3 = 0 then 0 else waux a1_k (a1 (x_ - 11)) (a1 (x_ - 10)) (a1 (x_ - 9)) (a1 (x_ - 8)) (a1 (x_ - 7)) (a1 (x_ - 6)) (a1 (x_ - 5)) (a1 (x_ - 4)) (a1 (x_ - 3)) (a1 (x_ - 2)) (a1 (x_ - 1)) (a1 (x_ - 0))
      --> a1n a1l : ℝ;  a1l_q : a1l = a1n;  a1e : ℝ;  a1e_q : a1e = errF (nn k) He Hl g1e g1l
      --> dot27_95 : ℕ → ℕ → ℕ;  a2i : ℕ;  a2i_q : a2i = lwid (k0 + 56);  a2b : ℕ
      --> a2b_q : a2b = lbase (k0 + 56);  a2s : ℕ → ℕ → ℕ → ℕ
      --> a2s_q : a2s = fun s p a => dot27_95 (lay Asi s a) (lay a1i s p);  a2 : ℕ → ℕ
      --> a2_q : a2 = fun p_ => have c_ := lat a2b p_; if c_ % 2048 < nx k then a2s (c_ / 8388608) (c_ / 2048 % 4096) (c_ % 2048) else 2305843009213693952
      --> a2g : ℕ → ℕ → ℕ
      --> a2g_q : a2g = fun D_ j_ => if dlo D_ * 12 ≤ j_ ∧ j_ < dhi D_ * 12 then a2 (dbs D_ * 12 + (j_ - dlo D_ * 12)) else 2305843009213693952
      --> a2_k : ℕ;  a2_k_q : a2_k = bias (nx k);  a2_a : ℕ → ℕ
      --> a2_a_q : a2_a = fun p_ => have x_ := p_ * 2 / 3 * 12 + 11; if p_ % 3 = 0 then 0 else waux a2_k (a2 (x_ - 11)) (a2 (x_ - 10)) (a2 (x_ - 9)) (a2 (x_ - 8)) (a2 (x_ - 7)) (a2 (x_ - 6)) (a2 (x_ - 5)) (a2 (x_ - 4)) (a2 (x_ - 3)) (a2 (x_ - 2)) (a2 (x_ - 1)) (a2 (x_ - 0))
      --> a2n a2l : ℝ;  a2l_q : a2l = a2n;  a2e : ℝ;  a2e_q : a2e = errF (nx k) Ase Asl a1e a1l
      --> dot89_96 : ℕ → ℕ → ℕ;  a3 : ℕ → ℕ → ℕ → ℕ
      --> a3_q : a3 = fun s p i => dot89_96 (lay Fsi i s) (lay a2i s p);  a3e : ℝ
      --> a3e_q : a3e = errF (nx k) Fse Fsl a2e a2l;  a4i : ℕ;  a4i_q : a4i = lwid (k0 + 66);  a4b : ℕ
      --> a4b_q : a4b = lbase (k0 + 66);  a4s : ℕ → ℕ → ℕ → ℕ;  a4s_q : a4s = fun i p s => a3 (tau k s) p i
      --> a4 : ℕ → ℕ
      --> a4_q : a4 = fun p_ => have c_ := lat a4b p_; if c_ % 2048 < nq k then a4s (c_ / 8388608) (c_ / 2048 % 4096) (c_ % 2048) else 2305843009213693952
      --> a4g : ℕ → ℕ → ℕ
      --> a4g_q : a4g = fun D_ j_ => if dlo D_ * 12 ≤ j_ ∧ j_ < dhi D_ * 12 then a4 (dbs D_ * 12 + (j_ - dlo D_ * 12)) else 2305843009213693952
      --> a4_k : ℕ;  a4_k_q : a4_k = bias (nq k);  a4_a : ℕ → ℕ
      --> a4_a_q : a4_a = fun p_ => have x_ := p_ * 2 / 3 * 12 + 11; if p_ % 3 = 0 then 0 else waux a4_k (a4 (x_ - 11)) (a4 (x_ - 10)) (a4 (x_ - 9)) (a4 (x_ - 8)) (a4 (x_ - 7)) (a4 (x_ - 6)) (a4 (x_ - 5)) (a4 (x_ - 4)) (a4 (x_ - 3)) (a4 (x_ - 2)) (a4 (x_ - 1)) (a4 (x_ - 0))
      --> a4n a4l : ℝ;  a4l_q : a4l = a4n;  a4e : ℝ;  a4e_q : a4e = a3e;  dot24_94 : ℕ → ℕ → ℕ;  b1i : ℕ
      --> b1i_q : b1i = lwid (k0 + 46);  b1b : ℕ;  b1b_q : b1b = lbase (k0 + 46);  b1s : ℕ → ℕ → ℕ → ℕ
      --> b1s_q : b1s = fun u d1_ a => sg (sX k a) (dot24_94 (lay Ati u a) (lay g0i 0 0));  b1 : ℕ → ℕ
      --> b1_q : b1 = fun p_ => have c_ := lat b1b p_; if c_ % 2048 < nx k then b1s (c_ / 8388608) (c_ / 2048 % 4096) (c_ % 2048) else 2305843009213693952
      --> b1g : ℕ → ℕ → ℕ
      --> b1g_q : b1g = fun D_ j_ => if dlo D_ * 12 ≤ j_ ∧ j_ < dhi D_ * 12 then b1 (dbs D_ * 12 + (j_ - dlo D_ * 12)) else 2305843009213693952
      --> b1_k : ℕ;  b1_k_q : b1_k = bias (nx k);  b1_a : ℕ → ℕ
      --> b1_a_q : b1_a = fun p_ => have x_ := p_ * 2 / 3 * 12 + 11; if p_ % 3 = 0 then 0 else waux b1_k (b1 (x_ - 11)) (b1 (x_ - 10)) (b1 (x_ - 9)) (b1 (x_ - 8)) (b1 (x_ - 7)) (b1 (x_ - 6)) (b1 (x_ - 5)) (b1 (x_ - 4)) (b1 (x_ - 3)) (b1 (x_ - 2)) (b1 (x_ - 1)) (b1 (x_ - 0))
      --> b1n b1l : ℝ;  b1l_q : b1l = b1n;  b1e : ℝ;  b1e_q : b1e = errF (nx k) Ate Atl g0e g0l
      --> dot2_97 dot91_98 : ℕ → ℕ → ℕ;  yyi : ℕ;  yyi_q : yyi = lwid (k0 + 67);  yyb : ℕ
      --> yyb_q : yyb = lbase (k0 + 67);  yys : ℕ → ℕ → ℕ → ℕ
      --> yys_q : yys = fun i d1_ u => plus (dot2_97 (lay Wi u 0) (lay a4i i ((par u (vU k) + par i (vY k)) % 2))) (dot91_98 (lay Cmi i 0) (lay b1i u 0))
      --> yy : ℕ → ℕ
      --> yy_q : yy = fun p_ => have c_ := lat yyb p_; if c_ % 2048 < nn k then yys (c_ / 8388608) (c_ / 2048 % 4096) (c_ % 2048) else 2305843009213693952
      --> yyg : ℕ → ℕ → ℕ
      --> yyg_q : yyg = fun D_ j_ => if dlo D_ * 12 ≤ j_ ∧ j_ < dhi D_ * 12 then yy (dbs D_ * 12 + (j_ - dlo D_ * 12)) else 2305843009213693952
      --> yyn yyl : ℝ;  yyl_q : yyl = yyn;  yye : ℝ
      --> yye_q : yye = errF (nq k) We Wl a4e a4l + errF (nx k) Cme Cml b1e b1l;  dot87_93 dot91_94 : ℕ → ℕ → ℕ
      --> zzi : ℕ;  zzi_q : zzi = lwid (k0 + 68);  zzb : ℕ;  zzb_q : zzb = lbase (k0 + 68);  zzs : ℕ → ℕ → ℕ → ℕ
      --> zzs_q : zzs = fun d0_ d1_ i => cv (nsum (∑ b ∈ range (nx k), ↑(dot87_93 (lay Fui i b) (lay g1i b (par i (vY k) % 2)))) (nx k) + dec (dot91_94 (lay Cmi i 0) (lay g0i 0 0)))
      --> zz : ℕ → ℕ
      --> zz_q : zz = fun p_ => have c_ := lat zzb p_; if c_ % 2048 < ny k then zzs (c_ / 8388608) (c_ / 2048 % 4096) (c_ % 2048) else 2305843009213693952
      --> zzg : ℕ → ℕ → ℕ
      --> zzg_q : zzg = fun D_ j_ => if dlo D_ * 12 ≤ j_ ∧ j_ < dhi D_ * 12 then zz (dbs D_ * 12 + (j_ - dlo D_ * 12)) else 2305843009213693952
      --> zz_k : ℕ;  zz_k_q : zz_k = bias (ny k);  zz_a : ℕ → ℕ
      --> zz_a_q : zz_a = fun p_ => have x_ := p_ * 2 / 3 * 12 + 11; if p_ % 3 = 0 then 0 else waux zz_k (zz (x_ - 11)) (zz (x_ - 10)) (zz (x_ - 9)) (zz (x_ - 8)) (zz (x_ - 7)) (zz (x_ - 6)) (zz (x_ - 5)) (zz (x_ - 4)) (zz (x_ - 3)) (zz (x_ - 2)) (zz (x_ - 1)) (zz (x_ - 0))
      --> zzn zzl : ℝ;  zzl_q : zzl = zzn;  zze : ℝ
      --> zze_q : zze = ↑(nx k) * errF (nn k) Fue Ful g1e g1l + errF (nx k) Cme Cml g0e g0l + ULP * 0.51
      --> ypi : ℕ;  ypi_q : ypi = lwid (k0 + 69);  ypb : ℕ;  ypb_q : ypb = lbase (k0 + 69);  yps : ℕ → ℕ → ℕ → ℕ
      --> yps_q : yps = fun i p u => if (p + (par u (vU k) + par i (vY k))) % 2 = 0 then yyg (lay yyi i 0) u else 2305843009213693952
      --> yp : ℕ → ℕ
      --> yp_q : yp = fun p_ => have c_ := lat ypb p_; if c_ % 2048 < nn k then yps (c_ / 8388608) (c_ / 2048 % 4096) (c_ % 2048) else 2305843009213693952
      --> ypg : ℕ → ℕ → ℕ
      --> ypg_q : ypg = fun D_ j_ => if dlo D_ * 12 ≤ j_ ∧ j_ < dhi D_ * 12 then yp (dbs D_ * 12 + (j_ - dlo D_ * 12)) else 2305843009213693952
      --> yp_k : ℕ;  yp_k_q : yp_k = bias (nn k);  yp_a : ℕ → ℕ
      --> yp_a_q : yp_a = fun p_ => have x_ := p_ * 2 / 3 * 12 + 11; if p_ % 3 = 0 then 0 else waux yp_k (yp (x_ - 11)) (yp (x_ - 10)) (yp (x_ - 9)) (yp (x_ - 8)) (yp (x_ - 7)) (yp (x_ - 6)) (yp (x_ - 5)) (yp (x_ - 4)) (yp (x_ - 3)) (yp (x_ - 2)) (yp (x_ - 1)) (yp (x_ - 0))
      --> ypn ypl : ℝ;  ypl_q : ypl = ypn;  ype : ℝ;  ype_q : ype = 0;  dot0_101 : ℕ → ℕ → ℕ;  c1i : ℕ
      --> c1i_q : c1i = lwid (k0 + 70);  c1b : ℕ;  c1b_q : c1b = lbase (k0 + 70);  c1s : ℕ → ℕ → ℕ → ℕ
      --> c1s_q : c1s = fun s p i => dot0_101 (lay Hi (tau k s) 0) (lay ypi i p);  c1 : ℕ → ℕ
      --> c1_q : c1 = fun p_ => have c_ := lat c1b p_; if c_ % 2048 < ny k then c1s (c_ / 8388608) (c_ / 2048 % 4096) (c_ % 2048) else 2305843009213693952
      --> c1g : ℕ → ℕ → ℕ
      --> c1g_q : c1g = fun D_ j_ => if dlo D_ * 12 ≤ j_ ∧ j_ < dhi D_ * 12 then c1 (dbs D_ * 12 + (j_ - dlo D_ * 12)) else 2305843009213693952
      --> c1_k : ℕ;  c1_k_q : c1_k = bias (ny k);  c1_a : ℕ → ℕ
      --> c1_a_q : c1_a = fun p_ => have x_ := p_ * 2 / 3 * 12 + 11; if p_ % 3 = 0 then 0 else waux c1_k (c1 (x_ - 11)) (c1 (x_ - 10)) (c1 (x_ - 9)) (c1 (x_ - 8)) (c1 (x_ - 7)) (c1 (x_ - 6)) (c1 (x_ - 5)) (c1 (x_ - 4)) (c1 (x_ - 3)) (c1 (x_ - 2)) (c1 (x_ - 1)) (c1 (x_ - 0))
      --> c1n c1l : ℝ;  c1l_q : c1l = c1n;  c1e : ℝ;  c1e_q : c1e = errF (nn k) He Hl ype ypl
      --> dot90_102 : ℕ → ℕ → ℕ;  c2i : ℕ;  c2i_q : c2i = lwid (k0 + 56);  c2b : ℕ
      --> c2b_q : c2b = lbase (k0 + 56);  c2s : ℕ → ℕ → ℕ → ℕ
      --> c2s_q : c2s = fun s p a => dot90_102 (lay Fri s a) (lay c1i s p);  c2 : ℕ → ℕ
      --> c2_q : c2 = fun p_ => have c_ := lat c2b p_; if c_ % 2048 < nx k then c2s (c_ / 8388608) (c_ / 2048 % 4096) (c_ % 2048) else 2305843009213693952
      --> c2g : ℕ → ℕ → ℕ
      --> c2g_q : c2g = fun D_ j_ => if dlo D_ * 12 ≤ j_ ∧ j_ < dhi D_ * 12 then c2 (dbs D_ * 12 + (j_ - dlo D_ * 12)) else 2305843009213693952
      --> c2_k : ℕ;  c2_k_q : c2_k = bias (nx k);  c2_a : ℕ → ℕ
      --> c2_a_q : c2_a = fun p_ => have x_ := p_ * 2 / 3 * 12 + 11; if p_ % 3 = 0 then 0 else waux c2_k (c2 (x_ - 11)) (c2 (x_ - 10)) (c2 (x_ - 9)) (c2 (x_ - 8)) (c2 (x_ - 7)) (c2 (x_ - 6)) (c2 (x_ - 5)) (c2 (x_ - 4)) (c2 (x_ - 3)) (c2 (x_ - 2)) (c2 (x_ - 1)) (c2 (x_ - 0))
      --> c2n c2l : ℝ;  c2l_q : c2l = c2n;  c2e : ℝ;  c2e_q : c2e = errF (ny k) Fre Frl c1e c1l
      --> dot27_103 : ℕ → ℕ → ℕ;  c3 : ℕ → ℕ → ℕ → ℕ
      --> c3_q : c3 = fun s p a => dot27_103 (lay Asi s a) (lay c2i s p);  c3e : ℝ
      --> c3e_q : c3e = errF (nx k) Ase Asl c2e c2l;  c4i : ℕ;  c4i_q : c4i = lwid (k0 + 57);  c4b : ℕ
      --> c4b_q : c4b = lbase (k0 + 57);  c4s : ℕ → ℕ → ℕ → ℕ;  c4s_q : c4s = fun a p s => c3 s p a;  c4 : ℕ → ℕ
      --> c4_q : c4 = fun p_ => have c_ := lat c4b p_; if c_ % 2048 < nq k then c4s (c_ / 8388608) (c_ / 2048 % 4096) (c_ % 2048) else 2305843009213693952
      --> c4g : ℕ → ℕ → ℕ
      --> c4g_q : c4g = fun D_ j_ => if dlo D_ * 12 ≤ j_ ∧ j_ < dhi D_ * 12 then c4 (dbs D_ * 12 + (j_ - dlo D_ * 12)) else 2305843009213693952
      --> c4_k : ℕ;  c4_k_q : c4_k = bias (nq k);  c4_a : ℕ → ℕ
      --> c4_a_q : c4_a = fun p_ => have x_ := p_ * 2 / 3 * 12 + 11; if p_ % 3 = 0 then 0 else waux c4_k (c4 (x_ - 11)) (c4 (x_ - 10)) (c4 (x_ - 9)) (c4 (x_ - 8)) (c4 (x_ - 7)) (c4 (x_ - 6)) (c4 (x_ - 5)) (c4 (x_ - 4)) (c4 (x_ - 3)) (c4 (x_ - 2)) (c4 (x_ - 1)) (c4 (x_ - 0))
      --> c4n c4l : ℝ;  c4l_q : c4l = c4n;  c4e : ℝ;  c4e_q : c4e = c3e;  dot2_104 dot88_100 O1 : ℕ → ℕ → ℕ
      --> O1_q : O1 = fun a u => msk k z (a + nx k * (u + 1)) * dif (dot2_104 (lay Wi u 0) (lay c4i a ((par u (vU k) + par a (vX k)) % 2))) (dot88_100 (lay Fti a u) (lay zzi 0 0))
      --> O1e : ℝ;  O1e_q : O1e = errF (nq k) We Wl c4e c4l + errF (ny k) Fte Ftl 0 zzl;  O1q : ℝ
      --> O1q_q : O1q = have d_ := fun a_ b_ => O1 a_ b_; ∑ a_ ∈ range (nx k), ((∑ b_ ∈ range (nn k), ↑(d_ a_ b_) ^ 2) * ULP ^ 2 + ↑(∑ b_ ∈ range (nn k), d_ a_ b_) * (2 * ULP * O1e) + ↑(nn k) * O1e ^ 2)
      --> b2i : ℕ;  b2i_q : b2i = lwid (k0 + 71);  b2b : ℕ;  b2b_q : b2b = lbase (k0 + 71);  b2s : ℕ → ℕ → ℕ → ℕ
      --> b2s_q : b2s = fun u d1_ i => yyg (lay yyi i 0) u;  b2 : ℕ → ℕ
      --> b2_q : b2 = fun p_ => have c_ := lat b2b p_; if c_ % 2048 < ny k then b2s (c_ / 8388608) (c_ / 2048 % 4096) (c_ % 2048) else 2305843009213693952
      --> b2g : ℕ → ℕ → ℕ
      --> b2g_q : b2g = fun D_ j_ => if dlo D_ * 12 ≤ j_ ∧ j_ < dhi D_ * 12 then b2 (dbs D_ * 12 + (j_ - dlo D_ * 12)) else 2305843009213693952
      --> b2_k : ℕ;  b2_k_q : b2_k = bias (ny k);  b2_a : ℕ → ℕ
      --> b2_a_q : b2_a = fun p_ => have x_ := p_ * 2 / 3 * 12 + 11; if p_ % 3 = 0 then 0 else waux b2_k (b2 (x_ - 11)) (b2 (x_ - 10)) (b2 (x_ - 9)) (b2 (x_ - 8)) (b2 (x_ - 7)) (b2 (x_ - 6)) (b2 (x_ - 5)) (b2 (x_ - 4)) (b2 (x_ - 3)) (b2 (x_ - 2)) (b2 (x_ - 1)) (b2 (x_ - 0))
      --> b2n b2l : ℝ;  b2l_q : b2l = b2n;  b2e : ℝ;  b2e_q : b2e = 0;  dot92_105 : ℕ → ℕ → ℕ;  b3i : ℕ
      --> b3i_q : b3i = lwid (k0 + 46);  b3b : ℕ;  b3b_q : b3b = lbase (k0 + 46);  b3s : ℕ → ℕ → ℕ → ℕ
      --> b3s_q : b3s = fun u d1_ a => sg (sX k a) (dot92_105 (lay Cti a 0) (lay b2i u 0));  b3 : ℕ → ℕ
      --> b3_q : b3 = fun p_ => have c_ := lat b3b p_; if c_ % 2048 < nx k then b3s (c_ / 8388608) (c_ / 2048 % 4096) (c_ % 2048) else 2305843009213693952
      --> b3g : ℕ → ℕ → ℕ
      --> b3g_q : b3g = fun D_ j_ => if dlo D_ * 12 ≤ j_ ∧ j_ < dhi D_ * 12 then b3 (dbs D_ * 12 + (j_ - dlo D_ * 12)) else 2305843009213693952
      --> b3_k : ℕ;  b3_k_q : b3_k = bias (nx k);  b3_a : ℕ → ℕ
      --> b3_a_q : b3_a = fun p_ => have x_ := p_ * 2 / 3 * 12 + 11; if p_ % 3 = 0 then 0 else waux b3_k (b3 (x_ - 11)) (b3 (x_ - 10)) (b3 (x_ - 9)) (b3 (x_ - 8)) (b3 (x_ - 7)) (b3 (x_ - 6)) (b3 (x_ - 5)) (b3 (x_ - 4)) (b3 (x_ - 3)) (b3 (x_ - 2)) (b3 (x_ - 1)) (b3 (x_ - 0))
      --> b3n b3l : ℝ;  b3l_q : b3l = b3n;  b3e : ℝ;  b3e_q : b3e = errF (ny k) Cte Ctl b2e b2l
      --> dot24_106 dot92_100 : ℕ → ℕ → ℕ;  O0 : ℕ → ℝ
      --> O0_q : O0 = fun b => nsum (∑ u ∈ range (nn k), ↑(dot24_106 (lay Ati u b) (lay b3i u 0))) (nn k) - dec (dot92_100 (lay Cti b 0) (lay zzi 0 0))
      --> O0e : ℝ;  O0e_q : O0e = ↑(nn k) * errF (nx k) Ate Atl b3e b3l + errF (ny k) Cte Ctl 0 zzl
      --> ⊢ Sat … (if g1l < 1000 ∧ g0l < 1000 ∧ a1l < 1000 ∧ a2l < 1000 ∧ a4l < 1000 ∧ b1l < 1000 ∧ yyl < 1000 ∧ zzl < 1000 ∧ ypl < 1000 ∧ c1l < 1000 ∧ c2l < 1000 ∧ c4l < 1000 ∧ b2l < 1000 ∧ b3l < 1000 ∧ 0 < 1 then (√(O1q + ∑ b ∈ range (nx k), (|↑(msk k z (b + nx k * 0)) * O0 b| + O0e) ^ 2) + √(2.4 * cl k 10) * √(↑(nn k) * ↑(ny k) * yye ^ 2) + √2.4 * √(↑(ny k) * zze ^ 2)) ^ 2 else 1000)
      refine Sat.ite ?_; rintro ⟨g1_c, g0_c, a1_c, a2_c, a4_c, b1_c, yy_c, zz_c, yp_c, c1_c, c2_c, c4_c, b2_c, b3_c, -⟩
      --> g1_c : g1l < 1000;  g0_c : g0l < 1000;  a1_c : a1l < 1000;  a2_c : a2l < 1000;  a4_c : a4l < 1000
      --> b1_c : b1l < 1000;  yy_c : yyl < 1000;  zz_c : zzl < 1000;  yp_c : ypl < 1000;  c1_c : c1l < 1000
      --> c2_c : c2l < 1000;  c4_c : c4l < 1000;  b2_c : b2l < 1000;  b3_c : b3l < 1000
      --> ⊢ (n2 fun c => ↑(msk k z (cd k c)) * mv (matR k A F C) (fun c => dec (gin d k 0 z (cd k c))) c) ≤ (√(O1q + ∑ b ∈ range (nx k), (|↑(msk k z (b + nx k * 0)) * O0 b| + O0e) ^ 2) + √(2.4 * cl k 10) * √(↑(nn k) * ↑(ny k) * yye ^ 2) + √2.4 * √(↑(ny k) * zze ^ 2)) ^ 2
      have g1_t : g1 = T_pack g1s _ _ := g1_q
      --> g1_t : g1 = T_pack g1s g1b (nn k)
      have g1g_t : g1g = T_get g1 := g1g_q
      have g1_a_t : g1_a = T_aux g1 _ := g1_a_q
      --> g1_a_t : g1_a = T_aux g1 g1_k
      have g1n_t : g1n = T_norm g1s g1 _ _ _ _ _ := g1n_q
      --> g1n_t : g1n = T_norm g1s g1 g1i g1b (nx k) 2 (nn k)
      have g1_f := Row.intro g1_t (g1l_q.trans g1n_t) g1_c g1s_q g1e_q fun (b : Fin (nx k)) (p : Fin (2)) (u : Fin (nn k)) => Ap.weak (Ap.ev (Ap.rand d k 0 z _))
      --> g1_f : ∀ (a : Fin (nx k)) (b : Fin 2), Row g1 (lay g1i ↑a ↑b) (fun u => em (↑b + (par (↑u) (vU k) + par (↑a) (vX k))) * dec (gin d k 0 z (↑a + nx k * (↑u + 1)))) g1e g1l
      have g0_t : g0 = T_pack g0s _ _ := g0_q
      --> g0_t : g0 = T_pack g0s g0b (nx k)
      have g0g_t : g0g = T_get g0 := g0g_q
      have g0_a_t : g0_a = T_aux g0 _ := g0_a_q
      --> g0_a_t : g0_a = T_aux g0 g0_k
      have g0n_t : g0n = T_norm g0s g0 _ _ _ _ _ := g0n_q
      --> g0n_t : g0n = T_norm g0s g0 g0i g0b 1 1 (nx k)
      have g0_f := Row.intro g0_t (g0l_q.trans g0n_t) g0_c g0s_q g0e_q fun (_ : Fin (1)) (_ : Fin (1)) (b : Fin (nx k)) => Ap.weak (Ap.rand d k 0 z _)
      --> g0_f : ∀ (a b : Fin 1), Row g0 (lay g0i ↑a ↑b) (fun b => dec (gin d k 0 z (↑b + nx k * 0))) g0e g0l
      have dot0_93_t : dot0_93 = T_H H g1 H_a g1_a _ _ 4154 := dot0_93_q
      --> dot0_93_t : dot0_93 = T_H H g1 H_a g1_a H_k g1_k 4154
      have a1_t : a1 = T_pack a1s _ _ := a1_q
      --> a1_t : a1 = T_pack a1s a1b (nx k)
      have a1g_t : a1g = T_get a1 := a1g_q
      have a1_a_t : a1_a = T_aux a1 _ := a1_a_q
      --> a1_a_t : a1_a = T_aux a1 a1_k
      have a1n_t : a1n = T_norm a1s a1 _ _ _ _ _ := a1n_q
      --> a1n_t : a1n = T_norm a1s a1 a1i a1b (nq k) 2 (nx k)
      have a1_f := Row.intro a1_t (a1l_q.trans a1n_t) a1_c a1s_q a1e_q fun (s : Fin (nq k)) (p : Fin (2)) (b : Fin (nx k)) => Ap.weak (dotH dot0_93_t H_a_t g1_a_t (H_f s z1) (g1_f b p))
      --> a1_f : ∀ (a : Fin (nq k)) (b : Fin 2), Row a1 (lay a1i ↑a ↑b) (fun b_1 => ∑ j, Hr k ↑a ↑j * (em (↑b + (par (↑j) (vU k) + par (↑b_1) (vX k))) * dec (gin d k 0 z (↑b_1 + nx k * (↑j + 1))))) a1e a1l
      have dot27_95_t : dot27_95 = T_H As a1 As_a a1_a _ _ 4229 := dot27_95_q
      --> dot27_95_t : dot27_95 = T_H As a1 As_a a1_a As_k a1_k 4229
      have a2_t : a2 = T_pack a2s _ _ := a2_q
      --> a2_t : a2 = T_pack a2s a2b (nx k)
      have a2g_t : a2g = T_get a2 := a2g_q
      have a2_a_t : a2_a = T_aux a2 _ := a2_a_q
      --> a2_a_t : a2_a = T_aux a2 a2_k
      have a2n_t : a2n = T_norm a2s a2 _ _ _ _ _ := a2n_q
      --> a2n_t : a2n = T_norm a2s a2 a2i a2b (nq k) 2 (nx k)
      have a2_f := Row.intro a2_t (a2l_q.trans a2n_t) a2_c a2s_q a2e_q fun (s : Fin (nq k)) (p : Fin (2)) (a : Fin (nx k)) => Ap.weak (dotH dot27_95_t As_a_t a1_a_t (As_f s a) (a1_f s p))
      --> a2_f : ∀ (a : Fin (nq k)) (b : Fin 2), Row a2 (lay a2i ↑a ↑b) (fun a_1 => ∑ j, (∑ j_1, sgn (sU k ↑j_1) * Hr k ↑(tw k a) ↑j_1 * A j_1 a_1 j) * ∑ j_1, Hr k ↑a ↑j_1 * (em (↑b + (par (↑j_1) (vU k) + par (↑j) (vX k))) * dec (gin d k 0 z (↑j + nx k * (↑j_1 + 1))))) a2e a2l
      have dot89_96_t : dot89_96 = T_H Fs a2 Fs_a a2_a _ _ 4304 := dot89_96_q
      --> dot89_96_t : dot89_96 = T_H Fs a2 Fs_a a2_a Fs_k a2_k 4304
      have a3_f := fun (s : Fin (nq k)) (p : Fin (2)) (i : Fin (ny k)) => Ap.eq (congrFun (congrFun (congrFun a3_q s) p) i) a3e_q (dotH dot89_96_t Fs_a_t a2_a_t (Fs_f i s) (a2_f s p))
      --> a3_f : ∀ (s : Fin (nq k)) (p : Fin 2) (i : Fin (ny k)), Ap (a3 ↑s ↑p ↑i) (∑ j, (sgn (sX k ↑j) * ∑ j_1, sgn (sU k ↑j_1) * Hr k ↑s ↑j_1 * F i (j_1, j)) * ∑ j_1, (∑ j_2, sgn (sU k ↑j_2) * Hr k ↑(tw k s) ↑j_2 * A j_2 j j_1) * ∑ j, Hr k ↑s ↑j * (em (↑p + (par (↑j) (vU k) + par (↑j_1) (vX k))) * dec (gin d k 0 z (↑j_1 + nx k * (↑j + 1))))) a3e
      have a4_t : a4 = T_pack a4s _ _ := a4_q
      --> a4_t : a4 = T_pack a4s a4b (nq k)
      have a4g_t : a4g = T_get a4 := a4g_q
      have a4_a_t : a4_a = T_aux a4 _ := a4_a_q
      --> a4_a_t : a4_a = T_aux a4 a4_k
      have a4n_t : a4n = T_norm a4s a4 _ _ _ _ _ := a4n_q
      --> a4n_t : a4n = T_norm a4s a4 a4i a4b (ny k) 2 (nq k)
      have a4_f := Row.intro a4_t (a4l_q.trans a4n_t) a4_c a4s_q a4e_q fun (i : Fin (ny k)) (p : Fin (2)) (s : Fin (nq k)) => Ap.weak (a3_f (tw k s) p i)
      --> a4_f : ∀ (a : Fin (ny k)) (b : Fin 2), Row a4 (lay a4i ↑a ↑b) (fun s => ∑ j, (sgn (sX k ↑j) * ∑ j_1, sgn (sU k ↑j_1) * Hr k ↑(tw k s) ↑j_1 * F a (j_1, j)) * ∑ j_1, (∑ j_2, sgn (sU k ↑j_2) * Hr k ↑(tw k (tw k s)) ↑j_2 * A j_2 j j_1) * ∑ j, Hr k ↑(tw k s) ↑j * (em (↑b + (par (↑j) (vU k) + par (↑j_1) (vX k))) * dec (gin d k 0 z (↑j_1 + nx k * (↑j + 1))))) a4e a4l
      have dot24_94_t : dot24_94 = T_H At g0 At_a g0_a _ _ 4382 := dot24_94_q
      --> dot24_94_t : dot24_94 = T_H At g0 At_a g0_a At_k g0_k 4382
      have b1_t : b1 = T_pack b1s _ _ := b1_q
      --> b1_t : b1 = T_pack b1s b1b (nx k)
      have b1g_t : b1g = T_get b1 := b1g_q
      have b1_a_t : b1_a = T_aux b1 _ := b1_a_q
      --> b1_a_t : b1_a = T_aux b1 b1_k
      have b1n_t : b1n = T_norm b1s b1 _ _ _ _ _ := b1n_q
      --> b1n_t : b1n = T_norm b1s b1 b1i b1b (nn k) 1 (nx k)
      have b1_f := Row.intro b1_t (b1l_q.trans b1n_t) b1_c b1s_q b1e_q fun (u : Fin (nn k)) (_ : Fin (1)) (a : Fin (nx k)) => Ap.weak (Ap.sign (dotH dot24_94_t At_a_t g0_a_t (At_f u a) (g0_f z1 z1)))
      --> b1_f : ∀ (a : Fin (nn k)) (b : Fin 1), Row b1 (lay b1i ↑a ↑b) (fun a_1 => sgn (sX k ↑a_1) * ∑ j, A a a_1 j * dec (gin d k 0 z (↑j + nx k * 0))) b1e b1l
      have dot2_97_t : dot2_97 = T_H W a4 W_a a4_a _ _ 4457 := dot2_97_q
      --> dot2_97_t : dot2_97 = T_H W a4 W_a a4_a W_k a4_k 4457
      have dot91_98_t : dot91_98 = T_H Cm b1 Cm_a b1_a _ _ 4514 := dot91_98_q
      --> dot91_98_t : dot91_98 = T_H Cm b1 Cm_a b1_a Cm_k b1_k 4514
      have yy_t : yy = T_pack yys _ _ := yy_q
      --> yy_t : yy = T_pack yys yyb (nn k)
      have yyg_t : yyg = T_get yy := yyg_q
      have yyn_t : yyn = T_norm yys yy _ _ _ _ _ := yyn_q
      --> yyn_t : yyn = T_norm yys yy yyi yyb (ny k) 1 (nn k)
      have yy_f := Row.intro yy_t (yyl_q.trans yyn_t) yy_c yys_q yye_q fun (i : Fin (ny k)) (_ : Fin (1)) (u : Fin (nn k)) => (Ap.add (dotH dot2_97_t W_a_t a4_a_t (W_f u z1) (a4_f i (fpar (pU k u + pY k i)))) (dotH dot91_98_t Cm_a_t b1_a_t (Cm_f i z1) (b1_f u z1)))
      have dot87_93_t : dot87_93 = T_H Fu g1 Fu_a g1_a _ _ 4584 := dot87_93_q
      --> dot87_93_t : dot87_93 = T_H Fu g1 Fu_a g1_a Fu_k g1_k 4584
      have dot91_94_t : dot91_94 = T_F Cm g0 Cm_a g0_a _ _ 4641 := dot91_94_q
      --> dot91_94_t : dot91_94 = T_F Cm g0 Cm_a g0_a Cm_k g0_k 4641
      have zz_t : zz = T_pack zzs _ _ := zz_q
      --> zz_t : zz = T_pack zzs zzb (ny k)
      have zzg_t : zzg = T_get zz := zzg_q
      have zz_a_t : zz_a = T_aux zz _ := zz_a_q
      --> zz_a_t : zz_a = T_aux zz zz_k
      have zzn_t : zzn = T_norm zzs zz _ _ _ _ _ := zzn_q
      --> zzn_t : zzn = T_norm zzs zz zzi zzb 1 1 (ny k)
      have zz_f := Row.intro zz_t (zzl_q.trans zzn_t) zz_c zzs_q zze_q fun (_ : Fin (1)) (_ : Fin (1)) (i : Fin (ny k)) => (Rp.conv (Rp.add (Ap.sum fun (b : Fin (nx k)) => (joinF pF (dotH dot87_93_t Fu_a_t g1_a_t (Fu_f i b) (g1_f b (fpar (pY k i)))))) (Ap.rp (dotF dot91_94_t Cm_a_t g0_a_t (Cm_f i z1) (g0_f z1 z1)))))
      --> zz_f : ∀ (a b : Fin 1), Row zz (lay zzi ↑a ↑b) (fun i => ∑ i_1, ∑ u, F i (u, i_1) * dec (gin d k 0 z (↑i_1 + nx k * (↑u + 1))) + ∑ j, C i j * dec (gin d k 0 z (↑j + nx k * 0))) zze zzl
      have yy_o := yy_f
      have yy_f := fun a b => (yy_o a b).self
      --> yy_f : ∀ (a : Fin (ny k)) (b : Fin 1), Row yy (lay yyi ↑a ↑b) (fun j => dec (T_get yy (lay yyi ↑a ↑b) ↑j)) 0 yyl
      have zz_o := zz_f
      --> zz_o : ∀ (a b : Fin 1), Row zz (lay zzi ↑a ↑b) (fun i => ∑ i_1, ∑ u, F i (u, i_1) * dec (gin d k 0 z (↑i_1 + nx k * (↑u + 1))) + ∑ j, C i j * dec (gin d k 0 z (↑j + nx k * 0))) zze zzl
      have zz_f := fun a b => (zz_o a b).self
      --> zz_f : ∀ (a b : Fin 1), Row zz (lay zzi ↑a ↑b) (fun j => dec (T_get zz (lay zzi ↑a ↑b) ↑j)) 0 zzl
      have yp_t : yp = T_pack yps _ _ := yp_q
      --> yp_t : yp = T_pack yps ypb (nn k)
      have ypg_t : ypg = T_get yp := ypg_q
      have yp_a_t : yp_a = T_aux yp _ := yp_a_q
      --> yp_a_t : yp_a = T_aux yp yp_k
      have ypn_t : ypn = T_norm yps yp _ _ _ _ _ := ypn_q
      --> ypn_t : ypn = T_norm yps yp ypi ypb (ny k) 2 (nn k)
      have yp_f := Row.intro yp_t (ypl_q.trans ypn_t) yp_c yps_q ype_q fun (i : Fin (ny k)) (p : Fin (2)) (u : Fin (nn k)) => Ap.weak (Ap.ev (Row.get yyg_t (yy_f i z1) u))
      --> yp_f : ∀ (a : Fin (ny k)) (b : Fin 2), Row yp (lay ypi ↑a ↑b) (fun u => em (↑b + (par (↑u) (vU k) + par (↑a) (vY k))) * dec (T_get yy (lay yyi ↑a ↑z1) ↑u)) ype ypl
      have dot0_101_t : dot0_101 = T_H H yp H_a yp_a _ _ 4685 := dot0_101_q
      --> dot0_101_t : dot0_101 = T_H H yp H_a yp_a H_k yp_k 4685
      have c1_t : c1 = T_pack c1s _ _ := c1_q
      --> c1_t : c1 = T_pack c1s c1b (ny k)
      have c1g_t : c1g = T_get c1 := c1g_q
      have c1_a_t : c1_a = T_aux c1 _ := c1_a_q
      --> c1_a_t : c1_a = T_aux c1 c1_k
      have c1n_t : c1n = T_norm c1s c1 _ _ _ _ _ := c1n_q
      --> c1n_t : c1n = T_norm c1s c1 c1i c1b (nq k) 2 (ny k)
      have c1_f := Row.intro c1_t (c1l_q.trans c1n_t) c1_c c1s_q c1e_q fun (s : Fin (nq k)) (p : Fin (2)) (i : Fin (ny k)) => Ap.weak (dotH dot0_101_t H_a_t yp_a_t (H_f (tw k s) z1) (yp_f i p))
      --> c1_f : ∀ (a : Fin (nq k)) (b : Fin 2), Row c1 (lay c1i ↑a ↑b) (fun i => ∑ j, Hr k ↑(tw k a) ↑j * (em (↑b + (par (↑j) (vU k) + par (↑i) (vY k))) * dec (T_get yy (lay yyi ↑i ↑z1) ↑j))) c1e c1l
      have dot90_102_t : dot90_102 = T_H Fr c1 Fr_a c1_a _ _ 4760 := dot90_102_q
      --> dot90_102_t : dot90_102 = T_H Fr c1 Fr_a c1_a Fr_k c1_k 4760
      have c2_t : c2 = T_pack c2s _ _ := c2_q
      --> c2_t : c2 = T_pack c2s c2b (nx k)
      have c2g_t : c2g = T_get c2 := c2g_q
      have c2_a_t : c2_a = T_aux c2 _ := c2_a_q
      --> c2_a_t : c2_a = T_aux c2 c2_k
      have c2n_t : c2n = T_norm c2s c2 _ _ _ _ _ := c2n_q
      --> c2n_t : c2n = T_norm c2s c2 c2i c2b (nq k) 2 (nx k)
      have c2_f := Row.intro c2_t (c2l_q.trans c2n_t) c2_c c2s_q c2e_q fun (s : Fin (nq k)) (p : Fin (2)) (a : Fin (nx k)) => Ap.weak (dotH dot90_102_t Fr_a_t c1_a_t (Fr_f s a) (c1_f s p))
      --> c2_f : ∀ (a : Fin (nq k)) (b : Fin 2), Row c2 (lay c2i ↑a ↑b) (fun a_1 => ∑ j, (sgn (sX k ↑a_1) * ∑ j_1, sgn (sU k ↑j_1) * Hr k ↑a ↑j_1 * F j (j_1, a_1)) * ∑ j_1, Hr k ↑(tw k a) ↑j_1 * (em (↑b + (par (↑j_1) (vU k) + par (↑j) (vY k))) * dec (T_get yy (lay yyi ↑j ↑z1) ↑j_1))) c2e c2l
      have dot27_103_t : dot27_103 = T_H As c2 As_a c2_a _ _ 4835 := dot27_103_q
      --> dot27_103_t : dot27_103 = T_H As c2 As_a c2_a As_k c2_k 4835
      have c3_f := fun (s : Fin (nq k)) (p : Fin (2)) (a : Fin (nx k)) => Ap.eq (congrFun (congrFun (congrFun c3_q s) p) a) c3e_q (dotH dot27_103_t As_a_t c2_a_t (As_f s a) (c2_f s p))
      --> c3_f : ∀ (s : Fin (nq k)) (p : Fin 2) (a : Fin (nx k)), Ap (c3 ↑s ↑p ↑a) (∑ j, (∑ j_1, sgn (sU k ↑j_1) * Hr k ↑(tw k s) ↑j_1 * A j_1 a j) * ∑ j_1, (sgn (sX k ↑j) * ∑ j_2, sgn (sU k ↑j_2) * Hr k ↑s ↑j_2 * F j_1 (j_2, j)) * ∑ j, Hr k ↑(tw k s) ↑j * (em (↑p + (par (↑j) (vU k) + par (↑j_1) (vY k))) * dec (T_get yy (lay yyi ↑j_1 ↑z1) ↑j))) c3e
      have c4_t : c4 = T_pack c4s _ _ := c4_q
      --> c4_t : c4 = T_pack c4s c4b (nq k)
      have c4g_t : c4g = T_get c4 := c4g_q
      have c4_a_t : c4_a = T_aux c4 _ := c4_a_q
      --> c4_a_t : c4_a = T_aux c4 c4_k
      have c4n_t : c4n = T_norm c4s c4 _ _ _ _ _ := c4n_q
      --> c4n_t : c4n = T_norm c4s c4 c4i c4b (nx k) 2 (nq k)
      have c4_f := Row.intro c4_t (c4l_q.trans c4n_t) c4_c c4s_q c4e_q fun (a : Fin (nx k)) (p : Fin (2)) (s : Fin (nq k)) => Ap.weak (c3_f s p a)
      --> c4_f : ∀ (a : Fin (nx k)) (b : Fin 2), Row c4 (lay c4i ↑a ↑b) (fun s => ∑ j, (∑ j_1, sgn (sU k ↑j_1) * Hr k ↑(tw k s) ↑j_1 * A j_1 a j) * ∑ j_1, (sgn (sX k ↑j) * ∑ j_2, sgn (sU k ↑j_2) * Hr k ↑s ↑j_2 * F j_1 (j_2, j)) * ∑ j, Hr k ↑(tw k s) ↑j * (em (↑b + (par (↑j) (vU k) + par (↑j_1) (vY k))) * dec (T_get yy (lay yyi ↑j_1 ↑z1) ↑j))) c4e c4l
      have dot2_104_t : dot2_104 = T_H W c4 W_a c4_a _ _ 4913 := dot2_104_q
      --> dot2_104_t : dot2_104 = T_H W c4 W_a c4_a W_k c4_k 4913
      have dot88_100_t : dot88_100 = T_H Ft zz Ft_a zz_a _ _ 4970 := dot88_100_q
      --> dot88_100_t : dot88_100 = T_H Ft zz Ft_a zz_a Ft_k zz_k 4970
      have O1_f := fun (a : Fin (nx k)) (u : Fin (nn k)) => Dp.eq (congrFun (congrFun O1_q a) u) O1e_q (Dp.mask (Ap.dist (dotH dot2_104_t W_a_t c4_a_t (W_f u z1) (c4_f a (fpar (pU k u + pX k a)))) (dotH dot88_100_t Ft_a_t zz_a_t (Ft_f a u) (zz_f z1 z1))))
      have O1q_t : O1q = T_sqs O1 _ _ _ := O1q_q
      --> O1q_t : O1q = T_sqs O1 (nx k) (nn k) O1e
      have O1_s := sqs_spec O1_f O1q_t
      have b2_t : b2 = T_pack b2s _ _ := b2_q
      --> b2_t : b2 = T_pack b2s b2b (ny k)
      have b2g_t : b2g = T_get b2 := b2g_q
      have b2_a_t : b2_a = T_aux b2 _ := b2_a_q
      --> b2_a_t : b2_a = T_aux b2 b2_k
      have b2n_t : b2n = T_norm b2s b2 _ _ _ _ _ := b2n_q
      --> b2n_t : b2n = T_norm b2s b2 b2i b2b (nn k) 1 (ny k)
      have b2_f := Row.intro b2_t (b2l_q.trans b2n_t) b2_c b2s_q b2e_q fun (u : Fin (nn k)) (_ : Fin (1)) (i : Fin (ny k)) => Ap.weak (Row.get yyg_t (yy_f i z1) u)
      --> b2_f : ∀ (a : Fin (nn k)) (b : Fin 1), Row b2 (lay b2i ↑a ↑b) (fun i => dec (T_get yy (lay yyi ↑i ↑z1) ↑a)) b2e b2l
      have dot92_105_t : dot92_105 = T_H Ct b2 Ct_a b2_a _ _ 5051 := dot92_105_q
      --> dot92_105_t : dot92_105 = T_H Ct b2 Ct_a b2_a Ct_k b2_k 5051
      have b3_t : b3 = T_pack b3s _ _ := b3_q
      --> b3_t : b3 = T_pack b3s b3b (nx k)
      have b3g_t : b3g = T_get b3 := b3g_q
      have b3_a_t : b3_a = T_aux b3 _ := b3_a_q
      --> b3_a_t : b3_a = T_aux b3 b3_k
      have b3n_t : b3n = T_norm b3s b3 _ _ _ _ _ := b3n_q
      --> b3n_t : b3n = T_norm b3s b3 b3i b3b (nn k) 1 (nx k)
      have b3_f := Row.intro b3_t (b3l_q.trans b3n_t) b3_c b3s_q b3e_q fun (u : Fin (nn k)) (_ : Fin (1)) (a : Fin (nx k)) => Ap.weak (Ap.sign (dotH dot92_105_t Ct_a_t b2_a_t (Ct_f a z1) (b2_f u z1)))
      --> b3_f : ∀ (a : Fin (nn k)) (b : Fin 1), Row b3 (lay b3i ↑a ↑b) (fun a_1 => sgn (sX k ↑a_1) * ∑ j, C j a_1 * dec (T_get yy (lay yyi ↑j ↑z1) ↑a)) b3e b3l
      have dot24_106_t : dot24_106 = T_H At b3 At_a b3_a _ _ 5126 := dot24_106_q
      --> dot24_106_t : dot24_106 = T_H At b3 At_a b3_a At_k b3_k 5126
      have dot92_100_t : dot92_100 = T_F Ct zz Ct_a zz_a _ _ 5183 := dot92_100_q
      --> dot92_100_t : dot92_100 = T_F Ct zz Ct_a zz_a Ct_k zz_k 5183
      have O0_f := fun (b : Fin (nx k)) => Rp.eq (congrFun O0_q b) O0e_q (Rp.sub (Ap.sum fun (u : Fin (nn k)) => (dotH dot24_106_t At_a_t b3_a_t (At_f u b) (b3_f u z1))) (Ap.rp (dotF dot92_100_t Ct_a_t zz_a_t (Ct_f b z1) (zz_f z1 z1))))
      --> O0_f : ∀ (b : Fin (nx k)), Rp (O0 ↑b) (∑ i, ∑ j, A i b j * (sgn (sX k ↑j) * ∑ j_1, C j_1 j * dec (T_get yy (lay yyi ↑j_1 ↑z1) ↑i)) - ∑ j, C j b * dec (T_get zz (lay zzi ↑z1 ↑z1) ↑j)) O0e
      exact testR sA pA pF (gap_f gap_c) hN yy_o zz_o O1_s O0_f
    have t0k_t : t0k = T_test k _ t0r := t0k_q
    --> t0k_t : t0k = T_test k 0 t0r
    have t0k_f := t0k_t.symm.trans t0k_c
    --> t0k_f : T_test k 0 t0r = 1
    have t1_f z : Sat (fun r => SymOut k d 1 (vY k) (matA k A F C) z r) (t1 z) := by
      refine Sat.eq (congrFun t1_q z) ?_
      peel
      --> gi : ℕ;  gi_q : gi = lwid (k0 + 68);  gb : ℕ;  gb_q : gb = lbase (k0 + 68);  gs : ℕ → ℕ → ℕ → ℕ
      --> gs_q : gs = fun d0_ d1_ i => gsy d k 1 (vY k) z i;  g : ℕ → ℕ
      --> g_q : g = fun p_ => have c_ := lat gb p_; if c_ % 2048 < ny k then gs (c_ / 8388608) (c_ / 2048 % 4096) (c_ % 2048) else 2305843009213693952
      --> gg : ℕ → ℕ → ℕ
      --> gg_q : gg = fun D_ j_ => if dlo D_ * 12 ≤ j_ ∧ j_ < dhi D_ * 12 then g (dbs D_ * 12 + (j_ - dlo D_ * 12)) else 2305843009213693952
      --> g_k : ℕ;  g_k_q : g_k = bias (ny k);  g_a : ℕ → ℕ
      --> g_a_q : g_a = fun p_ => have x_ := p_ * 2 / 3 * 12 + 11; if p_ % 3 = 0 then 0 else waux g_k (g (x_ - 11)) (g (x_ - 10)) (g (x_ - 9)) (g (x_ - 8)) (g (x_ - 7)) (g (x_ - 6)) (g (x_ - 5)) (g (x_ - 4)) (g (x_ - 3)) (g (x_ - 2)) (g (x_ - 1)) (g (x_ - 0))
      --> gn gl : ℝ;  gl_q : gl = gn;  ge : ℝ;  ge_q : ge = 0;  g1i : ℕ;  g1i_q : g1i = lwid (k0 + 72);  g1b : ℕ
      --> g1b_q : g1b = lbase (k0 + 72);  g1s : ℕ → ℕ → ℕ → ℕ
      --> g1s_q : g1s = fun p d1_ i => if (p + par i (vY k)) % 2 = 0 then gg (lay gi 0 0) i else 2305843009213693952
      --> g1 : ℕ → ℕ
      --> g1_q : g1 = fun p_ => have c_ := lat g1b p_; if c_ % 2048 < ny k then g1s (c_ / 8388608) (c_ / 2048 % 4096) (c_ % 2048) else 2305843009213693952
      --> g1g : ℕ → ℕ → ℕ
      --> g1g_q : g1g = fun D_ j_ => if dlo D_ * 12 ≤ j_ ∧ j_ < dhi D_ * 12 then g1 (dbs D_ * 12 + (j_ - dlo D_ * 12)) else 2305843009213693952
      --> g1_k : ℕ;  g1_k_q : g1_k = bias (ny k);  g1_a : ℕ → ℕ
      --> g1_a_q : g1_a = fun p_ => have x_ := p_ * 2 / 3 * 12 + 11; if p_ % 3 = 0 then 0 else waux g1_k (g1 (x_ - 11)) (g1 (x_ - 10)) (g1 (x_ - 9)) (g1 (x_ - 8)) (g1 (x_ - 7)) (g1 (x_ - 6)) (g1 (x_ - 5)) (g1 (x_ - 4)) (g1 (x_ - 3)) (g1 (x_ - 2)) (g1 (x_ - 1)) (g1 (x_ - 0))
      --> g1n g1l : ℝ;  g1l_q : g1l = g1n;  g1e : ℝ;  g1e_q : g1e = ge;  dot90_108 dot92_107 : ℕ → ℕ → ℕ
      --> g0i : ℕ;  g0i_q : g0i = lwid (k0 + 45);  g0b : ℕ;  g0b_q : g0b = lbase (k0 + 45);  g0s : ℕ → ℕ → ℕ → ℕ
      --> g0s_q : g0s = fun d0_ d1_ b => sg (sX k b) (dot92_107 (lay Cti b 0) (lay gi 0 0));  g0 : ℕ → ℕ
      --> g0_q : g0 = fun p_ => have c_ := lat g0b p_; if c_ % 2048 < nx k then g0s (c_ / 8388608) (c_ / 2048 % 4096) (c_ % 2048) else 2305843009213693952
      --> g0g : ℕ → ℕ → ℕ
      --> g0g_q : g0g = fun D_ j_ => if dlo D_ * 12 ≤ j_ ∧ j_ < dhi D_ * 12 then g0 (dbs D_ * 12 + (j_ - dlo D_ * 12)) else 2305843009213693952
      --> g0_k : ℕ;  g0_k_q : g0_k = bias (nx k);  g0_a : ℕ → ℕ
      --> g0_a_q : g0_a = fun p_ => have x_ := p_ * 2 / 3 * 12 + 11; if p_ % 3 = 0 then 0 else waux g0_k (g0 (x_ - 11)) (g0 (x_ - 10)) (g0 (x_ - 9)) (g0 (x_ - 8)) (g0 (x_ - 7)) (g0 (x_ - 6)) (g0 (x_ - 5)) (g0 (x_ - 4)) (g0 (x_ - 3)) (g0 (x_ - 2)) (g0 (x_ - 1)) (g0 (x_ - 0))
      --> g0n g0l : ℝ;  g0l_q : g0l = g0n;  g0e : ℝ;  g0e_q : g0e = errF (ny k) Cte Ctl ge gl;  a1i : ℕ
      --> a1i_q : a1i = lwid (k0 + 56);  a1b : ℕ;  a1b_q : a1b = lbase (k0 + 56);  a1s : ℕ → ℕ → ℕ → ℕ
      --> a1s_q : a1s = fun s p b => dot90_108 (lay Fri s b) (lay g1i p 0);  a1 : ℕ → ℕ
      --> a1_q : a1 = fun p_ => have c_ := lat a1b p_; if c_ % 2048 < nx k then a1s (c_ / 8388608) (c_ / 2048 % 4096) (c_ % 2048) else 2305843009213693952
      --> a1g : ℕ → ℕ → ℕ
      --> a1g_q : a1g = fun D_ j_ => if dlo D_ * 12 ≤ j_ ∧ j_ < dhi D_ * 12 then a1 (dbs D_ * 12 + (j_ - dlo D_ * 12)) else 2305843009213693952
      --> a1_k : ℕ;  a1_k_q : a1_k = bias (nx k);  a1_a : ℕ → ℕ
      --> a1_a_q : a1_a = fun p_ => have x_ := p_ * 2 / 3 * 12 + 11; if p_ % 3 = 0 then 0 else waux a1_k (a1 (x_ - 11)) (a1 (x_ - 10)) (a1 (x_ - 9)) (a1 (x_ - 8)) (a1 (x_ - 7)) (a1 (x_ - 6)) (a1 (x_ - 5)) (a1 (x_ - 4)) (a1 (x_ - 3)) (a1 (x_ - 2)) (a1 (x_ - 1)) (a1 (x_ - 0))
      --> a1n a1l : ℝ;  a1l_q : a1l = a1n;  a1e : ℝ;  a1e_q : a1e = errF (ny k) Fre Frl g1e g1l
      --> dot27_110 : ℕ → ℕ → ℕ;  a2i : ℕ;  a2i_q : a2i = lwid (k0 + 56);  a2b : ℕ
      --> a2b_q : a2b = lbase (k0 + 56);  a2s : ℕ → ℕ → ℕ → ℕ
      --> a2s_q : a2s = fun s p a => dot27_110 (lay Asi s a) (lay a1i s p);  a2 : ℕ → ℕ
      --> a2_q : a2 = fun p_ => have c_ := lat a2b p_; if c_ % 2048 < nx k then a2s (c_ / 8388608) (c_ / 2048 % 4096) (c_ % 2048) else 2305843009213693952
      --> a2g : ℕ → ℕ → ℕ
      --> a2g_q : a2g = fun D_ j_ => if dlo D_ * 12 ≤ j_ ∧ j_ < dhi D_ * 12 then a2 (dbs D_ * 12 + (j_ - dlo D_ * 12)) else 2305843009213693952
      --> a2_k : ℕ;  a2_k_q : a2_k = bias (nx k);  a2_a : ℕ → ℕ
      --> a2_a_q : a2_a = fun p_ => have x_ := p_ * 2 / 3 * 12 + 11; if p_ % 3 = 0 then 0 else waux a2_k (a2 (x_ - 11)) (a2 (x_ - 10)) (a2 (x_ - 9)) (a2 (x_ - 8)) (a2 (x_ - 7)) (a2 (x_ - 6)) (a2 (x_ - 5)) (a2 (x_ - 4)) (a2 (x_ - 3)) (a2 (x_ - 2)) (a2 (x_ - 1)) (a2 (x_ - 0))
      --> a2n a2l : ℝ;  a2l_q : a2l = a2n;  a2e : ℝ;  a2e_q : a2e = errF (nx k) Ase Asl a1e a1l
      --> dot89_111 : ℕ → ℕ → ℕ;  a3 : ℕ → ℕ → ℕ → ℕ
      --> a3_q : a3 = fun s p i => dot89_111 (lay Fsi i s) (lay a2i s p);  a3e : ℝ
      --> a3e_q : a3e = errF (nx k) Fse Fsl a2e a2l;  a4i : ℕ;  a4i_q : a4i = lwid (k0 + 66);  a4b : ℕ
      --> a4b_q : a4b = lbase (k0 + 66);  a4s : ℕ → ℕ → ℕ → ℕ;  a4s_q : a4s = fun i p s => a3 (tau k s) p i
      --> a4 : ℕ → ℕ
      --> a4_q : a4 = fun p_ => have c_ := lat a4b p_; if c_ % 2048 < nq k then a4s (c_ / 8388608) (c_ / 2048 % 4096) (c_ % 2048) else 2305843009213693952
      --> a4g : ℕ → ℕ → ℕ
      --> a4g_q : a4g = fun D_ j_ => if dlo D_ * 12 ≤ j_ ∧ j_ < dhi D_ * 12 then a4 (dbs D_ * 12 + (j_ - dlo D_ * 12)) else 2305843009213693952
      --> a4_k : ℕ;  a4_k_q : a4_k = bias (nq k);  a4_a : ℕ → ℕ
      --> a4_a_q : a4_a = fun p_ => have x_ := p_ * 2 / 3 * 12 + 11; if p_ % 3 = 0 then 0 else waux a4_k (a4 (x_ - 11)) (a4 (x_ - 10)) (a4 (x_ - 9)) (a4 (x_ - 8)) (a4 (x_ - 7)) (a4 (x_ - 6)) (a4 (x_ - 5)) (a4 (x_ - 4)) (a4 (x_ - 3)) (a4 (x_ - 2)) (a4 (x_ - 1)) (a4 (x_ - 0))
      --> a4n a4l : ℝ;  a4l_q : a4l = a4n;  a4e : ℝ;  a4e_q : a4e = a3e;  dot24_109 : ℕ → ℕ → ℕ;  b1i : ℕ
      --> b1i_q : b1i = lwid (k0 + 46);  b1b : ℕ;  b1b_q : b1b = lbase (k0 + 46);  b1s : ℕ → ℕ → ℕ → ℕ
      --> b1s_q : b1s = fun u d1_ a => sg (sX k a) (dot24_109 (lay Ati u a) (lay g0i 0 0));  b1 : ℕ → ℕ
      --> b1_q : b1 = fun p_ => have c_ := lat b1b p_; if c_ % 2048 < nx k then b1s (c_ / 8388608) (c_ / 2048 % 4096) (c_ % 2048) else 2305843009213693952
      --> b1g : ℕ → ℕ → ℕ
      --> b1g_q : b1g = fun D_ j_ => if dlo D_ * 12 ≤ j_ ∧ j_ < dhi D_ * 12 then b1 (dbs D_ * 12 + (j_ - dlo D_ * 12)) else 2305843009213693952
      --> b1_k : ℕ;  b1_k_q : b1_k = bias (nx k);  b1_a : ℕ → ℕ
      --> b1_a_q : b1_a = fun p_ => have x_ := p_ * 2 / 3 * 12 + 11; if p_ % 3 = 0 then 0 else waux b1_k (b1 (x_ - 11)) (b1 (x_ - 10)) (b1 (x_ - 9)) (b1 (x_ - 8)) (b1 (x_ - 7)) (b1 (x_ - 6)) (b1 (x_ - 5)) (b1 (x_ - 4)) (b1 (x_ - 3)) (b1 (x_ - 2)) (b1 (x_ - 1)) (b1 (x_ - 0))
      --> b1n b1l : ℝ;  b1l_q : b1l = b1n;  b1e : ℝ;  b1e_q : b1e = errF (nx k) Ate Atl g0e g0l
      --> dot2_112 dot91_113 O : ℕ → ℕ → ℕ
      --> O_q : O = fun i u => wsy k 1 (vY k) z i * dif (dot2_112 (lay Wi u 0) (lay a4i i ((par u (vU k) + par i (vY k)) % 2))) (dot91_113 (lay Cmi i 0) (lay b1i u 0))
      --> Oe : ℝ;  Oe_q : Oe = 17 * (errF (nq k) We Wl a4e a4l + errF (nx k) Cme Cml b1e b1l);  Oq : ℝ
      --> Oq_q : Oq = have d_ := fun a_ b_ => O a_ b_; ∑ a_ ∈ range (ny k), ((∑ b_ ∈ range (nn k), ↑(d_ a_ b_) ^ 2) * ULP ^ 2 + ↑(∑ b_ ∈ range (nn k), d_ a_ b_) * (2 * ULP * Oe) + ↑(nn k) * Oe ^ 2)
      --> ⊢ Sat … (if gl < 1000 ∧ g1l < 1000 ∧ g0l < 1000 ∧ a1l < 1000 ∧ a2l < 1000 ∧ a4l < 1000 ∧ b1l < 1000 ∧ 0 < 1 then Oq / 289 else 1000)
      refine Sat.ite ?_; rintro ⟨g_c, g1_c, g0_c, a1_c, a2_c, a4_c, b1_c, -⟩
      --> g_c : gl < 1000;  g1_c : g1l < 1000;  g0_c : g0l < 1000;  a1_c : a1l < 1000;  a2_c : a2l < 1000
      --> a4_c : a4l < 1000;  b1_c : b1l < 1000  ⊢ SymOut k d 1 (vY k) (matA k A F C) z (Oq / 289)
      have g_t : g = T_pack gs _ _ := g_q
      --> g_t : g = T_pack gs gb (ny k)
      have gg_t : gg = T_get g := gg_q
      have g_a_t : g_a = T_aux g _ := g_a_q
      --> g_a_t : g_a = T_aux g g_k
      have gn_t : gn = T_norm gs g _ _ _ _ _ := gn_q
      --> gn_t : gn = T_norm gs g gi gb 1 1 (ny k)
      have g_f := Row.intro g_t (gl_q.trans gn_t) g_c gs_q ge_q fun (_ : Fin (1)) (_ : Fin (1)) (i : Fin (ny k)) => Ap.weak (Ap.gsy d k 1 (vY k) z _)
      --> g_f : ∀ (a b : Fin 1), Row g (lay gi ↑a ↑b) (fun i => dec (gsy d k 1 (vY k) z ↑i)) ge gl
      have g1_t : g1 = T_pack g1s _ _ := g1_q
      --> g1_t : g1 = T_pack g1s g1b (ny k)
      have g1g_t : g1g = T_get g1 := g1g_q
      have g1_a_t : g1_a = T_aux g1 _ := g1_a_q
      --> g1_a_t : g1_a = T_aux g1 g1_k
      have g1n_t : g1n = T_norm g1s g1 _ _ _ _ _ := g1n_q
      --> g1n_t : g1n = T_norm g1s g1 g1i g1b 2 1 (ny k)
      have g1_f := Row.intro g1_t (g1l_q.trans g1n_t) g1_c g1s_q g1e_q fun (p : Fin (2)) (_ : Fin (1)) (i : Fin (ny k)) => Ap.weak (Ap.ev (Row.get gg_t (g_f z1 z1) i))
      --> g1_f : ∀ (a : Fin 2) (b : Fin 1), Row g1 (lay g1i ↑a ↑b) (fun i => em (↑a + par (↑i) (vY k)) * dec (gsy d k 1 (vY k) z ↑i)) g1e g1l
      have dot90_108_t : dot90_108 = T_H Fr g1 Fr_a g1_a _ _ 5234 := dot90_108_q
      --> dot90_108_t : dot90_108 = T_H Fr g1 Fr_a g1_a Fr_k g1_k 5234
      have dot92_107_t : dot92_107 = T_F Ct g Ct_a g_a _ _ 5291 := dot92_107_q
      --> dot92_107_t : dot92_107 = T_F Ct g Ct_a g_a Ct_k g_k 5291
      have g0_t : g0 = T_pack g0s _ _ := g0_q
      --> g0_t : g0 = T_pack g0s g0b (nx k)
      have g0g_t : g0g = T_get g0 := g0g_q
      have g0_a_t : g0_a = T_aux g0 _ := g0_a_q
      --> g0_a_t : g0_a = T_aux g0 g0_k
      have g0n_t : g0n = T_norm g0s g0 _ _ _ _ _ := g0n_q
      --> g0n_t : g0n = T_norm g0s g0 g0i g0b 1 1 (nx k)
      have g0_f := Row.intro g0_t (g0l_q.trans g0n_t) g0_c g0s_q g0e_q fun (_ : Fin (1)) (_ : Fin (1)) (b : Fin (nx k)) => Ap.weak (Ap.sign (dotF dot92_107_t Ct_a_t g_a_t (Ct_f b z1) (g_f z1 z1)))
      --> g0_f : ∀ (a b : Fin 1), Row g0 (lay g0i ↑a ↑b) (fun b => sgn (sX k ↑b) * ∑ j, C j b * dec (gsy d k 1 (vY k) z ↑j)) g0e g0l
      have a1_t : a1 = T_pack a1s _ _ := a1_q
      --> a1_t : a1 = T_pack a1s a1b (nx k)
      have a1g_t : a1g = T_get a1 := a1g_q
      have a1_a_t : a1_a = T_aux a1 _ := a1_a_q
      --> a1_a_t : a1_a = T_aux a1 a1_k
      have a1n_t : a1n = T_norm a1s a1 _ _ _ _ _ := a1n_q
      --> a1n_t : a1n = T_norm a1s a1 a1i a1b (nq k) 2 (nx k)
      have a1_f := Row.intro a1_t (a1l_q.trans a1n_t) a1_c a1s_q a1e_q fun (s : Fin (nq k)) (p : Fin (2)) (b : Fin (nx k)) => Ap.weak (dotH dot90_108_t Fr_a_t g1_a_t (Fr_f s b) (g1_f p z1))
      --> a1_f : ∀ (a : Fin (nq k)) (b : Fin 2), Row a1 (lay a1i ↑a ↑b) (fun b_1 => ∑ j, (sgn (sX k ↑b_1) * ∑ j_1, sgn (sU k ↑j_1) * Hr k ↑a ↑j_1 * F j (j_1, b_1)) * (em (↑b + par (↑j) (vY k)) * dec (gsy d k 1 (vY k) z ↑j))) a1e a1l
      have dot27_110_t : dot27_110 = T_H As a1 As_a a1_a _ _ 5335 := dot27_110_q
      --> dot27_110_t : dot27_110 = T_H As a1 As_a a1_a As_k a1_k 5335
      have a2_t : a2 = T_pack a2s _ _ := a2_q
      --> a2_t : a2 = T_pack a2s a2b (nx k)
      have a2g_t : a2g = T_get a2 := a2g_q
      have a2_a_t : a2_a = T_aux a2 _ := a2_a_q
      --> a2_a_t : a2_a = T_aux a2 a2_k
      have a2n_t : a2n = T_norm a2s a2 _ _ _ _ _ := a2n_q
      --> a2n_t : a2n = T_norm a2s a2 a2i a2b (nq k) 2 (nx k)
      have a2_f := Row.intro a2_t (a2l_q.trans a2n_t) a2_c a2s_q a2e_q fun (s : Fin (nq k)) (p : Fin (2)) (a : Fin (nx k)) => Ap.weak (dotH dot27_110_t As_a_t a1_a_t (As_f s a) (a1_f s p))
      --> a2_f : ∀ (a : Fin (nq k)) (b : Fin 2), Row a2 (lay a2i ↑a ↑b) (fun a_1 => ∑ j, (∑ j_1, sgn (sU k ↑j_1) * Hr k ↑(tw k a) ↑j_1 * A j_1 a_1 j) * ∑ j_1, (sgn (sX k ↑j) * ∑ j_2, sgn (sU k ↑j_2) * Hr k ↑a ↑j_2 * F j_1 (j_2, j)) * (em (↑b + par (↑j_1) (vY k)) * dec (gsy d k 1 (vY k) z ↑j_1))) a2e a2l
      have dot89_111_t : dot89_111 = T_H Fs a2 Fs_a a2_a _ _ 5410 := dot89_111_q
      --> dot89_111_t : dot89_111 = T_H Fs a2 Fs_a a2_a Fs_k a2_k 5410
      have a3_f := fun (s : Fin (nq k)) (p : Fin (2)) (i : Fin (ny k)) => Ap.eq (congrFun (congrFun (congrFun a3_q s) p) i) a3e_q (dotH dot89_111_t Fs_a_t a2_a_t (Fs_f i s) (a2_f s p))
      --> a3_f : ∀ (s : Fin (nq k)) (p : Fin 2) (i : Fin (ny k)), Ap (a3 ↑s ↑p ↑i) (∑ j, (sgn (sX k ↑j) * ∑ j_1, sgn (sU k ↑j_1) * Hr k ↑s ↑j_1 * F i (j_1, j)) * ∑ j_1, (∑ j_2, sgn (sU k ↑j_2) * Hr k ↑(tw k s) ↑j_2 * A j_2 j j_1) * ∑ j, (sgn (sX k ↑j_1) * ∑ j_2, sgn (sU k ↑j_2) * Hr k ↑s ↑j_2 * F j (j_2, j_1)) * (em (↑p + par (↑j) (vY k)) * dec (gsy d k 1 (vY k) z ↑j))) a3e
      have a4_t : a4 = T_pack a4s _ _ := a4_q
      --> a4_t : a4 = T_pack a4s a4b (nq k)
      have a4g_t : a4g = T_get a4 := a4g_q
      have a4_a_t : a4_a = T_aux a4 _ := a4_a_q
      --> a4_a_t : a4_a = T_aux a4 a4_k
      have a4n_t : a4n = T_norm a4s a4 _ _ _ _ _ := a4n_q
      --> a4n_t : a4n = T_norm a4s a4 a4i a4b (ny k) 2 (nq k)
      have a4_f := Row.intro a4_t (a4l_q.trans a4n_t) a4_c a4s_q a4e_q fun (i : Fin (ny k)) (p : Fin (2)) (s : Fin (nq k)) => Ap.weak (a3_f (tw k s) p i)
      --> a4_f : ∀ (a : Fin (ny k)) (b : Fin 2), Row a4 (lay a4i ↑a ↑b) (fun s => ∑ j, (sgn (sX k ↑j) * ∑ j_1, sgn (sU k ↑j_1) * Hr k ↑(tw k s) ↑j_1 * F a (j_1, j)) * ∑ j_1, (∑ j_2, sgn (sU k ↑j_2) * Hr k ↑(tw k (tw k s)) ↑j_2 * A j_2 j j_1) * ∑ j, (sgn (sX k ↑j_1) * ∑ j_2, sgn (sU k ↑j_2) * Hr k ↑(tw k s) ↑j_2 * F j (j_2, j_1)) * (em (↑b + par (↑j) (vY k)) * dec (gsy d k 1 (vY k) z ↑j))) a4e a4l
      have dot24_109_t : dot24_109 = T_H At g0 At_a g0_a _ _ 5488 := dot24_109_q
      --> dot24_109_t : dot24_109 = T_H At g0 At_a g0_a At_k g0_k 5488
      have b1_t : b1 = T_pack b1s _ _ := b1_q
      --> b1_t : b1 = T_pack b1s b1b (nx k)
      have b1g_t : b1g = T_get b1 := b1g_q
      have b1_a_t : b1_a = T_aux b1 _ := b1_a_q
      --> b1_a_t : b1_a = T_aux b1 b1_k
      have b1n_t : b1n = T_norm b1s b1 _ _ _ _ _ := b1n_q
      --> b1n_t : b1n = T_norm b1s b1 b1i b1b (nn k) 1 (nx k)
      have b1_f := Row.intro b1_t (b1l_q.trans b1n_t) b1_c b1s_q b1e_q fun (u : Fin (nn k)) (_ : Fin (1)) (a : Fin (nx k)) => Ap.weak (Ap.sign (dotH dot24_109_t At_a_t g0_a_t (At_f u a) (g0_f z1 z1)))
      --> b1_f : ∀ (a : Fin (nn k)) (b : Fin 1), Row b1 (lay b1i ↑a ↑b) (fun a_1 => sgn (sX k ↑a_1) * ∑ j, A a a_1 j * (sgn (sX k ↑j) * ∑ j_1, C j_1 j * dec (gsy d k 1 (vY k) z ↑j_1))) b1e b1l
      have dot2_112_t : dot2_112 = T_H W a4 W_a a4_a _ _ 5563 := dot2_112_q
      --> dot2_112_t : dot2_112 = T_H W a4 W_a a4_a W_k a4_k 5563
      have dot91_113_t : dot91_113 = T_H Cm b1 Cm_a b1_a _ _ 5620 := dot91_113_q
      --> dot91_113_t : dot91_113 = T_H Cm b1 Cm_a b1_a Cm_k b1_k 5620
      have O_f := fun (i : Fin (ny k)) (u : Fin (nn k)) => Dp.eq (congrFun (congrFun O_q i) u) Oe_q (Dp.wsy (Ap.dist (dotH dot2_112_t W_a_t a4_a_t (W_f u z1) (a4_f i (fpar (pU k u + pY k i)))) (dotH dot91_113_t Cm_a_t b1_a_t (Cm_f i z1) (b1_f u z1))))
      have Oq_t : Oq = T_sqs O _ _ _ := Oq_q
      --> Oq_t : Oq = T_sqs O (ny k) (nn k) Oe
      have O_s := sqs_spec O_f Oq_t
      exact le_289 (testA O_s pA pF)
    have t1k_t : t1k = T_test k _ t1r := t1k_q
    --> t1k_t : t1k = T_test k 1 t1r
    have t1k_f := t1k_t.symm.trans t1k_c
    --> t1k_f : T_test k 1 t1r = 1
    exact var_spec hN t0_f t0r_q t0k_f unit_c (sym_spec (matA_sym sA pA pF pC) t1_f t1r_q t1k_f cols_c)
  have vac_t : vac = T_vac k Ax := vac_q
  have vac_f := vac_t.symm.trans vac_c
  --> vac_f : T_vac k Ax = 1
  exact ⟨gap_f gap_c, chJ_f chJ_c, chS_f chS_c, var_f var_c, vac_spec Ax_f vac_f⟩

end DS
end

section -- D.Word

/-! Each network is the trace of a word in the layer operators. -/
noncomputable section
namespace DS
open Finset Numerics Matrix
set_option maxHeartbeats 400000

abbrev lyr (t : ℕ) : Lay := ⟨lq t, ln t, lw t, lH t, ltau t, fun l => sgn (lsg t l)⟩
abbrev lyrJ (t : ℕ) : Lay := (lyr (t % 6)).set fun s p r => lw (t % 6) s p r * if t < 6 then 1 else sgn (sg3 r)
abbrev wrd (k i : ℕ) : Lay := ⟨wq k i, Numerics.wn k i, ww k i, wH k i, wtau k i, wj k i⟩
lemma sg3_eq (p) : sgn (sg3 p) = J3 p := by simp [sgn, sg3, J3]
lemma wrd_zero (k) : wrd k 0 = .one := by ext <;> simp [wq, Numerics.wn, ww, wH, wtau, wj, eye]
lemma wrd_succ (k i) : wrd k (i + 1) = (wrd k i).mul (lyrJ (letter k i)) := by
  ext <;> dsimp only <;> [rw [wq]; rw [Numerics.wn]; rw [ww]; rw [wH]; rw [wtau]; rw [wj]] <;> rfl
lemma RR_gram (t) (a b : Fin 3) : jr 3 J3 (RR t a) (RR t b) = M0 a b := by
  refine (reflect 3 6 J3 R0 (rv t) (rco t) 3 (fun s i _ => by rw [rco]; simp only [jr, sg3_eq]) a b).trans ?_
  --> ⊢ jr 3 J3 (R0 ↑a) (R0 ↑b) = M0 a b
  fin_cases a <;> fin_cases b <;> simp [jr, sum_range_succ, R0, M0, J3]

lemma sevens (f : ℕ → ℝ) (i) : (∑ a ∈ range (i / 49 + 1), ∑ b ∈ range (min 7 (i / 7 + 1 - a * 7)), ∑ j ∈ range 7,
    if j + (b + a * 7) * 7 < i then f (j + (b + a * 7) * 7) else 0) = ∑ j ∈ range i, f j := by
  have k (f : ℕ → ℝ) m n : ∑ a ∈ range n, ∑ b ∈ range (min 7 (m - a * 7)), f (b + a * 7) = ∑ j ∈ range (min m (n * 7)), f j := by
    induction n with
    --> ⊢ ∑ a ∈ range 0, ∑ b ∈ range (min 7 (m - a * 7)), f (b + a * 7) = ∑ j ∈ range (min m (0 * 7)), f j
    | zero => simp
    | succ n ih =>
      --> ih : ∑ a ∈ range n, ∑ b ∈ range (min 7 (m - a * 7)), f (b + a * 7) = ∑ j ∈ range (min m (n * 7)), f j
      --> ⊢ ∑ a ∈ range (n + 1), ∑ b ∈ range (min 7 (m - a * 7)), f (b + a * 7) = ∑ j ∈ range (min m ((n + 1) * 7)), f j
      rw [sum_range_succ, ih, show min m ((n + 1) * 7) = min m (n * 7) + min 7 (m - n * 7) by omega, sum_range_add]
      --> ⊢ ∑ j ∈ range (min m (n * 7)), f j + ∑ b ∈ range (min 7 (m - n * 7)), f (b + n * 7) = ∑ x ∈ range (min m (n * 7)), f x + ∑ x ∈ range (min 7 (m - n * 7)), f (min m (n * 7) + x)
      congr! 3 with b hb; rw [mem_range] at hb; /-> b : ℕ;  hb : b < min 7 (m - n * 7)  ⊢ b + n * 7 = min m (n * 7) + b -/ omega
  rw [k fun b => ∑ j ∈ range 7, if j + b * 7 < i then f (j + b * 7) else 0]
  --> ⊢ (∑ j ∈ range (min (i / 7 + 1) ((i / 49 + 1) * 7)), ∑ j_1 ∈ range 7, if j_1 + j * 7 < i then f (j_1 + j * 7) else 0) = ∑ j ∈ range i, f j
  refine .trans (sum_congr rfl fun b _ => ?_) ((k f i _).trans (by rw [min_eq_left]; /-> ⊢ i ≤ min (i / 7 + 1) ((i / 49 + 1) * 7) * 7 -/ omega))
  --> b : ℕ;  x✝ : b ∈ range (min (i / 7 + 1) ((i / 49 + 1) * 7))
  --> ⊢ (∑ j ∈ range 7, if j + b * 7 < i then f (j + b * 7) else 0) = ∑ b_1 ∈ range (min 7 (i - b * 7)), f (b_1 + b * 7)
  rw [← sum_filter]; congr 1; ext; simp; /-> ⊢ a✝ < 7 → (a✝ + b * 7 < i ↔ a✝ < i - b * 7) -/ omega

lemma wH_prod (k i s l) : wH k i s l = ∏ j ∈ range i, lH (letter k j % 6) (sdig k i s j) (ldig k i l j) := by
  induction i generalizing s l with
  --> ⊢ wH k 0 s l = ∏ j ∈ range 0, lH (letter k j % 6) (sdig k 0 s j) (ldig k 0 l j)
  | zero => simp [wH]
  | succ i ih =>
    --> ih : ∀ (s l : ℕ), wH k i s l = ∏ j ∈ range i, lH (letter k j % 6) (sdig k i s j) (ldig k i l j)
    --> ⊢ wH k (i + 1) s l = ∏ j ∈ range (i + 1), lH (letter k j % 6) (sdig k (i + 1) s j) (ldig k (i + 1) l j)
    rw [wH, if_neg (by simp), Nat.add_sub_cancel, ih, prod_range_succ]; congr 1
    --> ⊢ ∏ j ∈ range i, lH (letter k j % 6) (sdig k i (s / lq (ty k (i + 1))) j) (ldig k i (l / ln (ty k (i + 1))) j) = ∏ x ∈ range i, lH (letter k x % 6) (sdig k (i + 1) s x) (ldig k (i + 1) l x)
    · exact prod_congr rfl fun j hj => by simp [sdig.eq_1 k (i + 1), ldig.eq_1 k (i + 1), (mem_range.1 hj).ne]
    --> ⊢ lH (ty k (i + 1)) (s % lq (ty k (i + 1))) (l % ln (ty k (i + 1))) = lH (letter k i % 6) (sdig k (i + 1) s i) (ldig k (i + 1) l i)
    · rw [sdig, ldig]; /-> ⊢ … = lH (letter k i % 6) (if i + 1 = 0 then 0 else if i + 1 = i + 1 then s % lq (ty k (i + 1)) else sdig k (i + 1 - 1) (s / lq (ty k (i + 1))) i) (if i + 1 = 0 then 0 else if i + 1 = i + 1 then l % ln (ty k (i + 1)) else ldig k (i + 1 - 1) (l / ln (ty k (i + 1))) i) -/ simp [ty]
def Lm (t s : ℕ) : Matrix (Fin 3) (Fin 3) ℝ := of (lw t s · ·)
lemma ww_prod (k i s) : of (fun p r : Fin 3 => ww k i s p r) =
    ((List.range i).map fun j => Lm (letter k j % 6) (sdig k i s j) * if letter k j < 6 then 1 else diagonal fun r : Fin 3 => sgn (sg3 r)).prod := by
  induction i generalizing s with
  --> ⊢ (of fun p r => ww k 0 s ↑p ↑r) = (List.map (fun j => Lm (letter k j % 6) (sdig k 0 s j) * …) (List.range 0)).prod
  | zero => ext; /-> i✝ j✝ : Fin 3  ⊢ of (fun p r => ww k 0 s ↑p ↑r) i✝ j✝ = … i✝ j✝ -/ simp [ww, eye_eq, one_apply]
  | succ i ih =>
    --> ih : ∀ (s : ℕ), (of fun p r => ww k i s ↑p ↑r) = (List.map (fun j => Lm (letter k j % 6) (sdig k i s j) * if letter k j < 6 then 1 else diagonal fun r => sgn (sg3 ↑r)) (List.range i)).prod
    --> ⊢ (of fun p r => ww k (i + 1) s ↑p ↑r) = (List.map (fun j => Lm (letter k j % 6) (sdig k (i + 1) s j) * …) (List.range (i + 1))).prod
    rw [List.prod_range_succ, List.map_congr_left fun j hj => by rw [sdig, if_neg (by simp), if_neg (by simp at hj; omega), Nat.add_sub_cancel], ← ih, sdig]
    --> ⊢ … = (of fun p r => ww k i (s / lq (ty k (i + 1))) ↑p ↑r) * (Lm (letter k i % 6) (if i + 1 = 0 then 0 else if i + 1 = i + 1 then s % lq (ty k (i + 1)) else sdig k (i + 1 - 1) (s / lq (ty k (i + 1))) i) * if letter k i < 6 then 1 else diagonal fun r => sgn (sg3 ↑r))
    ext; rw [of_apply, ww]; /-> i✝ j✝ : Fin 3  ⊢ (if i + 1 = 0 then eye ↑i✝ ↑j✝ else ∑ m ∈ range 3, ww k (i + 1 - 1) (s / lq (ty k (i + 1))) (↑i✝) m * (lw (ty k (i + 1)) (s % lq (ty k (i + 1))) m ↑j✝ * if letter k (i + 1 - 1) < 6 then 1 else sgn (sg3 ↑j✝))) = (… * …) i✝ j✝ -/ by_cases c : letter k i < 6 <;> simp [c, ty, mul_apply, Lm, sum_range, diagonal_apply]
lemma wtr_mir {k s t} (hk : k < 11) (h : ∀ j < depth k, sdig k (depth k) s j = sdig k (depth k) t (mir k j)) : wtr k s = wtr k t := by
  have e s : wtr k s = _ := (sum_range _).trans (congrArg trace (ww_prod k (depth k) s))
  --> e : ∀ (s : ℕ), wtr k s = (List.map (fun j => Lm (letter k j % 6) (sdig k (depth k) s j) * if letter k j < 6 then 1 else diagonal fun r => sgn (sg3 ↑r)) (List.range (depth k))).prod.trace
  have b t s : (Lm t s)ᵀ = Lm (if t < 4 then t ^^^ 1 else t) s := by
    ext; split_ifs with c; /-> i✝ j✝ : Fin 3;  c : t < 4  ⊢ (Lm t s)ᵀ i✝ j✝ = Lm (t ^^^ 1) s i✝ j✝ -/ interval_cases t <;> rfl
    --> i✝ j✝ : Fin 3;  c : ¬t < 4  ⊢ (Lm t s)ᵀ i✝ j✝ = Lm t s i✝ j✝
    simp [Lm, lw, c, mul_comm]
  rw [e, e, List.map_congr_left fun j hj => by rw [h j (List.mem_range.1 hj)]]; generalize sdig k _ t = d; clear h e
  --> d : ℕ → ℕ
  --> ⊢ (List.map (fun j => Lm (letter k j % 6) (d (mir k j)) * if letter k j < 6 then 1 else diagonal fun r => sgn (sg3 ↑r)) (List.range (depth k))).prod.trace = (List.map (fun j => Lm (letter k j % 6) (d j) * if letter k j < 6 then 1 else diagonal fun r => sgn (sg3 ↑r)) (List.range (depth k))).prod.trace
  by_cases c : k = 3 ∨ k = 10 <;> simp only [mir, c, if_true, if_false]
  --> c : ¬(k = 3 ∨ k = 10)
  --> ⊢ (List.map (fun j => Lm (letter k j % 6) (d (depth k - 1 - j)) * …) (List.range (depth k))).prod.trace = …
  rw [← trace_transpose]; congr 1; /-> ⊢ (List.map (fun j => Lm (letter k j % 6) (d (depth k - 1 - j)) * if letter k j < 6 then 1 else diagonal fun r => sgn (sg3 ↑r)) (List.range (depth k))).prodᵀ = (List.map (fun j => Lm (letter k j % 6) (d j) * if letter k j < 6 then 1 else diagonal fun r => sgn (sg3 ↑r)) (List.range (depth k))).prod -/ interval_cases k <;> first | omega | simp [depth, letter, List.range_succ, b, mul_assoc]
lemma wT_mir {k s t l u} (hk : k < 11) (h : ∀ j < depth k, sdig k (depth k) s j = sdig k (depth k) t (mir k j))
    (h' : ∀ j < depth k, ldig k (depth k) u j = ldig k (depth k) l (mir k j)) : wT k s l = wT k t u := by
  have a := (by decide : ∀ k < 11, ∀ j ∈ range (depth k), mir k j ∈ range (depth k) ∧ mir k (mir k j) = j ∧
    (fun a b => a = b ∨ a < 4 ∧ b < 4 ∧ a / 2 = b / 2) (letter k (mir k j) % 6) (letter k j % 6)) k hk
  --> a : ∀ j ∈ range (depth k), mir k j ∈ range (depth k) ∧ mir k (mir k j) = j ∧ (fun a b => a = b ∨ a < 4 ∧ b < 4 ∧ a / 2 = b / 2) (letter k (mir k j) % 6) (letter k j % 6)
  choose a b c using a
  --> a : ∀ j ∈ range (depth k), mir k j ∈ range (depth k);  b : ∀ j ∈ range (depth k), mir k (mir k j) = j
  --> c : ∀ j ∈ range (depth k), (fun a b => a = b ∨ a < 4 ∧ b < 4 ∧ a / 2 = b / 2) (letter k (mir k j) % 6) (letter k j % 6)
  simp only [wT, wH_prod]; refine prod_nbij' (mir k) (mir k) a a b b fun j hj => ?_
  --> j : ℕ;  hj : j ∈ range (depth k)
  --> ⊢ lH (letter k j % 6) (sdig k (depth k) s j) (ldig k (depth k) l j) = lH (letter k (mir k j) % 6) (sdig k (depth k) t (mir k j)) (ldig k (depth k) u (mir k j))
  rw [h j (mem_range.1 hj), h' _ (mem_range.1 (a j hj)), b j hj]; /-> ⊢ lH (letter k j % 6) (sdig k (depth k) t (mir k j)) (ldig k (depth k) l j) = lH (letter k (mir k j) % 6) (sdig k (depth k) t (mir k j)) (ldig k (depth k) l j) -/ obtain c | c := c j hj <;> simp only [lH, c, if_true]
lemma ww_void {k i s} (h : void k i s = 1) (p r) : ww k i s p r = 0 := by
  fun_induction void k i s generalizing r with
  --> h✝ : i✝ < 2;  h : 0 = 1  ⊢ ww k i✝ s✝ p r = 0
  | case1 => omega
  --> h✝¹ : ¬i < 2;  h✝ : ¬(letter k (i - 2) = 11 ∧ ty k i = 5 ∧ (s % 9 = 2 ∨ s % 9 = 6))
  --> ih : void k (i - 1) (s / lq (ty k i)) = 1 → ∀ (r : ℕ), ww k (i - 1) (s / lq (ty k i)) p r = 0
  --> h : void k (i - 1) (s / lq (ty k i)) = 1
  | case3 i s _ _ ih => rw [ww, if_neg (by omega)]; /-> ⊢ ∑ m ∈ range 3, ww k (i - 1) (s / lq (ty k i)) p m * (lw (ty k i) (s % lq (ty k i)) m r * if letter k (i - 1) < 6 then 1 else sgn (sg3 r)) = 0 -/ simp [ih h]
  | case2 i s _ c =>
    --> h✝ : ¬i < 2;  c : letter k (i - 2) = 11 ∧ ty k i = 5 ∧ (s % 9 = 2 ∨ s % 9 = 6);  h : 1 = 1
    have := (RR_gram 0 (.ofNat 3 (s / 3)) (.ofNat 3 s)).trans (if_neg (by simp only [Fin.ext_iff, Fin.val_ofNat]; /-> ⊢ ¬(¬(s / 3 % 3 = ↑0 ∧ s % 3 = ↑2) ∧ ¬(s / 3 % 3 = ↑2 ∧ s % 3 = ↑0)) -/ omega))
    --> this : jr 3 J3 (RR 0 ↑(Fin.ofNat 3 (s / 3))) (RR 0 ↑(Fin.ofNat 3 s)) = 0
    rw [ww, if_neg (by omega)]; simp only [ww.eq_1 k (i - 1), if_neg (show i - 1 ≠ 0 by omega), c, ty.eq_1 k (i - 1), Nat.sub_sub, Nat.reduceAdd, Nat.reduceMod, show lq 5 = 3 from rfl]
    --> ⊢ ∑ x ∈ range 3, (∑ x_1 ∈ range 3, ww k (i - 2) (s / 3 / 3) p x_1 * (lw 5 (s / 3 % 3) x_1 x * if 11 < 6 then 1 else sgn (sg3 x))) * (lw 5 (s % 3) x r * if letter k (i - 1) < 6 then 1 else sgn (sg3 r)) = 0
    generalize ite (letter .. < 6) _ _ = z
    --> z : ℝ  ⊢ ∑ x ∈ range 3, … * (lw 5 (s % 3) x r * z) = 0
    refine .trans ?_ (mul_eq_zero_of_left this (∑ m ∈ range 3, ww k (i - 2) (s / 3 / 3) p m * zs ^ 2 * J3 (s / 3 % 3) * J3 (s % 3) * RR 0 (s / 3 % 3) m * RR 0 (s % 3) r * z))
    --> ⊢ … = jr 3 J3 (RR 0 ↑(Fin.ofNat 3 (s / 3))) (RR 0 ↑(Fin.ofNat 3 s)) * ∑ m ∈ range 3, ww k (i - 2) (s / 3 / 3) p m * zs ^ 2 * J3 (s / 3 % 3) * J3 (s % 3) * RR 0 (s / 3 % 3) m * RR 0 (s % 3) r * z
    sums [jr, lw, sg3_eq, Nat.reduceLT, if_false, Fin.val_ofNat]

variable (h : Facts)
include h
lemma lyrJ_ok (t) : (lyrJ t).ok := fun s hs => by
  --> ⊢ (lyrJ t).τ s < (lyrJ t).q ∧ (lyrJ t).τ ((lyrJ t).τ s) = s ∧ ∀ p < 3, ∀ p' < 3, (lyrJ t).w ((lyrJ t).τ s) p p' = (lyrJ t).w s p p'
  by_cases c : t % 6 < 4
  --> c : t % 6 < 4
  · simp only [lq, ltau, lw, c, if_true] at hs ⊢
    --> hs : s < pq (t % 6 / 2)
    --> ⊢ ptau (t % 6 / 2) s < pq (t % 6 / 2) ∧ ptau (t % 6 / 2) (ptau (t % 6 / 2) s) = s ∧ ∀ p < 3, ∀ p' < 3, ((if t % 6 % 2 = 0 then pw (t % 6 / 2) (ptau (t % 6 / 2) s) p * eye p' 0 else pw (t % 6 / 2) (ptau (t % 6 / 2) s) p' * eye p 0) * if t < 6 then 1 else sgn (sg3 p')) = (if t % 6 % 2 = 0 then pw (t % 6 / 2) s p * eye p' 0 else pw (t % 6 / 2) s p' * eye p 0) * if t < 6 then 1 else sgn (sg3 p')
    obtain ⟨a, b, e⟩ := h.2.2.2.1.2 (t % 6 / 2) (by omega) s hs
    --> a : ptau (t % 6 / 2) s < pq (t % 6 / 2);  b : ptau (t % 6 / 2) (ptau (t % 6 / 2) s) = s
    --> e : ∀ p < 3, pw (t % 6 / 2) (ptau (t % 6 / 2) s) p = pw (t % 6 / 2) s p
    exact ⟨a, b, fun p hp r hr => by rw [e p hp, e r hr]⟩
  --> c : ¬t % 6 < 4
  · simpa [ltau, c] using hs
lemma wrd_ok (k i) : (wrd k i).ok := by
  induction i with
  --> ⊢ (wrd k 0).ok
  | zero => rw [wrd_zero]; /-> ⊢ Lay.one.ok -/ exact Lay.ok_one
  --> ih : (wrd k i).ok  ⊢ (wrd k (i + 1)).ok
  | succ i ih => rw [wrd_succ]; /-> ⊢ ((wrd k i).mul (lyrJ (letter k i))).ok -/ exact ih.mul (lyrJ_ok h _)
lemma net_ok {k} (hk : k < 11) : Ok k := by
  obtain ⟨v, o, t⟩ := h.2.2.2.2.1 k hk
  --> v : vU k < nn k ∧ vX k < nx k ∧ vY k < ny k ∧ sU k (vU k) = 0 ∧ sX k (vX k) = 0
  --> o : cb k + cn k ≤ nx k ∧ muJ k ≠ 0 ∧ muS k ≠ 0
  --> t : ∀ s < nq k, tau k s < nq k ∧ tau k (tau k s) = s ∧ spin k s < fq k ∧ msp k (spin k s) < fq k ∧ spin k (tau k s) = wtau k (depth k) (spin k s) ∧ msp k (spin k (tau k s)) = wtau k (depth k) (msp k (spin k s)) ∧ mult k (tau k s) = mult k s
  refine ⟨v, fun s hs => ?_, o⟩
  --> s : ℕ;  hs : s < nq k  ⊢ tau k s < nq k ∧ tau k (tau k s) = s ∧ wr k (tau k s) = wr k s
  obtain ⟨a, b, c, -, d, -, e⟩ := t s hs
  --> a : tau k s < nq k;  b : tau k (tau k s) = s;  c : spin k s < fq k
  --> d : spin k (tau k s) = wtau k (depth k) (spin k s);  e : mult k (tau k s) = mult k s
  refine ⟨a, b, ?_⟩
  --> ⊢ wr k (tau k s) = wr k s
  rw [wr, wr, if_pos a, if_pos hs, b, mul_comm (rowsc k s), d, e]; congr 3
  --> ⊢ wtr k (wtau k (depth k) (spin k s)) = wtr k (spin k s)
  exact sum_congr rfl fun p hp => (wrd_ok h k (depth k) _ c).2.2 p (mem_range.1 hp) p (mem_range.1 hp)

variable [NeZero Lx] [NeZero Ly]
lemma net_trace {k} (hk : k < 11) [Ok k] : 0 < netsc k ∧ ZB Lx Ly (BB k) (jU k) = ((wrd k (depth k)).op Lx Ly).trace * netsc k ^ (Ly * Lx) := by
  obtain ⟨z0, r0, p, m⟩ := h.2.2.2.2.2.1 k hk
  --> z0 : 0 < netsc k;  r0 : ∀ s < nq k, 0 < rowsc k s
  --> p : ∀ l < nn k, (Numerics.swap k l < nn k ∧ Numerics.swap k (Numerics.swap k l) = l) ∧ wj k (depth k) (Numerics.swap k l) = wj k (depth k) l ∧ (perm k l < nn k ∧ iperm k (perm k l) = l) ∧ sgn (sU k l) = wj k (depth k) (perm k l) ∧ par l (vU k) = par (Numerics.swap k (perm k l)) (perm k l) ∧ ∀ j < depth k, ldig k (depth k) (Numerics.swap k l) j = ldig k (depth k) l (mir k j)
  --> m : ∀ t < fq k, (∀ j < depth k, sdig k (depth k) (msp k t) j = sdig k (depth k) t (mir k j)) ∧ (void k (depth k) t = 1 ∨ ∑ s ∈ range (nq k), ((if spin k s = t then mult k s else 0) + if msp k (spin k s) = t then mult k s else 0) = 2)
  obtain ⟨⟨v, -⟩, -, t⟩ := h.2.2.2.2.1 k hk
  --> v : vU k < nn k
  --> t : ∀ s < nq k, tau k s < nq k ∧ tau k (tau k s) = s ∧ spin k s < fq k ∧ msp k (spin k s) < fq k ∧ spin k (tau k s) = wtau k (depth k) (spin k s) ∧ msp k (spin k (tau k s)) = wtau k (depth k) (msp k (spin k s)) ∧ mult k (tau k s) = mult k s
  choose p1 p2 p3 p4 p5 p6 using p
  --> p1 : ∀ l < nn k, Numerics.swap k l < nn k ∧ Numerics.swap k (Numerics.swap k l) = l
  --> p2 : ∀ l < nn k, wj k (depth k) (Numerics.swap k l) = wj k (depth k) l
  --> p3 : ∀ l < nn k, perm k l < nn k ∧ iperm k (perm k l) = l
  --> p4 : ∀ l < nn k, sgn (sU k l) = wj k (depth k) (perm k l)
  --> p5 : ∀ l < nn k, par l (vU k) = par (Numerics.swap k (perm k l)) (perm k l)
  --> p6 : ∀ l < nn k, ∀ j < depth k, ldig k (depth k) (Numerics.swap k l) j = ldig k (depth k) l (mir k j)
  choose _ _ t1 t2 t3 t4 _ using t
  --> h✝¹ : ∀ s < nq k, tau k s < nq k;  h✝ : ∀ s < nq k, tau k (tau k s) = s
  --> t1 : ∀ s < nq k, spin k s < fq k;  t2 : ∀ s < nq k, msp k (spin k s) < fq k
  --> t3 : ∀ s < nq k, spin k (tau k s) = wtau k (depth k) (spin k s)
  --> t4 : ∀ s < nq k, msp k (spin k (tau k s)) = wtau k (depth k) (msp k (spin k s))
  --> a✝ : ∀ s < nq k, mult k (tau k s) = mult k s
  let H s p l := mixT k s l + ∑ i ∈ range (nref k p), hco k p s i * hv k i l
  let π (s : tQ k × Fin 2) := if s.2 = 0 then spin k s.1 else msp k (spin k s.1)
  let w (s : tQ k × Fin 2) := mult k s.1 / 2 * (wtr k (π s) * netsc k)
  let H' (s : tQ k × Fin 2) l := ((-1) ^ pU k l) ^ s.2.1 * H s.1 (pU k l) l
  have e1 s l (hl : l < nn k) : mix (swap k) (wT k (π s)) (perm k l) = ((-1) ^ par l (vU k)) ^ s.2.1 * mixT k s.1 l := by
    obtain ⟨s, e⟩ := s
    --> s : tQ k;  e : Fin 2
    --> ⊢ mix (Numerics.swap k) (wT k (π (s, e))) (perm k l) = ((-1) ^ par l (vU k)) ^ ↑(s, e).2 * mixT k (↑(s, e).1) l
    rw [mixT, if_pos ⟨s.2, hl⟩, p5 l hl]; replace hl := (p3 l hl).1; generalize perm k l = l at *
    --> ⊢ mix (Numerics.swap k) (wT k (π (s, e))) l = ((-1) ^ par (Numerics.swap k l) l) ^ ↑(s, e).2 * mixH k (spin k ↑(s, e).1) l
    have a l hl := wT_mir hk (m _ (t1 s s.2)).1 (p6 l hl)
    --> a : ∀ l < nn k, wT k (msp k (spin k ↑s)) l = wT k (spin k ↑s) (Numerics.swap k l)
    fin_cases e <;> simp [π, mix, mixH, a, hl, p1 l hl, par]; split_ifs <;> first | omega | ring1 | simp only [*]
  have e2 s t : jd (jU k) (H' s) (H' t) = (wrd k (depth k)).E (π s) (π t) := by
    let f (H : ℕ → ℕ → ℕ → ℝ) p l := ((-1) ^ p) ^ s.2.1 * ((-1) ^ p) ^ t.2.1 * (sgn (sU k l) * H s.1 p l * H t.1 p l)
    have a (f : ℕ → ℕ → ℝ) : ∑ l ∈ range (nn k), f (par l (vU k)) l = ∑ p ∈ range 2, ∑ l ∈ range (hn k p), f p (ho k p l) := by
      rw [← Nat.add_sub_cancel' v.le, sum_range_add]; /-> ⊢ ∑ x ∈ range (vU k), f (par x (vU k)) x + ∑ x ∈ range (nn k - vU k), f (par (vU k + x) (vU k)) (vU k + x) = … -/ simp [sum_range, par, hn, ho, add_comm]
    refine .trans (by sums [jd, sum_range, f, H', jU]) ((a (f H)).trans (.trans ?_ ((a (f fun s _ => mixT k s)).symm.trans (.trans ?_ (jr_mix p1 p2 (wT k _) (wT k _))))))
    --> ⊢ ∑ p ∈ range 2, ∑ l ∈ range (hn k p), f H p (ho k p l) = ∑ p ∈ range 2, ∑ l ∈ range (hn k p), f (fun s x => mixT k s) p (ho k p l)
    · under p; simp only [f, ← mul_sum]; congr 1
      --> p : ℕ;  x✝ : p ∈ range 2
      --> ⊢ ∑ i ∈ range (hn k p), sgn (sU k (ho k p i)) * H (↑s.1) p (ho k p i) * H (↑t.1) p (ho k p i) = ∑ i ∈ range (hn k p), sgn (sU k (ho k p i)) * mixT k (↑s.1) (ho k p i) * mixT k (↑t.1) (ho k p i)
      refine reflect _ _ (sgn <| sU k <| ho k p ·) (mixT k · <| ho k p ·) (hv k · <| ho k p ·) (hco k p) _ (fun s i hi => ?_) s.1 t.1
      --> s : Fin (nq k);  i : ℕ;  hi : i < nref k p
      --> ⊢ hco k p (↑s) i = -2 * ((jr (hn k p) (fun x => sgn (sU k (ho k p x))) (fun x2 => mixT k (↑s) (ho k p x2)) fun x2 => hv k i (ho k p x2)) + ∑ k_1 ∈ range i, hco k p (↑s) k_1 * jr (hn k p) (fun x => sgn (sU k (ho k p x))) (fun x2 => hv k k_1 (ho k p x2)) fun x2 => hv k i (ho k p x2)) / jr (hn k p) (fun x => sgn (sU k (ho k p x))) (fun x2 => hv k i (ho k p x2)) fun x2 => hv k i (ho k p x2)
      rw [hco, sevens fun j => hco k p s j * hgram k p i j]; /-> ⊢ (if ↑s < nq k ∧ i < nref k p then -2 * (hdot k p (↑s) i + ∑ j ∈ range i, hco k p (↑s) j * hgram k p i j) / hgram k p i i else 0) = … -/ simp only [jr, hdot, hgram, hj, s.2, hi, and_self, if_true, mul_comm (sgn _), mul_right_comm _ (sgn _), mul_assoc]
    --> ⊢ ∑ l ∈ range (nn k), f (fun s x => mixT k s) (par l (vU k)) l = jr (nn k) (wj k (depth k)) (mix (Numerics.swap k) (wT k (π s))) (mix (Numerics.swap k) (wT k (π t)))
    · symm; rw [jr, ← jr_perm p3]; refine sum_congr rfl fun l hl => ?_
      --> l : ℕ;  hl : l ∈ range (nn k)
      --> ⊢ wj k (depth k) (perm k l) * mix (Numerics.swap k) (wT k (π s)) (perm k l) * mix (Numerics.swap k) (wT k (π t)) (perm k l) = …
      rw [mem_range] at hl; simp only [e1 _ l hl, f, p4 l hl]; /-> hl : l < nn k  ⊢ wj k (depth k) (perm k l) * (((-1) ^ par l (vU k)) ^ ↑s.2 * mixT k (↑s.1) l) * (((-1) ^ par l (vU k)) ^ ↑t.2 * mixT k (↑t.1) l) = ((-1) ^ par l (vU k)) ^ ↑s.2 * ((-1) ^ par l (vU k)) ^ ↑t.2 * (wj k (depth k) (perm k l) * mixT k (↑s.1) l * mixT k (↑t.1) l) -/ ring
  have e3 : BB k = Bten w H' fun s => (tw k s.1, s.2) := by
    rw [BB, Bev_eq]; ext; under ⟨s, i⟩
    --> x✝⁵ x✝⁴ x✝³ x✝² : tU k;  x✝¹ : tQ k × Fin 2;  s : tQ k;  i : Fin 2;  x✝ : (s, i) ∈ univ  ⊢ (long)
    have e (s : tQ k) (l : tU k) : HH k s l = rowsc k s * H s (pU k l) l := if_pos ⟨s.2, l.2⟩
    have := r0 s s.2; have := r0 _ (tw k s).2
    --> this✝ : 0 < rowsc k ↑s;  this : 0 < rowsc k ↑(tw k s)  ⊢ (long)
    simp only [e, wQ, wr, if_pos s.2, w, H', π, apply_ite (wtr k), wtr_mir hk (m _ (t1 s s.2)).1, ite_self] at this ⊢; /-> this : 0 < rowsc k (tau k ↑s)  ⊢ (long) -/ field_simp
  have e4 s t : jd (fun l : tU k => wj k (depth k) l) (wT k s ·) (wT k t ·) = (wrd k (depth k)).E s t := by rw [Lay.E, jr, sum_range]; /-> ⊢ … = ∑ i, (wrd k (depth k)).j ↑i * (wrd k (depth k)).H s ↑i * (wrd k (depth k)).H t ↑i -/ rfl
  refine ⟨z0, .trans ?_ ((wrd k (depth k)).trace Lx Ly _ (fun s (l : tU k) => wT k s l) _ (fun s => ⟨_, (wrd_ok h k _ s s.2).1⟩) (fun _ => rfl) (e4 · ·))⟩
  --> ⊢ ZB Lx Ly (BB k) (jU k) = ZB Lx Ly (Bten (fun s => (∑ p ∈ range 3, (wrd k (depth k)).w (↑s) p p) * netsc k) (fun x l => wT k ↑x ↑l) fun s => ⟨(wrd k (depth k)).τ ↑s, ⋯⟩) fun l => wj k (depth k) ↑l
  refine .trans ?_ (congrArg (ZB Lx Ly · _) (a₁ := Bten w (fun s l => wT k (π s) l.1) fun s => (tw k s.1, s.2)) ?_)
  --> ⊢ ZB Lx Ly (BB k) (jU k) = ZB Lx Ly (Bten w (fun s l => wT k (π s) ↑l) fun s => (tw k s.1, s.2)) fun l => wj k (depth k) ↑l
  · simp only [e3, ZB_eq, e2, e4]
  --> ⊢ (Bten w (fun s l => wT k (π s) ↑l) fun s => (tw k s.1, s.2)) = Bten … (fun x l => wT k ↑x ↑l) …
  ext u d l r
  --> u d l r : tU k
  --> ⊢ Bten w (fun s l => wT k (π s) ↑l) (fun s => (tw k s.1, s.2)) u d l r = Bten … (fun x l => wT k ↑x ↑l) (fun s => ⟨(wrd k (depth k)).τ ↑s, ⋯⟩) u d l r
  let F t := wtr k t * netsc k * wT k (wtau k (depth k) t) u * wT k (wtau k (depth k) t) d * wT k t l * wT k t r
  refine .trans ?_ (sum_range F)
  --> ⊢ Bten w (fun s l => wT k (π s) ↑l) (fun s => (tw k s.1, s.2)) u d l r = ∑ i ∈ range (wrd k (depth k)).q, F i
  trans ∑ t ∈ range (fq k), (∑ s ∈ range (nq k), ((if spin k s = t then mult k s else 0) + if msp k (spin k s) = t then mult k s else 0) : ℕ) * (F t / 2)
  --> ⊢ … = ∑ t ∈ range (fq k), ↑(∑ s ∈ range (nq k), ((if spin k s = t then mult k s else 0) + if msp k (spin k s) = t then mult k s else 0)) * (F t / 2)
  · push_cast [sum_mul]; rw [sum_comm, sum_range, Bten, Fintype.sum_prod_type]; under s
    --> s : tQ k;  x✝ : s ∈ univ
    --> ⊢ ∑ y, w (s, y) * wT k (π (tw k (s, y).1, (s, y).2)) ↑u * wT k (π (tw k (s, y).1, (s, y).2)) ↑d * wT k (π (s, y)) ↑l * wT k (π (s, y)) ↑r = ∑ x ∈ range (fq k), ((if spin k ↑s = x then ↑(mult k ↑s) else 0) + if msp k (spin k ↑s) = x then ↑(mult k ↑s) else 0) * (F x / 2)
    simp [add_mul, sum_add_distrib, t1, t2, ← t3, ← t4, w, π, F]; ring
  --> ⊢ ∑ t ∈ range (fq k), ↑(∑ s ∈ range (nq k), ((if spin k s = t then mult k s else 0) + if msp k (spin k s) = t then mult k s else 0)) * (F t / 2) = …
  · refine sum_congr rfl fun t ht => ?_
    --> t : ℕ;  ht : t ∈ range (wrd k (depth k)).q
    --> ⊢ ↑(∑ s ∈ range (nq k), ((if spin k s = t then mult k s else 0) + if msp k (spin k s) = t then mult k s else 0)) * (F t / 2) = F t
    obtain c | c := (m t (mem_range.1 ht)).2
    --> c : void k (depth k) t = 1
    · simp [F, wtr, ww_void c]
    --> c : ∑ s ∈ range (nq k), ((if spin k s = t then mult k s else 0) + if msp k (spin k s) = t then mult k s else 0) = 2
    · rw [c]; /-> ⊢ ↑2 * (F t / 2) = F t -/ ring

theorem word_spec [NeZero Lz] : ∃ S ψ ξ, Sym S ∧ (∀ k < 11, ((wrd k (depth k)).op Lx Ly).trace = nets S (jP Lx Ly) ψ ξ k) ∧
    trp S (jP Lx Ly) Lz = zs ^ (Lz * (Ly * Lx)) * ∑ s : Fin Lz × Pl Lx Ly → Fin 3, ∏ v, J3 (s v) *
      (M0 (s v) (s (v + (0, 0, 1))) * M0 (s v) (s (v + (0, 1, 0))) * M0 (s v) (s (v + (1, 0, 0)))) := by
  obtain ⟨S, e, sS, t⟩ := Lay.three Lx Ly Lz zs _ _ (RR_gram 0) (RR_gram 4)
  --> S : (Pl Lx Ly → Fin 3) → (Pl Lx Ly → Fin 3) → ℝ
  --> e : Lay.op Lx Ly { q := 3, n := 3, w := fun s p p' => zs * J3 s * (RR 0 s p * RR 0 s p'), H := RR 4, τ := fun s => s, j := J3 } = of S
  --> sS : Sym S
  --> t : trp S (jP Lx Ly) Lz = zs ^ (Lz * (Ly * Lx)) * ∑ s, ∏ v, J3 ↑(s v) * (M0 (s v) (s (v + (0, 0, 1))) * M0 (s v) (s (v + (0, 1, 0))) * M0 (s v) (s (v + (1, 0, 0))))
  choose ψ p using fun t => (lyr t).op_peps Lx Ly (pw (t / 2))
  --> ψ : ℕ → (Pl Lx Ly → Fin 3) → ℝ
  --> p : ∀ (t : ℕ), Lay.op Lx Ly ((lyr t).set fun s p p' => pw (t / 2) s p * if p' = 0 then 1 else 0) = vecMulVec (ψ t) (Pi.single 0 1)
  refine ⟨S, ψ 0, ψ 2, sS, fun k hk => ?_, t⟩
  --> k : ℕ;  hk : k < 11  ⊢ (Lay.op Lx Ly (wrd k (depth k))).trace = nets S (jP Lx Ly) (ψ 0) (ψ 2) k
  have b t (ht : t < 6) : (lyr t).op Lx Ly = baseOp S (ψ 0) (ψ 2) 0 t := by
    have p0 t (h : t < 4 ∧ t % 2 = 0) : (lyr t).op Lx Ly = vecMulVec (ψ t) (Pi.single 0 1) := by
      rw [← p]; apply congrArg; /-> ⊢ lyr t = (lyr t).set fun s p p' => pw (t / 2) s p * if p' = 0 then 1 else 0 -/ ext <;> simp only [lw, eye, h, if_true, Nat.cast_ite, Nat.cast_one, Nat.cast_zero]
    have p1 t (h : t < 4 ∧ t % 2 = 0) : (lyr (t + 1)).op Lx Ly = vecMulVec (Pi.single 0 1) (ψ t) := by
      have (a : Lay) : (a.op Lx Ly)ᵀ = (a.set fun s p r => a.w s r p).op Lx Ly := rfl
      rw [← transpose_vecMulVec, ← p0 t h, this]; apply congrArg
      --> ⊢ lyr (t + 1) = (lyr t).set fun s p r => (lyr t).w s r p
      ext <;> simp only [lq, ln, lw, lH, ltau, lsg, h, if_true, if_false, show t + 1 < 4 ∧ (t + 1) % 2 ≠ 0 ∧ (t + 1) / 2 = t / 2 by omega]
    have p4 t (ht : ¬t < 4) : lyr t = ⟨3, 3, fun s p p' => zs * J3 s * (RR 0 s p * RR 0 s p'), RR t, fun s => s, J3⟩ := by
      ext <;> simp only [lq, ln, lw, lH, ltau, lsg, if_neg ht, sg3_eq]
    interval_cases t
    --> ht : 0 < 6  ⊢ Lay.op Lx Ly (lyr 0) = baseOp S (ψ 0) (ψ 2) 0 0
    iterate 2 (exact p0 _ (by decide); exact p1 _ (by decide))
    --> ht : 4 < 6  ⊢ Lay.op Lx Ly (lyr 4) = baseOp S (ψ 0) (ψ 2) 0 4
    all_goals refine .trans ?_ e; rw [p4 _ (by decide)]
    --> ht : 5 < 6
    --> ⊢ Lay.op Lx Ly { q := 3, n := 3, w := fun s p p' => zs * J3 s * (RR 0 s p * RR 0 s p'), H := RR 5, τ := fun s => s, j := J3 } = Lay.op Lx Ly { q := 3, n := 3, w := fun s p p' => zs * J3 s * (RR 0 s p * RR 0 s p'), H := RR 4, τ := fun s => s, j := J3 }
    simp only [Lay.op, Lay.Z, Lay.E, RR_gram]
  have c i : (wrd k i).op Lx Ly = (((List.range i).map (letter k)).map fun t => baseOp S (ψ 0) (ψ 2) 0 (t % 6) * if t < 6 then 1 else diagonal (jP Lx Ly)).prod := by
    induction i with
    --> ⊢ Lay.op Lx Ly (wrd k 0) = (List.map … (List.map (letter k) (List.range 0))).prod
    | zero => rw [wrd_zero, Lay.op_one]; /-> ⊢ 1 = (List.map (fun t => baseOp S (ψ 0) (ψ 2) 0 (t % 6) * if t < 6 then 1 else diagonal (jP Lx Ly)) (List.map (letter k) (List.range 0))).prod -/ rfl
    | succ i ih =>
      --> ih : Lay.op Lx Ly (wrd k i) = (List.map (fun t => baseOp S (ψ 0) (ψ 2) 0 (t % 6) * if t < 6 then 1 else diagonal (jP Lx Ly)) (List.map (letter k) (List.range i))).prod
      --> ⊢ Lay.op Lx Ly (wrd k (i + 1)) = (List.map … (List.map (letter k) (List.range (i + 1)))).prod
      rw [wrd_succ, Lay.op_mul _ _ _ (lyrJ_ok h _), ih, List.map_map, List.map_map, List.prod_range_succ]; congr 1
      --> ⊢ Lay.op Lx Ly (lyrJ (letter k i)) = (… ∘ letter k) i
      rw [Function.comp, ← b _ (by omega), lyrJ]; split_ifs
      --> h✝ : letter k i < 6
      --> ⊢ Lay.op Lx Ly ((lyr (letter k i % 6)).set fun s p r => lw (letter k i % 6) s p r * 1) = Lay.op Lx Ly (lyr (letter k i % 6)) * 1
      · simp only [mul_one]
      --> h✝ : ¬letter k i < 6
      --> ⊢ Lay.op Lx Ly ((lyr (letter k i % 6)).set fun s p r => lw (letter k i % 6) s p r * sgn (sg3 r)) = Lay.op Lx Ly (lyr (letter k i % 6)) * diagonal (jP Lx Ly)
      · simp only [sg3_eq]; /-> ⊢ Lay.op Lx Ly ((lyr (letter k i % 6)).set fun s p r => lw (letter k i % 6) s p r * J3 r) = … -/ apply Lay.op_J
  rw [c, ← nets_eq sS _ _ _ 0 k hk, (by decide : ∀ k < 11, (List.range (depth k)).map (letter k) = wordOf k) k hk]
end DS

end
end

section -- D.Auto

/-! The tables of the weighted automaton give the gap of the row transfer matrix. -/
noncomputable section
namespace DS
open Finset Numerics
set_option maxHeartbeats 1000000
variable {k : ℕ}

def ecode {m} (e : Edge (Fin m)) : ℕ := e.1 * 8 + e.2.1 * 4 + e.2.2.1 * 2 + e.2.2.2
lemma ecode_eq {m} (e : Edge (Fin m)) : ecode e < m * 8 ∧ ecode e / 8 = e.1 ∧ ecode e / 4 % 2 = e.2.1 ∧ ecode e / 2 % 2 = e.2.2.1 ∧ ecode e % 2 = e.2.2.2 := by
  unfold ecode; /-> ⊢ ↑e.1 * 8 + ↑e.2.1 * 4 + ↑e.2.2.1 * 2 + ↑e.2.2.2 < m * 8 ∧ (↑e.1 * 8 + ↑e.2.1 * 4 + ↑e.2.2.1 * 2 + ↑e.2.2.2) / 8 = ↑e.1 ∧ (↑e.1 * 8 + ↑e.2.1 * 4 + ↑e.2.2.1 * 2 + ↑e.2.2.2) / 4 % 2 = ↑e.2.1 ∧ (↑e.1 * 8 + ↑e.2.1 * 4 + ↑e.2.2.1 * 2 + ↑e.2.2.2) / 2 % 2 = ↑e.2.2.1 ∧ (↑e.1 * 8 + ↑e.2.1 * 4 + ↑e.2.2.1 * 2 + ↑e.2.2.2) % 2 = ↑e.2.2.2 -/ omega
def pushes (k : ℕ) : (n : ℕ) → (Fin n → Fin 2) → ℕ
  | 0, _ => 0
  | n + 1, p => apush k (pushes k n (Fin.tail p)) (p 0)

lemma dp_spec {i} {nx : Edge (Fin (aS k)) → Fin (aS k)} {side : Edge (Fin (aS k)) → Fin 2} (m0 : 0 < aM k) (s0 : 0 < aS k)
    (hp : ∀ m < aM k, ∀ b < 2, apush k m b < aM k ∧ (m + b = 0 ∨ apush k m b ≠ 0)) (hn : ∀ e, ∃ j < adeg k (nx e), asrc k (nx e) j = ecode e)
    (hs : ∀ e, abit i (ecode e) = side e) :
    Yes (DP nx side (fun e => aw k i (ecode e) / 4194304) (fun s => afin k i s / 4194304) ⟨0, s0⟩ Lx (om k)) (dpok k i) := by
  unfold dpok; peel; intro h
  --> ue : ℕ → ℕ → ℕ;  U : ℕ → ℕ → ℕ → ℕ;  U_q : U = fun t m s => dpok.uV k i ue t (alast k m) s
  --> h : (if 1073741824 ≤ U 0 0 0 ∧ (∀ t < Lx, ∀ m < aM k, ∀ b < 2, ∀ s < aS k, (∑ i_1 ∈ range (adeg k s), if b = abit i (asrc k s i_1) then aw k i (asrc k s i_1) * U t m (asrc k s i_1 / 8) else 0) ≤ U (t + 1) (apush k m b) s * 4194304) ∧ ∀ m < aM k, m = 0 ∨ ∑ s ∈ range (aS k), ↑(afin k i s) / 4194304 * (↑(U Lx m s) / 1073741824) ≤ om k then 1 else 0) = 1
  --> ⊢ DP nx side (fun e => ↑(aw k i (ecode e)) / 4194304) (fun s => ↑(afin k i ↑s) / 4194304) ⟨0, s0⟩ Lx (om k)
  obtain ⟨h0, h1, h2⟩ := yes h
  --> h0 : 1073741824 ≤ U 0 0 0
  --> h1 : ∀ t < Lx, ∀ m < aM k, ∀ b < 2, ∀ s < aS k, (∑ i_1 ∈ range (adeg k s), if b = abit i (asrc k s i_1) then aw k i (asrc k s i_1) * U t m (asrc k s i_1 / 8) else 0) ≤ U (t + 1) (apush k m b) s * 4194304
  --> h2 : ∀ m < aM k, m = 0 ∨ ∑ s ∈ range (aS k), ↑(afin k i s) / 4194304 * (↑(U Lx m s) / 1073741824) ≤ om k
  clear h U_q
  have q n p : pushes k n p < aM k ∧ (pushes k n p = 0 → p = 0) := by
    induction n with
    --> p : Fin 0 → Fin 2  ⊢ pushes k 0 p < aM k ∧ (pushes k 0 p = 0 → p = 0)
    | zero => exact ⟨m0, fun _ => Subsingleton.elim ..⟩
    | succ n ih =>
      --> ih : ∀ (p : Fin n → Fin 2), pushes k n p < aM k ∧ (pushes k n p = 0 → p = 0);  p : Fin (n + 1) → Fin 2
      --> ⊢ pushes k (n + 1) p < aM k ∧ (pushes k (n + 1) p = 0 → p = 0)
      have := hp _ (ih (Fin.tail p)).1 _ (p 0).2
      --> this : apush k (pushes k n (Fin.tail p)) ↑(p 0) < aM k ∧ (pushes k n (Fin.tail p) + ↑(p 0) = 0 ∨ apush k (pushes k n (Fin.tail p)) ↑(p 0) ≠ 0)
      rw [pushes]; /-> ⊢ apush k (pushes k n (Fin.tail p)) ↑(p 0) < aM k ∧ (apush k (pushes k n (Fin.tail p)) ↑(p 0) = 0 → p = 0) -/ exact ⟨this.1, fun h => funext (Fin.cases (show p 0 = 0 by omega) (congrFun ((ih (Fin.tail p)).2 (by omega))))⟩
  refine ⟨fun _ => by pos, fun _ => by pos, fun n p s => U n (pushes k n p) s / 1073741824, fun _ _ _ => by pos,
    fun _ => (one_le_div (by simp)).2 (mod_cast h0), fun n l p s => ?_, fun p l => ?_⟩
  --> n : ℕ;  l : n < Lx;  p : Fin (n + 1) → Fin 2;  s : Fin (aS k)
  --> ⊢ ∑ e with nx e = s, … e * ((if p 0 = side e then 1 else 0) * (fun n p s => ↑(U n (pushes k n p) ↑s) / 1073741824) n (Fin.tail p) e.1) ≤ (fun n p s => ↑(U n (pushes k n p) ↑s) / 1073741824) (n + 1) p s
  · choose f f1 f2 using hn
    --> f : Edge (Fin (aS k)) → ℕ;  f1 : ∀ (e : Edge (Fin (aS k))), f e < adeg k ↑(nx e)
    --> f2 : ∀ (e : Edge (Fin (aS k))), asrc k (↑(nx e)) (f e) = ecode e
    have := le_trans (sum_le_sum_of_subset (s := image f {e | nx e = s}) (by simp +contextual [image_subset_iff, eq_comm (b := s), f1])) (h1 n l _ (q n (Fin.tail p)).1 _ (p 0).2 s s.2)
    --> this : (∑ x ∈ image f {e | nx e = s}, if ↑(p 0) = abit i (asrc k (↑s) x) then aw k i (asrc k (↑s) x) * U n (pushes k n (Fin.tail p)) (asrc k (↑s) x / 8) else 0) ≤ U (n + 1) (apush k (pushes k n (Fin.tail p)) ↑(p 0)) ↑s * 4194304
    rw [sum_image fun a ha b hb e => by
      --> a : Edge (Fin (aS k));  ha : a ∈ ↑{e | nx e = s};  b : Edge (Fin (aS k));  hb : b ∈ ↑{e | nx e = s}
      --> e : f a = f b  ⊢ a = b
      simp at ha hb; have := f2 a; rw [ha, ← hb, e, f2] at this; unfold ecode at this; ext <;> omega] at this
    --> this : (∑ x with nx x = s, if ↑(p 0) = abit i (asrc k (↑s) (f x)) then aw k i (asrc k (↑s) (f x)) * U n (pushes k n (Fin.tail p)) (asrc k (↑s) (f x) / 8) else 0) ≤ …
    dsimp only; grw [pushes, ← mul_div_cancel_right₀ (U (n + 1) _ s : ℝ) (b := (4194304 : ℕ)) (by simp), ← Nat.cast_mul, ← this]
    --> ⊢ ∑ e with nx e = s, ↑(aw k i (ecode e)) / 4194304 * ((if p 0 = side e then 1 else 0) * (↑(U n (pushes k n (Fin.tail p)) ↑e.1) / 1073741824)) ≤ ↑(∑ x with nx x = s, if ↑(p 0) = abit i (asrc k (↑s) (f x)) then aw k i (asrc k (↑s) (f x)) * U n (pushes k n (Fin.tail p)) (asrc k (↑s) (f x) / 8) else 0) / ↑4194304 / 1073741824
    simp only [Nat.cast_sum, sum_div]; refine sum_le_sum fun e he => ?_
    --> e : Edge (Fin (aS k));  he : e ∈ {e | nx e = s}
    --> ⊢ … ≤ ↑(if ↑(p 0) = abit i (asrc k (↑s) (f e)) then aw k i (asrc k (↑s) (f e)) * U n (pushes k n (Fin.tail p)) (asrc k (↑s) (f e) / 8) else 0) / ↑4194304 / 1073741824
    simp only [← (mem_filter.1 he).2, f2, hs, ecode_eq, Fin.val_inj]; /-> ⊢ … ≤ ↑(if p 0 = side e then aw k i (ecode e) * U n (pushes k n (Fin.tail p)) ↑e.1 else 0) / ↑4194304 / 1073741824 -/ split_ifs <;> push_cast <;> linarith only
  --> p : Fin Lx → Fin 2;  l : p ≠ 0
  --> ⊢ ∑ s, (fun s => ↑(afin k i ↑s) / 4194304) s * (fun n p s => ↑(U n (pushes k n p) ↑s) / 1073741824) Lx p s ≤ om k
  · simpa only [sum_range] using (h2 _ (q Lx p).1).resolve_left (mt (q Lx p).2 l)

theorem row_gap (h : Facts) (hk : k < 11) [Ok k] [NeZero Lx] {A} (g : GapOk k A) :
    Gap (mpo Lx (BB k) (jU k)) (fun _ => oU k) (om k + cl k 11) (cl k 12) := by
  obtain ⟨d, a, -⟩ := h.2.2.2.2.2.2
  --> d : ∀ k < 22, dpok (k / 2) (k % 2) = 1
  obtain ⟨m0, s0, c0, γ0, ω0, hγ, hp, hs, he⟩ := a k hk
  --> m0 : 0 < aM k;  s0 : 0 < aS k;  c0 : acl k 0 = 0;  γ0 : 0 < agam k;  ω0 : 0 ≤ om k
  --> hγ : ∀ m < Lx, ↑Lx ≤ agam k ^ m * ↑(Lx - m)
  --> hp : ∀ m < aM k, ∀ b < 2, apush k m b < aM k ∧ (m + b = 0 ∨ apush k m b ≠ 0)
  --> hs : ∀ s < aS k, acl k s < nG k ∧ eye (acl k s) 0 ≤ ↑(afin k 0 s) / 4194304 * (↑(afin k 1 s) / 4194304)
  --> he : ∀ e < aS k * 8, anx k e < aS k ∧ aslot k e < adeg k (anx k e) ∧ asrc k (anx k e) (aslot k e) = e ∧ acl k (anx k e) = cnx k (acl k (e / 8)) (e / 4 % 2 + e / 2 % 2) * (e % 2) ∧ (agam k ^ (e % 2)) ^ 2 * bb k (acl k (e / 8)) (e / 4 % 2 + e / 2 % 2) (e % 2) ≤ ↑(aw k 0 e) / 4194304 * (↑(aw k 1 e) / 4194304)
  obtain ⟨-, f, G, G0, hG⟩ := g
  --> f : FrobCert (BB k) (jU k) (oU k) Lx (cl k 11) (cl k 12);  G : ℕ → tU k → tU k → ℝ
  --> G0 : G 0 = vacP (oU k)
  --> hG : ∀ c < nG k, Psd (G c) ∧ G c (oU k) (oU k) = eye c 0 ∧ ∀ (p q r : Fin 2) (γ b : ℝ), (γ ^ ↑r) ^ 2 * bb k c (↑p + ↑q) ↑r ≤ b → Loc (BB k) (jU k) (oU k) (G c) (G (cnx k c (↑p + ↑q) * ↑r)) p q r γ b
  replace he (e : Edge (Fin (aS k))) := he _ (ecode_eq e).1
  replace hG (s : Fin (aS k)) := hG _ (hs s s.2).1
  --> hG : ∀ (s : Fin (aS k)), Psd (G (acl k ↑s)) ∧ G (acl k ↑s) (oU k) (oU k) = eye (acl k ↑s) 0 ∧ ∀ (p q r : Fin 2) (γ b : ℝ), (γ ^ ↑r) ^ 2 * bb k (acl k ↑s) (↑p + ↑q) ↑r ≤ b → Loc (BB k) (jU k) (oU k) (G (acl k ↑s)) (G (cnx k (acl k ↑s) (↑p + ↑q) * ↑r)) p q r γ b
  simp only [ecode_eq] at he
  --> he : ∀ (e : Edge (Fin (aS k))), anx k (ecode e) < aS k ∧ aslot k (ecode e) < adeg k (anx k (ecode e)) ∧ asrc k (anx k (ecode e)) (aslot k (ecode e)) = ecode e ∧ acl k (anx k (ecode e)) = cnx k (acl k ↑e.1) (↑e.2.1 + ↑e.2.2.1) * ↑e.2.2.2 ∧ (agam k ^ ↑e.2.2.2) ^ 2 * bb k (acl k ↑e.1) (↑e.2.1 + ↑e.2.2.1) ↑e.2.2.2 ≤ ↑(aw k 0 (ecode e)) / 4194304 * (↑(aw k 1 (ecode e)) / 4194304)
  have p i (hi : i < 2) {side} hs := @dp_spec k i (fun e => ⟨_, (he e).1⟩) side m0 s0 hp (fun e => ⟨_, (he e).2.1, (he e).2.2.1⟩) hs
    (by convert d (k * 2 + i) (by omega) <;> omega)
  --> p : ∀ i < 2, ∀ {side : Edge (Fin (aS k)) → Fin 2}, (∀ (e : Edge (Fin (aS k))), abit i (ecode e) = ↑(side e)) → DP (fun e => ⟨anx k (ecode e), ⋯⟩) side (fun e => ↑(aw k i (ecode e)) / 4194304) (fun s => ↑(afin k i ↑s) / 4194304) ⟨0, s0⟩ Lx (om k)
  refine mpo_gap BB_D4 jU_o ⟨_, _, fun s => G (acl k s), _, _, _, _, _, p 0 two_pos fun e => (ecode_eq e).2.2.1, p 1 one_lt_two fun e => (ecode_eq e).2.2.2.1,
    by simp only [c0, G0], fun s => ⟨(hG s).1, (hG s).2.1.trans_le (hs s s.2).2⟩, fun e => ?_⟩ f γ0 ω0 hγ
  --> e : Edge (Fin (aS k))
  --> ⊢ Loc (BB k) (jU k) (oU k) ((fun s => G (acl k ↑s)) e.1) ((fun s => G (acl k ↑s)) ⟨anx k (ecode e), ⋯⟩) e.2.1 e.2.2.1 e.2.2.2 (agam k) (↑(aw k 0 (ecode e)) / 4194304 * (↑(aw k 1 (ecode e)) / 4194304))
  simp only [(he e).2.2.2.1]; /-> ⊢ Loc (BB k) (jU k) (oU k) (G (acl k ↑e.1)) (G (cnx k (acl k ↑e.1) (↑e.2.1 + ↑e.2.2.1) * ↑e.2.2.2)) e.2.1 e.2.2.1 e.2.2.2 (agam k) … -/ exact (hG e.1).2.2 _ _ _ _ _ (he e).2.2.2.2
end DS

end
end

section -- D.Glauber

/-! Decay of correlations, by disagreement percolation for a seven-colour Glauber scan. -/
noncomputable section
namespace DS
open Finset Problem Classical
set_option maxHeartbeats 400000

def nb (k : Fin 7) : Site := fun i => if k.1 = 4 + i then 1 else if k.1 + i = 2 then -1 else 0
def col (v : Site) : ℤ := v 0 + 2 * v 1 + 3 * v 2
abbrev Pt := Site × ℤ
def DD (k m : Fin 7) : Pt := (nb m - nb k, -((m + 6 - k) % 7 + 1 : ℕ))
lemma col_nb (v : Site) (k m) : col (v + (nb m - nb k)) = col v + m - k := by
  have h : ∀ k, col (nb k) = k - 3 := by decide
  have := h k; have := h m; simp only [col, Pi.add_apply, Pi.sub_apply] at *; /-> h : ∀ (k : Fin 7), nb k 0 + 2 * nb k 1 + 3 * nb k 2 = ↑↑k - 3;  this✝ : nb k 0 + 2 * nb k 1 + 3 * nb k 2 = ↑↑k - 3;  this : nb m 0 + 2 * nb m 1 + 3 * nb m 2 = ↑↑m - 3  ⊢ v 0 + (nb m 0 - nb k 0) + 2 * (v 1 + (nb m 1 - nb k 1)) + 3 * (v 2 + (nb m 2 - nb k 2)) = v 0 + 2 * v 1 + 3 * v 2 + ↑↑m - ↑↑k -/ omega

def Ex (K : Finset Pt) (F : Finset Pt → ℝ) : ℝ := (∑ ω ∈ K.powerset, F ω) / 2 ^ #K
def Pr (K : Finset Pt) (F : Finset Pt → Prop) : ℝ := Ex K fun ω => if F ω then 1 else 0
variable {K : Finset Pt}
lemma Ex_const (c) : Ex K (fun _ => c) = c := by simp [Ex]
lemma Ex_sum {α : Type} (s : Finset α) (F : α → Finset Pt → ℝ) : Ex K (fun ω => ∑ a ∈ s, F a ω) = ∑ a ∈ s, Ex K (F a) := by
  sums [Ex, sum_div]
lemma Ex_mono {F G} (h : ∀ ω ⊆ K, F ω ≤ G ω) : Ex K F ≤ Ex K G := by
  unfold Ex; gcongr with ω hω; /-> ω : Finset Pt;  hω : ω ∈ K.powerset  ⊢ F ω ≤ G ω -/ exact h ω (mem_powerset.1 hω)
lemma Ex_half {p} (hp : p ∈ K) (F : Prop → Finset Pt → ℝ) (h : ∀ b ω, F b (insert p ω) = F b ω) :
    Ex K (fun ω => F (p ∈ ω) ω) = Ex K fun ω => (F True ω + F False ω) / 2 := by
  unfold Ex; congr 1
  --> ⊢ ∑ ω ∈ K.powerset, (fun ω => F (p ∈ ω) ω) ω = ∑ ω ∈ K.powerset, (fun ω => (F True ω + F False ω) / 2) ω
  rw [← insert_erase hp]; simp only [sum_powerset_insert (notMem_erase p K), ← sum_add_distrib, h]
  --> ⊢ ∑ x ∈ (K.erase p).powerset, (F (p ∈ x) x + F (p ∈ insert p x) x) = ∑ x ∈ (K.erase p).powerset, ((F True x + F False x) / 2 + (F True x + F False x) / 2)
  refine sum_congr rfl fun ω hω => ?_
  --> ω : Finset Pt;  hω : ω ∈ (K.erase p).powerset
  --> ⊢ F (p ∈ ω) ω + F (p ∈ insert p ω) ω = (F True ω + F False ω) / 2 + (F True ω + F False ω) / 2
  simp [notMem_of_mem_powerset_of_notMem hω (notMem_erase p K), add_comm]
lemma Pr_union {α : Type} (s : Finset α) {F} (G : α → Finset Pt → Prop) (h : ∀ ω ⊆ K, F ω → ∃ a ∈ s, G a ω) :
    Pr K F ≤ ∑ a ∈ s, Pr K (G a) := by
  unfold Pr; rw [← Ex_sum]; refine Ex_mono fun ω hω => ?_
  --> ω : Finset Pt;  hω : ω ⊆ K  ⊢ (if F ω then 1 else 0) ≤ ∑ a ∈ s, if G a ω then 1 else 0
  split_ifs with k
  --> k : F ω  ⊢ 1 ≤ ∑ a ∈ s, if G a ω then 1 else 0
  · simpa [filter_nonempty_iff] using h ω hω k
  --> k : ¬F ω  ⊢ 0 ≤ ∑ a ∈ s, if G a ω then 1 else 0
  · pos
lemma Pr_mono {F G : Finset Pt → Prop} (h : ∀ ω, F ω → G ω) : Pr K F ≤ Pr K G := by
  simpa using Pr_union (K := K) {()} (fun _ => G) fun ω _ k => ⟨(), by simp, h ω k⟩
lemma Pr_half {p} (hp : p ∈ K) (b : Prop) {F : Finset Pt → Prop} (h : ∀ ω, F (insert p ω) ↔ F ω) :
    Pr K (fun ω => (p ∈ ω ↔ b) ∧ F ω) = Pr K F / 2 := by
  convert Ex_half hp (fun a ω => if (a ↔ b) ∧ F ω then 1 else 0) (by simp [h]) using 1
  --> ⊢ (Pr K fun ω => (p ∈ ω ↔ b) ∧ F ω) = Ex K fun ω => if (p ∈ ω ↔ b) ∧ F ω then 1 else 0
  · unfold Pr; /-> ⊢ (Ex K fun ω => if (fun ω => (p ∈ ω ↔ b) ∧ F ω) ω then 1 else 0) = … -/ congr!
  --> ⊢ Pr K F / 2 = Ex K fun ω => ((if (True ↔ b) ∧ F ω then 1 else 0) + if (False ↔ b) ∧ F ω then 1 else 0) / 2
  · by_cases hb : b <;> simp only [hb, Pr, Ex, ← sum_div] <;> simp <;> ring
lemma Pr_empty (b : Pt) (S : Finset Pt) {F : Finset Pt → Prop} (h : ∀ p ∈ S, b + p ∈ K ∧ ∀ ω, F (insert (b + p) ω) ↔ F ω) :
    Pr K (fun ω => (∀ p ∈ S, b + p ∉ ω) ∧ F ω) = Pr K F / 2 ^ #S := by
  induction S using Finset.induction with
  --> h : ∀ p ∈ ∅, b + p ∈ K ∧ ∀ (ω : Finset Pt), F (insert (b + p) ω) ↔ F ω
  --> ⊢ (Pr K fun ω => (∀ p ∈ ∅, b + p ∉ ω) ∧ F ω) = Pr K F / 2 ^ #∅
  | empty => simp
  | insert p S hp ih =>
    --> p : Pt;  hp : p ∉ S
    --> ih : (∀ p ∈ S, b + p ∈ K ∧ ∀ (ω : Finset Pt), F (insert (b + p) ω) ↔ F ω) → (Pr K fun ω => (∀ p ∈ S, b + p ∉ ω) ∧ F ω) = Pr K F / 2 ^ #S
    --> h : ∀ p_1 ∈ insert p S, b + p_1 ∈ K ∧ ∀ (ω : Finset Pt), F (insert (b + p_1) ω) ↔ F ω
    --> ⊢ (Pr K fun ω => (∀ p_1 ∈ insert p S, b + p_1 ∉ ω) ∧ F ω) = Pr K F / 2 ^ #(insert p S)
    rw [forall_mem_insert] at h
    --> h : (b + p ∈ K ∧ ∀ (ω : Finset Pt), F (insert (b + p) ω) ↔ F ω) ∧ ∀ x ∈ S, b + x ∈ K ∧ ∀ (ω : Finset Pt), F (insert (b + x) ω) ↔ F ω
    rw [card_insert_of_notMem hp, pow_succ, ← div_div, ← ih h.2, ← Pr_half h.1.1 False]
    --> ⊢ … = Pr K fun ω => (b + p ∈ ω ↔ False) ∧ (∀ p ∈ S, b + p ∉ ω) ∧ F ω
    · simp only [forall_mem_insert, iff_false, and_assoc]
    --> ⊢ ∀ (ω : Finset Pt), (∀ p_1 ∈ S, b + p_1 ∉ insert (b + p) ω) ∧ F (insert (b + p) ω) ↔ (∀ p ∈ S, b + p ∉ ω) ∧ F ω
    · intro ω; rw [h.1.2]; simp only [mem_insert, add_right_inj]; /-> ω : Finset Pt  ⊢ (∀ p_1 ∈ S, ¬(p_1 = p ∨ b + p_1 ∈ ω)) ∧ F ω ↔ (∀ p ∈ S, b + p ∉ ω) ∧ F ω -/ grind

variable (Λ : Finset Site) (C : Site → Prop)
def forced (σ : Site → Prop) (v : Site) : Prop := ∃ k, C (v - nb k) ∧ ∀ m ≠ k, ¬σ (v + (nb m - nb k))
def upd (A : Finset Site) (c σ : Site → Prop) (u : Site) : Prop := if u ∈ A then c u ∨ forced C σ u else σ u
def cfg (σ : Site → Prop) (ω : Finset Pt) : ℕ → Site → Prop
  | 0 => σ
  | n + 1 => upd C {u ∈ Λ | (col u + (n + 1)) % 7 = 0} (fun u => (u, (n + 1 : ℤ)) ∈ ω) (cfg σ ω n)
def XX (σ : Site → Prop) (ω : Finset Pt) (p : Pt) : Prop := cfg Λ C σ ω p.2.toNat p.1
def Valid (σ : Site → Prop) : Prop := ∀ v ∈ Λ, forced C σ v → σ v
def Gibbs {α : Type} (Ω : Finset α) (val : α → Site → Prop) : Prop := Ω.Nonempty ∧ (∀ σ ∈ Ω, Valid Λ C (val σ)) ∧ ∀ v ∈ Λ, ∀ F : _ → ℝ,
  ∑ σ ∈ Ω, (F (upd C {v} (fun _ => True) (val σ)) + F (upd C {v} (fun _ => False) (val σ))) / 2 = ∑ σ ∈ Ω, F (val σ)
variable {Λ C}

lemma cfg_indep (σ ω) (p : Pt) (n : ℕ) (u) (h : n ≤ p.2) (h' : (u, (n : ℤ)) ≠ p) : cfg Λ C σ (insert p ω) n u = cfg Λ C σ ω n u := by
  induction n generalizing u with
  --> h : ↑0 ≤ p.2;  h' : (u, ↑0) ≠ p  ⊢ cfg Λ C σ (insert p ω) 0 u = cfg Λ C σ ω 0 u
  | zero => rfl
  | succ n ih =>
    --> ih : ∀ (u : Site), ↑n ≤ p.2 → (u, ↑n) ≠ p → cfg Λ C σ (insert p ω) n u = cfg Λ C σ ω n u
    --> h : ↑(n + 1) ≤ p.2;  h' : (u, ↑(n + 1)) ≠ p
    --> ⊢ cfg Λ C σ (insert p ω) (n + 1) u = cfg Λ C σ ω (n + 1) u
    rw [cfg, cfg, funext fun u => ih u (by omega) (by grind)]
    --> ⊢ upd C ({u ∈ Λ | (col u + (↑n + 1)) % 7 = 0}) (fun u => (u, ↑n + 1) ∈ insert p ω) (cfg Λ C σ ω n) u = upd C ({u ∈ Λ | (col u + (↑n + 1)) % 7 = 0}) (fun u => (u, ↑n + 1) ∈ ω) (cfg Λ C σ ω n) u
    push_cast at h'; /-> h' : (u, ↑n + 1) ≠ p -/ simp [upd, h']
lemma XX_indep (σ ω) {p q : Pt} (h0 : 0 ≤ q.2) (h : q.2 ≤ p.2 ∧ q ≠ p) : XX Λ C σ (insert p ω) q = XX Λ C σ ω q :=
  cfg_indep _ _ _ _ _ (by omega) (by simpa [h0] using h.2)
lemma XX_old (σ ω) {v} {n : ℕ} (h : (col v + (n + 1)) % 7 = 0) (hn : 6 ≤ n) (k m) :
    XX Λ C σ ω ((v, (n + 1 : ℤ)) + DD k m) = cfg Λ C σ ω n (v + (nb m - nb k)) := by
  have this u (a i : ℕ) (h : (col u + a) % 7 = 0) (hi : i < 7) : cfg Λ C σ ω a u = cfg Λ C σ ω (a + i) u := by
    induction i with
    --> hi : 0 < 7  ⊢ cfg Λ C σ ω a u = cfg Λ C σ ω (a + 0) u
    | zero => rfl
    --> ih : i < 7 → cfg Λ C σ ω a u = cfg Λ C σ ω (a + i) u;  hi : i + 1 < 7
    --> ⊢ cfg Λ C σ ω a u = cfg Λ C σ ω (a + (i + 1)) u
    | succ i ih => rw [ih (by omega), ← add_assoc, cfg, upd, if_neg]; simp; /-> ⊢ u ∈ Λ → ¬7 ∣ col u + (↑a + ↑i + 1) -/ omega
  simp only [XX, DD, Prod.mk_add_mk]
  --> ⊢ cfg Λ C σ ω (↑n + 1 + -↑((↑m + 6 - ↑k) % 7 + 1)).toNat (v + (nb m - nb k)) = cfg Λ C σ ω n (v + (nb m - nb k))
  rw [this _ _ ((m + 6 - k) % 7) (by rw [col_nb]; omega) (by omega)]; congr 1; /-> ⊢ (↑n + 1 + -↑((↑m + 6 - ↑k) % 7 + 1)).toNat + (↑m + 6 - ↑k) % 7 = n -/ omega

lemma Gibbs.stat {α : Type} {Ω : Finset α} {val} (H : Gibbs Λ C Ω val) {T : ℤ} (n : ℕ) (hn : n ≤ T) (F : _ → ℝ) :
    Ex (Λ ×ˢ Icc 0 T) (fun ω => ∑ σ ∈ Ω, F (cfg Λ C (val σ) ω n)) = ∑ σ ∈ Ω, F (val σ) := by
  induction n generalizing F with
  --> hn : ↑0 ≤ T  ⊢ (Ex (Λ ×ˢ Icc 0 T) fun ω => ∑ σ ∈ Ω, F (cfg Λ C (val σ) ω 0)) = ∑ σ ∈ Ω, F (val σ)
  | zero => simp only [cfg, Ex_const]
  | succ n ih =>
    --> ih : ↑n ≤ T → ∀ (F : (Site → Prop) → ℝ), (Ex (Λ ×ˢ Icc 0 T) fun ω => ∑ σ ∈ Ω, F (cfg Λ C (val σ) ω n)) = ∑ σ ∈ Ω, F (val σ)
    --> hn : ↑(n + 1) ≤ T
    --> ⊢ (Ex (Λ ×ˢ Icc 0 T) fun ω => ∑ σ ∈ Ω, F (cfg Λ C (val σ) ω (n + 1))) = ∑ σ ∈ Ω, F (val σ)
    simp only [cfg]
    --> ⊢ (Ex (Λ ×ˢ Icc 0 T) fun ω => ∑ σ ∈ Ω, F (upd C ({u ∈ Λ | (col u + (↑n + 1)) % 7 = 0}) (fun u => (u, ↑n + 1) ∈ ω) (cfg Λ C (val σ) ω n))) = ∑ σ ∈ Ω, F (val σ)
    have hA u (h : u ∈ ({u ∈ Λ | (col u + (n + 1)) % 7 = 0} : Finset _)) := mem_filter.1 h
    --> hA : ∀ u ∈ {u ∈ Λ | (col u + (↑n + 1)) % 7 = 0}, u ∈ Λ ∧ (col u + (↑n + 1)) % 7 = 0
    generalize ({u ∈ Λ | (col u + (n + 1)) % 7 = 0} : Finset _) = A at hA
    --> A : Finset Site;  hA : ∀ u ∈ A, u ∈ Λ ∧ (col u + (↑n + 1)) % 7 = 0
    --> ⊢ (Ex (Λ ×ˢ Icc 0 T) fun ω => ∑ σ ∈ Ω, F (upd C A (fun u => (u, ↑n + 1) ∈ ω) (cfg Λ C (val σ) ω n))) = ∑ σ ∈ Ω, F (val σ)
    induction A using Finset.induction generalizing F with
    --> hA : ∀ u ∈ ∅, u ∈ Λ ∧ (col u + (↑n + 1)) % 7 = 0
    --> ⊢ (Ex (Λ ×ˢ Icc 0 T) fun ω => ∑ σ ∈ Ω, F (upd C ∅ (fun u => (u, ↑n + 1) ∈ ω) (cfg Λ C (val σ) ω n))) = ∑ σ ∈ Ω, F (val σ)
    | empty => unfold upd; /-> ⊢ (Ex (Λ ×ˢ Icc 0 T) fun ω => ∑ σ ∈ Ω, F fun u => if u ∈ ∅ then (fun u => (u, ↑n + 1) ∈ ω) u ∨ forced C (cfg Λ C (val σ) ω n) u else cfg Λ C (val σ) ω n u) = ∑ σ ∈ Ω, F (val σ) -/ simpa using ih (by omega) F
    | insert v A hv ih =>
      --> v : Site;  hv : v ∉ A
      --> ih : ∀ (F : (Site → Prop) → ℝ), (∀ u ∈ A, u ∈ Λ ∧ (col u + (↑n + 1)) % 7 = 0) → (Ex (Λ ×ˢ Icc 0 T) fun ω => ∑ σ ∈ Ω, F (upd C A (fun u => (u, ↑n + 1) ∈ ω) (cfg Λ C (val σ) ω n))) = ∑ σ ∈ Ω, F (val σ)
      --> hA : ∀ u ∈ insert v A, u ∈ Λ ∧ (col u + (↑n + 1)) % 7 = 0
      --> ⊢ (Ex (Λ ×ˢ Icc 0 T) fun ω => ∑ σ ∈ Ω, F (upd C (insert v A) (fun u => (u, ↑n + 1) ∈ ω) (cfg Λ C (val σ) ω n))) = ∑ σ ∈ Ω, F (val σ)
      rw [forall_mem_insert] at hA
      --> hA : (v ∈ Λ ∧ (col v + (↑n + 1)) % 7 = 0) ∧ ∀ x ∈ A, x ∈ Λ ∧ (col x + (↑n + 1)) % 7 = 0
      have e c σ : upd C (insert v A) c σ = upd C {v} (fun _ => c v) (upd C A c σ) := by
        ext u; by_cases h : u = v
        --> u : Site;  h : u = v  ⊢ upd C (insert v A) c σ u ↔ upd C {v} (fun x => c v) (upd C A c σ) u
        · have this k m (h : m ≠ k) : v + (nb m - nb k) ∉ A := fun h' => by have := (hA.2 _ h').2; rw [col_nb] at this; /-> k m : Fin 7;  h : m ≠ k;  h' : v + (nb m - nb k) ∈ A;  this : (col v + ↑↑m - ↑↑k + (↑n + 1)) % 7 = 0  ⊢ False -/ omega
          simp +contextual [upd, h, forced, this]
        --> u : Site;  h : ¬u = v  ⊢ upd C (insert v A) c σ u ↔ upd C {v} (fun x => c v) (upd C A c σ) u
        · simp [upd, h]
      --> e : ∀ (c σ : Site → Prop), upd C (insert v A) c σ = upd C {v} (fun x => c v) (upd C A c σ)
      simp only [e]
      --> ⊢ (Ex (Λ ×ˢ Icc 0 T) fun ω => ∑ x ∈ Ω, F (upd C {v} (fun x => (v, ↑n + 1) ∈ ω) (upd C A (fun u => (u, ↑n + 1) ∈ ω) (cfg Λ C (val x) ω n)))) = ∑ σ ∈ Ω, F (val σ)
      rw [← H.2.2 v hA.1.1, ← ih (fun σ => (F (upd C {v} (fun _ => True) σ) + F (upd C {v} (fun _ => False) σ)) / 2) hA.2,
        Ex_half (by simp [hA.1.1]; omega) fun b ω => ∑ σ ∈ Ω, F (upd C {v} (fun _ => b) (upd C A (fun u => (u, (n + 1 : ℤ)) ∈ ω) (cfg Λ C (val σ) ω n)))]
      · simp only [← sum_div, sum_add_distrib]
      --> ⊢ ∀ (b : Prop) (ω : Finset Pt), ∑ σ ∈ Ω, F (upd C {v} (fun x => b) (upd C A (fun u => (u, ↑n + 1) ∈ insert (v, ↑n + 1) ω) (cfg Λ C (val σ) (insert (v, ↑n + 1) ω) n))) = ∑ σ ∈ Ω, F (upd C {v} (fun x => b) (upd C A (fun u => (u, ↑n + 1) ∈ ω) (cfg Λ C (val σ) ω n)))
      · intro b ω; under σ; congr 2
        --> b : Prop;  ω : Finset Pt;  σ : α;  x✝ : σ ∈ Ω
        --> ⊢ upd C A … … = upd C A (fun u => (u, ↑n + 1) ∈ ω) (cfg Λ C (val σ) ω n)
        rw [funext (f := cfg Λ C (val σ) _ n) fun u => @cfg_indep Λ C (val σ) ω (v, n + 1) n u (by simp) (by simp)]
        --> ⊢ upd C A … (cfg Λ C (val σ) ω n) = …
        ext u; /-> u : Site  ⊢ upd C A … (cfg Λ C (val σ) ω n) u ↔ upd C A (fun u => (u, ↑n + 1) ∈ ω) (cfg Λ C (val σ) ω n) u -/ by_cases h : u = v <;> simp [upd, h, hv]
lemma Gibbs.valid {α : Type} {Ω : Finset α} {val} (H : Gibbs Λ C Ω val) {T : ℤ} {σ} (hσ : σ ∈ Ω) (n : ℕ) (hn : n ≤ T) (ω)
    (hω : ω ⊆ Λ ×ˢ Icc 0 T) : Valid Λ C (cfg Λ C (val σ) ω n) := by
  have := (H.stat n hn fun σ => (if Valid Λ C σ then 0 else 1 : ℕ)).trans (sum_eq_zero fun σ h => by simp [H.2.1 σ h])
  --> this : (Ex (Λ ×ˢ Icc 0 T) fun ω => ∑ σ ∈ Ω, ↑(if Valid Λ C (cfg Λ C (val σ) ω n) then 0 else 1)) = 0
  rw [Ex, div_eq_zero_iff] at this; norm_cast at this; simp at this; /-> this : ∀ i ⊆ Λ ×ˢ Icc 0 T, ∀ i_1 ∈ Ω, Valid Λ C (cfg Λ C (val i_1) i n) -/ exact this ω hω σ hσ

def co (i : Fin 7) (p : Pt) : ℤ := ![-p.1 2, -p.1 1, -p.1 0, -p.2, p.1 0, p.1 1, p.1 2] i
def mg (i : Fin 7) : ℤ := if i = 3 then 7 else 2
lemma co_add (i p q) : co i (p + q) = co i p + co i q := by fin_cases i <;> simp [co, add_comm]
lemma co_DD : ∀ i k m, co i (DD k m) ≤ mg i := by decide
abbrev Lit := (Pt × Fin 2) × Prop
/-- A certificate: sets of literals, with seven weights each. -/
structure Cert where
  (N : ℕ) (lits : ℕ → Set Lit) (rank : ℕ → ℕ) (W : ℕ → Fin 7 → ℝ) (κ : Fin 7 → ℝ) (R : Fin 7 → ℤ)
variable (G : Cert)
def Cert.box : Finset Site := Fintype.piFinset ![Icc (-G.R 2) (G.R 4), Icc (-G.R 1) (G.R 5), Icc (-G.R 0) (G.R 6)]
def Cert.In (T : ℤ) (p : Pt) : Prop := (col p.1 + p.2) % 7 = 0 ∧ p.2 ≤ T ∧ ∀ i, co i p ≤ G.R i
def Cert.Φ (w : Fin 7 → ℝ) (p : Pt) : ℝ := ∑ i, w i * Real.exp (G.κ i * (co i p + mg i - G.R i - 1 : ℤ))
def Empt (A : Set Lit) (p : Pt) : Prop := ∃ l ∈ A, l.1.1 = p ∧ ¬l.2
def Cert.Edge (r : ℕ) (A : Set Lit) (w : Fin 7 → ℝ) : Prop := ((∃ l ∈ A, (l.1, ¬l.2) ∈ A) ∧ w = 0) ∨
  ∃ c < G.N, ∃ (g : Pt × Fin 2) (S : Finset Pt), (g.1.2 < 0 ∨ g.1.2 = 0 ∧ G.rank c < r) ∧ 0 ∉ S ∧ (∀ p ∈ S, Empt A p) ∧
    (∀ l ∈ G.lits c, (g + l.1, l.2) ∈ A ∧ ∀ p ∈ insert 0 S, (g.1 + l.1.1).2 ≤ p.2 ∧ g.1 + l.1.1 ≠ p) ∧
    ∀ i, G.W c i * Real.exp (G.κ i * co i g.1) / 2 ^ #S ≤ w i
def newLit (k m : Fin 7) (i : ℕ) : Lit := if h : i < 7 then ((DD k ⟨i, h⟩, 0), i = k) else ((DD k (if i = 7 then k else m), 1), m ≠ k)
def rootLit (m : Fin 7) (i : ℕ) : Lit := if h : i < 7 then ((DD 3 ⟨i, h⟩, 0), False) else ((DD 3 m, 1), True)
def Cert.Node (c : ℕ) : Prop := (0, True) ∈ G.lits c ∧ (∃ S : Finset Pt, (∀ p ∈ S, Empt (G.lits c) p) ∧ ∀ i, 1 / 2 ^ #S ≤ G.W c i) ∧
  ((((0, 1), False) ∈ G.lits c ∧ ∃ w : Fin 7 × Fin 7 → Fin 7 → ℝ,
    (∀ k, G.Edge (G.rank c) (G.lits c ∪ newLit k.1 k.2 '' Set.Iio 9) (w k)) ∧ ∀ i, ∑ k, w k i ≤ 2 * G.W c i) ∨
  ∃ w : Option (Fin 7) → Fin 7 → ℝ,
    (∀ k, G.Edge (G.rank c) (G.lits c ∪ newLit (k.getD 0) 0 '' Set.Iio (if k = none then 0 else 7)) (w k)) ∧ ∀ i, ∑ k, w k i ≤ 2 * G.W c i)
def Cert.ok : Prop := G.R 3 = -7 ∧ (∀ i, 0 ≤ G.κ i) ∧ ∀ c < G.N, G.Node c
variable (C) in
def Cert.Holds (σ : Fin 2 → Site → Prop) (b : Pt × Fin 2) (A : Set Lit) (ω : Finset Pt) : Prop :=
  ∀ l ∈ A, XX G.box C (σ (b + l.1).2) ω (b.1 + l.1.1) ↔ l.2

variable {G} {T : ℤ} {σ : Fin 2 → Site → Prop}
lemma Cert.In.mem {p} (h : G.In T p) (H : G.ok) : p ∈ G.box ×ˢ Icc 0 T ∧
    ∃ v ∈ G.box, ∃ n : ℕ, 6 ≤ n ∧ p = (v, (n + 1 : ℤ)) := by
  obtain ⟨-, h1, h⟩ := h
  --> h1 : p.2 ≤ T;  h : ∀ (i : Fin 7), co i p ≤ G.R i
  have := H.1
  --> this : G.R 3 = -7
  simp [Fin.forall_fin_succ, co] at h
  --> h : -p.1 2 ≤ G.R 0 ∧ -p.1 1 ≤ G.R 1 ∧ -p.1 0 ≤ G.R 2 ∧ -p.2 ≤ G.R 3 ∧ p.1 0 ≤ G.R 4 ∧ p.1 1 ≤ G.R 5 ∧ p.1 2 ≤ G.R 6
  have : p.1 ∈ G.box := by simp [box, Fin.forall_fin_succ]; /-> ⊢ (-G.R 2 ≤ p.1 0 ∧ p.1 0 ≤ G.R 4) ∧ (-G.R 1 ≤ p.1 1 ∧ p.1 1 ≤ G.R 5) ∧ -G.R 0 ≤ p.1 2 ∧ p.1 2 ≤ G.R 6 -/ omega
  exact ⟨by simp [this]; omega, _, this, (p.2 - 1).toNat, by omega, Prod.ext rfl (by dsimp; /-> ⊢ p.2 = ↑(p.2 - 1).toNat + 1 -/ omega)⟩
lemma Cert.ok.cash (H : G.ok) {b : Pt × Fin 2} {A : Set Lit} {S : Finset Pt} (hA : ∀ l ∈ A, G.In T (b.1 + l.1.1)) (hS : ∀ p ∈ S, Empt A p)
    {E F : Finset Pt → Prop} (hE : ∀ ω, E ω → G.Holds C σ b A ω ∧ F ω) (h : ∀ p ∈ S, ∀ ω, F (insert (b.1 + p) ω) ↔ F ω) :
    Pr (G.box ×ˢ Icc 0 T) E ≤ Pr (G.box ×ˢ Icc 0 T) F / 2 ^ #S := by
  rw [← Pr_empty b.1 S fun p hp => ⟨by obtain ⟨l, hl, rfl, -⟩ := hS p hp; exact ((hA l hl).mem H).1, h p hp⟩]
  --> ⊢ Pr (G.box ×ˢ Icc 0 T) E ≤ Pr (G.box ×ˢ Icc 0 T) fun ω => (∀ p ∈ S, b.1 + p ∉ ω) ∧ F ω
  refine Pr_mono fun ω e => ⟨fun p hp hω => ?_, (hE ω e).2⟩
  --> ω : Finset Pt;  e : E ω;  p : Pt;  hp : p ∈ S;  hω : b.1 + p ∈ ω  ⊢ False
  obtain ⟨l, hl, rfl, h2⟩ := hS p hp
  --> l : Lit;  hl : l ∈ A;  h2 : ¬l.2;  hp : l.1.1 ∈ S;  hω : b.1 + l.1.1 ∈ ω
  apply h2 (((hE ω e).1 l hl).1 _)
  --> ⊢ XX G.box C (σ (b + l.1).2) ω (b.1 + l.1.1)
  obtain ⟨v, hv, n, -, e⟩ := ((hA l hl).mem H).2
  --> v : Site;  hv : v ∈ G.box;  n : ℕ;  e : b.1 + l.1.1 = (v, ↑n + 1)
  have := (hA l hl).1
  --> this : (col (b.1 + l.1.1).1 + (b.1 + l.1.1).2) % 7 = 0
  rw [e] at hω this ⊢
  --> hω : (v, ↑n + 1) ∈ ω;  this : (col (v, ↑n + 1).1 + (v, ↑n + 1).2) % 7 = 0
  --> ⊢ XX G.box C (σ (b + l.1).2) ω (v, ↑n + 1)
  simp only [XX, Int.toNat_natCast_add_one, cfg, upd, mem_filter, hv, this, hω]; /-> ⊢ if True ∧ True then True ∨ forced C (cfg G.box C (σ (b + l.1).2) ω n) v else cfg G.box C (σ (b + l.1).2) ω n v -/ simp

variable (G C T σ) in
def Cert.Claim (c : ℕ) (b : Pt × Fin 2) : Prop :=
  c < G.N → (∀ l ∈ G.lits c, G.In T (b.1 + l.1.1)) → Pr (G.box ×ˢ Icc 0 T) (G.Holds C σ b (G.lits c)) ≤ G.Φ (G.W c) b.1

lemma Cert.Edge.out {r A w} (h : G.Edge r A w) (H : G.ok) {b : Pt × Fin 2} (hb : b.1 ∈ G.box ×ˢ Icc 0 T) (hA : ∀ l ∈ A, G.In T (b.1 + l.1.1))
    (ih : ∀ c g, (g.1.2 < 0 ∨ g.1.2 = 0 ∧ G.rank c < r) → G.Claim C T σ c (b + g)) (x : Prop) :
    Pr (G.box ×ˢ Icc 0 T) (fun ω => (b.1 ∈ ω ↔ x) ∧ G.Holds C σ b A ω) ≤ G.Φ w b.1 / 2 := by
  obtain ⟨⟨l, h1, h2⟩, rfl⟩ | ⟨c, hc, g, S, hr, S0, hS, hl, hw⟩ := h
  --> l : Lit;  h1 : l ∈ A;  h2 : (l.1, ¬l.2) ∈ A
  --> ⊢ (Pr (G.box ×ˢ Icc 0 T) fun ω => (b.1 ∈ ω ↔ x) ∧ Holds C G σ b A ω) ≤ G.Φ 0 b.1 / 2
  · exact (Pr_mono (G := fun _ => False) fun ω h => iff_not_self ((h.2 _ h1).symm.trans (h.2 _ h2))).trans (by simp [Pr, Ex, Φ])
  --> c : ℕ;  hc : c < G.N;  g : Pt × Fin 2;  S : Finset Pt;  hr : g.1.2 < 0 ∨ g.1.2 = 0 ∧ G.rank c < r
  --> S0 : 0 ∉ S;  hS : ∀ p ∈ S, Empt A p
  --> hl : ∀ l ∈ G.lits c, (g + l.1, l.2) ∈ A ∧ ∀ p ∈ insert 0 S, (g.1 + l.1.1).2 ≤ p.2 ∧ g.1 + l.1.1 ≠ p
  --> hw : ∀ (i : Fin 7), G.W c i * Real.exp (G.κ i * ↑(co i g.1)) / 2 ^ #S ≤ w i
  have hA' l (h : l ∈ G.lits c) : G.In T ((b + g).1 + l.1.1) := by simpa [add_assoc] using hA _ (hl l h).1
  have ind p (hp : p ∈ insert 0 S) ω : G.Holds C σ (b + g) (G.lits c) (insert (b.1 + p) ω) ↔ G.Holds C σ (b + g) (G.lits c) ω :=
    forall₂_congr fun l h => by
      --> p : Pt;  hp : p ∈ insert 0 S;  ω : Finset Pt;  l : Lit;  h : l ∈ G.lits c
      --> ⊢ (XX G.box C (σ (b + g + l.1).2) (insert (b.1 + p) ω) ((b + g).1 + l.1.1) ↔ l.2) ↔ (XX G.box C (σ (b + g + l.1).2) ω ((b + g).1 + l.1.1) ↔ l.2)
      rw [XX_indep _ _ (mem_Icc.1 (mem_product.1 ((hA' l h).mem H).1).2).1]; /-> ⊢ ((b + g).1 + l.1.1).2 ≤ (b.1 + p).2 ∧ (b + g).1 + l.1.1 ≠ b.1 + p -/ simpa [add_assoc] using (hl l h).2 p hp
  refine (H.cash (C := C) (σ := σ) hA hS (F := fun ω => (b.1 ∈ ω ↔ x) ∧ G.Holds C σ (b + g) (G.lits c) ω)
    (fun ω h => ⟨h.2, h.1, fun l k => by simpa [add_assoc] using h.2 _ (hl l k).1⟩)
    fun p hp ω => by simp [ind p (by simp [hp]), ne_of_mem_of_not_mem hp S0]).trans ?_
  --> ⊢ (Pr (G.box ×ˢ Icc 0 T) fun ω => (b.1 ∈ ω ↔ x) ∧ Holds C G σ (b + g) (G.lits c) ω) / 2 ^ #S ≤ G.Φ w b.1 / 2
  grw [Pr_half hb x (by simpa using ind 0), ih c g hr hc hA']
  --> ⊢ G.Φ (G.W c) (b + g).1 / 2 / 2 ^ #S ≤ G.Φ w b.1 / 2
  simp only [Φ, sum_div]; under i
  --> i : Fin 7;  x✝ : i ∈ univ
  --> ⊢ G.W c i * Real.exp (G.κ i * ↑(co i (b + g).1 + mg i - G.R i - 1)) / 2 / 2 ^ #S ≤ w i * Real.exp (G.κ i * ↑(co i b.1 + mg i - G.R i - 1)) / 2
  grw [← hw, Prod.fst_add, co_add]; field_simp; rw [mul_assoc, ← Real.exp_add]; push_cast; ring_nf; /-> ⊢ G.W c i * Real.exp (-G.κ i + G.κ i * ↑(co i b.1) + G.κ i * ↑(co i g.1) + G.κ i * ↑(mg i) - G.κ i * ↑(G.R i)) ≤ G.W c i * Real.exp (-G.κ i + G.κ i * ↑(co i b.1) + G.κ i * ↑(co i g.1) + G.κ i * ↑(mg i) - G.κ i * ↑(G.R i)) -/ rfl

theorem Cert.ok.claim (H : G.ok) (hV : ∀ a (n : ℕ), n ≤ T → ∀ ω ⊆ G.box ×ˢ Icc 0 T, Valid G.box C (cfg G.box C (σ a) ω n)) (c b) :
    G.Claim C T σ c b := by
  induction ht : b.1.2.toNat using Nat.strong_induction_on generalizing c b with | _ t ih1
  --> t : ℕ;  ih1 : ∀ m < t, ∀ (c : ℕ) (b : Pt × Fin 2), b.1.2.toNat = m → Claim C G T σ c b
  --> ht : b.1.2.toNat = t
  induction hr : G.rank c using Nat.strong_induction_on generalizing c b with | _ r ih2
  --> r : ℕ;  ih2 : ∀ m < r, ∀ (c : ℕ) (b : Pt × Fin 2), b.1.2.toNat = t → G.rank c = m → Claim C G T σ c b
  --> hr : G.rank c = r
  intro hc hA
  --> hc : c < G.N;  hA : ∀ l ∈ G.lits c, G.In T (b.1 + l.1.1)
  --> ⊢ Pr (G.box ×ˢ Icc 0 T) (Holds C G σ b (G.lits c)) ≤ G.Φ (G.W c) b.1
  obtain ⟨h0, ⟨S, hS, hW⟩, h⟩ := H.2.2 c hc
  --> h0 : (0, True) ∈ G.lits c
  --> h : (((0, 1), False) ∈ G.lits c ∧ ∃ w, (∀ (k : Fin 7 × Fin 7), G.Edge (G.rank c) (G.lits c ∪ newLit k.1 k.2 '' Set.Iio 9) (w k)) ∧ ∀ (i : Fin 7), ∑ k, w k i ≤ 2 * G.W c i) ∨ ∃ w, (∀ (k : Option (Fin 7)), G.Edge (G.rank c) (G.lits c ∪ newLit (k.getD 0) 0 '' Set.Iio (if k = none then 0 else 7)) (w k)) ∧ ∀ (i : Fin 7), ∑ k, w k i ≤ 2 * G.W c i
  --> S : Finset Pt;  hS : ∀ p ∈ S, Empt (G.lits c) p;  hW : ∀ (i : Fin 7), 1 / 2 ^ #S ≤ G.W c i
  have hb : G.In T b.1 := by simpa using hA _ h0
  by_cases! hi : ∃ i, G.R i < co i b.1 + mg i
  --> hi : ∃ i, G.R i < co i b.1 + mg i
  · obtain ⟨i, hi⟩ := hi
    --> i : Fin 7;  hi : G.R i < co i b.1 + mg i
    have W0 i : 0 ≤ G.W c i := le_trans (by pos) (hW i)
    refine (H.cash hA hS (F := fun _ => True) (fun _ h => ⟨h, trivial⟩) (by simp)).trans
      (le_trans ?_ (single_le_sum (fun i _ => mul_nonneg (W0 i) (by pos)) (mem_univ i)))
    --> ⊢ (Pr (G.box ×ˢ Icc 0 T) fun x => True) / 2 ^ #S ≤ G.W c i * Real.exp (G.κ i * ↑(co i b.1 + mg i - G.R i - 1))
    simp only [Pr, if_true, Ex_const]
    --> ⊢ 1 / 2 ^ #S ≤ G.W c i * Real.exp (G.κ i * ↑(co i b.1 + mg i - G.R i - 1))
    exact (hW i).trans (le_mul_of_one_le_right (W0 i) (Real.one_le_exp (mul_nonneg (H.2.1 i) (by norm_cast; /-> ⊢ 0 ≤ co i b.1 + mg i - G.R i - 1 -/ omega))))
  --> hi : ∀ (i : Fin 7), co i b.1 + mg i ≤ G.R i
  obtain ⟨hK, v, hv, n, hn, e⟩ := hb.mem H
  --> hK : b.1 ∈ G.box ×ˢ Icc 0 T;  v : Site;  hv : v ∈ G.box;  n : ℕ;  hn : 6 ≤ n;  e : b.1 = (v, ↑n + 1)
  have key {α : Type} [Fintype α] {k m : α → Fin 7} {len : α → ℕ} {w : α → Fin 7 → ℝ} (x : α → Prop)
      (h1 : ∀ a, G.Edge (G.rank c) (G.lits c ∪ newLit (k a) (m a) '' Set.Iio (len a)) (w a)) (h2 : ∀ i, ∑ k, w k i ≤ 2 * G.W c i)
      (h3 : ∀ ω ⊆ G.box ×ˢ Icc 0 T, G.Holds C σ b (G.lits c) ω → ∃ a, (b.1 ∈ ω ↔ x a) ∧ G.Holds C σ b (newLit (k a) (m a) '' Set.Iio (len a)) ω) :
      Pr (G.box ×ˢ Icc 0 T) (G.Holds C σ b (G.lits c)) ≤ G.Φ (G.W c) b.1 := by
    refine (Pr_union univ _ fun ω hω h => ?_).trans ((sum_le_sum fun a _ => (h1 a).out (C := C) (σ := σ) H hK ?_ ?_ (x a)).trans ?_)
    --> ω : Finset Pt;  hω : ω ⊆ G.box ×ˢ Icc 0 T;  h : Holds C G σ b (G.lits c) ω
    --> ⊢ ∃ a ∈ univ, (b.1 ∈ ω ↔ x a) ∧ Holds C G σ b (G.lits c ∪ newLit (k a) (m a) '' Set.Iio (len a)) ω
    · obtain ⟨a, k1, k2⟩ := h3 ω hω h
      --> a : α;  k1 : b.1 ∈ ω ↔ x a;  k2 : Holds C G σ b (newLit (k a) (m a) '' Set.Iio (len a)) ω
      exact ⟨a, mem_univ _, k1, fun l hl => hl.elim (h l) (k2 l)⟩
    --> a : α;  x✝ : a ∈ univ  ⊢ ∀ l ∈ G.lits c ∪ newLit (k a) (m a) '' Set.Iio (len a), G.In T (b.1 + l.1.1)
    · have this k m : G.In T (b.1 + DD k m) := by
        obtain ⟨a1, a2, -⟩ := hb
        --> a1 : (col b.1.1 + b.1.2) % 7 = 0;  a2 : b.1.2 ≤ T
        refine ⟨?_, ?_, fun i => by grw [co_add, co_DD, hi]⟩ <;> simp only [DD, Prod.fst_add, Prod.snd_add, col_nb] <;> omega
      rintro l (hl | ⟨i, -, rfl⟩)
      --> l : Lit;  hl : l ∈ G.lits c
      · exact hA l hl
      --> i : ℕ  ⊢ G.In T (b.1 + (newLit (k a) (m a) i).1.1)
      · unfold newLit; /-> ⊢ G.In T (b.1 + (if h : i < 7 then ((DD (k a) ⟨i, h⟩, 0), i = ↑(k a)) else ((DD (k a) (if i = 7 then k a else m a), 1), m a ≠ k a)).1.1) -/ split <;> apply this
    --> a : α;  x✝ : a ∈ univ
    --> ⊢ ∀ (c_1 : ℕ) (g : Pt × Fin 2), g.1.2 < 0 ∨ g.1.2 = 0 ∧ G.rank c_1 < G.rank c → Claim C G T σ c_1 (b + g)
    · rintro c' g (h | h)
      --> c' : ℕ;  g : Pt × Fin 2;  h : g.1.2 < 0  ⊢ Claim C G T σ c' (b + g)
      · exact ih1 _ (by simp [← ht, e]; omega) _ _ rfl
      --> c' : ℕ;  g : Pt × Fin 2;  h : g.1.2 = 0 ∧ G.rank c' < G.rank c  ⊢ Claim C G T σ c' (b + g)
      · exact ih2 _ (hr ▸ h.2) _ _ (by simpa [h.1]) rfl
    --> ⊢ ∑ i, G.Φ (w i) b.1 / 2 ≤ G.Φ (G.W c) b.1
    · simp only [Φ, ← sum_div]; rw [sum_comm, sum_div]; under i; grw [← sum_mul, h2]; /-> i : Fin 7;  x✝ : i ∈ univ  ⊢ 2 * G.W c i * Real.exp (G.κ i * ↑(co i b.1 + mg i - G.R i - 1)) / 2 ≤ G.W c i * Real.exp (G.κ i * ↑(co i b.1 + mg i - G.R i - 1)) -/ linarith
  rw [e] at hb
  --> hb : G.In T (v, ↑n + 1)
  have X0 a ω : XX G.box C a ω b.1 ↔ b.1 ∈ ω ∨ forced C (cfg G.box C a ω n) v := by
    simp only [e, XX, Int.toNat_natCast_add_one, cfg, upd, mem_filter, hv, hb.1]; /-> ⊢ (if True ∧ True then (v, ↑n + 1) ∈ ω ∨ forced C (cfg G.box C a ω n) v else cfg G.box C a ω n v) ↔ (v, ↑n + 1) ∈ ω ∨ forced C (cfg G.box C a ω n) v -/ simp
  have X1 a ω k m := XX_old (Λ := G.box) (C := C) a ω (v := v) hb.1 hn k m
  --> X1 : ∀ (a : Site → Prop) (ω : Finset Pt) (k m : Fin 7), XX G.box C a ω ((v, ↑n + 1) + DD k m) = cfg G.box C a ω n (v + (nb m - nb k))
  rw [← e] at X1
  --> X1 : ∀ (a : Site → Prop) (ω : Finset Pt) (k m : Fin 7), XX G.box C a ω (b.1 + DD k m) = …
  have X2 {ω} (hω : ω ⊆ G.box ×ˢ Icc 0 T) {k} (h : C (v - nb k) ∧ ∀ m ≠ k, ¬cfg G.box C (σ b.2) ω n (v + (nb m - nb k))) m :
      G.Holds C σ b (newLit k m '' Set.Iio 7) ω := by
    rintro _ ⟨i, hi, rfl⟩; rw [Set.mem_Iio] at hi
    --> i : ℕ;  hi : i < 7
    --> ⊢ XX G.box C (σ (b + (newLit k m i).1).2) ω (b.1 + (newLit k m i).1.1) ↔ (newLit k m i).2
    by_cases hk : i = k
    --> hk : i = ↑k
    · simpa [newLit, hk, X1] using hV _ n (by linarith [hb.2.1]) ω hω v hv ⟨k, h⟩
    --> hk : ¬i = ↑k
    · simpa [newLit, hk, hi, X1] using h.2 ⟨i, hi⟩ (Fin.ne_of_val_ne hk)
  obtain ⟨hd, w, h1, h2⟩ | ⟨w, h1, h2⟩ := h
  --> hd : ((0, 1), False) ∈ G.lits c;  w : Fin 7 × Fin 7 → Fin 7 → ℝ
  --> h1 : ∀ (k : Fin 7 × Fin 7), G.Edge (G.rank c) (G.lits c ∪ newLit k.1 k.2 '' Set.Iio 9) (w k)
  --> h2 : ∀ (i : Fin 7), ∑ k, w k i ≤ 2 * G.W c i
  · refine key (fun _ => False) h1 h2 fun ω hω h => ?_
    --> ω : Finset (Site × ℤ);  hω : ω ⊆ G.box ×ˢ Icc 0 T;  h : Holds C G σ b (G.lits c) ω
    --> ⊢ ∃ a, (b.1 ∈ ω ↔ False) ∧ Holds C G σ b (newLit a.1 a.2 '' Set.Iio 9) ω
    have a0 := h _ h0; have a1 := h _ hd
    --> a0 : XX G.box C (σ (b + (0, True).1).2) ω (b.1 + (0, True).1.1) ↔ (0, True).2
    --> a1 : XX G.box C (σ (b + ((0, 1), False).1).2) ω (b.1 + ((0, 1), False).1.1) ↔ ((0, 1), False).2
    simp [X0] at a0 a1
    --> a0 : b.1 ∈ ω ∨ forced C (cfg G.box C (σ b.2) ω n) v
    --> a1 : b.1 ∉ ω ∧ ¬forced C (cfg G.box C (σ (b.2 + 1)) ω n) v
    obtain ⟨k, hk⟩ := a0.resolve_left a1.1
    --> k : Fin 7;  hk : C (v - nb k) ∧ ∀ (m : Fin 7), m ≠ k → ¬cfg G.box C (σ b.2) ω n (v + (nb m - nb k))
    obtain ⟨m, m1, m2⟩ : ∃ m, (cfg G.box C (σ (b.2 + 1)) ω n v ↔ m ≠ k) ∧ (cfg G.box C (σ (b.2 + 1)) ω n (v + (nb m - nb k)) ↔ m ≠ k) := by
      by_cases o : cfg G.box C (σ (b.2 + 1)) ω n v
      --> o : cfg G.box C (σ (b.2 + 1)) ω n v
      · by_contra h; /-> h : ¬∃ m, (cfg G.box C (σ (b.2 + 1)) ω n v ↔ m ≠ k) ∧ (cfg G.box C (σ (b.2 + 1)) ω n (v + (nb m - nb k)) ↔ m ≠ k)  ⊢ False -/ exact a1.2 ⟨k, hk.1, fun m a b => h ⟨m, iff_of_true o a, iff_of_true b a⟩⟩
      --> o : ¬cfg G.box C (σ (b.2 + 1)) ω n v
      · exact ⟨k, by simpa⟩
    refine ⟨(k, m), by simp [a1.1], ?_⟩
    --> ⊢ Holds C G σ b (newLit (k, m).1 (k, m).2 '' Set.Iio 9) ω
    rintro _ ⟨i, -, rfl⟩
    --> i : ℕ
    --> ⊢ XX G.box C (σ (b + (newLit (k, m).1 (k, m).2 i).1).2) ω (b.1 + (newLit (k, m).1 (k, m).2 i).1.1) ↔ (newLit (k, m).1 (k, m).2 i).2
    by_cases hi : i < 7
    --> hi : i < 7
    · exact X2 hω hk m _ ⟨i, hi, rfl⟩
    --> hi : ¬i < 7
    · by_cases h7 : i = 7 <;> simpa [newLit, hi, h7, X1]
  --> w : Option (Fin 7) → Fin 7 → ℝ
  --> h1 : ∀ (k : Option (Fin 7)), G.Edge (G.rank c) (G.lits c ∪ newLit (k.getD 0) 0 '' Set.Iio (if k = none then 0 else 7)) (w k)
  --> h2 : ∀ (i : Fin 7), ∑ k, w k i ≤ 2 * G.W c i
  · refine key (· = none) h1 h2 fun ω hω h => ?_
    --> ω : Finset (Site × ℤ);  hω : ω ⊆ G.box ×ˢ Icc 0 T;  h : Holds C G σ b (G.lits c) ω
    --> ⊢ ∃ a, (b.1 ∈ ω ↔ a = none) ∧ Holds C G σ b (newLit (a.getD 0) 0 '' Set.Iio (if a = none then 0 else 7)) ω
    by_cases o : b.1 ∈ ω
    --> o : b.1 ∈ ω
    · exact ⟨none, by simp [o, Holds]⟩
    --> o : b.1 ∉ ω
    · have a0 := h _ h0
      --> a0 : XX G.box C (σ (b + (0, True).1).2) ω (b.1 + (0, True).1.1) ↔ (0, True).2
      simp [X0, o] at a0
      --> a0 : forced C (cfg G.box C (σ b.2) ω n) v
      obtain ⟨k, hk⟩ := a0
      --> k : Fin 7;  hk : C (v - nb k) ∧ ∀ (m : Fin 7), m ≠ k → ¬cfg G.box C (σ b.2) ω n (v + (nb m - nb k))
      exact ⟨some k, by simpa, X2 hω hk 0⟩

def viol (σ : Site → Prop) : ℝ := if ∀ k, ¬σ (nb k) then 1 else 0
def Mixing (Λ : Finset Site) (δ : ℝ) : Prop := ∀ C (α β : Type) (Ω : Finset α) (Ω' : Finset β) val val',
  Gibbs Λ C Ω val → Gibbs Λ C Ω' val' → (∑ σ ∈ Ω, viol (val σ)) / #Ω - (∑ σ ∈ Ω', viol (val' σ)) / #Ω' ≤ δ

theorem Cert.ok.mixing (H : G.ok) {n : ℕ} (hn : n % 7 = 6) (hI : ∀ i, co i (0, n + 1) + mg i ≤ G.R i) (w : Fin 7 → Fin 7 → ℝ)
    (hE : ∀ m, G.Edge 0 (rootLit m '' Set.Iio 8) (w m)) : Mixing G.box (∑ m, G.Φ (w m) (0, n + 1)) := by
  intro C α β Ω Ω' val val' h h'
  --> C : Site → Prop;  α β : Type;  Ω : Finset α;  Ω' : Finset β;  val : α → Site → Prop
  --> val' : β → Site → Prop;  h : Gibbs G.box C Ω val;  h' : Gibbs G.box C Ω' val'
  --> ⊢ (∑ σ ∈ Ω, viol (val σ)) / ↑(#Ω) - (∑ σ ∈ Ω', viol (val' σ)) / ↑(#Ω') ≤ ∑ m, G.Φ (w m) (0, ↑n + 1)
  have l0 : (col 0 + (n + 1)) % 7 = 0 := by simp [col]; /-> ⊢ 7 ∣ ↑n + 1 -/ omega
  have key a (ha : a ∈ Ω) b (hb : b ∈ Ω') : Ex (G.box ×ˢ Icc 0 (n + 1 : ℤ)) (fun ω => viol (cfg G.box C (val a) ω n)) -
      Ex (G.box ×ˢ Icc 0 (n + 1 : ℤ)) (fun ω => viol (cfg G.box C (val' b) ω n)) ≤ ∑ m, G.Φ (w m) (0, n + 1) := by
    have h1 := H.claim (C := C) (T := n + 1) (σ := ![val a, val' b]) (Fin.forall_fin_two.2 ⟨h.valid ha, h'.valid hb⟩)
    --> h1 : ∀ (c : ℕ) (b_1 : Pt × Fin 2), Claim C G (↑n + 1) ![val a, val' b] c b_1
    have I0 : G.In (n + 1) (0, n + 1) := ⟨l0, le_rfl, fun i => by have := hI i; unfold mg at this; /-> i : Fin 7;  this : (co i (0, ↑n + 1) + if i = 3 then 7 else 2) ≤ G.R i  ⊢ co i (0, ↑n + 1) ≤ G.R i -/ omega⟩
    have I1 k m : G.In (n + 1) ((0, (n + 1 : ℤ)) + DD k m) := by
      refine ⟨?_, ?_, fun i => by grw [co_add, co_DD, hI]⟩ <;> simp only [DD, Prod.fst_add, Prod.snd_add, col_nb] <;> omega
    have h2 (m : Fin 7 × Prop) := (hE m.1).out H (b := ((0, n + 1), 0)) (I0.mem H).1
      (by rintro _ ⟨i, -, rfl⟩; unfold rootLit; split <;> apply I1) (fun _ _ _ => h1 _ _) m.2
    --> h2 : ∀ (m : Fin 7 × Prop), (Pr (G.box ×ˢ Icc 0 (↑n + 1)) fun ω => (((0, ↑n + 1), 0).1 ∈ ω ↔ m.2) ∧ Holds C G ![val a, val' b] ((0, ↑n + 1), 0) (rootLit m.1 '' Set.Iio 8) ω) ≤ G.Φ (w m.1) ((0, ↑n + 1), 0).1 / 2
    refine le_trans ?_ (((Pr_union univ (F := fun ω => (∀ k, ¬cfg G.box C (val a) ω n (nb k)) ∧ ∃ k, cfg G.box C (val' b) ω n (nb k)) _ ?_).trans
      (sum_le_sum fun m _ => h2 m)).trans_eq ?_)
    --> ⊢ … ≤ Pr (G.box ×ˢ Icc 0 (↑n + 1)) fun ω => (∀ (k : Fin 7), ¬cfg G.box C (val a) ω n (nb k)) ∧ ∃ k, cfg G.box C (val' b) ω n (nb k)
    · simp only [Pr, Ex, ← sub_div, ← sum_sub_distrib, viol]; gcongr; clear * -; split_ifs <;> norm_num; /-> x : Finset Pt;  h✝² : ∀ (k : Fin 7), ¬cfg G.box C (val a) x n (nb k);  h✝¹ : ¬∀ (k : Fin 7), ¬cfg G.box C (val' b) x n (nb k);  h✝ : ¬((∀ (k : Fin 7), ¬cfg G.box C (val a) x n (nb k)) ∧ ∃ k, cfg G.box C (val' b) x n (nb k))  ⊢ False -/ all_goals simp_all
    --> ⊢ ∀ ω ⊆ G.box ×ˢ Icc 0 (↑n + 1), ((∀ (k : Fin 7), ¬cfg G.box C (val a) ω n (nb k)) ∧ ∃ k, cfg G.box C (val' b) ω n (nb k)) → ∃ a_3 ∈ univ, (((0, ↑n + 1), 0).1 ∈ ω ↔ a_3.2) ∧ Holds C G ![val a, val' b] ((0, ↑n + 1), 0) (rootLit a_3.1 '' Set.Iio 8) ω
    · rintro ω - ⟨k1, m, k2⟩
      --> ω : Finset Pt;  k1 : ∀ (k : Fin 7), ¬cfg G.box C (val a) ω n (nb k);  m : Fin 7
      --> k2 : cfg G.box C (val' b) ω n (nb m)
      --> ⊢ ∃ a_1 ∈ univ, (((0, ↑n + 1), 0).1 ∈ ω ↔ a_1.2) ∧ Holds C G ![val a, val' b] ((0, ↑n + 1), 0) (rootLit a_1.1 '' Set.Iio 8) ω
      refine ⟨(m, _), mem_univ _, Iff.rfl, ?_⟩
      --> ⊢ Holds C G ![val a, val' b] ((0, ↑n + 1), 0) (rootLit (m, ((0, ↑n + 1), 0).1 ∈ ω).1 '' Set.Iio 8) ω
      rintro _ ⟨i, -, rfl⟩; unfold rootLit
      --> i : ℕ
      --> ⊢ XX G.box C (![val a, val' b] (((0, ↑n + 1), 0) + (if h : i < 7 then ((DD 3 ⟨i, h⟩, 0), False) else ((DD 3 (m, ((0, ↑n + 1), 0).1 ∈ ω).1, 1), True)).1).2) ω (((0, ↑n + 1), 0).1 + (if h : i < 7 then ((DD 3 ⟨i, h⟩, 0), False) else ((DD 3 (m, ((0, ↑n + 1), 0).1 ∈ ω).1, 1), True)).1.1) ↔ (if h : i < 7 then ((DD 3 ⟨i, h⟩, 0), False) else ((DD 3 (m, ((0, ↑n + 1), 0).1 ∈ ω).1, 1), True)).2
      split <;> simp [XX_old _ ω l0 (by omega), show nb 3 = 0 by decide, k1, k2]
    --> ⊢ ∑ i, G.Φ (w i.1) ((0, ↑n + 1), 0).1 / 2 = ∑ m, G.Φ (w m) (0, ↑n + 1)
    · rw [Fintype.sum_prod_type]; under m; simp; /-> m : Fin 7;  x✝ : m ∈ univ  ⊢ 2 * (G.Φ (w m) (0, ↑n + 1) / 2) = G.Φ (w m) (0, ↑n + 1) -/ ring
  have := sum_le_sum fun a ha => sum_le_sum (key a ha)
  --> this : ∑ i ∈ Ω, ∑ i_1 ∈ Ω', ((Ex (G.box ×ˢ Icc 0 (↑n + 1)) fun ω => viol (cfg G.box C (val i) ω n)) - Ex (G.box ×ˢ Icc 0 (↑n + 1)) fun ω => viol (cfg G.box C (val' i_1) ω n)) ≤ ∑ i ∈ Ω, ∑ i ∈ Ω', ∑ m, G.Φ (w m) (0, ↑n + 1)
  simp only [sum_sub_distrib, sum_const, nsmul_eq_mul, ← mul_sum, ← Ex_sum, h.stat n (T := n + 1) (by omega), h'.stat n (T := n + 1) (by omega)] at this
  --> this : ↑(#Ω') * ∑ σ ∈ Ω, viol (val σ) - ↑(#Ω) * ∑ σ ∈ Ω', viol (val' σ) ≤ ↑(#Ω) * (↑(#Ω') * ∑ m, G.Φ (w m) (0, ↑n + 1))
  have := h.1.card_pos; have := h'.1.card_pos
  --> this✝ : 0 < #Ω;  this : 0 < #Ω'
  field_simp; /-> ⊢ (∑ σ ∈ Ω, viol (val σ)) * ↑(#Ω') - ↑(#Ω) * ∑ σ ∈ Ω', viol (val' σ) ≤ ↑(#Ω) * ↑(#Ω') * ∑ m, G.Φ (w m) (0, ↑n + 1) -/ linarith
end DS

end
end

section -- D.Perc



/-! The tables of the percolation certificate give the decay of correlations. -/
noncomputable section
namespace DS
open Finset Numerics
set_option maxHeartbeats 1000000

def toPt (f : ℕ → ℕ) : Pt := (fun i => f i - 32, 32 - f 3)
def toLit (f : ℕ → ℕ) : Lit := ((toPt f, Fin.ofNat 2 (f 4)), f 5 ≠ 0)
def KK : Cert := ⟨gN, fun c => (toLit <| glit c ·) '' Set.Iio (glen c), grank, (gW · ·), (gkap ·), fun i => if i = 3 then -7 else gR i⟩
def gset (c b : ℕ) : Set Lit := (toLit <| gext c b ·) '' Set.Iio (glen c + gnum c b)
lemma pt_ext {p q : Pt} : p = q ↔ p.1 0 = q.1 0 ∧ p.1 1 = q.1 1 ∧ p.1 2 = q.1 2 ∧ p.2 = q.2 := by
  simp [Prod.ext_iff, funext_iff, Fin.forall_fin_succ, and_assoc]
macro "points" : tactic => `(tactic| (simp [Prod.ext_iff, funext_iff, Fin.forall_fin_succ, toLit, toPt, gcode] at * <;> omega))

lemma gcount_spec (c b m top) : ∃ S : Finset Pt, #S = gcount c b m top ∧
    ∀ p ∈ S, ∃ i < m, toPt (gext c b i) = p ∧ gext c b i 5 = 0 ∧ gcode c b i < top ∧ 8521760 < gcode c b i := by
  rw [gcount, ← card_filter]
  --> ⊢ ∃ S, #S = #({i ∈ range m | gext c b i 5 = 0 ∧ gcode c b i < top ∧ 8521760 < gcode c b i ∧ (∑ j ∈ range i, if gext c b j 5 = 0 ∧ gcode c b j = gcode c b i then 1 else 0) = 0}) ∧ …
  refine ⟨_, card_image_of_injOn (f := (toPt <| gext c b ·)) fun i hi j hj e => ?_, fun p hp => ?_⟩
  --> i : ℕ
  --> hi : i ∈ ↑({i ∈ range m | gext c b i 5 = 0 ∧ gcode c b i < top ∧ 8521760 < gcode c b i ∧ (∑ j ∈ range i, if gext c b j 5 = 0 ∧ gcode c b j = gcode c b i then 1 else 0) = 0})
  --> j : ℕ
  --> hj : j ∈ ↑({i ∈ range m | gext c b i 5 = 0 ∧ gcode c b i < top ∧ 8521760 < gcode c b i ∧ (∑ j ∈ range i, if gext c b j 5 = 0 ∧ gcode c b j = gcode c b i then 1 else 0) = 0})
  --> e : (fun x => toPt (gext c b x)) i = (fun x => toPt (gext c b x)) j  ⊢ i = j
  · replace e : gcode c b i = gcode c b j := by clear hi hj; points
    simp at hi hj; have := fun h : j < i => hi.2.2.2.2 h; have := fun h : i < j => hj.2.2.2.2 h; /-> hi : i < m ∧ gext c b i 5 = 0 ∧ gcode c b i < top ∧ 8521760 < gcode c b i ∧ ∀ ⦃x : ℕ⦄, x < i → gext c b x 5 = 0 → ¬gcode c b x = gcode c b i;  hj : j < m ∧ gext c b j 5 = 0 ∧ gcode c b j < top ∧ 8521760 < gcode c b j ∧ ∀ ⦃x : ℕ⦄, x < j → gext c b x 5 = 0 → ¬gcode c b x = gcode c b j;  this✝ : j < i → gext c b j 5 = 0 → ¬gcode c b j = gcode c b i;  this : i < j → gext c b i 5 = 0 → ¬gcode c b i = gcode c b j -/ omega
  --> p : Pt
  --> hp : p ∈ image (fun x => toPt (gext c b x)) ({i ∈ range m | gext c b i 5 = 0 ∧ gcode c b i < top ∧ 8521760 < gcode c b i ∧ (∑ j ∈ range i, if gext c b j 5 = 0 ∧ gcode c b j = gcode c b i then 1 else 0) = 0})
  · simp at hp; obtain ⟨i, h, e⟩ := hp; /-> i : ℕ;  h : i < m ∧ gext c b i 5 = 0 ∧ gcode c b i < top ∧ 8521760 < gcode c b i ∧ ∀ ⦃x : ℕ⦄, x < i → gext c b x 5 = 0 → ¬gcode c b x = gcode c b i;  e : toPt (gext c b i) = p -/ exact ⟨i, h.1, e, by omega⟩

lemma gedge_spec {c b} (h : gedge c b (gchild c b) (gat c b) = 1) : KK.Edge (grank c) (gset c b) (gval c b ·) := by
  unfold gval ggain; generalize gchild c b = k, gat c b = a at *
  --> k a : ℕ;  h : gedge c b k a = 1
  --> ⊢ KK.Edge (grank c) (gset c b) fun x => if k < gN then gW k ↑x * gexp (↑x) (gext c b a (gaxis ↑x)) / 2 ^ if k < gN then gcount c b (glen c + gnum c b) (gcode c b a) else 0 else 0
  have f {x0 x1 x2 x3 x4 x5 l} (h : gfind c b x0 x1 x2 x3 x4 x5 l ≠ 0) := (exists_ne_zero_of_sum_ne_zero h).imp fun i h => h.imp mem_range.1 fun h => (ite_ne_right_iff.1 h).1
  --> f : ∀ {x0 x1 x2 x3 x4 x5 l : ℕ}, gfind c b x0 x1 x2 x3 x4 x5 l ≠ 0 → ∃ a < glen c + gnum c b, gext c b a 3 + 32 = x3 ∧ gext c b a 2 + 32 = x2 ∧ gext c b a 1 + 32 = x1 ∧ gext c b a 0 + 32 = x0 ∧ gext c b a 4 = x4 ∧ gext c b a 5 = x5 ∧ l ≤ gcode c b a
  by_cases! e : gN ≤ k
  --> e : gN ≤ k
  · obtain ⟨ha, h⟩ := yes ((if_pos e).symm.trans h)
    --> ha : a < glen c + gnum c b
    --> h : gfind c b (gext c b a 0 + 32) (gext c b a 1 + 32) (gext c b a 2 + 32) (gext c b a 3 + 32) (gext c b a 4) (1 - gext c b a 5) 0 ≠ 0
    obtain ⟨i, hi, h⟩ := f h
    --> i : ℕ;  hi : i < glen c + gnum c b
    --> h : gext c b i 3 + 32 = gext c b a 3 + 32 ∧ gext c b i 2 + 32 = gext c b a 2 + 32 ∧ gext c b i 1 + 32 = gext c b a 1 + 32 ∧ gext c b i 0 + 32 = gext c b a 0 + 32 ∧ gext c b i 4 = gext c b a 4 ∧ gext c b i 5 = 1 - gext c b a 5 ∧ 0 ≤ gcode c b i
    refine .inl ⟨⟨_, ⟨a, ha, rfl⟩, i, hi, Prod.ext (Prod.ext ?_ (Fin.ext ?_)) ?_⟩, funext fun _ => if_neg e.not_gt⟩ <;> clear * - h <;> points
  --> e : k < gN
  obtain ⟨h1, h2, h3, h4⟩ := yes ((if_neg e.not_ge).symm.trans h)
  --> h1 : 32 < gext c b a 3 ∨ gext c b a 3 = 32 ∧ grank k < grank c;  h2 : 8521760 < gcode c b a
  --> h3 : ∀ i < glen c + gnum c b, gext c b i 0 < 64 ∧ gext c b i 1 < 64 ∧ gext c b i 2 < 64
  --> h4 : ∀ i < glen k, gfind c b (gext c b a 0 + glit k i 0) (gext c b a 1 + glit k i 1) (gext c b a 2 + glit k i 2) (gext c b a 3 + glit k i 3) ((gext c b a 4 + glit k i 4) % 2) (glit k i 5) (gcode c b a) ≠ 0
  obtain ⟨S, e1, hS⟩ := gcount_spec c b (glen c + gnum c b) (gcode c b a)
  --> S : Finset Pt;  e1 : #S = gcount c b (glen c + gnum c b) (gcode c b a)
  --> hS : ∀ p ∈ S, ∃ i < glen c + gnum c b, toPt (gext c b i) = p ∧ gext c b i 5 = 0 ∧ gcode c b i < gcode c b a ∧ 8521760 < gcode c b i
  refine .inr ⟨k, e, (toLit (gext c b a)).1, S, ?_, fun h => ?_, fun p hp => ?_, ?_, fun i => le_of_eq ?_⟩
  --> ⊢ (toLit (gext c b a)).1.1.2 < 0 ∨ (toLit (gext c b a)).1.1.2 = 0 ∧ KK.rank k < grank c
  · simp only [toLit, toPt, KK]; /-> ⊢ 32 - ↑(gext c b a 3) < 0 ∨ 32 - ↑(gext c b a 3) = 0 ∧ grank k < grank c -/ omega
  --> h : 0 ∈ S  ⊢ False
  · obtain ⟨i, -, h⟩ := hS _ h; clear * - h; /-> i : ℕ;  h : toPt (gext c b i) = 0 ∧ gext c b i 5 = 0 ∧ gcode c b i < gcode c b a ∧ 8521760 < gcode c b i -/ points
  --> p : Pt;  hp : p ∈ S  ⊢ Empt (gset c b) p
  · obtain ⟨i, hi, h, k, -⟩ := hS p hp; /-> h✝ : gedge c b k✝ a = 1;  e : k✝ < gN;  h1 : 32 < gext c b a 3 ∨ gext c b a 3 = 32 ∧ grank k✝ < grank c;  h4 : ∀ i < glen k✝, gfind c b (gext c b a 0 + glit k✝ i 0) (gext c b a 1 + glit k✝ i 1) (gext c b a 2 + glit k✝ i 2) (gext c b a 3 + glit k✝ i 3) ((gext c b a 4 + glit k✝ i 4) % 2) (glit k✝ i 5) (gcode c b a) ≠ 0;  i : ℕ;  hi : i < glen c + gnum c b;  h : toPt (gext c b i) = p;  k : gext c b i 5 = 0 -/ exact ⟨_, ⟨i, hi, rfl⟩, h, not_not.2 k⟩
  --> ⊢ ∀ l ∈ KK.lits k, ((toLit (gext c b a)).1 + l.1, l.2) ∈ gset c b ∧ ∀ p ∈ insert 0 S, ((toLit (gext c b a)).1.1 + l.1.1).2 ≤ p.2 ∧ (toLit (gext c b a)).1.1 + l.1.1 ≠ p
  · rintro _ ⟨j, hj, rfl⟩
    --> j : ℕ;  hj : j ∈ Set.Iio (glen k)
    --> ⊢ ((toLit (gext c b a)).1 + ((fun x => toLit (glit k x)) j).1, ((fun x => toLit (glit k x)) j).2) ∈ gset c b ∧ ∀ p ∈ insert 0 S, ((toLit (gext c b a)).1.1 + ((fun x => toLit (glit k x)) j).1.1).2 ≤ p.2 ∧ (toLit (gext c b a)).1.1 + ((fun x => toLit (glit k x)) j).1.1 ≠ p
    obtain ⟨i, hi, h⟩ := f (h4 j hj)
    --> i : ℕ;  hi : i < glen c + gnum c b
    --> h : gext c b i 3 + 32 = gext c b a 3 + glit k j 3 ∧ gext c b i 2 + 32 = gext c b a 2 + glit k j 2 ∧ gext c b i 1 + 32 = gext c b a 1 + glit k j 1 ∧ gext c b i 0 + 32 = gext c b a 0 + glit k j 0 ∧ gext c b i 4 = (gext c b a 4 + glit k j 4) % 2 ∧ gext c b i 5 = glit k j 5 ∧ gcode c b a ≤ gcode c b i
    specialize h3 i hi
    --> h3 : gext c b i 0 < 64 ∧ gext c b i 1 < 64 ∧ gext c b i 2 < 64
    refine ⟨⟨i, hi, Prod.ext (Prod.ext ?_ (Fin.ext (.trans ?_ (Fin.val_add ..).symm))) ?_⟩, (forall_mem_insert ..).2 ⟨?_, fun p hp => ?_⟩⟩
    --> ⊢ ((fun x => toLit (gext c b x)) i).1.1 = ….1.1
    iterate 4 (clear * - h h2 h3; points)
    --> p : Pt;  hp : p ∈ S
    obtain ⟨_, -, rfl, k⟩ := hS p hp; clear * - h h3 k; points
  --> i : Fin 7
  --> ⊢ KK.W k i * Real.exp (KK.κ i * ↑(co i (toLit (gext c b a)).1.1)) / 2 ^ #S = (fun x => …) i
  · dsimp only; rw [if_pos e, e1, gexp, if_pos e]; congr 4
    --> ⊢ ↑(co i (toLit (gext c b a)).1.1) = if ↑i < 3 then 32 - ↑(gext c b a (gaxis ↑i)) else ↑(gext c b a (gaxis ↑i)) - 32
    fin_cases i <;> simp [co, toLit, toPt, gaxis]

lemma gset_eq {c b n} {f : ℕ → Lit} (e : gnum c b = n) (h : ∀ i < n, toLit (gadd c b i) = f i) : gset c b = KK.lits c ∪ f '' Set.Iio n := by
  rw [gset, e, show Set.Iio (glen c + n) = Set.Iio (glen c) ∪ (glen c + ·) '' Set.Iio n by
    simpa using congrArg SetLike.coe (range_add (glen c) n), Set.image_union, Set.image_image]
  --> ⊢ (fun x => toLit (gext c b x)) '' Set.Iio (glen c) ∪ (fun x => toLit (gext c b (glen c + x))) '' Set.Iio n = KK.lits c ∪ f '' Set.Iio n
  unfold gext; /-> ⊢ (fun x => toLit fun f => if x < glen c then glit c x f else gadd c b (x - glen c) f) '' Set.Iio (glen c) ∪ (fun x => toLit fun f => if glen c + x < glen c then glit c (glen c + x) f else gadd c b (glen c + x - glen c) f) '' Set.Iio n = KK.lits c ∪ f '' Set.Iio n -/ congr 1 <;> refine Set.image_congr fun i hi => ?_ <;> rw [Set.mem_Iio] at hi <;> simp [hi, h]
lemma gnew_eq (k m : Fin 7) (a v) : toLit (fun f => gnew k m a v f) = ((DD k m, Fin.ofNat 2 a), v ≠ 0) :=
  Prod.ext (Prod.ext ((by decide : ∀ k m : Fin 7, toPt (gnew k m 0 0) = DD k m) k m ▸ pt_ext.2 ⟨rfl, rfl, rfl, rfl⟩) rfl) rfl
lemma gadd_eq {c} (h : c < gN) (k m : Fin 7) (i) : toLit (gadd c (k + 7 * m) i) = newLit k m i := by
  unfold gadd newLit; simp only [h.ne, if_false, show (k.1 + 7 * m) % 7 = k ∧ (k.1 + 7 * m) / 7 = m by omega]
  --> ⊢ (toLit fun f => if i < 7 then gnew (↑k) i 0 (if i = ↑k then 1 else 0) f else gnew (↑k) (if i = 7 then ↑k else ↑m) 1 (if ↑m = ↑k then 0 else 1) f) = if h : i < 7 then ((DD k ⟨i, h⟩, 0), i = ↑k) else ((DD k (if i = 7 then k else m), 1), m ≠ k)
  by_cases a : i < 7
  --> a : i < 7
  · simp [a, gnew_eq k ⟨i, a⟩]
  --> a : ¬i < 7
  · simp only [a, if_false, ← apply_ite Fin.val, gnew_eq]; /-> ⊢ ((DD k (if i = 7 then k else m), Fin.ofNat 2 1), (if ↑m = ↑k then 0 else 1) ≠ 0) = if h : False then ((DD k ⟨i, ⋯⟩, 0), i = ↑k) else … -/ simp [Fin.val_inj]

theorem perc_ok (h : Facts) : KK.ok := by
  obtain ⟨h1, h2, ⟨-, -, -, h3, -⟩, -⟩ := h
  --> h1 : ∀ c < gN + 1, ∀ b < gdeg c, gedge c b (gchild c b) (gat c b) = 1
  --> h2 : ∀ c < gN, gdis c < glen c ∧ (∀ i < gdis c + 1, (∀ f < 4, glit c i f = 32) ∧ glit c i 4 = i ∧ glit c i 5 = 1 - i) ∧ ∀ i < 7, 1 / 2 ^ gcount c 0 (glen c) 1099511627776 ≤ gW c i ∧ ∑ b ∈ range (gdeg c), gval c b i ≤ 2 * gW c i
  --> h3 : ∀ i < 7, 0 ≤ gkap i ∧ 2 ≤ gR i
  refine ⟨rfl, fun i => (h3 i i.2).1, fun c (hc : c < gN) => ?_⟩
  --> c : ℕ;  hc : c < gN  ⊢ KK.Node c
  obtain ⟨a, b, w⟩ := h2 c hc
  --> a : gdis c < glen c
  --> b : ∀ i < gdis c + 1, (∀ f < 4, glit c i f = 32) ∧ glit c i 4 = i ∧ glit c i 5 = 1 - i
  --> w : ∀ i < 7, 1 / 2 ^ gcount c 0 (glen c) 1099511627776 ≤ gW c i ∧ ∑ b ∈ range (gdeg c), gval c b i ≤ 2 * gW c i
  have l i (hi : i < gdis c + 1) : ((0, Fin.ofNat 2 i), i = 0) ∈ KK.lits c := ⟨i, Set.mem_Iio.2 (by omega), by
    --> i : ℕ;  hi : i < gdis c + 1  ⊢ (fun x => toLit (glit c x)) i = ((0, Fin.ofNat 2 i), i = 0)
    simp [toLit, toPt, funext_iff, Fin.forall_fin_succ, (b i hi).1, (b i hi).2]; /-> ⊢ ¬1 - i = 0 ↔ i = 0 -/ omega⟩
  have e b hb := gedge_spec (h1 c (by omega) b hb)
  --> e : ∀ b < gdeg c, KK.Edge (grank c) (gset c b) fun x => gval c b ↑x
  obtain ⟨S, e1, hS⟩ := gcount_spec c 0 (glen c) 1099511627776
  --> S : Finset Pt;  e1 : #S = gcount c 0 (glen c) 1099511627776
  --> hS : ∀ p ∈ S, ∃ i < glen c, toPt (gext c 0 i) = p ∧ gext c 0 i 5 = 0 ∧ gcode c 0 i < 1099511627776 ∧ 8521760 < gcode c 0 i
  refine ⟨by simpa [Prod.mk_zero_zero] using l 0, ⟨S, fun p hp => ?_, fun i => e1 ▸ (w i i.2).1⟩, ?_⟩
  --> p : Pt;  hp : p ∈ S  ⊢ Empt (KK.lits c) p
  · obtain ⟨i, hi, h, k, -⟩ := hS p hp
    --> i : ℕ;  hi : i < glen c;  h : toPt (gext c 0 i) = p;  k : gext c 0 i 5 = 0
    exact ⟨toLit (gext c 0 i), ⟨i, hi, by unfold gext; simp [hi]⟩, h, not_not.2 k⟩
  --> ⊢ (((0, 1), False) ∈ KK.lits c ∧ ∃ w, (∀ (k : Fin 7 × Fin 7), KK.Edge (KK.rank c) (KK.lits c ∪ newLit k.1 k.2 '' Set.Iio 9) (w k)) ∧ ∀ (i : Fin 7), ∑ k, w k i ≤ 2 * KK.W c i) ∨ ∃ w, (∀ (k : Option (Fin 7)), KK.Edge (KK.rank c) (KK.lits c ∪ newLit (k.getD 0) 0 '' Set.Iio (if k = none then 0 else 7)) (w k)) ∧ ∀ (i : Fin 7), ∑ k, w k i ≤ 2 * KK.W c i
  replace w (i : Fin 7) := (w i i.2).2
  --> w : ∀ (i : Fin 7), ∑ b ∈ range (gdeg c), gval c b ↑i ≤ 2 * gW c ↑i
  rw [gdeg, if_neg hc.ne] at e w; split_ifs at e w with d
  --> d : gdis c = 1;  e : ∀ b < 49, KK.Edge (grank c) (gset c b) fun x => gval c b ↑x
  --> w : ∀ (i : Fin 7), ∑ x ∈ range 49, gval c x ↑i ≤ 2 * gW c ↑i
  · refine .inl ⟨by simpa [d] using l 1, fun k i => gval c (k.1 + 7 * k.2) i, fun k => ?_, fun i => le_of_eq_of_le ?_ (w i)⟩
    --> k : Fin 7 × Fin 7
    --> ⊢ KK.Edge (KK.rank c) (KK.lits c ∪ newLit k.1 k.2 '' Set.Iio 9) ((fun k i => gval c (↑k.1 + 7 * ↑k.2) ↑i) k)
    · rw [← gset_eq (by simp [gnum, hc.ne, d]) fun i _ => gadd_eq hc ..]; /-> ⊢ KK.Edge (KK.rank c) (gset c (↑k.1 + 7 * ↑k.2)) ((fun k i => gval c (↑k.1 + 7 * ↑k.2) ↑i) k) -/ exact e _ (by omega)
    --> i : Fin 7  ⊢ ∑ k, (fun k i => gval c (↑k.1 + 7 * ↑k.2) ↑i) k i = ∑ x ∈ range 49, gval c x ↑i
    · rw [sum_range]; /-> ⊢ ∑ k, (fun k i => gval c (↑k.1 + 7 * ↑k.2) ↑i) k i = ∑ i_1, gval c ↑i_1 ↑i -/ exact ((Equiv.prodComm ..).trans (@finProdFinEquiv 7 7)).sum_comp (gval c · i)
  --> d : ¬gdis c = 1;  e : ∀ b < 8, KK.Edge (grank c) (gset c b) fun x => gval c b ↑x
  --> w : ∀ (i : Fin 7), ∑ x ∈ range 8, gval c x ↑i ≤ 2 * gW c ↑i
  · refine .inr ⟨fun k i => gval c (k.elim 7 Fin.val) i, fun k => ?_, fun i => le_of_eq_of_le ?_ (w i)⟩
    --> k : Option (Fin 7)  ⊢ KK.Edge (KK.rank c) … ((fun k i => gval c (k.elim 7 Fin.val) ↑i) k)
    · obtain _ | k := k
      --> ⊢ KK.Edge (KK.rank c) (KK.lits c ∪ newLit (none.getD 0) 0 '' Set.Iio (if none = none then 0 else 7)) (… none)
      · rw [← gset_eq (b := 7) (by simp [gnum, hc.ne, d]) (by simp)]; /-> ⊢ KK.Edge (KK.rank c) (gset c 7) ((fun k i => gval c (k.elim 7 Fin.val) ↑i) none) -/ exact e 7 (by omega)
      --> k : Fin 7
      --> ⊢ KK.Edge (KK.rank c) (KK.lits c ∪ newLit ((some k).getD 0) 0 '' Set.Iio (if some k = none then 0 else 7)) (… (some k))
      · rw [← gset_eq (by simp [gnum, hc.ne, d, k.2.ne]) fun i _ => gadd_eq hc ..]; /-> ⊢ KK.Edge (KK.rank c) (gset c (↑((some k).getD 0) + 7 * ↑0)) … -/ exact e k (by omega)
    --> i : Fin 7  ⊢ ∑ k, (fun k i => gval c (k.elim 7 Fin.val) ↑i) k i = ∑ x ∈ range 8, gval c x ↑i
    · rw [sum_range_succ, sum_range, Fintype.sum_option, add_comm]; /-> ⊢ ∑ i_1, … (some i_1) i + (fun k i => gval c (k.elim 7 Fin.val) ↑i) none i = ∑ i_1, gval c ↑i_1 ↑i + gval c 7 ↑i -/ rfl

theorem perc_mixing (h : Facts) : Mixing KK.box gdelta := by
  obtain ⟨l0, t1, t2, h3, -⟩ := h.2.2.1
  --> l0 : glen gN = 0;  t1 : gT % 7 = 6;  t2 : 13 ≤ gT;  h3 : ∀ i < 7, 0 ≤ gkap i ∧ 2 ≤ gR i
  convert (perc_ok h).mixing t1 (fun i => ?_) (gval gN · ·) fun m => ?_ using 1
  --> ⊢ gdelta = ∑ m, KK.Φ (fun x2 => gval gN ↑m ↑x2) (0, ↑gT + 1)
  · simp only [gdelta, sum_range]; under m i; congr 3
    --> m : Fin 7;  x✝¹ : m ∈ univ;  i : Fin 7;  x✝ : i ∈ univ
    --> ⊢ (if ↑i = 3 then 12 - ↑gT else 1 - ↑(gR ↑i)) = ↑(co i (0, ↑gT + 1) + mg i - KK.R i - 1)
    fin_cases i <;> simp [co, mg, KK] <;> ring
  --> i : Fin 7  ⊢ co i (0, ↑gT + 1) + mg i ≤ KK.R i
  · have := (h3 i i.2).2; /-> this : 2 ≤ gR ↑i -/ fin_cases i <;> simp [co, mg, KK] at this ⊢ <;> omega
  --> m : Fin 7  ⊢ KK.Edge 0 (rootLit m '' Set.Iio 8) fun x2 => gval gN ↑m ↑x2
  · have := gedge_spec (h.1 gN (by simp) m (by simp [gdeg]))
    --> this : KK.Edge (grank gN) (gset gN ↑m) fun x => gval gN ↑m ↑x
    rw [gset_eq (f := rootLit m) (if_pos rfl) fun i _ => ?_, show KK.lits gN = ∅ by simp [KK, l0]] at this
    --> this : KK.Edge (grank gN) (∅ ∪ rootLit m '' Set.Iio 8) fun x => gval gN ↑m ↑x
    · simpa [grank, l0] using this
    --> i : ℕ;  x✝ : i < 8  ⊢ toLit (gadd gN (↑m) i) = rootLit m i
    · unfold gadd rootLit; simp only [if_true]; split_ifs with a
      --> a : i < 7  ⊢ (toLit fun f => gnew 3 i 0 0 f) = ((DD 3 ⟨i, a⟩, 0), False)
      · simpa using gnew_eq 3 ⟨i, a⟩ 0 0
      --> a : ¬i < 7  ⊢ (toLit fun f => gnew 3 (↑m) 1 1 f) = ((DD 3 m, 1), True)
      · simpa using gnew_eq 3 m 1 1
end DS

end
end

section -- D.Cover


/-! The entropy of a finite torus is close to the limit. -/
noncomputable section
namespace DS
open Finset Problem Classical
set_option maxHeartbeats 400000
variable {G G' : Type} [AddCommGroup G] [Fintype G] [DecidableEq G] [AddCommGroup G'] [Fintype G'] [DecidableEq G'] (π : Site →+ G)

def dom (σ : G → Prop) (c : G) : Prop := ∃ k, σ (c + π (nb k))
def Om (C : Finset G) : Finset (G → Prop) := {σ | ∀ c ∈ C, dom π σ c}
def plus (Λ : Finset Site) (u : Site) : Prop := ∃ v ∈ Λ, ∃ k m, u = v + (nb m - nb k)
def Sep (Λ : Finset Site) : Prop := ∀ v ∈ Λ, ∀ u, plus Λ u → π u = π v → u = v
def pull (Λ : Finset Site) (c : G) (σ : G → Prop) (u : Site) : Prop := plus Λ u ∧ σ (c + π u)
def lZ (C : Finset G) : ℝ := Real.log #(Om π C)
lemma mem_Om {C σ} : σ ∈ Om π C ↔ ∀ c ∈ C, dom π σ c := by simp [Om]
lemma Om_ne (C) : (Om π C).Nonempty := ⟨fun _ => True, by simp [mem_Om, dom]⟩
lemma nb3 : nb 3 = 0 := by decide
lemma ex_nb (P : Site → Prop) : (∃ k, P (nb k)) ↔ P 0 ∨ ∃ i, P (Pi.single i 1) ∨ P (-Pi.single i 1) := by
  have : nb = ![-Pi.single 2 1, -Pi.single 1 1, -Pi.single 0 1, 0, Pi.single 0 1, Pi.single 1 1, Pi.single 2 1] := by decide
  simp [this, Fin.exists_fin_succ]; /-> ⊢ P (-Pi.single 2 1) ∨ P (-Pi.single 1 1) ∨ P (-Pi.single 0 1) ∨ P 0 ∨ P (Pi.single 0 1) ∨ P (Pi.single 1 1) ∨ P (Pi.single 2 1) ↔ P 0 ∨ (P (Pi.single 0 1) ∨ P (-Pi.single 0 1)) ∨ (P (Pi.single 1 1) ∨ P (-Pi.single 1 1)) ∨ P (Pi.single 2 1) ∨ P (-Pi.single 2 1) -/ grind

lemma incl_excl : (#(Om π univ) : ℝ) = ∑ s : G → Fin 3, ∏ v, J3 (s v) * ∏ i, M0 (s v) (s (v + π (Pi.single i 1))) := by
  trans ∑ σ : G → Prop, ∏ v, ∑ a : Fin 3, (if σ v = (a = 0) then 1 else 0) * (J3 a * if a = 2 → ¬dom π σ v then 1 else 0)
  --> ⊢ ↑(#(Om π univ)) = ∑ σ, ∏ v, ∑ a, (if σ v = (a = 0) then 1 else 0) * (J3 ↑a * if a = 2 → ¬dom π σ v then 1 else 0)
  · rw [Om, ← sum_boole]; under σ
    --> σ : G → Prop;  x✝ : σ ∈ univ  ⊢ (if ∀ c ∈ univ, dom π σ c then 1 else 0) = …
    trans ∏ v, if dom π σ v then 1 else 0
    --> ⊢ (if ∀ c ∈ univ, dom π σ c then 1 else 0) = ∏ v, if dom π σ v then 1 else 0
    · simp [prod_boole]
    --> ⊢ (∏ v, if dom π σ v then 1 else 0) = …
    under v
    --> v : G;  x✝ : v ∈ univ  ⊢ (if dom π σ v then 1 else 0) = …
    have : σ v → dom π σ v := fun h => ⟨3, by simpa [nb3]⟩
    rw [Fin.sum_univ_three]
    --> ⊢ (if dom π σ v then 1 else 0) = (if σ v = (0 = 0) then 1 else 0) * (J3 ↑0 * if 0 = 2 → ¬dom π σ v then 1 else 0) + (if σ v = (1 = 0) then 1 else 0) * (J3 ↑1 * if 1 = 2 → ¬dom π σ v then 1 else 0) + (if σ v = (2 = 0) then 1 else 0) * (J3 ↑2 * if 2 = 2 → ¬dom π σ v then 1 else 0)
    by_cases h : σ v <;> by_cases k : dom π σ v <;> simp_all [J3]
  --> ⊢ ∑ σ, ∏ v, ∑ a, (if σ v = (a = 0) then 1 else 0) * (J3 ↑a * if a = 2 → ¬dom π σ v then 1 else 0) = …
  · have pb {α : Type} [Fintype α] (p : α → Prop) (d : DecidablePred p) : ∏ i, @ite ℝ (p i) (d i) 1 0 = @ite ℝ (∀ i, p i) (propDecidable _) 1 0 := by
      simp [prod_boole]
    --> pb : ∀ {α : Type} [inst : Fintype α] (p : α → Prop) (d : DecidablePred p), (∏ i, if p i then 1 else 0) = if ∀ (i : α), p i then 1 else 0
    simp only [Fintype.prod_sum, prod_mul_distrib, M0, pb]; rw [sum_comm]; under s
    --> s : G → Fin 3;  x✝ : s ∈ univ
    --> ⊢ ∑ x, (if ∀ (i : G), x i = (s i = 0) then 1 else 0) * ((∏ x, J3 ↑(s x)) * if ∀ (i : G), s i = 2 → ¬dom π x i then 1 else 0) = (∏ x, J3 ↑(s x)) * ∏ x, if ∀ (i : Fin 3), ¬(s x = 0 ∧ s (x + π (Pi.single i 1)) = 2) ∧ ¬(s x = 2 ∧ s (x + π (Pi.single i 1)) = 0) then 1 else 0
    rw [Fintype.sum_eq_single (fun v => s v = 0) fun σ h => by rw [if_neg (mt funext h), zero_mul], if_pos fun _ => rfl, one_mul]
    --> ⊢ ((∏ x, J3 ↑(s x)) * if ∀ (i : G), s i = 2 → ¬dom π (fun v => s v = 0) i then 1 else 0) = …
    refine congrArg _ ((@if_congr _ _ _ (_) (_) _ _ _ _ ?_ rfl rfl).trans (pb _ _).symm)
    --> ⊢ (∀ (i : G), …) ↔ ∀ (i : G) (i_1 : Fin 3), ¬(s i = 0 ∧ s (i + π (Pi.single i_1 1)) = 2) ∧ ¬(s i = 2 ∧ s (i + π (Pi.single i_1 1)) = 0)
    simp only [dom, fun v => ex_nb fun x => s (v + π x) = 0, map_zero, add_zero, map_neg]
    --> ⊢ (∀ (i : G), s i = 2 → ¬(s i = 0 ∨ ∃ i_1, s (i + π (Pi.single i_1 1)) = 0 ∨ s (i + -π (Pi.single i_1 1)) = 0)) ↔ …
    refine ⟨fun h v i => ⟨fun k => h _ k.2 (.inr ⟨i, .inr (by simp [k])⟩), fun k => h _ k.1 (.inr ⟨i, .inl k.2⟩)⟩, ?_⟩
    --> ⊢ (∀ (i : G) (i_1 : Fin 3), …) → ∀ (i : G), s i = 2 → ¬(s i = 0 ∨ ∃ i_1, s (i + π (Pi.single i_1 1)) = 0 ∨ s (i + -π (Pi.single i_1 1)) = 0)
    rintro h v h2 (k | ⟨i, k | k⟩)
    --> h : ∀ (i : G) (i_1 : Fin 3), ¬(s i = 0 ∧ s (i + π (Pi.single i_1 1)) = 2) ∧ ¬(s i = 2 ∧ s (i + π (Pi.single i_1 1)) = 0)
    --> v : G;  h2 : s v = 2;  k : s v = 0  ⊢ False
    · omega
    --> h : ∀ (i : G) (i_1 : Fin 3), ¬(s i = 0 ∧ s (i + π (Pi.single i_1 1)) = 2) ∧ ¬(s i = 2 ∧ s (i + π (Pi.single i_1 1)) = 0)
    --> v : G;  h2 : s v = 2;  i : Fin 3;  k : s (v + π (Pi.single i 1)) = 0  ⊢ False
    · exact (h v i).2 ⟨h2, k⟩
    --> h : ∀ (i : G) (i_1 : Fin 3), ¬(s i = 0 ∧ s (i + π (Pi.single i_1 1)) = 2) ∧ ¬(s i = 2 ∧ s (i + π (Pi.single i_1 1)) = 0)
    --> v : G;  h2 : s v = 2;  i : Fin 3;  k : s (v + -π (Pi.single i 1)) = 0  ⊢ False
    · exact (h _ i).1 ⟨k, by simpa⟩

variable {π} {Λ : Finset Site} {δ : ℝ}
lemma Sep.gibbs (H : Sep π Λ) (c : G) (A : Finset G) (C : Site → Prop) (hC : ∀ u, plus Λ u → (C u ↔ c + π u ∈ A)) :
    Gibbs Λ C (Om π A) (pull π Λ c) := by
  have p0 {v} (h : v ∈ Λ) : plus Λ v := ⟨v, h, 0, 0, by simp⟩
  have p1 {v} (h : v ∈ Λ) k : plus Λ (v - nb k) := ⟨v, h, k, 3, by simp [nb3, sub_eq_add_neg]⟩
  have e v k m : c + π (v - nb k) + π (nb m) = c + π (v + (nb m - nb k)) := by simp; /-> ⊢ c + (π v - π (nb k)) + π (nb m) = c + (π v + (π (nb m) - π (nb k))) -/ abel
  have ni : ∀ k m, nb m - nb k = 0 ↔ m = k := by decide
  have hV σ (h : σ ∈ Om π A) : Valid Λ C (pull π Λ c σ) := fun v hv ⟨k, h1, h2⟩ => by
    --> σ : G → Prop;  h : σ ∈ Om π A;  v : Site;  hv : v ∈ Λ;  x✝ : forced C (pull π Λ c σ) v;  k : Fin 7
    --> h1 : C (v - nb k);  h2 : ∀ (m : Fin 7), m ≠ k → ¬pull π Λ c σ (v + (nb m - nb k))  ⊢ pull π Λ c σ v
    obtain ⟨m, hm⟩ := (mem_Om π).1 h _ ((hC _ (p1 hv k)).1 h1)
    --> m : Fin 7;  hm : σ (c + π (v - nb k) + π (nb m))
    rw [e] at hm
    --> hm : σ (c + π (v + (nb m - nb k)))
    obtain rfl : m = k := by_contra fun h => h2 m h ⟨⟨v, hv, k, m, rfl⟩, hm⟩
    exact ⟨p0 hv, by simpa using hm⟩
  refine ⟨Om_ne .., hV, fun v hv F => ?_⟩
  --> v : Site;  hv : v ∈ Λ;  F : (Site → Prop) → ℝ
  --> ⊢ ∑ σ ∈ Om π A, (F (upd C {v} (fun x => True) (pull π Λ c σ)) + F (upd C {v} (fun x => False) (pull π Λ c σ))) / 2 = ∑ σ ∈ Om π A, F (pull π Λ c σ)
  have e1 σ x : pull π Λ c (Function.update σ (c + π v) x) = Function.update (pull π Λ c σ) v x := by
    ext u; have := H v hv u; have := p0 hv
    --> u : Site;  this✝ : plus Λ u → π u = π v → u = v;  this : plus Λ v
    --> ⊢ pull π Λ c (Function.update σ (c + π v) x) u ↔ Function.update (pull π Λ c σ) v x u
    simp only [pull, Function.update_apply, add_right_inj]; /-> ⊢ (plus Λ u ∧ if π u = π v then x else σ (c + π u)) ↔ if u = v then x else plus Λ u ∧ σ (c + π u) -/ grind only
  have e2 σ x : forced C (Function.update σ v x) v ↔ forced C σ v := by simp +contextual [forced, ni]
  let f (σ : G → Prop) := Function.update σ (c + π v) (¬σ (c + π v) ∨ forced C (pull π Λ c σ) v)
  have f1 σ (h : σ ∈ Om π A) : f σ ∈ Om π A := (mem_Om π).2 fun a ha => by
    --> σ : G → Prop;  h : σ ∈ Om π A;  a : G;  ha : a ∈ A  ⊢ dom π (f σ) a
    obtain ⟨k, hk⟩ := (mem_Om π).1 h a ha
    --> k : Fin 7;  hk : σ (a + π (nb k))
    by_contra n
    --> n : ¬dom π (f σ) a  ⊢ False
    have k1 : a + π (nb k) = c + π v := by_contra fun h => n ⟨k, by simpa [f, h]⟩
    obtain rfl : a = c + π (v - nb k) := by simp [← add_sub_assoc, ← k1]
    refine n ⟨k, ?_⟩
    --> ⊢ f σ (c + π (v - nb k) + π (nb k))
    simp only [k1, f, Function.update_self]
    --> ⊢ ¬σ (c + π v) ∨ forced C (pull π Λ c σ) v
    have : forced C (pull π Λ c (f σ)) v := ⟨k, (hC _ (p1 hv k)).2 ha, fun m _ h => n ⟨m, e .. ▸ h.2⟩⟩
    rw [e1, e2] at this; /-> this : forced C (pull π Λ c σ) v -/ exact .inr this
  have f2 σ (h : σ ∈ Om π A) : f (f σ) = σ := by
    have := fun k => (hV σ h v hv k).2
    --> this : forced C (pull π Λ c σ) v → σ (c + π v)
    simp only [f, e1, e2]; simp; clear * - this; /-> ⊢ σ (c + π v) ∧ ¬forced C (pull π Λ c σ) v ∨ forced C (pull π Λ c σ) v ↔ σ (c + π v) -/ tauto
  have := sum_nbij' (f := fun σ => F (pull π Λ c (f σ))) (g := fun σ => F (pull π Λ c σ)) f f f1 f1 f2 f2 fun _ _ => rfl
  --> this : ∑ x ∈ Om π A, F (pull π Λ c (f x)) = ∑ x ∈ Om π A, F (pull π Λ c x)
  rw [← sum_div, div_eq_iff two_ne_zero, mul_two]; nth_rw 1 [← this]
  --> ⊢ ∑ i ∈ Om π A, (F (upd C {v} (fun x => True) (pull π Λ c i)) + F (upd C {v} (fun x => False) (pull π Λ c i))) = ∑ x ∈ Om π A, F (pull π Λ c (f x)) + ∑ σ ∈ Om π A, F (pull π Λ c σ)
  rw [← sum_add_distrib]; refine sum_congr rfl fun σ h => ?_
  --> σ : G → Prop;  h : σ ∈ Om π A
  --> ⊢ F (upd C {v} (fun x => True) (pull π Λ c σ)) + F (upd C {v} (fun x => False) (pull π Λ c σ)) = F (pull π Λ c (f σ)) + F (pull π Λ c σ)
  have e3 x σ : upd C {v} (fun _ => x) σ = Function.update σ v (x ∨ forced C σ v) := by ext u; /-> u : Site  ⊢ upd C {v} (fun x_1 => x) σ u ↔ Function.update σ v (x ∨ forced C σ v) u -/ by_cases h : u = v <;> simp [upd, h]
  --> e3 : ∀ (x : Prop) (σ : Site → Prop), upd C {v} (fun x_1 => x) σ = Function.update σ v (x ∨ forced C σ v)
  have e4 := e1 σ (σ (c + π v))
  --> e4 : pull π Λ c (Function.update σ (c + π v) (σ (c + π v))) = Function.update (pull π Λ c σ) v (σ (c + π v))
  rw [Function.update_eq_self] at e4
  --> e4 : pull π Λ c σ = Function.update (pull π Λ c σ) v (σ (c + π v))
  simp only [f, e1, e3]; conv_rhs => rhs; rw [e4]
  --> ⊢ F (Function.update (pull π Λ c σ) v (True ∨ forced C (pull π Λ c σ) v)) + F (Function.update (pull π Λ c σ) v (False ∨ forced C (pull π Λ c σ) v)) = F (Function.update (pull π Λ c σ) v (¬σ (c + π v) ∨ forced C (pull π Λ c σ) v)) + F (Function.update (pull π Λ c σ) v (σ (c + π v)))
  by_cases k : forced C (pull π Λ c σ) v
  --> k : forced C (pull π Λ c σ) v
  · simp [k, (hV σ h v hv k).2]
  --> k : ¬forced C (pull π Λ c σ) v
  · by_cases k' : σ (c + π v) <;> simp [k, k', add_comm (F (Function.update _ v False))]

lemma Gibbs.step {c A C} (H : Gibbs Λ C (Om π A) (pull π Λ c)) (h0 : 0 ∈ Λ) :
    ∃ q, (∑ σ ∈ Om π A, viol (pull π Λ c σ)) / #(Om π A) = q ∧ q ≤ 1 / 2 ∧ lZ π (insert c A) - lZ π A = Real.log (1 - q) := by
  have := (Om_ne π A).card_pos
  --> this : 0 < #(Om π A)
  have := (Om_ne π (insert c A)).card_pos
  --> this : 0 < #(Om π (insert c A))
  refine ⟨_, rfl, ?_, ?_⟩
  --> ⊢ (∑ σ ∈ Om π A, viol (pull π Λ c σ)) / ↑(#(Om π A)) ≤ 1 / 2
  · rw [← H.2.2 0 h0, div_le_iff₀' (by pos), ← nsmul_eq_mul]; refine sum_le_card_nsmul _ _ _ fun σ _ => ?_
    --> σ : G → Prop;  x✝ : σ ∈ Om π A
    --> ⊢ (viol (upd C {0} (fun x => True) (pull π Λ c σ)) + viol (upd C {0} (fun x => False) (pull π Λ c σ))) / 2 ≤ 1 / 2
    rw [viol, if_neg fun h => h 3 (by simp [upd, nb3]), viol]; /-> ⊢ (0 + if ∀ (k : Fin 7), ¬upd C {0} (fun x => False) (pull π Λ c σ) (nb k) then 1 else 0) / 2 ≤ 1 / 2 -/ split_ifs <;> norm_num
  --> ⊢ lZ π (insert c A) - lZ π A = Real.log (1 - (∑ σ ∈ Om π A, viol (pull π Λ c σ)) / ↑(#(Om π A)))
  · rw [lZ, lZ, ← Real.log_div (by pos) (by pos), one_sub_div (by pos)]; congr 2
    --> ⊢ ↑(#(Om π (insert c A))) = ↑(#(Om π A)) - ∑ σ ∈ Om π A, viol (pull π Λ c σ)
    have p k : plus Λ (nb k) := ⟨0, h0, 3, k, by simp [nb3]⟩
    rw [show Om π (insert c A) = {σ ∈ Om π A | dom π σ c} by ext; simp [Om, and_comm], ← sum_boole, cast_card, ← sum_sub_distrib]
    --> ⊢ (∑ x ∈ Om π A, if dom π x c then 1 else 0) = ∑ x ∈ Om π A, (1 - viol (pull π Λ c x))
    under σ; /-> σ : G → Prop;  x✝ : σ ∈ Om π A  ⊢ (if dom π σ c then 1 else 0) = 1 - viol (pull π Λ c σ) -/ split_ifs with h <;> simp only [dom] at h <;> simp only [viol, pull, p, true_and, ← not_exists, h] <;> simp

theorem Mixing.cover (M : Mixing Λ δ) (h0 : 0 ∈ Λ) {π' : Site →+ G'} (φ : G' →+ G) (hφ : ∀ x, φ (π' x) = π x) (H : Sep π Λ)
    (hs : Function.Surjective φ) : |lZ π' univ / Fintype.card G' - lZ π univ / Fintype.card G| ≤ 2 * δ := by
  have H' : Sep π' Λ := fun v hv u hu e => H v hv u hu (by simp [← hφ, e])
  have lg {a b : ℝ} (ha : a ≤ 1 / 2) (hb : b ≤ 1 / 2) (h1 : a - b ≤ δ) (h2 : b - a ≤ δ) : Real.log (1 - a) - Real.log (1 - b) ≤ 2 * δ := by
    have : 0 < 1 - a := by linarith
    have : 0 < 1 - b := by linarith
    grw [← Real.log_div (by pos) (by pos), Real.log_le_sub_one_of_pos (by pos)]; field_simp; /-> ⊢ 1 - a - (1 - b) ≤ (1 - b) * 2 * δ -/ nlinarith
  have k1 (A : Finset G) c (B : Finset G') (hB : ∀ b ∈ B, φ b = c) :
      |lZ π' (B ∪ filter (φ · ∈ A) univ) - lZ π' {a | φ a ∈ A} - #B * (lZ π (insert c A) - lZ π A)| ≤ #B * (2 * δ) := by
    induction B using Finset.induction with
    --> hB : ∀ b ∈ ∅, φ b = c
    --> ⊢ |lZ π' (∅ ∪ {x | φ x ∈ A}) - lZ π' {a | φ a ∈ A} - ↑(#∅) * (lZ π (insert c A) - lZ π A)| ≤ ↑(#∅) * (2 * δ)
    | empty => simp
    | insert b B hb ih =>
      --> b : G';  hb : b ∉ B
      --> ih : (∀ b ∈ B, φ b = c) → |lZ π' (B ∪ {x | φ x ∈ A}) - lZ π' {a | φ a ∈ A} - ↑(#B) * (lZ π (insert c A) - lZ π A)| ≤ ↑(#B) * (2 * δ)
      --> hB : ∀ b_1 ∈ insert b B, φ b_1 = c
      --> ⊢ |lZ π' (insert b B ∪ {x | φ x ∈ A}) - lZ π' {a | φ a ∈ A} - ↑(#(insert b B)) * (lZ π (insert c A) - lZ π A)| ≤ ↑(#(insert b B)) * (2 * δ)
      rw [forall_mem_insert] at hB
      --> hB : φ b = c ∧ ∀ x ∈ B, φ x = c
      have g := H.gibbs c A _ fun _ _ => .rfl
      --> g : Gibbs Λ (fun x => c + π x ∈ A) (Om π A) (pull π Λ c)
      have g' := H'.gibbs b (B ∪ filter (φ · ∈ A) univ) (c + π · ∈ A) fun u hu => by
        --> u : Site;  hu : plus Λ u  ⊢ c + π u ∈ A ↔ b + π' u ∈ B ∪ {x | φ x ∈ A}
        have : b + π' u ∉ B := fun h => by
          --> h : b + π' u ∈ B  ⊢ False
          obtain rfl := H 0 h0 u hu (by simpa [hφ, hB.1] using hB.2 _ h)
          --> hu : plus Λ 0;  h : b + π' 0 ∈ B
          simp [hb] at h
        simp [this, hφ, hB.1]
      --> g' : Gibbs Λ (fun x => c + π x ∈ A) (Om π' (B ∪ {x | φ x ∈ A})) (pull π' Λ b)
      obtain ⟨q, e, q1, q2⟩ := g.step h0
      --> q : ℝ;  e : (∑ σ ∈ Om π A, viol (pull π Λ c σ)) / ↑(#(Om π A)) = q;  q1 : q ≤ 1 / 2
      --> q2 : lZ π (insert c A) - lZ π A = Real.log (1 - q)
      obtain ⟨r, e', r1, r2⟩ := g'.step h0
      --> r : ℝ
      --> e' : (∑ σ ∈ Om π' (B ∪ {x | φ x ∈ A}), viol (pull π' Λ b σ)) / ↑(#(Om π' (B ∪ {x | φ x ∈ A}))) = r
      --> r1 : r ≤ 1 / 2
      --> r2 : lZ π' (insert b (B ∪ {x | φ x ∈ A})) - lZ π' (B ∪ {x | φ x ∈ A}) = Real.log (1 - r)
      have a1 := M _ _ _ _ _ _ _ g g'; have a2 := M _ _ _ _ _ _ _ g' g
      --> a1 : (∑ σ ∈ Om π A, viol (pull π Λ c σ)) / ↑(#(Om π A)) - (∑ σ ∈ Om π' (B ∪ {x | φ x ∈ A}), viol (pull π' Λ b σ)) / ↑(#(Om π' (B ∪ {x | φ x ∈ A}))) ≤ δ
      --> a2 : (∑ σ ∈ Om π' (B ∪ {x | φ x ∈ A}), viol (pull π' Λ b σ)) / ↑(#(Om π' (B ∪ {x | φ x ∈ A}))) - (∑ σ ∈ Om π A, viol (pull π Λ c σ)) / ↑(#(Om π A)) ≤ δ
      rw [e, e'] at a1 a2
      --> a1 : q - r ≤ δ;  a2 : r - q ≤ δ
      rw [insert_union, card_insert_of_notMem hb, abs_le]; push_cast
      --> ⊢ -((↑(#B) + 1) * (2 * δ)) ≤ lZ π' (insert b (B ∪ {x | φ x ∈ A})) - lZ π' {a | φ a ∈ A} - (↑(#B) + 1) * (lZ π (insert c A) - lZ π A) ∧ lZ π' (insert b (B ∪ {x | φ x ∈ A})) - lZ π' {a | φ a ∈ A} - (↑(#B) + 1) * (lZ π (insert c A) - lZ π A) ≤ (↑(#B) + 1) * (2 * δ)
      constructor <;> linarith [abs_le.1 (ih hB.2), lg q1 r1 a1 a2, lg r1 q1 a2 a1]
  obtain ⟨m, hm⟩ : ∃ m, ∀ c, #{a | φ a = c} = m := ⟨_, fun c => AddMonoidHom.card_fiber_eq_of_mem_range φ (hs c) (hs 0)⟩
  have k2 (A : Finset G) : |lZ π' {a | φ a ∈ A} - lZ π' ∅ - m * (lZ π A - lZ π ∅)| ≤ #A * m * (2 * δ) := by
    induction A using Finset.induction with
    --> ⊢ |lZ π' {a | φ a ∈ ∅} - lZ π' ∅ - ↑m * (lZ π ∅ - lZ π ∅)| ≤ ↑(#∅) * ↑m * (2 * δ)
    | empty => simp
    | insert c A hc ih =>
      --> c : G;  hc : c ∉ A
      --> ih : |lZ π' {a | φ a ∈ A} - lZ π' ∅ - ↑m * (lZ π A - lZ π ∅)| ≤ ↑(#A) * ↑m * (2 * δ)
      --> ⊢ |lZ π' {a | φ a ∈ insert c A} - lZ π' ∅ - ↑m * (lZ π (insert c A) - lZ π ∅)| ≤ ↑(#(insert c A)) * ↑m * (2 * δ)
      have := k1 A c {a | φ a = c} (by simp)
      --> this : |lZ π' ({a | φ a = c} ∪ {x | φ x ∈ A}) - lZ π' {a | φ a ∈ A} - ↑(#{a | φ a = c}) * (lZ π (insert c A) - lZ π A)| ≤ ↑(#{a | φ a = c}) * (2 * δ)
      simp only [card_insert_of_notMem hc, abs_le, hm, mem_insert, filter_or] at this ih ⊢; push_cast
      --> this : -(↑m * (2 * δ)) ≤ … - ↑m * (lZ π (insert c A) - lZ π A) ∧ lZ π' ({a | φ a = c} ∪ {x | φ x ∈ A}) - lZ π' {a | φ a ∈ A} - ↑m * (lZ π (insert c A) - lZ π A) ≤ ↑m * (2 * δ)
      --> ih : -(↑(#A) * ↑m * (2 * δ)) ≤ … ∧ lZ π' {a | φ a ∈ A} - lZ π' ∅ - ↑m * (lZ π A - lZ π ∅) ≤ ↑(#A) * ↑m * (2 * δ)
      --> ⊢ -((↑(#A) + 1) * ↑m * (2 * δ)) ≤ lZ π' ({a | φ a = c} ∪ {a | φ a ∈ A}) - lZ π' ∅ - ↑m * (lZ π (insert c A) - lZ π ∅) ∧ lZ π' ({a | φ a = c} ∪ {a | φ a ∈ A}) - lZ π' ∅ - ↑m * (lZ π (insert c A) - lZ π ∅) ≤ (↑(#A) + 1) * ↑m * (2 * δ)
      constructor <;> linarith
  have e : Fintype.card G' = Fintype.card G * m := by simpa [hm] using card_eq_sum_card_fiberwise (f := φ) (s := univ) (t := univ)
  have : 0 < m := Nat.pos_of_mul_pos_left (e ▸ Fintype.card_pos)
  have k3 := k2 univ
  --> k3 : |lZ π' {a | φ a ∈ univ} - lZ π' ∅ - ↑m * (lZ π univ - lZ π ∅)| ≤ ↑(#univ) * ↑m * (2 * δ)
  rw [show lZ π' ∅ = m * lZ π ∅ by simp [lZ, Om, e]; ring] at k3
  --> k3 : |lZ π' {a | φ a ∈ univ} - ↑m * lZ π ∅ - ↑m * (lZ π univ - lZ π ∅)| ≤ ↑(#univ) * ↑m * (2 * δ)
  simp [abs_le] at k3
  --> k3 : ↑m * (lZ π univ - lZ π ∅) ≤ lZ π' univ - ↑m * lZ π ∅ + ↑(Fintype.card G) * ↑m * (2 * δ) ∧ lZ π' univ ≤ ↑(Fintype.card G) * ↑m * (2 * δ) + ↑m * (lZ π univ - lZ π ∅) + ↑m * lZ π ∅
  rw [e, abs_le]; push_cast; /-> ⊢ -(2 * δ) ≤ lZ π' univ / (↑(Fintype.card G) * ↑m) - lZ π univ / ↑(Fintype.card G) ∧ lZ π' univ / (↑(Fintype.card G) * ↑m) - lZ π univ / ↑(Fintype.card G) ≤ 2 * δ -/ constructor <;> field_simp <;> linarith

def cyc (M : ℕ) : Site →+ Fin 3 → ZMod M := (Int.castAddHom _).compLeft _
lemma cyc_eq {M x y} : cyc M x = cyc M y ↔ ∀ i, x i % M = y i % M := by simp [cyc, funext_iff, ZMod.intCast_eq_intCast_iff']
lemma mem_cube {L x} : x ∈ cube L ↔ ∀ i, 0 ≤ x i ∧ x i < L := by simp [cube]
lemma count_eq (L) : count L = #{S ∈ (cube L).powerset | ∀ x ∈ cube L, ∃ k, x + nb k ∈ S} := by
  rw [← Nat.card_eq_finsetCard]; simp only [count, Dominates, mem_filter, mem_powerset]
  --> ⊢ Nat.card { S // S ⊆ cube L ∧ ∀ x ∈ cube L, x ∈ S ∨ ∃ i, x + Pi.single i 1 ∈ S ∨ x - Pi.single i 1 ∈ S } = Nat.card { x // x ⊆ cube L ∧ ∀ x_1 ∈ cube L, ∃ k, x_1 + nb k ∈ x }
  congr! 6 with S x; rw [ex_nb (x + · ∈ S)]; /-> S : Finset Site;  x : Site;  a✝ : x ∈ cube L  ⊢ (x ∈ S ∨ …) ↔ x + 0 ∈ S ∨ ∃ i, x + Pi.single i 1 ∈ S ∨ x + -Pi.single i 1 ∈ S -/ simp [sub_eq_add_neg]
lemma cyc_surj (M : ℕ) [NeZero M] (g) : ∃ x ∈ cube M, cyc M x = g :=
  ⟨fun i => (g i).val, mem_cube.2 fun i => by have := (g i).val_lt; omega, by ext; /-> x✝ : Fin 3  ⊢ (cyc M) (fun i => ↑(g i).val) x✝ = g x✝ -/ simp [cyc]⟩
attribute [local irreducible] cube
lemma count_le {L M : ℕ} [NeZero M] (h : L ≤ M) : count L ≤ #(Om (cyc M) univ) := by
  have inj {x y} (hx : x ∈ cube L) (hy : y ∈ cube L) (e : cyc M x = cyc M y) : x = y := funext fun i => by
    --> x y : Site;  hx : x ∈ cube L;  hy : y ∈ cube L;  e : (cyc M) x = (cyc M) y;  i : Fin 3  ⊢ x i = y i
    have := mem_cube.1 hx i; have := mem_cube.1 hy i; have := cyc_eq.1 e i
    --> this✝¹ : 0 ≤ x i ∧ x i < ↑L;  this✝ : 0 ≤ y i ∧ y i < ↑L;  this : x i % ↑M = y i % ↑M
    rwa [Int.emod_eq_of_lt, Int.emod_eq_of_lt] at this <;> omega
  rw [count_eq]
  --> ⊢ #({S ∈ (cube L).powerset | ∀ x ∈ cube L, ∃ k, x + nb k ∈ S}) ≤ #(Om (cyc M) univ)
  refine card_le_card_of_injOn (fun S g => ∀ x ∈ cube L, cyc M x = g → x ∈ S) (fun S hS => (mem_Om _).2 fun c _ => ?_) fun S hS T hT e => ?_
  --> S : Finset Site;  hS : S ∈ ↑({S ∈ (cube L).powerset | ∀ x ∈ cube L, ∃ k, x + nb k ∈ S})
  --> c : Fin 3 → ZMod M;  x✝ : c ∈ univ
  --> ⊢ dom (cyc M) ((fun S g => ∀ x ∈ cube L, (cyc M) x = g → x ∈ S) S) c
  · simp only [mem_coe, mem_filter, mem_powerset] at hS
    --> hS : S ⊆ cube L ∧ ∀ x ∈ cube L, ∃ k, x + nb k ∈ S
    by_cases! h : ∃ x ∈ cube L, cyc M x = c
    --> h : ∃ x ∈ cube L, (cyc M) x = c
    · obtain ⟨x, hx, rfl⟩ := h
      --> h : L ≤ M;  x : Site;  hx : x ∈ cube L;  x✝ : (cyc M) x ∈ univ
      --> ⊢ dom (cyc M) ((fun S g => ∀ x ∈ cube L, (cyc M) x = g → x ∈ S) S) ((cyc M) x)
      obtain ⟨k, hk⟩ := hS.2 x hx
      --> k : Fin 7;  hk : x + nb k ∈ S
      exact ⟨k, fun y hy e => inj hy (hS.1 hk) (by simpa) ▸ hk⟩
    --> h : ∀ x ∈ cube L, (cyc M) x ≠ c
    · exact ⟨3, by simp +contextual [nb3, h]⟩
  --> S : Finset Site;  hS : S ∈ ↑({S ∈ (cube L).powerset | ∀ x ∈ cube L, ∃ k, x + nb k ∈ S})
  --> T : Finset Site;  hT : T ∈ ↑({S ∈ (cube L).powerset | ∀ x ∈ cube L, ∃ k, x + nb k ∈ S})
  --> e : (fun S g => ∀ x ∈ cube L, (cyc M) x = g → x ∈ S) S = (fun S g => ∀ x ∈ cube L, (cyc M) x = g → x ∈ S) T
  --> ⊢ S = T
  · simp only [mem_coe, mem_filter, mem_powerset] at hS hT
    --> hS : S ⊆ cube L ∧ ∀ x ∈ cube L, ∃ k, x + nb k ∈ S;  hT : T ⊆ cube L ∧ ∀ x ∈ cube L, ∃ k, x + nb k ∈ T
    ext x
    --> x : Site  ⊢ x ∈ S ↔ x ∈ T
    exact ⟨fun h => (congrFun e (cyc M x)).mp (fun y hy e => inj hy (hS.1 h) e ▸ h) x (hS.1 h) rfl,
      fun h => (congrFun e (cyc M x)).mpr (fun y hy e => inj hy (hT.1 h) e ▸ h) x (hT.1 h) rfl⟩
lemma le_count (M : ℕ) [NeZero M] : #(Om (cyc M) univ) ≤ count (M + 2) := by
  have h1 {x} (h : x - 1 ∈ cube M) k : x + nb k ∈ cube (M + 2) := mem_cube.2 fun i => by
    --> x : Site;  h : x - 1 ∈ cube M;  k : Fin 7;  i : Fin 3  ⊢ 0 ≤ (x + nb k) i ∧ (x + nb k) i < ↑(M + 2)
    have : -1 ≤ nb k i ∧ nb k i ≤ 1 := by revert k i; /-> ⊢ ∀ (k : Fin 7) (i : Fin 3), -1 ≤ nb k i ∧ nb k i ≤ 1 -/ decide
    have := mem_cube.1 h i; simp at this ⊢; /-> this : 1 ≤ x i ∧ x i ≤ ↑M  ⊢ 0 ≤ x i + nb k i ∧ x i + nb k i < ↑M + 2 -/ omega
  rw [count_eq]
  --> ⊢ #(Om (cyc M) univ) ≤ #({S ∈ (cube (M + 2)).powerset | ∀ x ∈ cube (M + 2), ∃ k, x + nb k ∈ S})
  refine card_le_card_of_injOn (fun σ => {x ∈ cube (M + 2) | x - 1 ∈ cube M → σ (cyc M (x - 1))}) (fun σ h => ?_) fun σ _ τ _ e => ?_
  --> σ : (Fin 3 → ZMod M) → Prop;  h : σ ∈ ↑(Om (cyc M) univ)
  --> ⊢ (fun σ => {x ∈ cube (M + 2) | x - 1 ∈ cube M → σ ((cyc M) (x - 1))}) σ ∈ ↑…
  · simp only [mem_coe, mem_filter, mem_powerset, filter_subset, true_and]; intro x hx
    --> x : Site;  hx : x ∈ cube (M + 2)
    --> ⊢ ∃ k, x + nb k ∈ cube (M + 2) ∧ (x + nb k - 1 ∈ cube M → σ ((cyc M) (x + nb k - 1)))
    by_cases i : x - 1 ∈ cube M
    --> i : x - 1 ∈ cube M
    · obtain ⟨k, hk⟩ := (mem_Om _).1 h (cyc M (x - 1)) (mem_univ _)
      --> k : Fin 7;  hk : σ ((cyc M) (x - 1) + (cyc M) (nb k))
      exact ⟨k, h1 i k, fun _ => by rwa [add_sub_right_comm, map_add]⟩
    --> i : x - 1 ∉ cube M
    · exact ⟨3, by simpa [nb3, i]⟩
  --> σ : (Fin 3 → ZMod M) → Prop;  x✝¹ : σ ∈ ↑(Om (cyc M) univ);  τ : (Fin 3 → ZMod M) → Prop
  --> x✝ : τ ∈ ↑(Om (cyc M) univ)
  --> e : (fun σ => {x ∈ cube (M + 2) | x - 1 ∈ cube M → σ ((cyc M) (x - 1))}) σ = (fun σ => {x ∈ cube (M + 2) | x - 1 ∈ cube M → σ ((cyc M) (x - 1))}) τ
  --> ⊢ σ = τ
  · ext g
    --> g : Fin 3 → ZMod M  ⊢ σ g ↔ τ g
    obtain ⟨x, hx, rfl⟩ := cyc_surj M g
    --> x : Site;  hx : x ∈ cube M  ⊢ σ ((cyc M) x) ↔ τ ((cyc M) x)
    simpa [hx, show x + 1 ∈ cube (M + 2) by simpa [nb3, hx] using fun h => @h1 (x + 1) h 3] using congrArg (x + 1 ∈ ·) e

open Filter Topology in
theorem Mixing.value (H : Mixing Λ δ) (h0 : 0 ∈ Λ) (hS : Sep π Λ) (hs : Function.Surjective π) :
    lZ π univ / Fintype.card G - 2 * δ ≤ value ∧ value ≤ lZ π univ / Fintype.card G + 2 * δ := by
  have N0 : 0 < Fintype.card G := Fintype.card_pos
  have key M [NeZero M] (h : Fintype.card G ∣ M) : |lZ (cyc M) univ / M ^ 3 - lZ π univ / Fintype.card G| ≤ 2 * δ := by
    have : (cyc M).ker ≤ π.ker := fun x hx => by
      --> x : Site;  hx : x ∈ (cyc M).ker  ⊢ x ∈ π.ker
      choose y hy using fun i => (Int.natCast_dvd_natCast.2 h).trans ((ZMod.intCast_zmod_eq_zero_iff_dvd ..).1 (congrFun hx i))
      --> y : Fin 3 → ℤ;  hy : ∀ (i : Fin 3), x i = ↑(Fintype.card G) * y i
      rw [AddMonoidHom.mem_ker, show x = Fintype.card G • y from funext hy, map_nsmul, card_nsmul_eq_zero]
    obtain ⟨φ, hφ⟩ : ∃ φ : _ →+ G, ∀ x, φ (cyc M x) = π x :=
      ⟨(cyc M).liftOfSurjective (fun g => (cyc_surj M g).imp fun _ h => h.2) ⟨π, this⟩, by simp⟩
    --> φ : (Fin 3 → ZMod M) →+ G;  hφ : ∀ (x : Site), φ ((cyc M) x) = π x
    simpa using H.cover h0 φ hφ hS fun g => (hs g).elim fun x h => ⟨_, (hφ x).trans h⟩
  generalize lZ π univ / Fintype.card G = a at *; generalize Fintype.card G = N at *
  --> a : ℝ;  N : ℕ;  N0 : 0 < N
  --> key : ∀ (M : ℕ) [inst : NeZero M], N ∣ M → |lZ (cyc M) univ / ↑M ^ 3 - a| ≤ 2 * δ
  --> ⊢ a - 2 * δ ≤ _root_.value ∧ _root_.value ≤ a + 2 * δ
  have lim (b c : ℝ) : Tendsto (fun L : ℕ => b * (1 + c / L) ^ 3) atTop (𝓝 b) := by
    simpa using (((tendsto_const_div_atTop_nhds_zero_nat c).const_add 1).pow 3).const_mul b
  have up : (fun L : ℕ => Real.log (count L) / (L : ℝ) ^ 3) ≤ᶠ[atTop] fun L => (a + 2 * δ) * (1 + N / L) ^ 3 := by
    filter_upwards [eventually_gt_atTop 0] with L L0
    --> L : ℕ;  L0 : 0 < L  ⊢ Real.log ↑(count L) / ↑L ^ 3 ≤ (a + 2 * δ) * (1 + ↑N / ↑L) ^ 3
    obtain ⟨M, h1, h2, h3⟩ : ∃ M, N ∣ M ∧ L < M ∧ M ≤ L + N :=
      ⟨N * (L / N + 1), by simp, Nat.lt_mul_div_succ _ N0, by linarith [Nat.mul_div_le L N]⟩
    have M0 := L0.trans h2
    --> M0 : 0 < M
    have := NeZero.of_pos M0
    --> this : NeZero M
    have : 0 ≤ lZ (cyc M) univ := Real.log_natCast_nonneg _
    trans lZ (cyc M) univ / M ^ 3 * (M / L) ^ 3
    --> ⊢ Real.log ↑(count L) / ↑L ^ 3 ≤ lZ (cyc M) univ / ↑M ^ 3 * (↑M / ↑L) ^ 3
    · field_simp
      --> ⊢ Real.log ↑(count L) ≤ lZ (cyc M) univ
      obtain h | h := (count L).eq_zero_or_pos
      --> h : count L = 0
      · simpa [h]
      --> h : count L > 0
      · unfold lZ; gcongr; /-> ⊢ count L ≤ #(Om (cyc M) univ) -/ exact count_le h2.le
    --> ⊢ lZ (cyc M) univ / ↑M ^ 3 * (↑M / ↑L) ^ 3 ≤ (a + 2 * δ) * (1 + ↑N / ↑L) ^ 3
    · have k : lZ (cyc M) univ / M ^ 3 ≤ a + 2 * δ := by linarith [abs_le.1 (key M h1)]
      grw [← k]; gcongr; field_simp; /-> ⊢ ↑M ≤ ↑L + ↑N -/ norm_cast
  refine ⟨le_of_forall_lt_imp_le_of_dense fun b hb => le_limsup_of_frequently_le ?_ ((lim ..).isBoundedUnder_le.mono_le up),
    (limsup_le_limsup up (isCoboundedUnder_le_of_le (x := 0) _ fun _ => by pos) (lim ..).isBoundedUnder_le).trans_eq (lim ..).limsup_eq⟩
  --> b : ℝ;  hb : b < a - 2 * δ  ⊢ ∃ᶠ (i : ℕ) in atTop, b ≤ Real.log ↑(count i) / ↑i ^ 3
  refine Frequently.mp ?_ (((lim _ (-2)).eventually_const_le hb).mono fun _ h => h.trans)
  --> ⊢ ∃ᶠ (x : ℕ) in atTop, (a - 2 * δ) * (1 + -2 / ↑x) ^ 3 ≤ Real.log ↑(count x) / ↑x ^ 3
  refine frequently_atTop.2 fun L => ?_
  --> L : ℕ  ⊢ ∃ b, L ≤ b ∧ (a - 2 * δ) * (1 + -2 / ↑b) ^ 3 ≤ Real.log ↑(count b) / ↑b ^ 3
  obtain ⟨M, h1, h2⟩ : ∃ M, N ∣ M ∧ L < M := ⟨N * (L / N + 1), by simp, Nat.lt_mul_div_succ _ N0⟩
  have M0 : 0 < M := by omega
  have := NeZero.of_pos M0
  --> this : NeZero M
  refine ⟨M + 2, by omega, ?_⟩
  --> ⊢ (a - 2 * δ) * (1 + -2 / ↑(M + 2)) ^ 3 ≤ Real.log ↑(count (M + 2)) / ↑(M + 2) ^ 3
  have := (Om_ne (cyc M) univ).card_pos
  --> this : 0 < #(Om (cyc M) univ)
  grw [← le_count, ← lZ, show 1 + -2 / ((M + 2 : ℕ) : ℝ) = M / (M + 2 : ℕ) by field_simp; /-> ⊢ ↑(M + 2) + -2 = ↑M -/ simp,
    show a - 2 * δ ≤ lZ (cyc M) univ / M ^ 3 by linarith [abs_le.1 (key M h1)]]
  --> ⊢ lZ (cyc M) univ / ↑M ^ 3 * (↑M / ↑(M + 2)) ^ 3 ≤ lZ (cyc M) univ / ↑(M + 2) ^ 3
  field_simp; /-> ⊢ lZ (cyc M) univ ≤ lZ (cyc M) univ -/ rfl

open Fin.CommRing in
theorem torus_value {K : Cert} (H : Mixing K.box δ) (Lx Ly n : ℕ) [NeZero Lx] [NeZero Ly] [NeZero n] (h0 : ∀ i ≠ 3, 0 ≤ K.R i)
    (h : K.R 2 + K.R 4 + 2 < Lx ∧ K.R 1 + K.R 5 + 2 < Ly ∧ K.R 0 + K.R 6 + 2 < n) : ∃ Z > 0,
    ∑ s : Fin n × Pl Lx Ly → Fin 3, ∏ v, J3 (s v) *
      (M0 (s v) (s (v + (0, 0, 1))) * M0 (s v) (s (v + (0, 1, 0))) * M0 (s v) (s (v + (1, 0, 0)))) = Z ∧
    Real.log Z / (n * (Ly * Lx)) - 2 * δ ≤ value ∧ value ≤ Real.log Z / (n * (Ly * Lx)) + 2 * δ := by
  let π : Site →+ Fin n × Pl Lx Ly := .mk' (fun x => (x 2, x 1, x 0)) (by simp)
  refine ⟨#(Om π univ), by simpa using Om_ne .., by simp [incl_excl, Fin.prod_univ_three, π], ?_⟩
  --> ⊢ Real.log ↑(#(Om π univ)) / (↑n * (↑Ly * ↑Lx)) - 2 * δ ≤ value ∧ value ≤ Real.log ↑(#(Om π univ)) / (↑n * (↑Ly * ↑Lx)) + 2 * δ
  suffices Sep π K.box by
    --> this : Sep π K.box
    simpa [lZ] using H.value (by simp [Cert.box, Fin.forall_fin_succ, h0]) this fun g => ⟨![g.2.2.1, g.2.1.1, g.1.1], by simp [π]⟩
  rintro v hv _ ⟨u, hu, k, m, rfl⟩ e
  --> v : Site;  hv : v ∈ K.box;  u : Site;  hu : u ∈ K.box;  k m : Fin 7;  e : π (u + (nb m - nb k)) = π v
  --> ⊢ u + (nb m - nb k) = v
  have b : ∀ i, -2 ≤ (nb m - nb k) i ∧ (nb m - nb k) i ≤ 2 := by clear e; revert k m; /-> ⊢ ∀ (k m : Fin 7) (i : Fin 3), -2 ≤ (nb m - nb k) i ∧ (nb m - nb k) i ≤ 2 -/ decide
  generalize nb m - nb k = d at *
  --> d : Site;  e : π (u + d) = π v;  b : ∀ (i : Fin 3), -2 ≤ d i ∧ d i ≤ 2  ⊢ u + d = v
  have c (L : ℕ) [NeZero L] (x y : ℤ) (e : (x : Fin L) = y) (h : (y - x).natAbs < L) : x = y := by
    have := Int.eq_zero_of_dvd_of_natAbs_lt_natAbs ((CharP.intCast_eq_intCast _ L).1 e).dvd h; /-> this : y - x = 0 -/ omega
  simp [Cert.box, Fin.forall_fin_succ] at hv hu b
  --> hv : (-K.R 2 ≤ v 0 ∧ v 0 ≤ K.R 4) ∧ (-K.R 1 ≤ v 1 ∧ v 1 ≤ K.R 5) ∧ -K.R 0 ≤ v 2 ∧ v 2 ≤ K.R 6
  --> hu : (-K.R 2 ≤ u 0 ∧ u 0 ≤ K.R 4) ∧ (-K.R 1 ≤ u 1 ∧ u 1 ≤ K.R 5) ∧ -K.R 0 ≤ u 2 ∧ u 2 ≤ K.R 6
  --> b : (-2 ≤ d 0 ∧ d 0 ≤ 2) ∧ (-2 ≤ d 1 ∧ d 1 ≤ 2) ∧ -2 ≤ d 2 ∧ d 2 ≤ 2
  obtain ⟨e1, e⟩ := Prod.mk.inj e
  --> e1 : ↑((u + d) 2) = ↑(v 2);  e : (↑((u + d) 1), ↑((u + d) 0)) = (↑(v 1), ↑(v 0))
  obtain ⟨e2, e3⟩ := Prod.mk.inj e
  --> e2 : ↑((u + d) 1) = ↑(v 1);  e3 : ↑((u + d) 0) = ↑(v 0)
  ext i; /-> i : Fin 3  ⊢ (u + d) i = v i -/ fin_cases i <;> [apply c _ _ _ e3; apply c _ _ _ e2; apply c _ _ _ e1] <;> rw [Pi.add_apply] <;> omega
end DS

end
end

section -- D.Frei


/-! Estimating a Frobenius norm from the images of random binomial vectors. -/
noncomputable section
namespace DS
open Finset MeasureTheory Chance Real
set_option maxHeartbeats 400000
variable {ι κ : Type} [Fintype ι] [Fintype κ] [DecidableEq κ]

def Likely (P : Draw → Prop) : Prop := (1 : ℝ) / 10 ^ 9 < law.real {d | P d}
lemma Likely.mono {P Q : Draw → Prop} (h : Likely P) (k : ∀ d, P d → Q d) : Likely Q := lt_of_lt_of_le h (measureReal_mono k)
lemma Likely.ex {P : Draw → Prop} (h : Likely P) : ∃ d, P d := by by_contra! k; norm_num [Likely, k] at h

lemma law_bits {c : κ → ℕ} (hc : c.Injective) {P : Draw → Prop} (F : (κ → Fin 65536) → ℝ) (F0 : ∀ b, 0 ≤ F b)
    (h : ∀ d, P d → 1 ≤ F fun i => ⟨randint d (c i) 65536, randint_lt _ _ (by norm_num)⟩) :
    law.real {d | P d} ≤ (∑ b, F b) / 65536 ^ Fintype.card κ := by
  have e (b : κ → Fin 65536) : law.real (⋂ i, {d | randint d (c i) 65536 = b i}) = 1 / 65536 ^ Fintype.card κ := by
    rw [measureReal_def, ((indep_uniform.precomp hc).comp (fun _ (u : ℝ) => ⌊(65536 : ℕ) * u⌋₊ % 65536) fun _ =>
      (measurable_from_nat (f := … (left out)
      (s := fun i => {d | randint d (c i) 65536 = b i}) fun i => ⟨{(b i).1}, trivial, rfl⟩]
    --> ⊢ (∏ i, law {d | randint d (c i) 65536 = ↑(b i)}).toReal = 1 / 65536 ^ Fintype.card κ
    simp [← measureReal_def, law_randint _ (b _).2]
  refine (measureReal_mono (s₂ := ⋃ b ∈ ({b | 1 ≤ F b} : Finset _), ⋂ i, {d | randint d (c i) 65536 = b i})
    (fun d hd => Set.mem_iUnion₂.2 ⟨_, mem_filter.2 ⟨mem_univ _, h d hd⟩, by simp⟩) (measure_ne_top _ _)).trans ((measureReal_biUnion_finset_le ..).trans ?_)
  --> ⊢ ∑ p with 1 ≤ F p, law.real (⋂ i, {d | randint d (c i) 65536 = ↑(p i)}) ≤ (∑ b, F b) / 65536 ^ Fintype.card κ
  simp only [e]; rw [← sum_div, sum_filter]; gcongr; /-> a : κ → Fin 65536;  a✝ : a ∈ univ  ⊢ (if 1 ≤ F a then 1 else 0) ≤ F a -/ split_ifs <;> apply_assumption

def pm (b : Fin 2) : ℝ := 2 * b.1 - 1
lemma sum_cos (a : κ → ℝ) : ∑ b : κ → Fin 2, cos (∑ j, a j * pm (b j)) = 2 ^ Fintype.card κ * ∏ j, cos (a j) := by
  have : ∑ b : κ → Fin 2, Complex.exp ((∑ j, a j * pm (b j) : ℝ) * .I) = (∏ j, 2 * cos (a j) : ℝ) := by
    push_cast; simp only [sum_mul, Complex.exp_sum]
    --> ⊢ ∑ x, ∏ x_1, Complex.exp (↑(a x_1) * ↑(pm (x x_1)) * Complex.I) = ∏ x, 2 * Complex.cos ↑(a x)
    rw [← Fintype.prod_sum fun j b => Complex.exp (a j * pm b * .I)]; under j
    --> j : κ;  x✝ : j ∈ univ  ⊢ ∑ j_1, Complex.exp (↑(a j) * ↑(pm j_1) * Complex.I) = 2 * Complex.cos ↑(a j)
    norm_num [pm, Complex.two_cos, add_comm]
  have := congrArg Complex.re this
  --> this : (∑ b, Complex.exp (↑(∑ j, a j * pm (b j)) * Complex.I)).re = (↑(∏ j, 2 * cos (a j))).re
  simpa only [Complex.re_sum, Complex.exp_ofReal_mul_I_re, Complex.ofReal_re, prod_mul_distrib, prod_const, card_univ]
lemma cos_le_exp {y : ℝ} (h : y ^ 2 ≤ 2) : 0 ≤ cos y ∧ cos y ≤ exp (-(1 / 2) * y ^ 2) := by
  have h1 := (abs_le.1 (cos_bound (x := y / 2) (abs_le_of_sq_le_sq (by linarith) zero_le_one))).2
  --> h1 : cos (y / 2) - (1 - (y / 2) ^ 2 / 2) ≤ |y / 2| ^ 4 * (5 / 96)
  rw [Even.pow_abs (by decide), sub_le_iff_le_add] at h1
  --> h1 : cos (y / 2) ≤ (y / 2) ^ 4 * (5 / 96) + (1 - (y / 2) ^ 2 / 2)
  have h2 := pow_le_pow_left₀ (by linarith [@one_sub_sq_div_two_le_cos (y / 2)]) h1 2
  --> h2 : cos (y / 2) ^ 2 ≤ ((y / 2) ^ 4 * (5 / 96) + (1 - (y / 2) ^ 2 / 2)) ^ 2
  have h3 := one_sub_div_pow_le_exp_neg (n := 2) (t := 1 / 2 * y ^ 2) (by push_cast; /-> ⊢ 1 / 2 * y ^ 2 ≤ 2 -/ linarith)
  --> h3 : (1 - 1 / 2 * y ^ 2 / ↑2) ^ 2 ≤ rexp (-(1 / 2 * y ^ 2))
  rw [cos_sq, mul_div_cancel₀ _ two_ne_zero] at h2
  --> h2 : 1 / 2 + cos y / 2 ≤ ((y / 2) ^ 4 * (5 / 96) + (1 - (y / 2) ^ 2 / 2)) ^ 2
  refine ⟨by linarith [@one_sub_sq_div_two_le_cos y], ?_⟩
  --> ⊢ cos y ≤ rexp (-(1 / 2) * y ^ 2)
  rw [neg_mul]; push_cast at h3
  --> h3 : (1 - 1 / 2 * y ^ 2 / 2) ^ 2 ≤ rexp (-(1 / 2 * y ^ 2))  ⊢ cos y ≤ rexp (-(1 / 2 * y ^ 2))
  nlinarith [show 0 ≤ y ^ 6 by pos, show 0 ≤ y ^ 4 by pos]
lemma gauss_cos {b : ℝ} (b0 : 0 < b) (x : ℝ) : Integrable (fun t => cos (x * t) * exp (-b * t ^ 2)) ∧
    ∫ t, cos (x * t) * exp (-b * t ^ 2) = √(π / b) * exp (-x ^ 2 / (4 * b)) := by
  have e (t : ℝ) : cos (x * t) * exp (-b * t ^ 2) = RCLike.re (Complex.exp (.I * x * t) * Complex.exp (-b * t ^ 2)) := by
    simp [← Complex.exp_add, Complex.exp_re, sq, mul_comm]
  have i : Integrable fun t : ℝ => Complex.exp (.I * x * t) * Complex.exp (-b * t ^ 2) := by
    simpa [← Complex.exp_add, add_comm] using integrable_cexp_quadratic (b := b) b0 (.I * x) 0
  simp only [e]; refine ⟨i.re, ?_⟩
  --> ⊢ ∫ (t : ℝ), RCLike.re (Complex.exp (Complex.I * ↑x * ↑t) * Complex.exp (-↑b * ↑t ^ 2)) = √(π / b) * rexp (-x ^ 2 / (4 * b))
  rw [integral_re i, fourierIntegral_gaussian b0, ← Complex.ofReal_re (√_ * _), sqrt_eq_rpow, Complex.ofReal_mul, Complex.ofReal_cpow (by pos)]
  --> ⊢ RCLike.re ((↑π / ↑b) ^ (1 / 2) * Complex.exp (-↑x ^ 2 / (4 * ↑b))) = (↑(π / b) ^ ↑(1 / 2) * ↑(rexp (-x ^ 2 / (4 * b)))).re
  push_cast; /-> ⊢ … = ((↑π / ↑b) ^ (1 / 2) * Complex.exp (-↑x ^ 2 / (4 * ↑b))).re -/ rfl

def mgf (m : ℕ) (b : ℝ) : ℝ := (√(π / (b + 1 / 2)) + exp (-(16 * b * m / 9)) * √(π / (b / 9))) / √(π / b)
lemma mgf_row {b : ℝ} (b0 : 0 < b) {m : ℕ} (a : κ → ℝ) (h1 : n2 a = 1) (h2 : ∀ j, m * a j ^ 2 ≤ 1) :
    ∑ e : κ → Fin 2, exp (-(∑ j, a j * pm (e j)) ^ 2 / (4 * b)) ≤ 2 ^ Fintype.card κ * mgf m b := by
  have i1 := integrable_exp_neg_mul_sq (b := b + 1 / 2) (by pos)
  --> i1 : Integrable (fun x => rexp (-(b + 1 / 2) * x ^ 2)) volume
  have i2 := (integrable_exp_neg_mul_sq (b := b / 9) (by pos)).const_mul (exp (-(16 * b * m / 9)))
  --> i2 : Integrable (fun x => rexp (-(16 * b * ↑m / 9)) * rexp (-(b / 9) * x ^ 2)) volume
  rw [mgf, ← mul_div_assoc, le_div_iff₀' (by pos), mul_sum]
  --> ⊢ ∑ i, √(π / b) * rexp (-(∑ j, a j * pm (i j)) ^ 2 / (4 * b)) ≤ 2 ^ Fintype.card κ * (√(π / (b + 1 / 2)) + rexp (-(16 * b * ↑m / 9)) * √(π / (b / 9)))
  simp only [← (gauss_cos b0 _).2]
  --> ⊢ ∑ x, ∫ (t : ℝ), cos ((∑ j, a j * pm (x j)) * t) * rexp (-b * t ^ 2) ≤ …
  rw [← integral_finsetSum _ fun _ _ => (gauss_cos b0 _).1, ← integral_gaussian, ← integral_gaussian, ← integral_const_mul,
    ← integral_add i1 i2, ← integral_const_mul]
  --> ⊢ ∫ (a_1 : ℝ), ∑ i, cos ((∑ j, a j * pm (i j)) * a_1) * rexp (-b * a_1 ^ 2) ≤ ∫ (a : ℝ), 2 ^ Fintype.card κ * (rexp (-(b + 1 / 2) * a ^ 2) + rexp (-(16 * b * ↑m / 9)) * rexp (-(b / 9) * a ^ 2))
  refine integral_mono (integrable_finsetSum _ fun _ _ => (gauss_cos b0 _).1) ((i1.add i2).const_mul _) fun t => ?_
  --> t : ℝ
  --> ⊢ ∑ i, cos ((∑ j, a j * pm (i j)) * t) * rexp (-b * t ^ 2) ≤ 2 ^ Fintype.card κ * (rexp (-(b + 1 / 2) * t ^ 2) + rexp (-(16 * b * ↑m / 9)) * rexp (-(b / 9) * t ^ 2))
  dsimp only; rw [← sum_mul]; simp only [sum_mul _ _ t, mul_right_comm _ _ t]
  --> ⊢ (∑ x, cos (∑ x_1, a x_1 * t * pm (x x_1))) * rexp (-b * t ^ 2) ≤ …
  rw [sum_cos, mul_assoc]; gcongr
  --> ⊢ (∏ j, cos (a j * t)) * rexp (-b * t ^ 2) ≤ rexp (-(b + 1 / 2) * t ^ 2) + …
  by_cases! h : t ^ 2 ≤ 2 * m
  --> h : t ^ 2 ≤ 2 * ↑m
  · have k j := @cos_le_exp (a j * t) (by nlinarith [h2 j, sq_nonneg (a j)])
    --> k : ∀ (j : κ), 0 ≤ cos (a j * t) ∧ cos (a j * t) ≤ rexp (-(1 / 2) * (a j * t) ^ 2)
    grw [prod_le_prod (fun j _ => (k j).1) fun j _ => (k j).2, ← exp_sum, ← exp_add]
    --> ⊢ rexp (∑ x, -(1 / 2) * (a x * t) ^ 2 + -b * t ^ 2) ≤ …
    simp only [mul_pow, ← mul_sum, ← sum_mul]; rw [← n2, h1]
    --> ⊢ rexp (-(1 / 2) * (1 * t ^ 2) + -b * t ^ 2) ≤ …
    exact le_add_of_le_of_nonneg (exp_le_exp.2 (by linarith)) (by pos)
  --> h : 2 * ↑m < t ^ 2
  · grw [le_abs_self (∏ _, _), abs_prod, prod_le_one (by simp) fun _ _ => abs_cos_le_one _, one_mul, ← exp_add]
    --> ⊢ rexp (-b * t ^ 2) ≤ rexp (-(b + 1 / 2) * t ^ 2) + rexp (-(16 * b * ↑m / 9) + -(b / 9) * t ^ 2)
    exact le_add_of_nonneg_of_le (by pos) (exp_le_exp.2 (by nlinarith))
lemma mgf_mat {b : ℝ} (b0 : 0 < b) {m : ℕ} (R : ι → κ → ℝ) (h1 : 0 < frob R) (h2 : ∀ i j, m * R i j ^ 2 ≤ n2 (R i)) :
    ∑ e : κ → Fin 2, exp (-(n2 (mv R (pm ∘ e)) / frob R) / (4 * b)) ≤ 2 ^ Fintype.card κ * mgf m b := by
  have w1 : ∑ i, n2 (R i) / frob R = 1 := by rw [← sum_div]; /-> ⊢ (∑ i, n2 (R i)) / frob R = 1 -/ exact div_self h1.ne'
  trans ∑ e : κ → Fin 2, ∑ i, (n2 (R i) / frob R) • exp (-(∑ j, R i j / nr (R i) * pm (e j)) ^ 2 / (4 * b))
  --> ⊢ … ≤ ∑ e, ∑ i, (n2 (R i) / frob R) • rexp (-(∑ j, R i j / nr (R i) * pm (e j)) ^ 2 / (4 * b))
  · under e
    --> e : κ → Fin 2;  x✝ : e ∈ univ
    --> ⊢ rexp (-(n2 (mv R (pm ∘ e)) / frob R) / (4 * b)) ≤ ∑ i, (n2 (R i) / frob R) • rexp (-(∑ j, R i j / nr (R i) * pm (e j)) ^ 2 / (4 * b))
    refine le_trans (exp_le_exp.2 ?_) (convexOn_exp.map_sum_le (fun _ _ => by pos) w1 (by simp))
    --> ⊢ -(n2 (mv R (pm ∘ e)) / frob R) / (4 * b) ≤ ∑ i, (n2 (R i) / frob R) • …
    simp only [smul_eq_mul, neg_div, mul_neg, sum_neg_distrib, div_mul_eq_mul_div _ (nr _), ← sum_div, div_pow, nr_sq]
    --> ⊢ -(n2 (mv R (pm ∘ e)) / frob R / (4 * b)) ≤ -∑ x, n2 (R x) / frob R * ((∑ i, R x i * pm (e i)) ^ 2 / n2 (R x) / (4 * b))
    rw [neg_le_neg_iff, n2, sum_div, sum_div]; under i
    --> i : ι;  x✝ : i ∈ univ
    --> ⊢ n2 (R i) / frob R * ((∑ i_1, R i i_1 * pm (e i_1)) ^ 2 / n2 (R i) / (4 * b)) ≤ mv R (pm ∘ e) i ^ 2 / frob R / (4 * b)
    obtain h | h := (n2_nn (R i)).eq_or_lt
    --> h : 0 = n2 (R i)
    · simp [← h]; /-> ⊢ 0 ≤ mv R (pm ∘ e) i ^ 2 / frob R / (4 * b) -/ pos
    --> h : 0 < n2 (R i)
    · simp only [mv]; field_simp; /-> ⊢ (∑ x, R i x * pm (e x)) ^ 2 ≤ (∑ x, R i x * (pm ∘ e) x) ^ 2 -/ rfl
  --> ⊢ ∑ e, ∑ i, (n2 (R i) / frob R) • rexp (-(∑ j, R i j / nr (R i) * pm (e j)) ^ 2 / (4 * b)) ≤ 2 ^ Fintype.card κ * mgf m b
  · rw [sum_comm, ← one_mul (_ * mgf m b), ← w1, sum_mul]; under i
    --> i : ι;  x✝ : i ∈ univ
    --> ⊢ ∑ x, (n2 (R i) / frob R) • rexp (-(∑ j, R i j / nr (R i) * pm (x j)) ^ 2 / (4 * b)) ≤ n2 (R i) / frob R * (2 ^ Fintype.card κ * mgf m b)
    obtain h | h := (n2_nn (R i)).eq_or_lt
    --> h : 0 = n2 (R i)
    · simp [← h]
    --> h : 0 < n2 (R i)
    rw [← smul_sum]
    --> ⊢ (n2 (R i) / frob R) • ∑ x, … ≤ …
    refine mul_le_mul_of_nonneg_left (mgf_row b0 _ ?_ fun j => ?_) (by pos)
    --> ⊢ (n2 fun j => R i j / nr (R i)) = 1
    · simp only [div_eq_inv_mul, n2_smul, inv_pow, nr_sq, inv_mul_cancel₀ h.ne']
    --> j : κ  ⊢ ↑m * (R i j / nr (R i)) ^ 2 ≤ 1
    · rw [div_pow, nr_sq]; field_simp; /-> ⊢ ↑m * R i j ^ 2 ≤ n2 (R i) -/ apply h2

def binom (d : Draw) (m p : ℕ) : ℝ := 2 * (∑ i ∈ range m, ∑ j ∈ range 16, randint d (i + m * p) 65536 / 2 ^ j % 2 : ℕ) - m * 16
def Fok (K m : ℕ) (b p : ℝ) : Prop := 0 < m ∧ 0 < b ∧ exp (K / (4 * b + 2)) * mgf (m * 16) b ^ K ≤ p
lemma code_inj {m a b : ℕ} {i j : Fin m} (h : i + m * a = j + m * b) : i = j ∧ a = b := by
  obtain rfl : i = j := Fin.ext (by simpa [Nat.mod_eq_of_lt] using congrArg (· % m) h)
  --> ⊢ i = i ∧ a = b
  simpa [i.pos.ne'] using h
theorem freivalds {K m b p} (ok : Fok K m b p) {B : ℝ} (B0 : 0 < B) (R : ι → κ → ℝ) {c : κ → ℕ} (hc : c.Injective)
    (h : p < law.real {d | ∑ k ∈ range K, n2 (mv R fun j => binom d m (k + K * c j)) ≤ K * (m * 16) * B * (2 * b / (2 * b + 1))}) : frob R ≤ B := by
  obtain ⟨m0, b0, ok⟩ := ok
  --> m0 : 0 < m;  b0 : 0 < b;  ok : rexp (↑K / (4 * b + 2)) * mgf (m * 16) b ^ K ≤ p
  by_contra! hB
  --> hB : B < frob R  ⊢ False
  let R' i (j : (κ × Fin m) × Fin 16) := R i j.1.1
  have e1 i : n2 (R' i) = m * 16 * n2 (R i) := by simp [n2, R', Fintype.sum_prod_type, mul_sum, mul_assoc]
  have e2 : frob R' = m * 16 * frob R := by simp [frob, e1, mul_sum]
  let E : (Fin K × κ × Fin m → Fin 65536) ≃ (Fin K → (κ × Fin m) × Fin 16 → Fin 2) :=
    (Equiv.curry ..).trans (.arrowCongr (.refl _) (.trans (.arrowCongr (.refl _) (@finFunctionFinEquiv 2 16).symm) (Equiv.curry ..).symm))
  have := B0.trans hB
  --> this : 0 < frob R
  have h1 := mgf_mat b0 (m := m * 16) R' (by rw [e2]; pos) fun i j => by push_cast [e1]; gcongr; /-> i : ι;  j : (κ × Fin m) × Fin 16  ⊢ R' i j ^ 2 ≤ n2 (R i) -/ apply sq_le_n2 (R i)
  --> h1 : ∑ e, rexp (-(n2 (mv R' (pm ∘ e)) / frob R') / (4 * b)) ≤ 2 ^ Fintype.card ((κ × Fin m) × Fin 16) * mgf (m * 16) b
  refine lt_irrefl _ (lt_of_lt_of_le h ((law_bits (c := fun x : Fin K × κ × Fin m => x.2.2 + m * (x.1 + K * c x.2.1)) ?_
    (fun e => exp (K / (4 * b + 2)) * ∏ k, exp (-(n2 (mv R' (pm ∘ E e k)) / frob R') / (4 * b))) (fun _ => by pos) ?_).trans (le_trans ?_ ok)))
  --> ⊢ Function.Injective fun x => ↑x.2.2 + m * (↑x.1 + K * c x.2.1)
  · intro x y e
    --> x y : Fin K × κ × Fin m
    --> e : (fun x => ↑x.2.2 + m * (↑x.1 + K * c x.2.1)) x = (fun x => ↑x.2.2 + m * (↑x.1 + K * c x.2.1)) y
    --> ⊢ x = y
    have a := code_inj e; have b := code_inj a.2
    --> h : p < law.real {d | … ≤ ↑K * (↑m * 16) * B * (2 * b✝ / (2 * b✝ + 1))};  b0 : 0 < b✝
    --> ok : rexp (↑K / (4 * b✝ + 2)) * mgf (m * 16) b✝ ^ K ≤ p
    --> h1 : ∑ e, rexp (-(n2 (mv R' (pm ∘ e)) / frob R') / (4 * b✝)) ≤ … * mgf (m * 16) b✝
    --> a : x.2.2 = y.2.2 ∧ ↑x.1 + K * c x.2.1 = ↑y.1 + K * c y.2.1;  b : x.1 = y.1 ∧ c x.2.1 = c y.2.1
    exact Prod.ext b.1 (Prod.ext (hc b.2) a.1)
  --> ⊢ ∀ (d : Draw), ∑ k ∈ range K, n2 (mv R fun j => binom d m (k + K * c j)) ≤ ↑K * (↑m * 16) * B * (2 * b / (2 * b + 1)) → 1 ≤ rexp (↑K / (4 * b + 2)) * ∏ k, rexp (-(n2 (mv R' (pm ∘ E (fun i => ⟨randint d (↑i.2.2 + m * (↑i.1 + K * c i.2.1)) 65536, ⋯⟩) k)) / frob R') / (4 * b))
  · intro d hd
    --> d : Draw
    --> hd : ∑ k ∈ range K, n2 (mv R fun j => binom d m (k + K * c j)) ≤ ↑K * (↑m * 16) * B * (2 * b / (2 * b + 1))
    rw [← exp_sum, ← exp_add]; apply one_le_exp
    --> ⊢ 0 ≤ ↑K / (4 * b + 2) + ∑ x, -(n2 (mv R' (pm ∘ E … x)) / frob R') / (4 * b)
    rw [← sum_div, sum_neg_distrib, ← sum_div, neg_div, le_add_neg_iff_le, e2]
    --> ⊢ (∑ i, n2 (mv R' (pm ∘ E … i))) / (↑m * 16 * frob R) / (4 * b) ≤ ↑K / (4 * b + 2)
    refine (div_le_div_of_nonneg_right (div_le_div₀ (d := m * 16 * B) (by pos) (le_of_eq_of_le ?_ hd) (by pos) (by gcongr)) (by pos)).trans_eq ?_
    --> ⊢ ∑ i, … = ∑ k ∈ range K, n2 (mv R fun j => binom d m (k + K * c j))
    · rw [sum_range]; under k; congr 1; ext i
      --> k : Fin K;  x✝ : k ∈ univ;  i : ι
      --> ⊢ mv R' (pm ∘ E … k) i = mv R (fun j => binom d m (↑k + K * c j)) i
      simp [mv, R', Fintype.sum_prod_type, ← mul_sum, pm, binom, sum_range, E]; /-> ⊢ ∑ x, R i x * (2 * ∑ i, ∑ x_1, ↑↑(finFunctionFinEquiv.symm ⟨randint d (↑i + m * (↑k + K * c x)) 65536, ⋯⟩ x_1) - ↑m * 16) = ∑ x, R i x * (2 * ∑ x_1, ∑ x_2, ↑(randint d (↑x_1 + m * (↑k + K * c x)) 65536 / 2 ^ ↑x_2 % 2) - ↑m * 16) -/ rfl
    --> ⊢ ↑K * (↑m * 16) * B * (2 * b / (2 * b + 1)) / (↑m * 16 * B) / (4 * b) = ↑K / (4 * b + 2)
    · field_simp; /-> ⊢ ↑K * 2 * (b * 4 + 2) = ↑K * (2 * b + 1) * 4 -/ ring
  --> ⊢ (∑ b_1, rexp (↑K / (4 * b + 2)) * ∏ k, rexp (-(n2 (mv R' (pm ∘ E b_1 k)) / frob R') / (4 * b))) / 65536 ^ Fintype.card (Fin K × κ × Fin m) ≤ rexp (↑K / (4 * b + 2)) * mgf (m * 16) b ^ K
  · rw [← mul_sum, mul_div_assoc]; gcongr
    --> ⊢ (∑ i, ∏ k, rexp (-(n2 (mv R' (pm ∘ E i k)) / frob R') / (4 * b))) / … ≤ mgf (m * 16) b ^ K
    grw [div_le_iff₀' (by pos), Fintype.card_prod, pow_mul', Fintype.card_fin, ← mul_pow,
      show (65536 : ℝ) ^ Fintype.card (κ × Fin m) = 2 ^ Fintype.card ((κ × Fin m) × Fin 16) by norm_num [pow_mul'], ← h1, Fintype.sum_pow, ← E.sum_comp]

theorem levels {c : κ → ℕ} (hc : c.Injective) (E : κ → Set Draw) (hE : ∀ i, MeasurableSet (E i)) (h : Likely fun d => ∀ i, part d (c i) ∈ E i) :
    ∃ j : κ → Fin 20, ∑ i, (j i).1 < 20 ∧ ∀ i, 0.35481 ^ ((j i).1 + 1) < law.real (E i) := by
  have e := (indep_part.precomp hc).meas_iInter (s := fun i => {d | part d (c i) ∈ E i}) fun i => ⟨_, hE i, rfl⟩
  --> e : law (⋂ i, {d | part d (c i) ∈ E i}) = ∏ i, law {d | part d (c i) ∈ E i}
  have f i : law {d | part d (c i) ∈ E i} = law (E i) := (law_part _).measure_preimage (hE i).nullMeasurableSet
  simp only [Likely, Set.setOf_forall, measureReal_def, e, f, ENNReal.toReal_prod] at h
  --> h : 1 / 10 ^ 9 < ∏ i, (law (E i)).toReal
  have p i : 0 < law.real (E i) := measureReal_nonneg.lt_of_ne' fun k => by rw [prod_eq_zero (mem_univ i) k] at h; /-> h : 1 / 10 ^ 9 < 0;  i : κ;  k : law.real (E i) = 0  ⊢ False -/ norm_num at h
  choose j a b using fun i => exists_nat_pow_near_of_lt_one (y := 0.35481) (p i) measureReal_le_one (by norm_num) (by norm_num)
  --> j : κ → ℕ;  a : ∀ (i : κ), 0.35481 ^ (j i + 1) < law.real (E i)
  --> b : ∀ (i : κ), law.real (E i) ≤ 0.35481 ^ j i
  replace h := h.trans_le (prod_le_prod (fun i _ => (p i).le) fun i _ => b i)
  --> h : 1 / 10 ^ 9 < ∏ i, 0.35481 ^ j i
  have s : ∑ i, j i < 20 := by
    contrapose! h; rw [prod_pow_eq_pow_sum]; /-> h : 20 ≤ ∑ i, j i  ⊢ 0.35481 ^ ∑ i, j i ≤ 1 / 10 ^ 9 -/ apply (pow_le_pow_of_le_one _ _ h).trans <;> norm_num
  exact ⟨fun i => ⟨j i, (single_le_sum (by simp) (mem_univ i)).trans_lt s⟩, s, a⟩
end DS

end
end

section -- D.Main






/-! The bounds. -/
noncomputable section
namespace DS
open Finset Numerics
set_option maxHeartbeats 60000
variable {k : ℕ}

def Evid (k i : ℕ) (x : ℝ) : Prop := ∃ E : Set Chance.Draw, MeasurableSet E ∧ (∀ d, Passes d → Chance.part d (i + 4 * k) ∈ E) ∧
  ∀ c, 0.35481 ^ (dig c i + 1) < Chance.law.real E → x ≤ cB k c i
lemma test_out (h : Facts) (hk : k < 11) {K κ : Type} [Fintype K] [Fintype κ] [DecidableEq κ] {M : K → κ → ℝ} {c i}
    (t : ∀ d, Passes d → Test k d i M c) (hc : c.Injective) (hi : i < 4 := by decide) : Evid k i (frob M) := by
  obtain ⟨ok, B0, Q0, a⟩ := h.2.2.2.2.2.2.2.2.1 k hk i hi
  --> ok : ∀ j < 20, 0 < fm k i ∧ 0 < fb k i j ∧ Real.exp (↑(fK k i) / (4 * fb k i j + 2)) * Numerics.mgf (fm k i * 16) (fb k i j) ^ fK k i ≤ 0.35481 ^ (j + 1)
  --> B0 : 0 < cl k i;  Q0 : 0 < fQ k i;  a : famp k i * (fm k i * 16) < 2305843009213693952
  have e d c z (hz : z < fK k i) : dec (gin d k i z c) = famp k i * ULP * binom (Chance.part d (i + 4 * k)) (fm k i) (z + fK k i * c) := by
    rw [gin, if_pos hz, rnd, binom]; generalize z + _ = p; unfold pop
    --> p : ℕ
    --> ⊢ dec (raw (2305843009213693952 - famp k i * (fm k i * 16) + 2 * famp k i * ∑ i_1 ∈ range (fm k i), ∑ j ∈ range 16, Chance.randint (Chance.part d (i + 4 * k)) (i_1 + fm k i * p) 65536 / 2 ^ j % 2)) = ↑(famp k i) * ULP * (2 * ↑(∑ i_1 ∈ range (fm k i), ∑ j ∈ range 16, Chance.randint (Chance.part d (i + 4 * k)) (i_1 + fm k i * p) 65536 / 2 ^ j % 2) - ↑(fm k i) * 16)
    generalize e : (∑ j ∈ range (fm k i), _ : ℕ) = S
    --> S : ℕ
    --> e : ∑ j ∈ range (fm k i), ∑ j_1 ∈ range 16, Chance.randint (Chance.part d (i + 4 * k)) (j + fm k i * p) 65536 / 2 ^ j_1 % 2 = S
    --> ⊢ dec (raw (… + 2 * famp k i * S)) = ↑(famp k i) * ULP * (2 * ↑S - ↑(fm k i) * 16)
    have : S ≤ ∑ _ ∈ range (fm k i), ∑ _ ∈ range 16, 1 := by subst e; under _ _; /-> x✝² : x✝³ ∈ range (fm k i);  x✝ : x✝¹ ∈ range 16  ⊢ Chance.randint (Chance.part d (i + 4 * k)) (x✝³ + fm k i * p) 65536 / 2 ^ x✝¹ % 2 ≤ 1 -/ omega
    --> this : S ≤ ∑ x ∈ range (fm k i), ∑ x ∈ range 16, 1
    replace := Nat.mul_le_mul_left (famp k i) this; simp only [sum_const, card_range, smul_eq_mul, mul_one] at this
    --> this : famp k i * S ≤ famp k i * (fm k i * 16)
    rw [raw, mul_assoc 2, min_eq_left (by omega), max_eq_right (by omega), dec_eq, ulp_eq, Nat.cast_add, Nat.cast_sub a.le]; push_cast; /-> ⊢ (2305843009213693952 - ↑(famp k i) * (↑(fm k i) * 16) + 2 * (↑(famp k i) * ↑S)) / 2 ^ 60 - 2 = ↑(famp k i) * (1 / 2 ^ 60) * (2 * ↑S - ↑(fm k i) * 16) -/ ring
  refine ⟨{d | ∑ z ∈ range (fK k i), n2 (mv M fun j => binom d (fm k i) (z + fK k i * c j)) ≤ fK k i * (fm k i * 16) * cl k i},
    measurableSet_le (by unfold n2 mv binom; fun_prop) measurable_const, fun d p => ?_, fun c p => ?_⟩
  swap
  --> t : ∀ (d : Chance.Draw), Passes d → Test k d i M c✝;  hc : Function.Injective c✝;  c : ℕ
  --> p : 0.35481 ^ (dig c i + 1) < Chance.law.real {d | ∑ z ∈ range (fK k i), n2 (mv M fun j => binom d (fm k i) (z + fK k i * c✝ j)) ≤ ↑(fK k i) * (↑(fm k i) * 16) * cl k i}
  --> ⊢ frob M ≤ cB k c i
  · replace ok := ok (dig c i) (Nat.mod_lt _ (by simp)); have := ok.2.1
    --> ok : 0 < fm k i ∧ 0 < fb k i (dig c i) ∧ Real.exp (↑(fK k i) / (4 * fb k i (dig c i) + 2)) * Numerics.mgf (fm k i * 16) (fb k i (dig c i)) ^ fK k i ≤ 0.35481 ^ (dig c i + 1)
    --> this : 0 < fb k i (dig c i)
    exact freivalds ok (by unfold cB cL; pos) M hc (by rwa [mul_assoc _ (cB ..), cB, cL, div_mul_cancel₀ _ (by pos)])
  --> d : Chance.Draw;  p : Passes d
  --> ⊢ Chance.part d (i + 4 * k) ∈ {d | ∑ z ∈ range (fK k i), n2 (mv M fun j => binom d (fm k i) (z + fK k i * c j)) ≤ ↑(fK k i) * (↑(fm k i) * 16) * cl k i}
  refine le_of_mul_le_mul_left (a := (famp k i * ULP) ^ 2) (le_of_eq_of_le ?_ ((t d p Q0).trans_eq (by push_cast [fQ]; /-> ⊢ cl k i * (↑(fK k i) * (↑(fm k i) * 16) * (↑(famp k i) * ULP) ^ 2) = (↑(famp k i) * ULP) ^ 2 * (↑(fK k i) * (↑(fm k i) * 16) * cl k i) -/ ring)))
    ((sq_nonneg _).lt_of_ne' (right_ne_zero_of_mul Q0.ne'))
  --> ⊢ (↑(famp k i) * ULP) ^ 2 * ∑ z ∈ range (fK k i), n2 (mv M fun j => binom (Chance.part d (i + 4 * k)) (fm k i) (z + fK k i * c j)) = ∑ z ∈ range (fK k i), n2 (mv M fun j => dec (gin d k i z (c j)))
  rw [mul_sum]; refine sum_congr rfl fun z hz => ?_
  --> z : ℕ;  hz : z ∈ range (fK k i)  ⊢ (↑(famp k i) * ULP) ^ 2 * … = …
  rw [← n2_smul]; congr 1; ext; /-> x✝ : K  ⊢ ↑(famp k i) * ULP * mv M (fun j => …) x✝ = mv M (fun j => dec (gin d k i z (c j))) x✝ -/ sums [mv, e d _ z (mem_range.1 hz)]

theorem net_value (h : Facts) (hk : k < 11) [Ok k] [NeZero Lx] (x2 : 2 ≤ Lx) (y2 : 2 ≤ Ly) : 
    ∃ x : Fin 4 → ℝ, (∀ i : Fin 4, Evid k i (x i)) ∧ ∀ c < 160000, lvl c 4 < 20 → (∀ i, x i ≤ cB k c i) →
    Rp (ZB Lx Ly (BB k) (jU k)) (fl k ^ Ly) (zr k (lvl c 4)) ∧ zr k (lvl c 4) ≤ zr k 19 := by
  obtain ⟨f, -, l : Likely Passes, -⟩ := h.2.2.2.2.2.2.2.2.2
  --> l : Likely Passes
  obtain ⟨A, F, C, R, V, s⟩ := net_spec k
  --> A : Ten k;  F : tY k → tU k × tX k → ℝ;  C : tY k → tX k → ℝ;  R : tX k → tX k → ℝ;  V : Ten k
  --> s : ∀ (d : Chance.Draw), Sat (fun x => GapOk k A ∧ ChanJ k d A R ∧ ChanS k d A V ∧ VarOk k d A F C ∧ ChanV k A) ((fun d => net d k) d)
  replace s d (p : Passes d) := s d (if c : k < 5 then p.1 k c else by simpa only [Nat.add_sub_cancel' (not_lt.1 c)] using p.2.1 (k - 5) (by omega))
  --> s : ∀ (d : Chance.Draw), Passes d → … ((fun d => net d k) d)
  obtain ⟨d, p⟩ := l.ex
  --> d : Chance.Draw;  p : Passes d
  obtain ⟨g, ⟨-, cJ⟩, ⟨⟨-, u3⟩, cS⟩, ⟨-, ⟨-, u1⟩, n, r1, r3⟩, cV⟩ := s d p
  --> g : GapOk k A;  cJ : ChanOk k 0 (pair (jU k) A A) (kr (jX k) (jX k)) (fun x => R x.1 x.2) (oX k, oX k)
  --> cS : ChanOk k 1 (pair (jU k) (fat A) A) (kr (jF k) (jX k)) (fun x => V x.1.1 x.1.2 x.2) ((oU k, oX k), oX k)
  --> u3 : frob (matS k A V) ≤ frob (inner1 k 3 (vX k) (matS k A V)) + cl k 23;  cV : ChanV k A
  --> u1 : frob (matA k A F C) ≤ frob (inner1 k 1 (vY k) (matA k A F C)) + cl k 21;  n : NearOk k F C
  --> r1 : |matR k A F C (Sum.inl (oU k, oX k)) (Sum.inl (oU k, oX k))| ≤ cl k 5
  --> r3 : |matR k A F C (Sum.inr (oX k)) (Sum.inr (oX k))| ≤ cl k 5
  have e {a b c d} (_ : Evid k 0 a) (_ : Evid k 1 b) (_ : Evid k 2 c) (_ : Evid k 3 d) (i : Fin 4) : Evid k i (![a, b, c, d] i) := by fin_cases i; /-> ⊢ Evid k (↑((fun i => i) ⟨0, ⋯⟩)) (![a, b, c, d] ((fun i => i) ⟨0, ⋯⟩)) -/ exacts [‹Evid k 0 a›, ‹Evid k 1 b›, ‹Evid k 2 c›, ‹_›]
  refine ⟨_, e (test_out h hk (s · · |>.2.2.2.1.1) cd_inj) (test_out h hk (s · · |>.2.2.2.1.2.1.1) Fin.val_injective)
    (test_out h hk (s · · |>.2.1.1) Fin.val_injective) (test_out h hk (s · · |>.2.2.1.1.1) Fin.val_injective), fun c c1 c2 t => ?_⟩
  --> c : ℕ;  c1 : c < 160000;  c2 : lvl c 4 < 20
  --> t : ∀ (i : Fin 4), ![frob (matR k A F C), frob (inner1 k 1 (vY k) (matA k A F C)), frob (matJ k A R), frob (inner1 k 3 (vX k) (matS k A V))] i ≤ cB k c ↑i
  obtain ⟨f1, f2, f3, f4, f5, f6, f7, f8, f9, f10, z1, z2⟩ := (f k hk c c1).resolve_left (by omega)
  --> f1 : 9 * cl k 6 ≤ cl k 8 ∧ cl k 7 ^ 2 + 4 * cl k 6 * (1 + cl k 7) ≤ cl k 8 * (1 - cl k 8)
  --> f2 : 2 * cB k c 0 ≤ eta k 0 ^ 2;  f3 : Numerics.xi2 (cl k 8) (cl k 5) (cB k c 0) ≤ eta k 0 ^ 2
  --> f4 : ∀ i < 3, vok (cl k 9) (cl k 8) (eta k (i / 2)) = 1 ∧ (2 * if i = 0 then cB k c 2 else if i = 1 then cB k c 3 + cl k 23 else cl k 4) ≤ eta k (i / 2) ^ 2 ∧ |1 + cl k (13 + i)| + cl k (16 + i) ≤ 1 + eta k (i / 2)
  --> f5 : 0 < fp k (dig c 2);  f6 : 0 < chp k 2 - chan k 2 (cl k 4)
  --> f7 : vok (om k + cl k 11) (ft k (dig c 0)) (eta k 2) = 1;  f8 : fN k (dig c 0) / fp k (dig c 2) ≤ 1.5
  --> f9 : fV k (dig c 0) (dig c 1) / fp k (dig c 2) ≤ eta k 2 ^ 2
  --> f10 : |fl k| + fd k (dig c 2) (dig c 3) ≤ 1 + eta k 2;  z1 : zrad k c ≤ zr k (lvl c 4)
  --> z2 : lvl c 4 = 19 ∨ zr k (lvl c 4) ≤ zr k 19
  refine ⟨le_trans ?_ z1, z2.elim (· ▸ le_rfl) id⟩
  --> ⊢ |ZB Lx Ly (BB k) (jU k) - fl k ^ Ly| ≤ zrad k c
  have t0 : frob _ ≤ cB k c 0 := t 0; have t1 := u1.trans (add_le_add (t 1) le_rfl); have t2 : frob (matJ k A R) ≤ cB k c 2 := t 2; have t3 := u3.trans (add_le_add (t 3) le_rfl)
  --> t0 : frob (matR k A F C) ≤ cB k c 0;  t1 : frob (matA k A F C) ≤ cB k c ↑1 + cl k 21
  --> t3 : frob (matS k A V) ≤ cB k c ↑3 + cl k 23
  rw [frob_eq] at t1 t2 t3
  --> t1 : (n2 fun p => matA k A F C p.1 p.2) ≤ cB k c ↑1 + cl k 21
  --> t2 : (n2 fun p => matJ k A R p.1 p.2) ≤ cB k c 2
  --> t3 : (n2 fun p => matS k A V p.1 p.2) ≤ cB k c ↑3 + cl k 23
  replace f4 i (hi : i < 3 := by decide) := (f4 i hi).imp yes id
  --> f4 : ∀ (i : ℕ), autoParam (i < 3) net_value._auto_1_3 → (0 ≤ cl k 8 ∧ cl k 8 ≤ 0.2 ∧ 0 ≤ eta k (i / 2) ∧ eta k (i / 2) ≤ 1e-2 ∧ Numerics.vrho (cl k 9) (cl k 8) (eta k (i / 2)) ≤ 0.9) ∧ …
  have sF := (sgnU (k := k)).kr (sgnX (k := k))
  --> sF : Sgn (kr (jU k) (jX k))
  have oF : jF k (oU k, oX k) = 1 := by simp [jF, kr]
  obtain ⟨v1, v2⟩ := variance ⟨sym_fat g.1.sA, sF, oF, n.1.1⟩ ⟨g.1.sA, sgnX, jX_o, n.2.1⟩ rfl rfl f1 (f4 0).1 x2 g.1.XX g.1.XA g.1.AA
    (le_of_eq_of_le (by
      --> ⊢ n2 (Rm (Yf (fat A) (kr (jU k) (jX k)) F) F (Yf (fat A) (kr (jU k) (jX k)) F) F) + 2 * n2 (Rm (Yf (fat A) (kr (jU k) (jX k)) F) F (Yf A (jX k) C) C) + n2 (Rm (Yf A (jX k) C) C (Yf A (jX k) C) C) = frob (matR k A F C)
      have e a b : matR k A F C (.inr a) (.inl b) = matR k A F C (.inl b) (.inr a) := by simp only [matR, Rm, gm, mul_comm]
      simp only [frob, n2, Fintype.sum_sum_type, sum_add_distrib, e, two_mul, add_assoc]
      exact congrArg₂ _ (Fintype.sum_prod_type _) (congrArg₂ _ (Fintype.sum_prod_type_right _) (congrArg₂ _ (Fintype.sum_prod_type _) (Fintype.sum_prod_type _)))) t0)
    r1 r3 t1 f2 f3
  --> v1 : (n2 fun u => mps Lx (fat A) (kr (jU k) (jX k)) u + -1 * mps Lx A (jX k) u) ≤ varB Lx (cl k 10 * cl k 10) (cl k 9) (cl k 8) (eta k (0 / 2)) (cl k 5) (cB k c 0) (cB k c ↑1 + cl k 21)
  --> v2 : n2 (mps Lx A (jX k)) ≤ (1 + eta k (0 / 2)) ^ Lx + nc1 Lx (cl k 9) (cl k 8) (eta k (0 / 2)) * cB k c 0 + vc2 Lx (cl k 10 * cl k 10) (cl k 9) (cl k 8) (eta k (0 / 2))
  refine Fin2.out (ψ := mps Lx A (jX k)) ⟨fp k (dig c 2), ft k (dig c 0), fl k, fd k (dig c 2) (dig c 3), fp.eq_1 k _, ft.eq_1 k _, fl.eq_1 k, fd.eq_1 k _ _, f5, f6, yes f7, f8, f9, f10, ?_⟩
    sgnU.tp (by simp [tp]) (row_gap h hk g) y2 (by unfold res; rw [tv_mps]; exact v1) v2 ?_ ?_ ?_
  --> ⊢ vc1 Ly (fN k (dig c 0) / fp k (dig c 2)) (om k + cl k 11) (ft k (dig c 0)) (eta k 2) * (fV k (dig c 0) (dig c 1) / fp k (dig c 2)) + vc2 Ly (cl k 12) (om k + cl k 11) (ft k (dig c 0)) (eta k 2) + ↑Ly * fd k (dig c 2) (dig c 3) * (1 + eta k 2) ^ Ly + |fl k ^ Ly - fl k ^ Ly| ≤ zrad k c
  · rw [sub_self, abs_zero, add_zero]; /-> ⊢ … ≤ zrad k c -/ rfl
  --> ⊢ |jd (tp (Fin Lx) (jU k)) (mps Lx A (jX k)) (mps Lx A (jX k)) - chp k 0| ≤ chan k 0 (cL k (dig c 2) 2)
  · rw [jd_mps]; /-> ⊢ |trp (pair (jU k) A A) (kr (jX k) (jX k)) Lx - chp k 0| ≤ chan k 0 (cL k (dig c 2) 2) -/ exact (cJ t2).out (sgnX.kr sgnX) (by simp [kr]) g.1.AJ (f4 0).1 x2 (f4 0).2
  --> ⊢ |jd (tp (Fin Lx) (jU k)) (mps Lx A (jX k)) (tv (mpo Lx (BB k) (jU k)) (tp (Fin Lx) (jU k)) (mps Lx A (jX k))) - chp k 1| ≤ chan k 1 (cL k (dig c 3) 3 + cl k 23)
  · rw [jd_comm, tv_mps, jd_mps]; /-> ⊢ |trp (pair (jU k) (fun u => pair (jU k) (BB k u) A) A) (kr (kr (jU k) (jX k)) (jX k)) Lx - chp k 1| ≤ … -/ exact (cS t3).out (sF.kr sgnX) (by simp [kr, oF]) g.1.XJ (f4 1).1 x2 (f4 1).2
  --> ⊢ chp k 2 - chan k 2 (cl k 4) ≤ mps Lx A (jX k) fun x => oU k
  · have := (abs_sub_le_iff.1 (Chan.out cV sgnX jX_o g.1.A0 (f4 2).1 x2 (f4 2).2)).2
    --> this : (1 + cl k 15) ^ Lx - trp (A (oU k)) (jX k) Lx ≤ cerr Lx (cl k 10 * cl k 10) (cl k 9) (cl k 8) (eta k (2 / 2)) (cl k 18) (cl k 4)
    rw [trp_ring] at this; /-> this : ((1 + cl k 15) ^ Lx - ring fun x a b => A (oU k) a b * jX k b) ≤ … -/ exact sub_le_comm.1 this

lemma digits {n} (j : Fin n → Fin 20) : ∃ c < 20 ^ n, (∀ i : Fin n, dig c i = j i) ∧ lvl c n = ∑ i, (j i).1 := by
  obtain ⟨c, rfl⟩ := finFunctionFinEquiv.symm.surjective j
  --> c : Fin (20 ^ n)
  --> ⊢ ∃ c_1 < 20 ^ n, (∀ (i : Fin n), dig c_1 ↑i = ↑(finFunctionFinEquiv.symm c i)) ∧ lvl c_1 n = ∑ i, ↑(finFunctionFinEquiv.symm c i)
  exact ⟨c, c.2, fun _ => rfl, sum_range _⟩
theorem bounds (h : Facts) {L U : ℝ} (f : ∀ c < 3200000, 19 < lvl c 5 ∨ 0 < final c 0 ∧ L ≤ lowerB c ∧ upperB c ≤ U) : L ≤ value ∧ value ≤ U := by
  obtain ⟨-, -, -, -, r⟩ := h.2.2.1
  --> r : gR 2 + gR 4 + 2 < Lx ∧ gR 1 + gR 5 + 2 < Ly ∧ gR 0 + gR 6 + 2 < Lz
  have : 0 < Lx ∧ 0 < Ly ∧ 0 < Lz := by omega
  obtain ⟨x0, y0, n0⟩ := this
  --> x0 : 0 < Lx;  y0 : 0 < Ly;  n0 : 0 < Lz
  have := NeZero.of_pos x0; have := NeZero.of_pos y0; have := NeZero.of_pos n0
  --> this✝¹ : NeZero Lx;  this✝ : NeZero Ly;  this : NeZero Lz
  obtain ⟨Z, Z0, e, v1, v2⟩ := torus_value (perc_mixing h) Lx Ly Lz (by simp +contextual [KK]) (by simp [KK]; /-> ⊢ ↑(gR 2) + ↑(gR 4) + 2 < ↑Lx ∧ ↑(gR 1) + ↑(gR 5) + 2 < ↑Ly ∧ ↑(gR 0) + ↑(gR 6) + 2 < ↑Lz -/ omega)
  --> Z : ℝ;  Z0 : Z > 0
  --> e : ∑ s, ∏ v, J3 ↑(s v) * (M0 (s v) (s (v + (0, 0, 1))) * M0 (s v) (s (v + (0, 1, 0))) * M0 (s v) (s (v + (1, 0, 0)))) = Z
  --> v1 : Real.log Z / (↑Lz * (↑Ly * ↑Lx)) - 2 * gdelta ≤ value
  --> v2 : value ≤ Real.log Z / (↑Lz * (↑Ly * ↑Lx)) + 2 * gdelta
  obtain ⟨S, ψ, ξ, sS, w, t⟩ := word_spec h
  --> S : (Pl Lx Ly → Fin 3) → (Pl Lx Ly → Fin 3) → ℝ;  ψ ξ : (Pl Lx Ly → Fin 3) → ℝ;  sS : Sym S
  --> w : ∀ k < 11, (Lay.op Lx Ly (wrd k (depth k))).trace = nets S (jP Lx Ly) ψ ξ k
  --> t : trp S (jP Lx Ly) Lz = zs ^ (Lz * (Ly * Lx)) * ∑ s, ∏ v, J3 ↑(s v) * (M0 (s v) (s (v + (0, 0, 1))) * M0 (s v) (s (v + (0, 1, 0))) * M0 (s v) (s (v + (1, 0, 0))))
  have ok (k : Fin 11) := net_ok h k.2
  --> ok : ∀ (k : Fin 11), Ok ↑k
  choose x ev nv using fun k : Fin 11 => net_value h k.2 (by omega) (by omega)
  --> x : Fin 11 → Fin 4 → ℝ;  ev : ∀ (k : Fin 11) (i : Fin 4), Evid (↑k) (↑i) (x k i)
  --> nv : ∀ (k : Fin 11), ∀ c < 160000, lvl c 4 < 20 → (∀ (i : Fin 4), x k i ≤ cB (↑k) c ↑i) → Rp (ZB Lx Ly (BB ↑k) (jU ↑k)) (fl ↑k ^ Ly) (zr (↑k) (lvl c 4)) ∧ zr (↑k) (lvl c 4) ≤ zr (↑k) 19
  choose E e1 e2 e3 using ev
  --> E : Fin 11 → Fin 4 → Set Chance.Draw;  e1 : ∀ (k : Fin 11) (i : Fin 4), MeasurableSet (E k i)
  --> e2 : ∀ (k : Fin 11) (i : Fin 4) (d : Chance.Draw), Passes d → Chance.part d (↑i + 4 * ↑k) ∈ E k i
  --> e3 : ∀ (k : Fin 11) (i : Fin 4) (c : ℕ), 0.35481 ^ (dig c ↑i + 1) < Chance.law.real (E k i) → x k i ≤ cB (↑k) c ↑i
  obtain ⟨j, j1, j2⟩ := levels (c := fun x : Fin 11 × Fin 4 => x.2 + 4 * x.1) (Fin.val_injective.comp finProdFinEquiv.injective) _ (fun x => e1 x.1 x.2)
    (Likely.mono h.2.2.2.2.2.2.2.2.2.2.2.1 fun d p x => e2 x.1 x.2 d p)
  --> j : Fin 11 × Fin 4 → Fin 20;  j1 : ∑ i, ↑(j i) < 20
  --> j2 : ∀ (i : Fin 11 × Fin 4), 0.35481 ^ (↑(j i) + 1) < Chance.law.real (E i.1 i.2)
  choose a a1 a2 a3 using fun k => digits fun i => j (k, i)
  --> a : Fin 11 → ℕ;  a1 : ∀ (k : Fin 11), a k < 20 ^ 4
  --> a2 : ∀ (k : Fin 11) (i : Fin 4), dig (a k) ↑i = ↑(j (k, i))
  --> a3 : ∀ (k : Fin 11), lvl (a k) 4 = ∑ i, ↑(j (k, i))
  simp only [Fintype.sum_prod_type, ← a3] at j1
  --> j1 : ∑ x, lvl (a x) 4 < 20
  have a4 k : lvl (a k) 4 < 20 := (single_le_sum (fun _ _ => Nat.zero_le _) (mem_univ k)).trans_lt j1
  replace nv k := nv k _ (a1 k) (a4 k) fun i => e3 _ _ _ (by rw [a2]; /-> k : Fin 11;  i : Fin 4  ⊢ 0.35481 ^ (↑(j (k, i)) + 1) < Chance.law.real (E k i) -/ exact j2 (k, i))
  --> nv : ∀ (k : Fin 11), Rp (ZB Lx Ly (BB ↑k) (jU ↑k)) (fl ↑k ^ Ly) (zr (↑k) (lvl (a k) 4)) ∧ zr (↑k) (lvl (a k) 4) ≤ zr (↑k) 19
  obtain ⟨c, c1, c2, c3⟩ := digits fun k : Fin 5 => ⟨_, a4 (k.castAdd 6)⟩
  --> c : ℕ;  c1 : c < 20 ^ 5;  c2 : ∀ (i : Fin 5), dig c ↑i = ↑⟨lvl (a (Fin.castAdd 6 i)) 4, ⋯⟩
  --> c3 : lvl c 5 = ∑ i, ↑⟨lvl (a (Fin.castAdd 6 i)) 4, ⋯⟩
  obtain ⟨z0, z1, z2⟩ := (f c c1).resolve_left (by rw [Fin.sum_univ_add (a := 5) (b := 6)] at j1; dsimp only at c3; /-> j1 : ∑ i, lvl (a (Fin.castAdd 6 i)) 4 + ∑ i, lvl (a (Fin.natAdd 5 i)) 4 < 20;  c3 : lvl c 5 = ∑ i, lvl (a (Fin.castAdd 6 i)) 4  ⊢ ¬19 < lvl c 5 -/ omega)
  --> z0 : 0 < final c 0;  z1 : L ≤ lowerB c;  z2 : upperB c ≤ U
  have v k (hk : k < 11) : vv c 0 k ≤ nets S (jP Lx Ly) ψ ξ k ∧ nets S (jP Lx Ly) ψ ξ k ≤ vv c 1 k := by
    have := net_ok h hk
    --> this : Ok k
    obtain ⟨a, b⟩ := net_trace h hk
    --> a1 : ∀ (k : Fin 11), a✝ k < 20 ^ 4;  a2 : ∀ (k : Fin 11) (i : Fin 4), dig (a✝ k) ↑i = ↑(j (k, i))
    --> a3 : ∀ (k : Fin 11), lvl (a✝ k) 4 = ∑ i, ↑(j (k, i));  j1 : ∑ x, lvl (a✝ x) 4 < 20
    --> a4 : ∀ (k : Fin 11), lvl (a✝ k) 4 < 20
    --> nv : ∀ (k : Fin 11), Rp (ZB Lx Ly (BB ↑k) (jU ↑k)) (fl ↑k ^ Ly) (zr (↑k) (lvl (a✝ k) 4)) ∧ zr (↑k) (lvl (a✝ k) 4) ≤ zr (↑k) 19
    --> c2 : ∀ (i : Fin 5), dig c ↑i = ↑⟨lvl (a✝ (Fin.castAdd 6 i)) 4, ⋯⟩
    --> c3 : lvl c 5 = ∑ i, ↑⟨lvl (a✝ (Fin.castAdd 6 i)) 4, ⋯⟩;  a : 0 < netsc k
    --> b : ZB Lx Ly (BB k) (jU k) = (Lay.op Lx Ly (wrd k (depth k))).trace * netsc k ^ (Ly * Lx)
    obtain ⟨n1, n2⟩ := nv ⟨k, hk⟩
    --> n1 : Rp (ZB Lx Ly (BB ↑⟨k, hk⟩) (jU ↑⟨k, hk⟩)) (fl ↑⟨k, hk⟩ ^ Ly) (zr (↑⟨k, hk⟩) (lvl (a✝ ⟨k, hk⟩) 4))
    --> n2 : zr (↑⟨k, hk⟩) (lvl (a✝ ⟨k, hk⟩) 4) ≤ zr (↑⟨k, hk⟩) 19
    replace n1 := n1.mono (e' := zr k (if k < 5 then dig c k else 19)) (by split_ifs with l; /-> l : k < 5  ⊢ zr (↑⟨k, hk⟩) (lvl (a✝ ⟨k, hk⟩) 4) ≤ zr k (dig c k) -/ exacts [(congrArg _ (c2 ⟨k, l⟩)).ge, n2])
    --> n1 : Rp (ZB Lx Ly (BB ↑⟨k, hk⟩) (jU ↑⟨k, hk⟩)) (fl ↑⟨k, hk⟩ ^ Ly) (zr k (if k < 5 then dig c k else 19))
    rw [vv, vv, vlim, vlim, if_pos rfl, if_neg one_ne_zero, div_le_iff₀ (by pos), le_div_iff₀ (by pos), ← w k hk, ← b]
    --> ⊢ fl k ^ Ly - zr k (if k < 5 then dig c k else 19) ≤ ZB Lx Ly (BB k) (jU k) ∧ ZB Lx Ly (BB k) (jU k) ≤ fl k ^ Ly + zr k (if k < 5 then dig c k else 19)
    dsimp only at n1; /-> n1 : Rp (ZB Lx Ly (BB k) (jU k)) (fl k ^ Ly) (zr k (if k < 5 then dig c k else 19)) -/ constructor <;> linarith only [n1.two]
  have F : Fin3 (vv c 0) (vv c 1) (3 ^ (Ly * Lx)) Lz (final c 0) (final c 1) :=
    have f := (ite_ne_right_iff.1 z0.ne').1
    ⟨_, _, _, _, _, _, _, _, _, _, _, _, _, rfl, rfl, rfl, rfl, rfl, rfl, rfl, rfl, rfl, rfl, rfl, rfl, if_pos f, if_pos f, f⟩
  rw [show 3 ^ (Ly * Lx) = (Fintype.card (Pl Lx Ly → Fin 3) : ℝ) by simp] at F
  --> F : Fin3 (vv c 0) (vv c 1) (↑(Fintype.card (Pl Lx Ly → Fin 3))) Lz (final c 0) (final c 1)
  obtain ⟨a, b⟩ := F.out sS (sgn_jP Lx Ly) (by omega) (v · · |>.1) (v · · |>.2)
  --> a1 : ∀ (k : Fin 11), a✝ k < 20 ^ 4;  a2 : ∀ (k : Fin 11) (i : Fin 4), dig (a✝ k) ↑i = ↑(j (k, i))
  --> a3 : ∀ (k : Fin 11), lvl (a✝ k) 4 = ∑ i, ↑(j (k, i));  j1 : ∑ x, lvl (a✝ x) 4 < 20
  --> a4 : ∀ (k : Fin 11), lvl (a✝ k) 4 < 20
  --> nv : ∀ (k : Fin 11), Rp (ZB Lx Ly (BB ↑k) (jU ↑k)) (fl ↑k ^ Ly) (zr (↑k) (lvl (a✝ k) 4)) ∧ zr (↑k) (lvl (a✝ k) 4) ≤ zr (↑k) 19
  --> c2 : ∀ (i : Fin 5), dig c ↑i = ↑⟨lvl (a✝ (Fin.castAdd 6 i)) 4, ⋯⟩
  --> c3 : lvl c 5 = ∑ i, ↑⟨lvl (a✝ (Fin.castAdd 6 i)) 4, ⋯⟩;  a : final c 0 ≤ trp S (jP Lx Ly) Lz
  --> b : trp S (jP Lx Ly) Lz ≤ final c 1
  have s0 := h.2.2.2.1.1
  --> s0 : 0 < zs
  have l : Real.log Z / (Lz * (Ly * Lx)) = Real.log (trp S (jP Lx Ly) Lz) / (Lz * (Ly * Lx)) - Real.log zs := by
    rw [t, e, Real.log_mul (by pos) Z0.ne', Real.log_pow]; push_cast; field_simp; /-> ⊢ Real.log Z = ↑Lz * ↑Ly * ↑Lx * Real.log zs + Real.log Z - ↑Lz * ↑Ly * ↑Lx * Real.log zs -/ ring
  have := z0.trans_le a
  --> this : 0 < trp S (jP Lx Ly) Lz
  exact ⟨z1.trans (le_trans (by rw [l, lowerB]; gcongr) v1), v2.trans (le_trans (by rw [l, upperB]; gcongr) z2)⟩
end DS

end
end

section -- D.Lower

theorem main : Facts → Lower (0.68666194281887043820051) :=
  fun h => (DS.bounds h h.2.2.2.2.2.2.2.2.2.2.1).1

end
```

## Numerical facts for the upper bound

The proof assumes some finite numerical facts, as the proposition `Facts`, with their definitions in the namespace `Numerics`. They were checked in ball arithmetic by a generated program, which isn't shown.

Some assertions are random. `Passes d` says that those hold for a draw `d` of independent uniform numbers, whose law is `Chance.law`. Of them, `Facts` says only that they hold with probability above 10⁻⁹.

## Proof for the upper bound

What is the same as in the lower bound's proof, or nearly so, is left out.

```lean
-- Left out here: 644 repetitive declarations (T_F, T_H, T_get, …, bounds).
section

theorem main : Facts → Upper (0.68666194281887529838856) :=
  fun h => (DS.bounds h h.2.2.2.2.2.2.2.2.2.2.1).2

end
```
